# Ground-state energy of the random-field Ising model on the square lattice: bounds proved in Lean

## Problem

Each site x of an L by L piece of the square lattice has a spin σ(x) = ±1 and a field h(x), which is +12/5 or −12/5, independently and with equal probability. Take the maximum over the spins of Σ σ(x) σ(y) + Σ h(x) σ(x), where the first sum is over pairs of neighbours and the second over sites. The number is the limit of its expectation divided by L².

## Result

The exact value is between 2.612633563808659777056105 and 2.612633593451100897714597. The bounds differ by 1.1e-8 of the upper one. This result is probabilistic: some of the numerical facts use random numbers, and the proof shows that the chance of a false bound passing is at most 10⁻⁹.

## The claim in Lean 4

```lean
import Mathlib

namespace Problem

noncomputable section

abbrev Site (L : ℕ) := Fin L × Fin L

/-- The pairs of neighbouring sites, each pair once. -/
def bonds (L : ℕ) : Finset (Site L × Site L) :=
  Finset.univ.filter fun e =>
    (e.1.1.val + 1 = e.2.1.val ∧ e.1.2 = e.2.2) ∨ (e.1.1 = e.2.1 ∧ e.1.2.val + 1 = e.2.2.val)

def sign (b : Bool) : ℝ := if b then 1 else -1

def gain {L : ℕ} (h σ : Site L → Bool) : ℝ :=
  (∑ e ∈ bonds L, sign (σ e.1) * sign (σ e.2)) + 12 / 5 * ∑ x, sign (h x) * sign (σ x)

def best {L : ℕ} (h : Site L → Bool) : ℝ := Finset.univ.sup' Finset.univ_nonempty (gain h)

def meanBest (L : ℕ) : ℝ := (∑ h : Site L → Bool, best h) / Fintype.card (Site L → Bool)

end

end Problem

noncomputable def value : ℝ :=
  Filter.limsup (fun L : ℕ => Problem.meanBest L / (L : ℝ) ^ 2) Filter.atTop

def Lower (b : ℝ) : Prop := b ≤ value

def Upper (b : ℝ) : Prop := value ≤ b
```

## Numerical facts for the lower bound

The proof assumes some finite numerical facts, as the proposition `Facts`, with their definitions in the namespace `Numerics`. They were checked in ball arithmetic by a generated program, which isn't shown.

Some assertions are random. `Passes d` says that those hold for a draw `d` of independent uniform numbers, whose law is `Chance.law`. Of them, `Facts` says only that they hold with probability above 10⁻⁹.

## Proof for the lower bound

Comments that start with `-->` or `/->` are Lean's own output: what is new in the first goal and its hypotheses before the next tactic, apart from very long entries. In them, … is a subterm that hasn't changed since that goal or hypothesis was last shown.

```lean
section -- R.Cat


/-! The monoidal category of pointed bicomplexes. A morphism is a matrix together with an energy. -/
namespace R
open Matrix Kronecker CategoryTheory MonoidalCategory
noncomputable section

section
variable {ι κ μ ι' κ' : Type}

def vk (x : ι → ℝ) (y : κ → ℝ) (p : ι × κ) : ℝ := x p.1 * y p.2

@[simp] theorem vk_zero (x : ι → ℝ) : vk x (0 : κ → ℝ) = 0 := by ext; /-> x✝ : ι × κ  ⊢ vk x 0 x✝ = 0 x✝ -/ simp [vk]
@[simp] theorem zero_vk (x : ι → ℝ) : vk (0 : κ → ℝ) x = 0 := by ext; /-> x✝ : κ × ι  ⊢ vk 0 x x✝ = 0 x✝ -/ simp [vk]
theorem vk_add (x : ι → ℝ) (y z : κ → ℝ) : vk x (y + z) = vk x y + vk x z := by ext; /-> x✝ : ι × κ  ⊢ vk x (y + z) x✝ = (vk x y + vk x z) x✝ -/ simp [vk, mul_add]
theorem add_vk (x : ι → ℝ) (y z : κ → ℝ) : vk (y + z) x = vk y x + vk z x := by ext; /-> x✝ : κ × ι  ⊢ vk (y + z) x x✝ = (vk y x + vk z x) x✝ -/ simp [vk, add_mul]

theorem vk_dot [Fintype ι] [Fintype κ] (x x' : ι → ℝ) (y y' : κ → ℝ) :
    vk x y ⬝ᵥ vk x' y' = x ⬝ᵥ x' * y ⬝ᵥ y' := by
  simp only [dotProduct, vk, Fintype.sum_prod_type, Finset.sum_mul_sum, mul_mul_mul_comm]

theorem vk_vecMul [Fintype ι] [Fintype κ] (x y) (A : Matrix ι ι' ℝ) (B : Matrix κ κ' ℝ) :
    vk x y ᵥ* (A ⊗ₖ B) = vk (x ᵥ* A) (y ᵥ* B) := funext fun p => vk_dot x (A · p.1) y (B · p.2)

theorem mulVec_vk [Fintype ι'] [Fintype κ'] (x y) (A : Matrix ι ι' ℝ) (B : Matrix κ κ' ℝ) :
    (A ⊗ₖ B) *ᵥ vk x y = vk (A *ᵥ x) (B *ᵥ y) := funext fun p => vk_dot (A p.1) x (B p.2) y

theorem neg_kron (A : Matrix ι ι' ℝ) (B : Matrix κ κ' ℝ) : (-A) ⊗ₖ B = -(A ⊗ₖ B) := by ext; /-> i✝ : ι × κ;  j✝ : ι' × κ'  ⊢ kroneckerMap (fun x1 x2 => x1 * x2) (-A) B i✝ j✝ = (-kroneckerMap (fun x1 x2 => x1 * x2) A B) i✝ j✝ -/ simp
theorem kron_neg (A : Matrix ι ι' ℝ) (B : Matrix κ κ' ℝ) : A ⊗ₖ (-B) = -(A ⊗ₖ B) := by ext; /-> i✝ : ι × κ;  j✝ : ι' × κ'  ⊢ kroneckerMap (fun x1 x2 => x1 * x2) A (-B) i✝ j✝ = (-kroneckerMap (fun x1 x2 => x1 * x2) A B) i✝ j✝ -/ simp

/-- A permutation matrix. -/
def pm [DecidableEq κ] (e : ι ≃ κ) : Matrix ι κ ℝ := of fun i j => if e i = j then 1 else 0

@[simp] theorem pm_mulVec [DecidableEq κ] [Fintype κ] (e : ι ≃ κ) (y) : pm e *ᵥ y = fun i => y (e i) := by
  ext; /-> x✝ : ι  ⊢ (pm e *ᵥ y) x✝ = y (e x✝) -/ simp [pm, mulVec, dotProduct]
@[simp] theorem vecMul_pm [DecidableEq κ] [Fintype ι] (e : ι ≃ κ) (x) : x ᵥ* pm e = fun i => x (e.symm i) := by
  classical ext; /-> x✝ : κ  ⊢ (x ᵥ* pm e) x✝ = x (e.symm x✝) -/ simp [pm, vecMul, dotProduct, ← e.eq_symm_apply]
@[simp] theorem pm_mul [DecidableEq κ] [Fintype κ] (e : ι ≃ κ) (A : Matrix κ μ ℝ) (i j) : (pm e * A) i j = A (e i) j :=
  congrFun (pm_mulVec e (A · j)) i
@[simp] theorem mul_pm [DecidableEq κ] [Fintype ι] (e : ι ≃ κ) (A : Matrix μ ι ℝ) (i j) :
    (A * pm e) i j = A i (e.symm j) := congrFun (vecMul_pm e (A i)) j

/-- The matrix adds `e` to the charge. -/
def Hg (p : ι → ℤ) (q : κ → ℤ) (e : ℤ) (A : Matrix ι κ ℝ) : Prop := ∀ i j, A i j ≠ 0 → q j = p i + e

variable {p : ι → ℤ} {q : κ → ℤ} {r : μ → ℤ} {p' : ι' → ℤ} {q' : κ' → ℤ} {e f g : ℤ} {A : Matrix ι κ ℝ}

theorem Hg.mul [Fintype κ] {B} (a : Hg p q e A) (b : Hg q r f B) (h : e + f = g := by simp) : Hg p r g (A * B) := by
  intro i k n
  --> i : ι;  k : μ;  n : (A * B) i k ≠ 0  ⊢ r k = p i + g
  obtain ⟨j, -, n⟩ := Finset.exists_ne_zero_of_sum_ne_zero n
  --> j : κ;  n : (fun j => A i j) j * (fun j => B j k) j ≠ 0
  rw [b j k (right_ne_zero_of_mul n), a i j (left_ne_zero_of_mul n), add_assoc, h]

theorem Hg.add {B} (a : Hg p q e A) (b : Hg p q e B) : Hg p q e (A + B) := fun i j n =>
  if h : A i j = 0 then b i j (by simpa [h] using n) else a i j h

theorem Hg.smul (a : Hg p q e A) (c : ℝ) : Hg p q e (c • A) := fun i j n => a i j (right_ne_zero_of_mul n)

theorem Hg.sub {B} (a : Hg p q e A) (b : Hg p q e B) : Hg p q e (A - B) := by
  simpa [sub_eq_add_neg] using a.add (b.smul (-1))

theorem Hg.diag [DecidableEq ι] (x) : Hg p p 0 (diagonal x) := by simp +contextual [Hg, diagonal]

theorem Hg.one [DecidableEq ι] : Hg p p 0 1 := .diag _

theorem Hg.kron {B} (a : Hg p q e A) (b : Hg p' q' f B) (h : e + f = g := by simp) :
    Hg (fun i => p i.1 + p' i.2) (fun i => q i.1 + q' i.2) g (A ⊗ₖ B) := fun i j n => by
  --> ⊢ (fun i => q i.1 + q' i.2) j = (fun i => p i.1 + p' i.2) i + g
  simp only [a _ _ (left_ne_zero_of_mul n), b _ _ (right_ne_zero_of_mul n)]
  --> ⊢ p i.1 + e + (p' i.2 + f) = p i.1 + p' i.2 + g
  omega

theorem Hg.transpose (a : Hg p q e A) : Hg q p (-e) Aᵀ := fun i j n => by simp [a j i n]

theorem Hg.twist [Fintype ι] [Fintype κ] [DecidableEq ι] [DecidableEq κ] (a : Hg p q e A) {z : ℝ} (hz : z ≠ 0) :
    A * diagonal (z ^ q ·) = z ^ e • (diagonal (z ^ p ·) * A) := by
  ext i j
  --> i : ι;  j : κ
  --> ⊢ (A * diagonal fun x => z ^ q x) i j = (z ^ e • ((diagonal fun x => z ^ p x) * A)) i j
  by_cases h : A i j = 0
  --> h : A i j = 0
  · simp [h]
  --> h : ¬A i j = 0
  · simp [a i j h, zpow_add₀ hz]; /-> ⊢ A i j * (z ^ p i * z ^ e) = z ^ e * (z ^ p i * A i j) -/ ring

end

def dir (s : Bool) : ℤ := if s then 1 else -1

/-- Matrices act on row vectors. `d true` raises the charge and `d false` lowers it. -/
structure Obj where
  ι : Type
  [fin : Fintype ι] [dec : DecidableEq ι]
  q : ι → ℤ
  d : Bool → Matrix ι ι ℝ
  (v w : ι → ℝ)
  deg (s) : Hg q q (dir s) (d s)
  anti (s t) : d s * d t = -(d t * d s)
  vd (s) : v ᵥ* d s = 0
  dw (s) : d s *ᵥ w = 0
  vw : v ⬝ᵥ w = 1
  vq (i) : v i ≠ 0 → q i = 0
  wq (i) : w i ≠ 0 → q i = 0

attribute [instance] Obj.fin Obj.dec
attribute [simp] Obj.vd Obj.dw Obj.vw

namespace Obj
variable (X Y : Obj)

def F : Matrix X.ι X.ι ℝ := diagonal ((-1) ^ X.q ·)
def S : Matrix X.ι X.ι ℝ := X.d true * X.d false

@[simp] theorem FF : X.F * X.F = 1 := by simp [F, ← mul_zpow]

theorem dF (s) : X.d s * X.F = -(X.F * X.d s) := by
  rw [F, (X.deg s).twist (by simp)]
  --> ⊢ (-1) ^ dir s • ((diagonal fun x => (-1) ^ X.q x) * X.d s) = -((diagonal fun x => (-1) ^ X.q x) * X.d s)
  cases s <;> simp [dir]

@[simp] theorem dd (s) : X.d s * X.d s = 0 := by linear_combination (norm := module) (1 / 2 : ℝ) • X.anti s s

@[simp] theorem Sd (s) : X.S * X.d s = 0 := by
  cases s
  --> ⊢ X.S * X.d false = 0
  · simp [S, mul_assoc]
  --> ⊢ X.S * X.d true = 0
  · simp [S, X.anti true false, mul_assoc]

@[simp] theorem dS (s) : X.d s * X.S = 0 := by
  cases s
  --> ⊢ X.d false * X.S = 0
  · simp [S, X.anti true false, ← mul_assoc]
  --> ⊢ X.d true * X.S = 0
  · simp [S, ← mul_assoc]

@[simp] theorem vS : X.v ᵥ* X.S = 0 := by rw [S, ← vecMul_vecMul, vd, zero_vecMul]
@[simp] theorem Sw : X.S *ᵥ X.w = 0 := by rw [S, ← mulVec_mulVec, dw, mulVec_zero]

abbrev unit : Obj where
  ι := Unit
  q _ := 0
  d _ := 0
  v _ := 1
  w _ := 1
  deg := by simp [Hg]
  anti := by simp
  vd := by simp
  dw := by simp
  vw := by simp
  vq := by simp
  wq := by simp

abbrev ten : Obj where
  ι := X.ι × Y.ι
  q i := X.q i.1 + Y.q i.2
  d s := X.d s ⊗ₖ 1 + X.F ⊗ₖ Y.d s
  v := vk X.v Y.v
  w := vk X.w Y.w
  deg s := ((X.deg s).kron .one).add ((Hg.diag _).kron (Y.deg s))
  anti s t := by
    --> ⊢ (kroneckerMap (fun x1 x2 => x1 * x2) (X.d s) 1 + kroneckerMap (fun x1 x2 => x1 * x2) X.F (Y.d s)) * (kroneckerMap (fun x1 x2 => x1 * x2) (X.d t) 1 + kroneckerMap (fun x1 x2 => x1 * x2) X.F (Y.d t)) = -((kroneckerMap (fun x1 x2 => x1 * x2) (X.d t) 1 + kroneckerMap (fun x1 x2 => x1 * x2) X.F (Y.d t)) * (kroneckerMap (fun x1 x2 => x1 * x2) (X.d s) 1 + kroneckerMap (fun x1 x2 => x1 * x2) X.F (Y.d s)))
    simp only [add_mul, mul_add, ← mul_kronecker_mul, dF, mul_one, one_mul]
    rw [X.anti s t, Y.anti s t]
    simp only [neg_kron, kron_neg]
    abel
  vd := by simp [vecMul_add, vk_vecMul]
  dw := by simp [add_mulVec, mulVec_vk]
  vw := by simp [vk_dot]
  vq i n := by simp [X.vq _ (left_ne_zero_of_mul n), Y.vq _ (right_ne_zero_of_mul n)]
  wq i n := by simp [X.wq _ (left_ne_zero_of_mul n), Y.wq _ (right_ne_zero_of_mul n)]

theorem ten_F : (X.ten Y).F = X.F ⊗ₖ Y.F := by simp [F, diagonal_kronecker_diagonal, zpow_add₀]

theorem ten_S : (X.ten Y).S =
    X.S ⊗ₖ 1 + 1 ⊗ₖ Y.S + (X.d true * X.F) ⊗ₖ Y.d false + (X.F * X.d false) ⊗ₖ Y.d true := by
  simp only [S, add_mul, mul_add, ← mul_kronecker_mul, mul_one, one_mul, FF]
  abel

variable {X Y}

theorem vk_S {x y} (h : (∀ s, x ᵥ* X.d s = 0) ∨ ∀ s, y ᵥ* Y.d s = 0) :
    vk x y ᵥ* (X.ten Y).S = vk (x ᵥ* X.S) y + vk x (y ᵥ* Y.S) := by
  rw [ten_S, ← neg_neg (X.F * _), ← dF]
  --> ⊢ vk x y ᵥ* (kroneckerMap (fun x1 x2 => x1 * x2) X.S 1 + kroneckerMap (fun x1 x2 => x1 * x2) 1 Y.S + kroneckerMap (fun x1 x2 => x1 * x2) (X.d true * X.F) (Y.d false) + kroneckerMap (fun x1 x2 => x1 * x2) (-(X.d false * X.F)) (Y.d true)) = vk (x ᵥ* X.S) y + vk x (y ᵥ* Y.S)
  rcases h with h | h <;> simp [vecMul_add, vk_vecMul, vecMul_neg, ← vecMul_vecMul, h]

theorem S_vk {x y} (h : (∀ s, X.d s *ᵥ x = 0) ∨ ∀ s, Y.d s *ᵥ y = 0) :
    (X.ten Y).S *ᵥ vk x y = vk (X.S *ᵥ x) y + vk x (Y.S *ᵥ y) := by
  rw [ten_S, dF]
  --> ⊢ (kroneckerMap (fun x1 x2 => x1 * x2) X.S 1 + kroneckerMap (fun x1 x2 => x1 * x2) 1 Y.S + kroneckerMap (fun x1 x2 => x1 * x2) (-(X.F * X.d true)) (Y.d false) + kroneckerMap (fun x1 x2 => x1 * x2) (X.F * X.d false) (Y.d true)) *ᵥ vk x y = vk (X.S *ᵥ x) y + vk x (Y.S *ᵥ y)
  rcases h with h | h <;> simp [add_mulVec, mulVec_vk, neg_mulVec, ← mulVec_mulVec, h]

theorem vk_st (a b) : vk (X.v + a ᵥ* X.S) (Y.v + b ᵥ* Y.S) =
    (X.ten Y).v + (vk a Y.v + vk (X.v + a ᵥ* X.S) b) ᵥ* (X.ten Y).S := by
  rw [add_vecMul, vk_S (by simp), vk_S (by simp [add_vecMul])]
  --> ⊢ … = (X.ten Y).v + (vk (a ᵥ* X.S) Y.v + vk a (Y.v ᵥ* Y.S) + (vk ((X.v + a ᵥ* X.S) ᵥ* X.S) b + vk (X.v + a ᵥ* X.S) (b ᵥ* Y.S)))
  simp [add_vecMul, vk_add, add_vk, add_assoc, show X.S * X.S = 0 by nth_rw 2 [S]; /-> ⊢ X.S * (X.d true * X.d false) = 0 -/ simp [← mul_assoc]]

@[simp] theorem SS : X.S * X.S = 0 := by nth_rw 2 [S]; simp [← mul_assoc]

theorem vk_co (a b) : vk (X.w + X.S *ᵥ a) (Y.w + Y.S *ᵥ b) =
    (X.ten Y).w + (X.ten Y).S *ᵥ (vk a Y.w + vk (X.w + X.S *ᵥ a) b) := by
  rw [mulVec_add, S_vk (by simp), S_vk (by simp [mulVec_add])]
  --> ⊢ … = (X.ten Y).w + (vk (X.S *ᵥ a) Y.w + vk a (Y.S *ᵥ Y.w) + (vk (X.S *ᵥ (X.w + X.S *ᵥ a)) b + vk (X.w + X.S *ᵥ a) (Y.S *ᵥ b)))
  simp [mulVec_add, vk_add, add_vk, add_assoc]

variable (X) in
/-- The energy of joining a state to a costate. -/
def pair (x y : X.ι → ℝ) : ℝ := Classical.epsilon (fun a => x = X.v + a ᵥ* X.S) ⬝ᵥ (y - X.w)

theorem pair_eq {x y a b} (hx : x = X.v + a ᵥ* X.S) (hy : y = X.w + X.S *ᵥ b) : X.pair x y = a ᵥ* X.S ⬝ᵥ b := by
  rw [pair, hy, add_sub_cancel_left, dotProduct_mulVec]
  --> ⊢ (Classical.epsilon fun a => x = X.v + a ᵥ* X.S) ᵥ* X.S ⬝ᵥ b = a ᵥ* X.S ⬝ᵥ b
  exact congrArg (· ⬝ᵥ b) (add_left_cancel
    ((Classical.epsilon_spec (p := fun a => x = X.v + a ᵥ* X.S) ⟨a, hx⟩).symm.trans hx))

@[simp] theorem pair_w (x) : X.pair x X.w = 0 := by simp [pair]

end Obj

structure Hom (X Y : Obj) where
  m : Matrix X.ι Y.ι ℝ
  c : ℝ
  hd (s) : X.d s * m = m * Y.d s
  hq : Hg X.q Y.q 0 m
  hv : ∃ a, X.v ᵥ* m = Y.v + a ᵥ* Y.S
  hw : ∃ a, m *ᵥ Y.w = X.w + X.S *ᵥ a

variable {W X Y Z X' Y' Z' : Obj}

namespace Hom

theorem hS (f : Hom X Y) : X.S * f.m = f.m * Y.S := by
  rw [Obj.S, Matrix.mul_assoc, f.hd, ← Matrix.mul_assoc, f.hd, Matrix.mul_assoc, Obj.S]

theorem hF (f : Hom X Y) : X.F * f.m = f.m * Y.F := by simp [Obj.F, f.hq.twist]

theorem st (f : Hom X Y) {x a b} (hx : x = X.v + a ᵥ* X.S) (h : X.v ᵥ* f.m = Y.v + b ᵥ* Y.S) :
    x ᵥ* f.m = Y.v + (b + a ᵥ* f.m) ᵥ* Y.S := by simp [hx, add_vecMul, h, hS, add_assoc]

theorem co (f : Hom X Y) {y a b} (hy : y = Y.w + Y.S *ᵥ a) (h : f.m *ᵥ Y.w = X.w + X.S *ᵥ b) :
    f.m *ᵥ y = X.w + X.S *ᵥ (b + f.m *ᵥ a) := by simp [hy, mulVec_add, h, hS, add_assoc]

@[simp] theorem v_pair (f : Hom X Y) : X.pair X.v (f.m *ᵥ Y.w) = 0 := by
  simpa using X.pair_eq (x := X.v) (a := 0) (by simp) f.hw.choose_spec

def comp (f : Hom X Y) (g : Hom Y Z) : Hom X Z where
  m := f.m * g.m
  c := f.c + g.c + Y.pair (X.v ᵥ* f.m) (g.m *ᵥ Z.w)
  hd s := by rw [← Matrix.mul_assoc, f.hd, Matrix.mul_assoc, g.hd, Matrix.mul_assoc]
  hq := f.hq.mul g.hq
  hv := ⟨_, vecMul_vecMul _ f.m g.m ▸ g.st f.hv.choose_spec g.hv.choose_spec⟩
  hw := ⟨_, mulVec_mulVec _ f.m g.m ▸ f.co g.hw.choose_spec f.hw.choose_spec⟩

def ten (f : Hom X Y) (g : Hom X' Y') : Hom (X.ten X') (Y.ten Y') where
  m := f.m ⊗ₖ g.m
  c := f.c + g.c
  hd s := by simp [Matrix.add_mul, Matrix.mul_add, ← mul_kronecker_mul, f.hd, g.hd, hF]
  hq := f.hq.kron g.hq
  hv := by
    --> ⊢ ∃ a, (X.ten X').v ᵥ* kroneckerMap (fun x1 x2 => x1 * x2) f.m g.m = (Y.ten Y').v + a ᵥ* (Y.ten Y').S
    obtain ⟨a, f⟩ := f.hv
    --> a : Y.ι → ℝ;  f : X.v ᵥ* f✝.m = Y.v + a ᵥ* Y.S
    --> ⊢ ∃ a, (X.ten X').v ᵥ* kroneckerMap (fun x1 x2 => x1 * x2) f✝.m g.m = (Y.ten Y').v + a ᵥ* (Y.ten Y').S
    obtain ⟨b, g⟩ := g.hv
    --> b : Y'.ι → ℝ;  g : X'.v ᵥ* g✝.m = Y'.v + b ᵥ* Y'.S
    --> ⊢ ∃ a, (X.ten X').v ᵥ* kroneckerMap (fun x1 x2 => x1 * x2) f✝.m g✝.m = (Y.ten Y').v + a ᵥ* (Y.ten Y').S
    exact ⟨_, by rw [vk_vecMul, f, g, Obj.vk_st]⟩
  hw := by
    --> ⊢ ∃ a, kroneckerMap (fun x1 x2 => x1 * x2) f.m g.m *ᵥ (Y.ten Y').w = (X.ten X').w + (X.ten X').S *ᵥ a
    obtain ⟨a, f⟩ := f.hw
    --> a : X.ι → ℝ;  f : f✝.m *ᵥ Y.w = X.w + X.S *ᵥ a
    --> ⊢ ∃ a, kroneckerMap (fun x1 x2 => x1 * x2) f✝.m g.m *ᵥ (Y.ten Y').w = (X.ten X').w + (X.ten X').S *ᵥ a
    obtain ⟨b, g⟩ := g.hw
    --> b : X'.ι → ℝ;  g : g✝.m *ᵥ Y'.w = X'.w + X'.S *ᵥ b
    --> ⊢ ∃ a, kroneckerMap (fun x1 x2 => x1 * x2) f✝.m g✝.m *ᵥ (Y.ten Y').w = (X.ten X').w + (X.ten X').S *ᵥ a
    exact ⟨_, by rw [mulVec_vk, f, g, Obj.vk_co]⟩

theorem pair_ten (f : Hom X Y) (g : Hom Y Z) (f' : Hom X' Y') (g' : Hom Y' Z') :
    (Y.ten Y').pair (vk (X.v ᵥ* f.m) (X'.v ᵥ* f'.m)) (vk (g.m *ᵥ Z.w) (g'.m *ᵥ Z'.w)) =
      Y.pair (X.v ᵥ* f.m) (g.m *ᵥ Z.w) + Y'.pair (X'.v ᵥ* f'.m) (g'.m *ᵥ Z'.w) := by
  obtain ⟨a, f⟩ := f.hv
  --> a : Y.ι → ℝ;  f : X.v ᵥ* f✝.m = Y.v + a ᵥ* Y.S
  --> ⊢ (Y.ten Y').pair (vk (X.v ᵥ* f✝.m) (X'.v ᵥ* f'.m)) (vk (g.m *ᵥ Z.w) (g'.m *ᵥ Z'.w)) = Y.pair (X.v ᵥ* f✝.m) (g.m *ᵥ Z.w) + …
  obtain ⟨b, g⟩ := g.hw
  --> b : Y.ι → ℝ;  g : g✝.m *ᵥ Z.w = Y.w + Y.S *ᵥ b
  --> ⊢ (Y.ten Y').pair (vk (X.v ᵥ* f✝.m) (X'.v ᵥ* f'.m)) (vk (g✝.m *ᵥ Z.w) (g'.m *ᵥ Z'.w)) = Y.pair (X.v ᵥ* f✝.m) (g✝.m *ᵥ Z.w) + …
  obtain ⟨a', f'⟩ := f'.hv
  --> a' : Y'.ι → ℝ;  f' : X'.v ᵥ* f'✝.m = Y'.v + a' ᵥ* Y'.S
  --> ⊢ (Y.ten Y').pair (vk (X.v ᵥ* f✝.m) (X'.v ᵥ* f'✝.m)) (vk (g✝.m *ᵥ Z.w) (g'.m *ᵥ Z'.w)) = Y.pair (X.v ᵥ* f✝.m) (g✝.m *ᵥ Z.w) + Y'.pair (X'.v ᵥ* f'✝.m) (g'.m *ᵥ Z'.w)
  obtain ⟨b', g'⟩ := g'.hw
  --> b' : Y'.ι → ℝ;  g' : g'✝.m *ᵥ Z'.w = Y'.w + Y'.S *ᵥ b'
  --> ⊢ (Y.ten Y').pair (vk (X.v ᵥ* f✝.m) (X'.v ᵥ* f'✝.m)) (vk (g✝.m *ᵥ Z.w) (g'✝.m *ᵥ Z'.w)) = Y.pair (X.v ᵥ* f✝.m) (g✝.m *ᵥ Z.w) + Y'.pair (X'.v ᵥ* f'✝.m) (g'✝.m *ᵥ Z'.w)
  rw [Y.pair_eq f g, Y'.pair_eq f' g', f, g, f', g', Obj.pair_eq (Y.vk_st ..) (Y.vk_co ..),
    ← sub_eq_of_eq_add' (Y.vk_st ..)]
  --> ⊢ (vk (Y.v + a ᵥ* Y.S) (Y'.v + a' ᵥ* Y'.S) - (Y.ten Y').v) ⬝ᵥ (vk b Y'.w + vk (Y.w + Y.S *ᵥ b) b') = a ᵥ* Y.S ⬝ᵥ b + a' ᵥ* Y'.S ⬝ᵥ b'
  have (X : Obj) (a) : a ᵥ* X.S ⬝ᵥ X.w = 0 := by simp [← dotProduct_mulVec]
  simp [vk_dot, this, dotProduct_mulVec, add_vecMul]

theorem ext' {f g : Hom X Y} (a : f.m = g.m) (b : f.c = g.c) : f = g := by cases f; /-> m✝ : Matrix X.ι Y.ι ℝ;  c✝ : ℝ;  hd✝ : ∀ (s : Bool), X.d s * m✝ = m✝ * Y.d s;  hq✝ : Hg X.q Y.q 0 m✝;  hv✝ : ∃ a, X.v ᵥ* m✝ = Y.v + a ᵥ* Y.S;  hw✝ : ∃ a, m✝ *ᵥ Y.w = X.w + X.S *ᵥ a;  a : { m := m✝, c := c✝, hd := hd✝, hq := hq✝, hv := hv✝, hw := hw✝ }.m = g.m;  b : { m := m✝, c := c✝, hd := hd✝, hq := hq✝, hv := hv✝, hw := hw✝ }.c = g.c  ⊢ { m := m✝, c := c✝, hd := hd✝, hq := hq✝, hv := hv✝, hw := hw✝ } = g -/ congr

end Hom

instance : Category Obj where
  Hom := Hom
  id X := ⟨1, 0, by simp, .one, ⟨0, by simp⟩, 0, by simp⟩
  comp := .comp
  id_comp _ := by simp [Hom.comp]
  comp_id _ := by simp [Hom.comp]
  assoc f g h := Hom.ext' (Matrix.mul_assoc ..) <| by
    --> ⊢ ((f.comp g).comp h).c = (f.comp (g.comp h)).c
    obtain ⟨_, a⟩ := f.hv
    --> w✝ : X✝.ι → ℝ;  a : W✝.v ᵥ* f.m = X✝.v + w✝ ᵥ* X✝.S
    obtain ⟨_, b⟩ := g.hv
    --> a : W✝.v ᵥ* f.m = X✝.v + w✝¹ ᵥ* X✝.S;  w✝ : Y✝.ι → ℝ;  b : X✝.v ᵥ* g.m = Y✝.v + w✝ ᵥ* Y✝.S
    obtain ⟨_, c⟩ := g.hw
    --> a : W✝.v ᵥ* f.m = X✝.v + w✝² ᵥ* X✝.S;  b : X✝.v ᵥ* g.m = Y✝.v + w✝¹ ᵥ* Y✝.S
    --> c : g.m *ᵥ Y✝.w = X✝.w + X✝.S *ᵥ w✝
    obtain ⟨_, d⟩ := h.hw
    --> a : W✝.v ᵥ* f.m = X✝.v + w✝³ ᵥ* X✝.S;  b : X✝.v ᵥ* g.m = Y✝.v + w✝² ᵥ* Y✝.S
    --> c : g.m *ᵥ Y✝.w = X✝.w + X✝.S *ᵥ w✝¹;  d : h.m *ᵥ Z✝.w = Y✝.w + Y✝.S *ᵥ w✝
    simp only [Hom.comp, ← vecMul_vecMul, ← mulVec_mulVec, Obj.pair_eq a c, Obj.pair_eq b d,
      Obj.pair_eq (g.st a b) d, Obj.pair_eq a (g.co d c)]
    --> ⊢ f.c + g.c + w✝³ ᵥ* X✝.S ⬝ᵥ w✝¹ + h.c + (w✝² + w✝³ ᵥ* g.m) ᵥ* Y✝.S ⬝ᵥ w✝ = f.c + (g.c + h.c + w✝² ᵥ* Y✝.S ⬝ᵥ w✝) + w✝³ ᵥ* X✝.S ⬝ᵥ (w✝¹ + g.m *ᵥ w✝)
    simp [add_vecMul, dotProduct_mulVec, g.hS]
    --> ⊢ … + (w✝² ᵥ* Y✝.S ⬝ᵥ w✝ + w✝³ ᵥ* (g.m * Y✝.S) ⬝ᵥ w✝) = … + (w✝³ ᵥ* X✝.S ⬝ᵥ w✝¹ + w✝³ ᵥ* (g.m * Y✝.S) ⬝ᵥ w✝)
    ring

@[ext] theorem hom_ext {f g : X ⟶ Y} (a : f.m = g.m) (b : f.c = g.c) : f = g := Hom.ext' a b

@[simp] theorem id_m : Hom.m (𝟙 X) = 1 := rfl
@[simp] theorem id_c : Hom.c (𝟙 X) = 0 := rfl
@[simp low] theorem comp_m (f : X ⟶ Y) (g : Y ⟶ Z) : (f ≫ g).m = f.m * g.m := rfl
theorem comp_c (f : X ⟶ Y) (g : Y ⟶ Z) : (f ≫ g).c = f.c + g.c + Y.pair (X.v ᵥ* f.m) (g.m *ᵥ Z.w) := rfl

/-- A relabelling of the basis. -/
structure Ren (X Y : Obj) where
  e : X.ι ≃ Y.ι
  q (i) : Y.q (e i) = X.q i
  d (s i j) : Y.d s (e i) (e j) = X.d s i j
  v (i) : Y.v (e i) = X.v i
  w (i) : Y.w (e i) = X.w i

namespace Ren
variable (r : Ren X Y)

def symm : Ren Y X := ⟨r.e.symm, by simp [← r.q], by simp [← r.d], by simp [← r.v], by simp [← r.w]⟩

def hom : X ⟶ Y where
  m := pm r.e
  c := 0
  hd s := by ext; /-> i✝ : X.ι;  j✝ : Y.ι  ⊢ (X.d s * pm r.e) i✝ j✝ = (pm r.e * Y.d s) i✝ j✝ -/ simp [← r.d]
  hq := by simp [Hg, pm, r.q]
  hv := ⟨0, by simp [← r.v]⟩
  hw := ⟨0, by simp [r.w]⟩

@[simp] theorem hom_m : r.hom.m = pm r.e := rfl
@[simp] theorem hom_c : r.hom.c = 0 := rfl
@[simp] theorem symm_e : r.symm.e = r.e.symm := rfl
@[simp] theorem hom_comp_c (f : Y ⟶ Z) : (r.hom ≫ f).c = f.c := by simp [comp_c, ← r.v]
@[simp] theorem comp_hom_c (f : W ⟶ X) : (f ≫ r.hom).c = f.c := by simp [comp_c, r.w]

def iso : X ≅ Y := ⟨r.hom, r.symm.hom, by ext <;> simp; simp [pm, one_apply], by ext <;> simp; /-> i✝ j✝ : Y.ι  ⊢ pm r.e.symm i✝ (r.e.symm j✝) = 1 i✝ j✝ -/ simp [pm, one_apply]⟩

theorem id_eq : 𝟙 X = hom ⟨.refl _, by simp, by simp, by simp, by simp⟩ := rfl

theorem comp_eq (s : Ren Y Z) : r.hom ≫ s.hom = hom ⟨r.e.trans s.e, by simp [q], by simp [d], by simp [v], by simp [w]⟩ := by
  ext <;> simp
  --> i✝ : X.ι;  j✝ : Z.ι  ⊢ pm r.e i✝ (s.e.symm j✝) = pm (r.e.trans s.e) i✝ j✝
  exact if_congr s.e.eq_symm_apply rfl rfl

theorem ten_eq (s : Ren X' Y') : r.hom.ten s.hom = hom (X := X.ten X') (Y := Y.ten Y') ⟨r.e.prodCongr s.e, by simp [q],
    by simp [d, Obj.F, one_apply, diagonal, q], by simp [v, vk], by simp [w, vk]⟩ := by
  refine Hom.ext' ?_ (add_zero 0)
  --> ⊢ (Hom.ten r.hom s.hom).m = { e := r.e.prodCongr s.e, q := ⋯, d := ⋯, v := ⋯, w := ⋯ }.hom.m
  ext
  --> i✝ : (X.ten X').ι;  j✝ : (Y.ten Y').ι
  --> ⊢ (Hom.ten r.hom s.hom).m i✝ j✝ = { e := r.e.prodCongr s.e, q := ⋯, d := ⋯, v := ⋯, w := ⋯ }.hom.m i✝ j✝
  simp [Hom.ten, hom, pm, Prod.ext_iff, ← ite_and, and_comm]

variable (X Y Z)

@[simps] def assoc : Ren ((X.ten Y).ten Z) (X.ten (Y.ten Z)) :=
  ⟨.prodAssoc .., by simp [add_assoc], fun _ _ _ => by
      --> ⊢ (X.ten (Y.ten Z)).d x✝² ((Equiv.prodAssoc X.ι Y.ι Z.ι) x✝¹) ((Equiv.prodAssoc X.ι Y.ι Z.ι) x✝) = ((X.ten Y).ten Z).d x✝² x✝¹ x✝
      simp [Obj.ten_F, one_apply, Prod.ext_iff, ite_and]; /-> ⊢ (if x✝¹.1.2 = x✝.1.2 then if x✝¹.2 = x✝.2 then X.d x✝² x✝¹.1.1 x✝.1.1 else 0 else 0) + X.F x✝¹.1.1 x✝.1.1 * ((if x✝¹.2 = x✝.2 then Y.d x✝² x✝¹.1.2 x✝.1.2 else 0) + Y.F x✝¹.1.2 x✝.1.2 * Z.d x✝² x✝¹.2 x✝.2) = (if x✝¹.2 = x✝.2 then (if x✝¹.1.2 = x✝.1.2 then X.d x✝² x✝¹.1.1 x✝.1.1 else 0) + X.F x✝¹.1.1 x✝.1.1 * Y.d x✝² x✝¹.1.2 x✝.1.2 else 0) + X.F x✝¹.1.1 x✝.1.1 * Y.F x✝¹.1.2 x✝.1.2 * Z.d x✝² x✝¹.2 x✝.2 -/ split_ifs <;> ring,
    by simp [vk, mul_assoc], by simp [vk, mul_assoc]⟩

@[simps] def left : Ren (.ten .unit X) X := ⟨.punitProd _, by simp, by simp [Obj.F], by simp [vk], by simp [vk]⟩
@[simps] def right : Ren (X.ten .unit) X := ⟨.prodPUnit _, by simp, by simp, by simp [vk], by simp [vk]⟩

end Ren

instance : MonoidalCategoryStruct Obj where
  tensorObj := .ten
  tensorUnit := .unit
  tensorHom := .ten
  whiskerLeft X _ _ f := .ten (𝟙 X) f
  whiskerRight f X := .ten f (𝟙 X)
  associator X Y Z := (Ren.assoc X Y Z).iso
  leftUnitor X := (Ren.left X).iso
  rightUnitor X := (Ren.right X).iso

@[simp] theorem ten_m (f : Hom X Y) (g : Hom X' Y') : (f.ten g).m = f.m ⊗ₖ g.m := rfl
@[simp] theorem ten_c (f : Hom X Y) (g : Hom X' Y') : (f.ten g).c = f.c + g.c := rfl

/-- Unfolds the monoidal notation. -/
macro "unmon" loc:(Lean.Parser.Tactic.location)? : tactic => `(tactic|
  dsimp +instances only [tensorObj, tensorUnit, tensorHom, MonoidalCategoryStruct.whiskerLeft,
    MonoidalCategoryStruct.whiskerRight, MonoidalCategoryStruct.associator, MonoidalCategoryStruct.leftUnitor,
    MonoidalCategoryStruct.rightUnitor, Ren.iso] $[$loc]?)

/-- The energy that `f` adds to a state `x` is `x ⬝ᵥ φ`. -/
structure Cost (f : X ⟶ Y) (φ : X.ι → ℝ) : Prop where
  w : f.m *ᵥ Y.w = X.w + X.S *ᵥ φ
  c : f.c = X.v ⬝ᵥ φ

theorem Cost.id (X : Obj) : Cost (𝟙 X) 0 := by constructor <;> simp
theorem Ren.cost (r : Ren X Y) : Cost r.hom 0 := by constructor <;> simp [r.w]

theorem Cost.comp {f : X ⟶ Y} {g : Y ⟶ Z} {φ ψ} (a : Cost f φ) (b : Cost g ψ) : Cost (f ≫ g) (φ + f.m *ᵥ ψ) := by
  refine ⟨by simpa using f.co b.w a.w, ?_⟩
  --> ⊢ (f ≫ g).c = X.v ⬝ᵥ (φ + f.m *ᵥ ψ)
  obtain ⟨_, h⟩ := f.hv
  --> h : X.v ᵥ* f.m = Y.v + w✝ ᵥ* Y.S
  rw [comp_c, Y.pair_eq h b.w]
  --> ⊢ f.c + g.c + w✝ ᵥ* Y.S ⬝ᵥ ψ = X.v ⬝ᵥ (φ + f.m *ᵥ ψ)
  simp [a.c, b.c, dotProduct_mulVec, h, add_assoc]

theorem Cost.ten {f : X ⟶ Y} {g : X' ⟶ Y'} {φ ψ} (a : Cost f φ) (b : Cost g ψ) :
    Cost (f.ten g) (vk φ X'.w + vk (f.m *ᵥ Y.w) ψ) := by
  refine ⟨by rw [ten_m, mulVec_vk, a.w, b.w, Obj.vk_co], ?_⟩
  --> ⊢ (Hom.ten f g).c = (X.ten X').v ⬝ᵥ (vk φ X'.w + vk (f.m *ᵥ Y.w) ψ)
  simp [vk_dot, a.w, a.c, b.c, dotProduct_mulVec]

instance : MonoidalCategory Obj := by
  refine .ofTensorHom ?_ (by intros; rfl) (by intros; rfl) ?_ ?_ ?_ ?_ (fun W X Y Z => ?_) fun X Y => ?_
  --> ⊢ ∀ (X₁ X₂ : Obj), 𝟙 X₁ ⊗ₘ 𝟙 X₂ = 𝟙 (X₁ ⊗ X₂)
  all_goals intros; unmon
  --> ⊢ Hom.ten (𝟙 X₁✝) (𝟙 X₂✝) = 𝟙 (X₁✝.ten X₂✝)
  · ext1 <;> simp
  --> f₁✝ : X₁✝ ⟶ Y₁✝;  f₂✝ : X₂✝ ⟶ Y₂✝;  g₁✝ : Y₁✝ ⟶ Z₁✝;  g₂✝ : Y₂✝ ⟶ Z₂✝
  --> ⊢ Hom.ten f₁✝ f₂✝ ≫ Hom.ten g₁✝ g₂✝ = Hom.ten (f₁✝ ≫ g₁✝) (f₂✝ ≫ g₂✝)
  · ext1
    --> ⊢ (Hom.ten f₁✝ f₂✝ ≫ Hom.ten g₁✝ g₂✝).m = (Hom.ten (f₁✝ ≫ g₁✝) (f₂✝ ≫ g₂✝)).m
    · simp [mul_kronecker_mul]
    --> ⊢ (Hom.ten f₁✝ f₂✝ ≫ Hom.ten g₁✝ g₂✝).c = (Hom.ten (f₁✝ ≫ g₁✝) (f₂✝ ≫ g₂✝)).c
    · simp [comp_c, vk_vecMul, mulVec_vk, Hom.pair_ten]; /-> ⊢ f₁✝.c + f₂✝.c + (g₁✝.c + g₂✝.c) + (Y₁✝.pair (X₁✝.v ᵥ* f₁✝.m) (g₁✝.m *ᵥ Z₁✝.w) + Y₂✝.pair (X₂✝.v ᵥ* f₂✝.m) (g₂✝.m *ᵥ Z₂✝.w)) = f₁✝.c + g₁✝.c + Y₁✝.pair (X₁✝.v ᵥ* f₁✝.m) (g₁✝.m *ᵥ Z₁✝.w) + (f₂✝.c + g₂✝.c + Y₂✝.pair (X₂✝.v ᵥ* f₂✝.m) (g₂✝.m *ᵥ Z₂✝.w)) -/ ring
  --> f₁✝ : X₁✝ ⟶ Y₁✝;  f₂✝ : X₂✝ ⟶ Y₂✝;  f₃✝ : X₃✝ ⟶ Y₃✝
  --> ⊢ (Hom.ten f₁✝ f₂✝).ten f₃✝ ≫ (Ren.assoc Y₁✝ Y₂✝ Y₃✝).hom = (Ren.assoc X₁✝ X₂✝ X₃✝).hom ≫ Hom.ten f₁✝ (Hom.ten f₂✝ f₃✝)
  · ext <;> simp [mul_assoc, add_assoc]
  --> f✝ : X✝ ⟶ Y✝  ⊢ Hom.ten (𝟙 Obj.unit) f✝ ≫ (Ren.left Y✝).hom = (Ren.left X✝).hom ≫ f✝
  · ext <;> simp
  --> f✝ : X✝ ⟶ Y✝  ⊢ Hom.ten f✝ (𝟙 Obj.unit) ≫ (Ren.right Y✝).hom = (Ren.right X✝).hom ≫ f✝
  · ext <;> simp
  --> ⊢ Hom.ten (Ren.assoc W X Y).hom (𝟙 Z) ≫ (Ren.assoc W (X.ten Y) Z).hom ≫ Hom.ten (𝟙 W) (Ren.assoc X Y Z).hom = (Ren.assoc (W.ten X) Y Z).hom ≫ (Ren.assoc W X (Y.ten Z)).hom
  all_goals simp only [Ren.id_eq, Ren.ten_eq, Ren.comp_eq]; rfl

end
end R

end

section -- R.Norm


/-! Euclidean norms, operator norms and eigenvalues. -/
namespace R
open Matrix Kronecker Finset
noncomputable section

notation "Mat " ι:max κ:max => Matrix ι κ ℝ

abbrev geom (x : ℝ) : ℝ := |1 - x|⁻¹

theorem sum_le_geom {x : ℝ} (a : 0 ≤ x) (b : x < 1) (n) : ∑ i ∈ range n, x ^ i ≤ geom x := by
  simpa [geom, abs_of_pos (sub_pos.2 b)] using geom_sum_Ico_le_of_lt_one a b (m := 0) (n := n)

variable {ι κ μ ι' κ' : Type}

def flat (A : Mat ι κ) (p : ι × κ) : ℝ := A p.1 p.2

theorem flat_add (A B : Mat ι κ) : flat (A + B) = flat A + flat B := rfl
theorem flat_sub (A B : Mat ι κ) : flat (A - B) = flat A - flat B := rfl

variable [Fintype ι] [Fintype κ] [Fintype μ] [Fintype ι'] [Fintype κ']

omit [Fintype ι'] [Fintype κ'] in
theorem flat_mul (A : Mat ι' ι) (z : Mat ι κ) (B : Mat κ κ') : flat (A * z * B) = flat z ᵥ* (Aᵀ ⊗ₖ B) := by
  ext p
  --> p : ι' × κ'  ⊢ flat (A * z * B) p = (flat z ᵥ* kroneckerMap (fun x1 x2 => x1 * x2) Aᵀ B) p
  simp only [flat, mul_apply, vecMul, dotProduct, Fintype.sum_prod_type_right, sum_mul, kroneckerMap_apply, transpose_apply]
  --> ⊢ ∑ x, ∑ i, A p.1 i * z i x * B x p.2 = ∑ x, ∑ x_1, z x_1 x * (A p.1 x_1 * B x p.2)
  congr! 2
  --> x✝¹ : κ;  a✝¹ : x✝¹ ∈ univ;  x✝ : ι;  a✝ : x✝ ∈ univ
  --> ⊢ A p.1 x✝ * z x✝ x✝¹ * B x✝¹ p.2 = z x✝ x✝¹ * (A p.1 x✝ * B x✝¹ p.2)
  ring

abbrev nm (x : ι → ℝ) : ℝ := √(x ⬝ᵥ x)
abbrev fro (A : Mat ι κ) : ℝ := nm (flat A)

theorem dot_nonneg (x : ι → ℝ) : 0 ≤ x ⬝ᵥ x := sum_nonneg fun _ _ => mul_self_nonneg _
theorem nm_sq (x : ι → ℝ) : nm x ^ 2 = x ⬝ᵥ x := Real.sq_sqrt (dot_nonneg x)
theorem nm_eq (x : ι → ℝ) : nm x = ‖WithLp.toLp 2 x‖ := by simp [EuclideanSpace.norm_eq, nm, dotProduct, sq]

theorem abs_dot (x y : ι → ℝ) : |x ⬝ᵥ y| ≤ nm x * nm y := by
  rw [← Real.sqrt_mul (dot_nonneg x)]
  exact Real.abs_le_sqrt (by simpa only [sq, dotProduct] using sum_mul_sq_le_sq_mul_sq univ x y)

theorem nm_add (x y : ι → ℝ) : nm (x + y) ≤ nm x + nm y := by simp only [nm_eq, WithLp.toLp_add, norm_add_le]
theorem nm_smul (c : ℝ) (x : ι → ℝ) : nm (c • x) = |c| * nm x := by simp [↓nm_eq, norm_smul]

theorem dot_vecMul (x) (A : Mat ι κ) (y) : x ⬝ᵥ y ᵥ* A = x ᵥ* Aᵀ ⬝ᵥ y := by rw [← mulVec_transpose, dotProduct_mulVec]

theorem dot_gram (x y) (A : Mat ι κ) (B : Mat μ κ) : x ᵥ* (A * Bᵀ) ⬝ᵥ y = x ᵥ* A ⬝ᵥ y ᵥ* B := by simp [dot_vecMul]

theorem flat_dot (A B : Mat ι κ) : flat A ⬝ᵥ flat B = (A * Bᵀ).trace := Fintype.sum_prod_type _

theorem abs_trace (A : Mat ι κ) (B : Mat κ ι) : |(A * B).trace| ≤ fro A * fro B := by
  simpa only [fro, nm, flat_dot, transpose_transpose, trace_mul_comm Bᵀ] using abs_dot (flat A) (flat Bᵀ)

/-- The operator norm is at most `σ`. -/
structure Op (A : Mat ι κ) (σ : ℝ) : Prop where
  pos : 0 ≤ σ
  le (x) : nm (x ᵥ* A) ≤ nm x * σ

namespace Op
variable {A : Mat ι κ} {σ τ : ℝ}

theorem iff (h : 0 ≤ σ) : Op A σ ↔ ∀ x, x ᵥ* A ⬝ᵥ x ᵥ* A ≤ x ⬝ᵥ x * σ ^ 2 := by
  refine Iff.trans ⟨le, mk h⟩ (forall_congr' fun x => ?_)
  --> x : ι → ℝ  ⊢ nm (x ᵥ* A) ≤ nm x * σ ↔ x ᵥ* A ⬝ᵥ x ᵥ* A ≤ x ⬝ᵥ x * σ ^ 2
  rw [Real.sqrt_le_left (by positivity), mul_pow, nm_sq]

theorem mono (a : Op A σ) (h : σ ≤ τ) : Op A τ := ⟨a.pos.trans h, fun x => by grw [a.le, h]⟩

theorem mul {B : Mat κ μ} (a : Op A σ) (b : Op B τ) : Op (A * B) (σ * τ) :=
  ⟨mul_nonneg a.pos b.pos, fun x => by have := b.pos; /-> this : 0 ≤ τ  ⊢ nm (x ᵥ* (A * B)) ≤ nm x * (σ * τ) -/ grw [← vecMul_vecMul, b.le, a.le, mul_assoc]⟩

theorem submatrix (a : Op A σ) (e : ι' ≃ ι) (f : κ' ≃ κ) : Op (A.submatrix e f) σ :=
  ⟨a.pos, fun x => by simpa [nm, submatrix_vecMul_equiv, Function.comp_assoc] using a.le (x ∘ e.symm)⟩

theorem left [DecidableEq μ] (a : Op A σ) : Op ((1 : Mat μ μ) ⊗ₖ A) σ := (iff a.pos).2 fun x => by
  --> ⊢ x ᵥ* kroneckerMap (fun x1 x2 => x1 * x2) 1 A ⬝ᵥ x ᵥ* kroneckerMap (fun x1 x2 => x1 * x2) 1 A ≤ x ⬝ᵥ x * σ ^ 2
  simpa [vecMul, dotProduct, Fintype.sum_prod_type, one_apply, sum_mul] using
    sum_le_sum (s := univ) fun i _ => (iff a.pos).1 a fun j => x (i, j)

theorem right [DecidableEq μ] (a : Op A σ) : Op (A ⊗ₖ (1 : Mat μ μ)) σ := by
  convert (a.left (μ := μ)).submatrix (.prodComm ..) (.prodComm ..)
  --> ⊢ kroneckerMap (fun x1 x2 => x1 * x2) A 1 = (kroneckerMap (fun x1 x2 => x1 * x2) 1 A).submatrix ⇑(Equiv.prodComm ι μ) ⇑(Equiv.prodComm κ μ)
  ext
  --> i✝ : ι × μ;  j✝ : κ × μ
  --> ⊢ kroneckerMap (fun x1 x2 => x1 * x2) A 1 i✝ j✝ = … (⇑(Equiv.prodComm ι μ)) (⇑(Equiv.prodComm κ μ)) i✝ j✝
  exact mul_comm ..

theorem kron {B : Mat ι' κ'} (a : Op A σ) (b : Op B τ) : Op (A ⊗ₖ B) (σ * τ) := by
  classical simpa [← mul_kronecker_mul] using a.right.mul b.left

end Op

/-- No real eigenvalue is above `c`. -/
def Eig (G : Mat ι ι) (c : ℝ) : Prop := ∀ v l, c < l → G *ᵥ v = l • v → v = 0

namespace Eig
variable {G : Mat ι ι} {c d : ℝ}

theorem mono (h : Eig G c) (l : c ≤ d) : Eig G d := fun _ _ a => h _ _ (l.trans_lt a)

theorem comm {A : Mat ι κ} {B : Mat κ ι} (h : Eig (A * B) c) (p : 0 ≤ c) : Eig (B * A) c := fun v l a e => by
  --> ⊢ v = 0
  rw [← mulVec_mulVec] at e
  --> e : B *ᵥ A *ᵥ v = l • v
  simpa [h (A *ᵥ v) l a (by rw [← mulVec_mulVec, e, mulVec_smul]), (p.trans_lt a).ne'] using e.symm

theorem psd [DecidableEq ι] (h : Eig G c) (s : Gᵀ = G) : (c • 1 - G).PosSemidef := by
  have H : (c • 1 - G).IsHermitian := by simp [IsHermitian, s]
  refine H.posSemidef_iff_eigenvalues_nonneg.2 fun i => le_of_not_gt fun (n : _ < (0 : ℝ)) => ?_
  --> i : ι;  n : H.eigenvalues i < 0  ⊢ False
  have e := H.mulVec_eigenvectorBasis i
  --> e : (c • 1 - G) *ᵥ (H.eigenvectorBasis i).ofLp = H.eigenvalues i • (H.eigenvectorBasis i).ofLp
  rw [sub_mulVec, smul_mulVec, one_mulVec] at e
  --> e : c • (H.eigenvectorBasis i).ofLp - G *ᵥ (H.eigenvectorBasis i).ofLp = …
  exact H.eigenvectorBasis.orthonormal.ne_zero i (WithLp.ofLp_injective _
    (h _ (c - H.eigenvalues i) (by linarith) (by rw [sub_smul, ← e, sub_sub_cancel])))

theorem op {A : Mat κ ι} {B : Mat ι μ} (h : Eig (B * Bᵀ * Aᵀ * A) c) : Op (A * B) √c := by
  classical
  refine (Op.iff (by positivity)).2 fun x => ?_
  --> x : κ → ℝ  ⊢ x ᵥ* (A * B) ⬝ᵥ x ᵥ* (A * B) ≤ x ⬝ᵥ x * √c ^ 2
  have := (((h.mono (d := √c ^ 2) (by simp [Real.sq_sqrt'])).comm (sq_nonneg _)).psd
    (by simp [Matrix.mul_assoc])).dotProduct_mulVec_nonneg x
  --> this : 0 ≤ star x ⬝ᵥ (√c ^ 2 • 1 - A * (B * Bᵀ * Aᵀ)) *ᵥ x
  simpa [← dot_gram, dotProduct_mulVec, vecMul_sub, vecMul_smul, Matrix.mul_assoc, mul_comm] using this

open MatrixOrder in
theorem root [DecidableEq ι] {P : Mat ι ι} (h : Eig (1 - P * G * Pᵀ) c) (l : c < 1) (s : Gᵀ = G) :
    ∃ N : Mat ι ι, G = N * Nᵀ := by
  have p : (P * G * Pᵀ).PosDef := by
    convert (PosDef.one.smul (sub_pos.2 l)).add_posSemidef (h.psd (by simp [s, mul_assoc])) using 1
    --> ⊢ P * G * Pᵀ = (1 - c) • 1 + (c • 1 - (1 - P * G * Pᵀ))
    module
  exact CStarAlgebra.nonneg_iff_eq_mul_star_self.1
    (((isUnit_of_mul_isUnit_left (isUnit_of_mul_isUnit_left p.isUnit)).posSemidef_star_right_conjugate_iff).1 p.posSemidef).nonneg

end Eig

/-- The block matrix `[[A, B], [Bᵀ, C]]` is positive semidefinite. -/
inductive Gram : Mat ι ι → Mat ι ι → Mat ι ι → Prop
  | mk {κ : Type} [Fintype κ] (N M : Mat ι κ) : Gram (N * Nᵀ) (N * Mᵀ) (M * Mᵀ)

namespace Gram
variable {A B C : Mat ι ι}

theorem one [DecidableEq ι] : Gram (ι := ι) 1 1 1 := by simpa using mk (1 : Mat ι ι) 1

omit [Fintype ι] [Fintype κ]

theorem zero : Gram (ι := ι) 0 0 0 := by simpa using mk (0 : Mat ι Unit) 0

theorem add {A' B' C'} : Gram A B C → Gram A' B' C' → Gram (A + A') (B + B') (C + C') := by
  rintro ⟨N, M⟩ ⟨N', M'⟩
  --> N M : Mat ι κ✝¹;  N' M' : Mat ι κ✝
  --> ⊢ Gram (N * Nᵀ + N' * N'ᵀ) (N * Mᵀ + N' * M'ᵀ) (M * Mᵀ + M' * M'ᵀ)
  simpa only [transpose_fromCols, fromCols_mul_fromRows] using mk (fromCols N N') (fromCols M M')

theorem kron {A' B' C' : Mat κ κ} : Gram A B C → Gram A' B' C' → Gram (A ⊗ₖ A') (B ⊗ₖ B') (C ⊗ₖ C') := by
  rintro ⟨N, M⟩ ⟨N', M'⟩
  --> N M : Mat ι κ✝¹;  N' M' : Mat κ κ✝
  --> ⊢ Gram (kroneckerMap (fun x1 x2 => x1 * x2) (N * Nᵀ) (N' * N'ᵀ)) (kroneckerMap (fun x1 x2 => x1 * x2) (N * Mᵀ) (N' * M'ᵀ)) (kroneckerMap (fun x1 x2 => x1 * x2) (M * Mᵀ) (M' * M'ᵀ))
  simpa only [mul_kronecker_mul, kroneckerMap_transpose] using mk (N ⊗ₖ N') (M ⊗ₖ M')

theorem submatrix (e : κ → ι) : Gram A B C → Gram (A.submatrix e e) (B.submatrix e e) (C.submatrix e e) := by
  rintro ⟨N, M⟩
  --> N M : Mat ι κ✝  ⊢ Gram ((N * Nᵀ).submatrix e e) ((N * Mᵀ).submatrix e e) ((M * Mᵀ).submatrix e e)
  exact mk (N.submatrix e id) (M.submatrix e id)

theorem nonneg [Fintype ι] (h : Gram A B C) (x y) : 0 ≤ x ᵥ* A ⬝ᵥ x + 2 * x ᵥ* B ⬝ᵥ y + y ᵥ* C ⬝ᵥ y := by
  obtain ⟨N, M⟩ := h
  --> N M : Mat ι κ✝  ⊢ 0 ≤ x ᵥ* (N * Nᵀ) ⬝ᵥ x + 2 * x ᵥ* (N * Mᵀ) ⬝ᵥ y + y ᵥ* (M * Mᵀ) ⬝ᵥ y
  have := dot_nonneg (x ᵥ* N + y ᵥ* M)
  --> this : 0 ≤ (x ᵥ* N + y ᵥ* M) ⬝ᵥ (x ᵥ* N + y ᵥ* M)
  simp only [dot_gram, add_dotProduct, dotProduct_add, dotProduct_comm (y ᵥ* M) (x ᵥ* N)] at this ⊢
  --> this : 0 ≤ x ᵥ* N ⬝ᵥ x ᵥ* N + x ᵥ* N ⬝ᵥ y ᵥ* M + (x ᵥ* N ⬝ᵥ y ᵥ* M + y ᵥ* M ⬝ᵥ y ᵥ* M)
  --> ⊢ 0 ≤ x ᵥ* N ⬝ᵥ x ᵥ* N + 2 * x ᵥ* N ⬝ᵥ y ᵥ* M + y ᵥ* M ⬝ᵥ y ᵥ* M
  linarith

end Gram

end
end R

end

section -- R.Raw


/-! The language of claims. Every tree has a meaning as a number, as a matrix, as a bound and as a claim. -/
namespace R
open Finset
noncomputable section

def cut {α : Type} [Zero α] (n : ℕ) (x : ℕ → α) (i : ℕ) : α := if i < n then x i else 0

/-- Continues the first `n` entries of `x` by the rule `L`. -/
def solve (L : ℕ → (ℕ → ℝ) → ℝ) (n : ℕ) (x : ℕ → ℝ) (i : ℕ) : ℝ :=
  if i < n then x i else L i fun j => if j < i then solve L n x j else 0

/-- Lane `i` is a combination of the lanes below `lim i`, each perhaps times a parameter, over `div i`. -/
structure Circuit where
  (blocks pars : ℕ)
  (lim div : ℕ → ℕ)
  terms : ℕ → Option ℕ × ℕ →₀ ℤ

def ceil32 (n : ℕ) := (n + 31) / 32

namespace Circuit
variable (c : Circuit)

def total {α : Type} [CommRing α] (π : ℕ → α) (i : ℕ) (x : ℕ → α) : α :=
  (c.terms i).linearCombination ℤ fun t => t.1.elim 1 (cut (32 * c.pars) π) * cut (32 * min (c.lim (i / 32)) (i / 32)) x t.2

def rule (π : ℕ → ℝ) (i : ℕ) (x : ℕ → ℝ) : ℝ := c.total π i x / c.div i

def entry (π : ℕ → ℝ) (n m i j : ℕ) : ℝ := solve (c.rule π) (32 * ceil32 n) (Pi.single i 1) (32 * (c.blocks - ceil32 m) + j)

end Circuit

/-- The data that the claims are about. -/
class Cfg where
  lookup : ℕ → ℕ
  (stored pick : ℕ → ℕ → ℕ)
  circuit : ℕ → Circuit
  bound : ℕ → ℝ
  pos (k) : 0 < bound k
/-- One more than the coefficient of `B n` in `B a * B b`. -/
def product (a b n : ℕ) : ℕ :=
  if n / 4 < a / 4 + b / 4 ∨ a / 4 + b / 4 + 2 < n / 4 then 1 else
  (if a % 4 = 0 then 6084391821476256680 else if a % 4 = 1 then 6078835302789878395 else if a % 4 = 2 then 6128246601231180169 else 6078854766136613233) /
    3 ^ (10 * (b % 4) + min (n - 4 * (a / 4 + b / 4)) 9) % 3

/-- One more than twice the copairing. -/
def copairing (c d : ℕ) : ℕ :=
  if c % 4 + d % 4 = 0 then (if c + d = 16 ∨ c + d = 20 ∧ c * d = 0 then 2 else if c + d = 24 then 0 else 1)
  else if c % 4 + d % 4 = 1 then (if c + d = 21 then 2 else if c + d = 17 then 0 else 1)
  else if c + d = 21 then (if c % 4 = 3 then 2 else 0) else 1

def counit (k n : ℕ) : ℕ := if n % 4 = 0 then 1 else if n % 4 = 1 ∧ k ≤ n / 4 then 2 else 0

variable [Cfg]

def datum (x m : ℕ) : ℕ := (if 5 < x then Cfg.stored x m
  else if x = 0 then product (m / 49 / 21) (m / 49 % 21) (m % 49)
  else if x = 1 then product (m / 105 / 49) (m / 105 % 49) (m % 105)
  else if x = 2 then copairing (m / 21) (m % 21)
  else if x = 3 then counit 16 m + counit 4 m
  else if x = 4 then counit 5 m
  else if m % 4 = 0 then m / 4 - 16 + (m / 4 - 4) else 0) % 2 ^ 63

/-! The simple matrices: 10 shift, 11 swap, 12 selection, 13 scalar, 14 diagonal, 15 data, 16 variable.
Below 15, column `j` has only one entry. -/

def leafIndex (op n x y j : ℕ) : ℕ :=
  if op = 10 then (if y ≤ j + x then j + x - y else n) else if op = 11 then j % x * y + j / x else if op = 12 then Cfg.pick x j else j

def leafFactor {α : Type} [Ring α] (env : ℕ → ℕ → α) (op x y m : ℕ) : α :=
  if op < 13 then 1 else if op = 13 then x - y else if op < 16 then datum x m - y else env x m

def arith (op a b : ℕ) : ℕ :=
  if op = 2 then a + b else if op = 3 then a - b else if op = 4 then a * b else if op = 5 then a / b else if op = 6 then a % b
  else if op = 7 then Cfg.lookup a else ((a % 4000000007 + op) * (b % 4000000007 + 123456789) + a % 4000000007) % 4000000007

inductive Raw
  | lit (n : ℕ)
  | node (op : ℕ) (a b : Raw)

/-- A positive semidefinite quadratic form, as far as lines can tell. -/
def IsQ {E : Type} [AddCommGroup E] [Module ℝ E] (Q : E → ℝ) : Prop :=
  (∀ x, 0 ≤ Q x) ∧ ∀ x v, ∃ b, ∀ t : ℝ, Q (x + t • v) = Q x + 2 * b * t + Q v * t ^ 2

/-- The sum of `Q` over the images of `y` under all words of length `n`. -/
def wsum {P ι : Type} [Fintype P] [Fintype ι] (B : P → Mat ι ι) : ℕ → ((ι → ℝ) → ℝ) → (ι → ℝ) → ℝ
  | 0, Q, y => Q y
  | n + 1, Q, y => ∑ p, wsum B n Q (Matrix.vecMul y (B p))

def rowOf (n r : ℕ) (y : ℕ → ℝ) : ℕ → ℝ := cut n fun i => y (r * n + i)

def squares (n : ℕ) (y : ℕ → ℝ) : ℝ := ∑ i ∈ range n, y i ^ 2

namespace Raw

def op : Raw → ℕ | lit _ => 0 | node op _ _ => op
def fst : Raw → Raw | lit _ => lit 0 | node _ a _ => a
def snd : Raw → Raw | lit _ => lit 0 | node _ _ b => b
def arg (r : Raw) : ℕ → Raw | 0 => r.fst | i + 1 => r.snd.arg i

def nat : Raw → ℕ
  | lit n => n
  | node op a b => arith op a.nat b.nat

/-! The other matrices: 17 circuit, 18 product, 19 sum, 20 Kronecker product with an identity. -/

def rows : Raw → ℕ
  | lit _ => 0
  | node op a b => if op < 18 then a.fst.fst.nat else if op = 20 then a.nat * b.rows else a.rows

def cols : Raw → ℕ
  | lit _ => 0
  | node op a b => if op < 18 then a.fst.snd.nat else if op = 20 then a.nat * b.cols else b.cols

def val (env : ℕ → ℕ → ℝ) : Raw → ℕ → ℕ → ℝ
  | lit _, _, _ => 0
  | node op a b, i, j =>
    if op < 15 then (if i = leafIndex op a.fst.fst.nat a.snd.nat b.nat j then leafFactor env op a.snd.nat b.nat j else 0)
    else if op < 17 then leafFactor env op a.snd.nat b.nat (i * a.fst.snd.nat + j)
    else if op = 17 then (Cfg.circuit a.snd.nat).entry (cut b.cols (b.val env 0)) a.fst.fst.nat a.fst.snd.nat i j
    else if op = 18 then ∑ k ∈ range a.cols, a.val env i k * b.val env k j
    else if op = 19 then a.val env i j + b.val env i j
    else if i / b.rows = j / b.cols then b.val env (i % b.rows) (j % b.cols) else 0

/-- Row `i` of a product of circuits with the parameters `π`. -/
def row (e : Raw) (π : ℕ → ℝ) (i : ℕ) : ℕ → ℝ := cut e.cols (e.val (fun _ => π) i)

/-- A log-convex function of the results `x` of the tests. -/
def real (x : ℕ → ℝ) : Raw → ℝ
  | lit _ => 0
  | node op a b =>
    if op = 30 then a.nat / b.nat else if op = 31 then x a.nat else if op = 32 then 1 / x a.nat
    else if op = 33 then a.real x + b.real x else if op = 34 then a.real x * b.real x else if op = 35 then a.real x ^ b.nat
    else if op = 36 then √(a.real x) else if op = 37 then max (a.real x) (b.real x) else if op = 38 then 1 / |1 - a.real x| else 0

/-- The parameters start with the selection `g.fst` of `g.snd` blocks from the first `n` entries of `y`. -/
def Gathers (g : Raw) (n : ℕ) (y π : ℕ → ℝ) : Prop := ∀ m < 32 * g.snd.nat, π m = cut n y (Cfg.pick g.fst.nat m)

variable {P ι : Type} [Fintype P] [Fintype ι]

/-- What a stage of a sketch does to `Q`, at least: it has one exact row and some random rows. -/
def mean (e : Raw) (π : ℕ → ℝ) (Q : (ℕ → ℝ) → ℝ) : ℝ := Q ((2 ^ 25 : ℝ) • e.row π 0) + 2 ^ 40 * ∑ i ∈ range e.rows, Q (e.row π i)

/-- `s` has the first stage, the other stages, and their selection. -/
structure Side (s : Raw) (K n : ℕ) (e : ι → ℕ) (B : P → Mat ι ι) (w : ι → ℝ) : Prop where
  wall (π Q) : IsQ Q → Q w ≤ (s.arg 0).mean π fun y => Q (y ∘ e)
  step (π y Q) : IsQ Q → (s.arg 2).Gathers (K * n) y π →
    ∑ r ∈ range K, ∑ p, Q (Matrix.vecMul (rowOf n r y ∘ e) (B p)) ≤ (s.arg 1).mean π fun y => Q (y ∘ e)

/-- The arguments: 0 rows, 1 their length, 2 and 3 the sides, 4 the last stage, 5 its selection, 6 to 8 lengths, 9 and 10 weights. -/
def Sketch (s : Raw) (x : ℝ) : Prop :=
  ∀ (P ι : Type) [Fintype P] [Fintype ι] e (A B : P → Mat ι ι) v w (Q : (ι → ℝ) → (ι → ℝ) → ℝ),
  (s.arg 2).Side (s.arg 0).nat (s.arg 1).nat e A v → (s.arg 3).Side (s.arg 0).nat (s.arg 1).nat e B w →
  (∀ y, IsQ (Q y) ∧ IsQ (Q · y)) →
  (∀ π y z, (s.arg 5).Gathers ((s.arg 0).nat * (s.arg 1).nat) y π →
    ∑ r ∈ range (s.arg 0).nat, Q (cut (s.arg 1).nat z ∘ e) (rowOf (s.arg 1).nat r y ∘ e) ≤
      squares (s.arg 4).cols (∑ i ∈ range (s.arg 1).nat, z i • (s.arg 4).row π i)) →
  wsum B (s.arg 6).nat (fun y => wsum A (s.arg 7).nat
    (fun z => (s.arg 9).nat * Q z y + (s.arg 10).nat * wsum A (s.arg 8).nat (Q · y) z) v) w ≤ x

/-- What a test shows, if its result is `x`. -/
def Test (op : ℕ) (e : Raw) (x : ℝ) : Prop :=
  if op = 40 then ∀ env, e.val env 0 0 = 0
  else if op = 41 then ∑ i ∈ range e.rows, squares e.cols (e.row 0 i) ≤ x
  else if op = 42 then Eig (.of fun i j : Fin e.rows => e.row 0 i j) x
  else e.Sketch x

/-- An automaton that reads a word and keeps lower bounds on a sum and two products. The arguments: 0 letters, 1 states, 2 length,
3 transitions, 4 the terms, 5 the sums, 6 and 7 the factors, 8 and 9 the products, 10 and 11 their weights, 12 a constant. -/
def Grid (v : ℕ → ℕ) : Prop :=
  0 < v 1 ∧ datum (v 5) 0 = 0 ∧ (∀ j < 2, datum (v (8 + j)) 0 ≤ 2 ^ 32) ∧ ∀ a < v 1,
  (datum (v 5) a = 0 ∨ 2 ^ 32 * v 12 ≤ datum (v 5) a * ∑ j ∈ range 2, v (10 + j) * datum (v (8 + j)) (v 2 * v 1 + a)) ∧
  ∀ p < v 0, ∃ b < v 1, datum (v 5) b ≤ datum (v 4) p + datum (v 5) a ∧ (0 < datum (v 5) b ∨ p + datum (v 4) p + datum (v 5) a = 0) ∧
    ∀ j < 2, ∀ n < v 2, 2 ^ 24 * datum (v (8 + j)) ((n + 1) * v 1 + b) ≤ datum (v (6 + j)) p ^ 2 * datum (v (8 + j)) (n * v 1 + a)

def Holds : Raw → Prop
  | lit _ => True
  | node op a b => if op < 40 then True else if op < 44 then Test op a (Cfg.bound (node op a b).nat)
    else if op = 44 then a.real Cfg.bound < 1 else if op = 45 then Grid fun i => (a.arg i).nat else a.Holds ∧ b.Holds

end Raw

end
end R

end

section -- R.Code



/-! The code of the machine, without what is there only to steer the C++ compiler. -/
namespace R
open Finset Numerics Chance
noncomputable section

/-- `rfl`, left to the kernel to check. -/
elab "kernel_rfl" : tactic => Lean.Elab.Tactic.liftMetaFinishingTactic fun g => do
  g.assign (← Lean.Meta.mkEqRefl (← g.getType').appArg!)

def halves (w : ℕ) : ℕ := Numerics.halves w 0 0 0 0 0 0 0 0 0 0 0 0

def drain (a : ℕ) (f : ℕ → ℕ) : ℕ :=
  2 ^ 63 - (2 ^ 64 - 1 - a - f 1 - f 2 - f 3 - f 4 - f 5 - f 6 - f 7 - f 8 - f 9 - f 10 - f 11 - f 12 - f 13 - f 14 - f 15) % 2 ^ 63

def dotBlock (X A : ℕ → ℕ) (ok : ℕ → ℕ → Prop) [DecidableRel ok] (w x : ℕ) : ℕ :=
  if ok w x then drain (halves (X x + A w)) fun u => halves (X ((if 14 < x then x else 100) - u) + A ((if 14 < w then w else 100) - u)) else 0

def lastWord (c w far near : ℕ) : ℕ := 2 ^ 39 + c - (2 ^ 39 - 1 - w - far) % 2 ^ 39 - (1024 - near % 1024)

def dotKernel (X A : ℕ → ℕ) (ok : ℕ → ℕ → Prop) [DecidableRel ok] (a b w x n step : ℕ) : ℕ :=
  ∑ g ∈ range (sevens n % 8), ∑ l ∈ range (inSeven n g),
    dotBlock X A ok (lastWord 1038 w (b * g) (a * l)) (lastWord 1039 x (7 * step * g) (step % 128 * l)) - n

def sparseTerm (a x : ℕ) : ℕ := a * x + (2 ^ 58 - x * 2 ^ 30 - a * 2 ^ 26)

def weigh (p off f v : ℕ) : ℕ :=
  let gain := if p = 0 then off + f * (max v (2 ^ 62) - 2 ^ 62) else modItem v f p
  let loss := if p = 0 then f * (max v (2 ^ 62) - v) else 0
  if loss ≤ gain ∧ v < 2 ^ 63 then gain - loss else 2 ^ 63

def finish (p inv q z off total : ℕ) : ℕ :=
  if 2 ^ 63 ≤ total then 0 else if p ≠ 0 then modNode total q p inv else if q = 1 then total + 2 ^ 26 - off
  else (total + z / 2 ^ 24 + q * (2 ^ 26 - 64 + noise (z % 2 ^ 24)) - off) / q

structure Run where
  d : Draw
  (j s p inv : ℕ)
  threads : 0 < s ∧ s < 8

namespace Run
variable (M : Run) (n : ℕ)

def X : ℕ → ℕ := execute.X M.d M.j M.s M.p M.inv
def mem (a : ℕ) : ℕ := if a < n then M.X a else 0
def get (m : ℕ) : ℕ := if m / 32 < n / 17 then half (M.mem n (wordOf m)) m else 2 ^ 26
def step : ℕ := M.s % 8 * 17

def source (k i l : ℕ) : ℕ :=
  let amp := if i < recRows k then 0 else recY k
  let m := if recX k = 0 then 32 * i + l else pick (recX k) (32 * i + l)
  let v := M.get n (if m / 32 < areaSize (recFrom k) then areaLane M.s (recFrom k) m else 32 * n)
  if amp = 0 then v + if i + l = 0 then recOp k else 0 else v + amp * noise (randint M.d (32 * (n / 17) + l) (2 ^ 24)) - amp * 64

def term (k row u e : ℕ) : ℕ := if u < recRows k then
  (M.get n (32 * recFrom k + row * recRows k + u) + (M.p - 2 ^ 26 % M.p)) * modFactor M.d (recOp k) (recX k) (recY k) e M.p % M.p else 0

def leaf (k m : ℕ) : ℕ :=
  if n < 17 then 2 ^ 26 + 1 else if recCount k ≤ m / recCols k then 2 ^ 26 else centred (M.get n (32 * recAcc k + m) +
    if recOp k < 15 then M.term n k (m / recCols k) (Numerics.leafIndex (recOp k) (recRows k) (recX k) (recY k) (m % recCols k)) (m % recCols k)
    else ∑ u ∈ range (recRows k), M.term n k (m / recCols k) u (u * recCols k + m % recCols k)) M.p

def parameter (c a w x size : ℕ) : ℕ :=
  let y := 17 * areaBlock M.s a w
  if size < 32 ∧ w % areaWidth a + size ≤ areaWidth a ∧ w + size ≤ min (areaSize a) (circuitPars c) ∧ y + M.step * size < n then
    adjust (dotKernel (M.mem n) (M.mem n) (fun w x => x < n ∧ w < n) (M.step % 128) (7 * M.step) (y + 1) x size M.step)
      (M.mem n y) (M.mem n (y + M.step * size)) % 2 ^ 63 else 2 ^ 63

def dense (c a base lim kind size src w : ℕ) : ℕ :=
  let x := base + M.step * src
  let v := if kind = 2 then adjust (dotKernel (M.mem n) Numerics.W (fun _ x => x < n) 16 112 (16 * w) x size M.step) (sumW w) (sumW (w + size)) % 2 ^ 63
    else M.parameter n c a w x size
  if v < 2 ^ 63 ∧ size < 50 ∧ w < 2 ^ 32 ∧ src + size ≤ lim then
    adjust (v + (size + 16) % 32 * 2 ^ 58) (M.mem n x) (M.mem n (x + M.step * size)) % 2 ^ 63 else 2 ^ 63

def near (base lim m : ℕ) : ℕ :=
  half (if m / 32 < lim then M.mem n (base + M.step * (m / 32) + m % 32 / 2 + 1) else 2 ^ 26 * (2 ^ 36 + 1)) m % 2 ^ 27

def item (c a i base lim key e : ℕ) : ℕ :=
  if itemKind key e < 2 then ∑ u ∈ range (column key e % 8), sparseTerm (termCoefficient (column key e) u % 2 ^ 31)
    (M.near n base lim (termSource (itemSource c i key e) (column key e) u)) + (2 ^ 62 - column key e % 8 * (3 * 2 ^ 56))
  else M.dense n c a base lim (itemKind key e) (itemSize key e) (itemBlock c i key e) (itemWeights key e)

def node (c a i l : ℕ) : ℕ :=
  let key := keyAt c i l
  let count := min (itemCount key) 49
  let q := divisor (divisorOf key)
  let f e := weigh M.p (bias key) (itemFactor key e % 2 ^ 48) (M.item n c a i ((n / 17 * 17 - M.step * i) % 2 ^ 39) (min (limit c i) i) key e)
  if M.step * i ≤ n / 17 * 17 then finish M.p M.inv q (if q = 1 ∨ M.p ≠ 0 then 0 else randint M.d (32 * (n / 17) + l) (q * 2 ^ 24))
    (count * bias key) (∑ g ∈ range (sevens count), ∑ u ∈ range (inSeven count g), f (g * 7 + u)) else 0

def value (l : ℕ) : ℕ :=
  let k := recordAt M.j M.s (n / 17)
  let i := localAt M.j M.s (n / 17)
  if recCircuit k ≠ 0 then M.node n (recCircuit k) (recFrom k) i l else if M.p = 0 then M.source n k i l else M.leaf n k (32 * i + l)

theorem X_eq : M.X n = if n % 17 = 0 then (M.mem n (n - 17 * M.s) +
    ∑ g ∈ range 4, ∑ u ∈ range 4, halves (M.mem n (n - 17 * M.s + 1 + (g * 4 + u)) + 2 ^ 26 * (2 ^ 36 + 1))) % 2 ^ 63
    else ∑ h ∈ range 2, place (M.value n ((n % 17 - 1) * 2 + h)) h 0 0 0 0 0 0 0 0 := by
  simp only [value, apply_ite place, ite_apply, sum_ite_irrel]
  refine (execute.X.eq_def ..).trans ?_
  kernel_rfl

theorem execute_eq (t) : execute M.d t M.j M.s M.p M.inv =
    if ∑ b ∈ range (blocks t), ∑ g ∈ range 4, ∑ u ∈ range 4, (1 - halves (M.X (17 * b + 1 + (g * 4 + u)))) = 0 ∧ blocks t < 2 ^ 32 then
      ∑ i ∈ range 2, outWeight t i * (let a := stageOut t (stageCount t - i)
        ∑ m ∈ range (32 * areaSize a), square (half (M.X (wordOf (areaLane M.s a m))) (areaLane M.s a m)))
    else threshold t := by kernel_rfl

end Run

theorem placed_eq {j s b c i a} : placed j s b c i a = 0 ↔
    recCircuit (recordAt j s b) = c ∧ localAt j s b = i ∧ (if c = 0 then recordAt j s b else recFrom (recordAt j s b)) = a := by
  refine Iff.trans (Eq.congr_left ?_) Nat.zero_ne_one.ite_eq_left_iff
  --> ⊢ placed j s b c i a = if … then 0 else 1
  kernel_rfl

end
end R

end

section -- R.Noise


/-! The noise of one lane spreads a Gaussian almost as much as Gaussian noise would. -/
namespace R
open Finset Real
noncomputable section

def heat (s q : ℝ) : ℝ := exp (-(0.4948 * log s + q / s))

theorem heat_pos (s q) : 0 < heat s q := exp_pos _

theorem theta_le {h : ℝ} (hh : 0 < h) (z : ℝ) (S : Finset ℤ) {q} (hq : exp (-(π ^ 2 * h)) ≤ q) (lt : q < 1) :
    ∑ n ∈ S, exp (-((n - z) ^ 2 / h)) ≤ √(π * h) * ((1 + q) / (1 - q)) := by
  have q0 := (exp_pos _).le.trans hq
  --> q0 : 0 ≤ q
  have p : 0 < π * h := by positivity
  have e := congr(‖$(Complex.tsum_exp_neg_quadratic (a := (π * h : ℝ)) p (.I * z))‖)
  --> e : ‖∑' (n : ℤ), Complex.exp (-↑π * ↑(π * h) * ↑n ^ 2 + 2 * ↑π * (Complex.I * ↑z) * ↑n)‖ = ‖1 / ↑(π * h) ^ (1 / 2) * ∑' (n : ℤ), Complex.exp (-↑π / ↑(π * h) * (↑n + Complex.I * (Complex.I * ↑z)) ^ 2)‖
  have k (n : ℤ) : (-π / (π * h : ℝ) * (n + .I * (.I * z)) ^ 2 : ℂ) = (-((n - z) ^ 2 / h) : ℝ) := by
    simp [← mul_assoc, field, sub_eq_add_neg]
  simp only [k, ← Complex.ofReal_exp, ← Complex.ofReal_tsum, norm_mul, norm_div, norm_one, Complex.norm_real,
    Complex.norm_cpow_eq_rpow_re_of_pos p, show (1 / 2 : ℂ).re = 1 / 2 by simp, ← sqrt_eq_rpow] at e
  --> e : … = 1 / √(π * h) * ‖∑' (a : ℤ), rexp (-((↑a - z) ^ 2 / h))‖
  have g {q : ℝ} (a : 0 ≤ q) (b : q < 1) : HasSum (fun n : ℤ => q ^ n.natAbs) ((1 + q) / (1 - q)) := by
    have := hasSum_geometric_of_lt_one a b
    --> this : HasSum (fun n => q ^ n) (1 - q)⁻¹
    rw [add_div, one_div, div_eq_inv_mul]
    --> ⊢ HasSum (fun n => q ^ n.natAbs) ((1 - q)⁻¹ + (1 - q)⁻¹ * q)
    exact .of_nat_of_neg_add_one this (this.mul_right q)
  have s : Summable fun n : ℤ => exp (-((n - z) ^ 2 / h)) := by
    refine ((g (exp_pos (-1)).le (by simp)).summable.mul_right (exp (|z| + h / 4))).of_nonneg_of_le
      (fun _ => (exp_pos _).le) fun n => ?_
    --> n : ℤ  ⊢ rexp (-((↑n - z) ^ 2 / h)) ≤ rexp (-1) ^ n.natAbs * rexp (|z| + h / 4)
    rw [← exp_nat_mul, ← exp_add, exp_le_exp, neg_le, le_div_iff₀ hh, ← sq_abs, Nat.cast_natAbs, Int.cast_abs]
    --> ⊢ -(|↑n| * -1 + (|z| + h / 4)) * h ≤ |↑n - z| ^ 2
    nlinarith only [sq_nonneg (|n - z| - h / 2), abs_sub_abs_le_abs_sub (n : ℝ) z, hh]
  grw [s.sum_le_tsum S fun _ _ => (exp_pos _).le, le_norm_self (tsum _), ← inv_mul_le_iff₀ (by positivity), ← one_div, ← e]
  --> ⊢ ‖∑' (n : ℤ), Complex.exp (-↑π * ↑(π * h) * ↑n ^ 2 + 2 * ↑π * (Complex.I * ↑z) * ↑n)‖ ≤ (1 + q) / (1 - q)
  refine tsum_of_norm_bounded (g q0 lt) fun n => ?_
  --> n : ℤ  ⊢ ‖Complex.exp (-↑π * ↑(π * h) * ↑n ^ 2 + 2 * ↑π * (Complex.I * ↑z) * ↑n)‖ ≤ q ^ n.natAbs
  grw [← hq, ← exp_nat_mul, Complex.norm_exp, exp_le_exp, mul_neg, show (n.natAbs : ℝ) ≤ n ^ 2 by simpa using Int.cast_mono (R := ℝ) n.natAbs_le_self_sq]
  --> ⊢ (-↑π * ↑(π * h) * ↑n ^ 2 + 2 * ↑π * (Complex.I * ↑z) * ↑n).re ≤ -(↑n ^ 2 * (π ^ 2 * h))
  simp [sq]
  --> ⊢ ↑n * ↑n * (π * π * h) ≤ π * (π * h) * (↑n * ↑n)
  linarith

theorem coin_le {θ : ℝ} (a : 0 ≤ θ) (b : θ ≤ 1) (t) : (1 - θ) * exp (t * -θ) + θ * exp (t * (1 - θ)) ≤ exp (t ^ 2 / 8) := …  -- left out, as it's proved elsewhere

/-- The probabilities of `-64, …, 64`. -/
structure Bell (p : ℕ → ℝ) : Prop where
  pos (v) : 0 ≤ p v
  le : ∀ v < 129, p v ≤ 1.000003 * exp (-((v - 64) ^ 2 / 128)) / √(π * 128)
  symm : ∀ v < 129, p (128 - v) = p v
  m0 : ∑ v ∈ range 129, p v = 1
  m2 : |∑ v ∈ range 129, p v * (v - 64) ^ 2 - 64| ≤ 0.01
  m4 : ∑ v ∈ range 129, p v * (v - 64) ^ 4 ≤ 12300

namespace Bell
variable {p : ℕ → ℝ} (b : Bell p) {s : ℝ}
include b

theorem gauss (a) {r q} (hr : 0 < r) (hs : r ≤ s) (hq : exp (-(3.14 ^ 2 * (128 * r / (r + 128)))) ≤ q) (lt : q < 1) :
    ∑ v ∈ range 129, p v * exp (-((a + (v - 64)) ^ 2 / s)) ≤
      exp (0.000003 + 2 * q / (1 - q) - log (1 + 128 / s) / 2 - a ^ 2 / (s + 128)) := by
  have s0 := hr.trans_le hs
  --> s0 : 0 < s
  have q0 := (exp_pos _).le.trans hq
  --> q0 : 0 ≤ q
  have q1 := sub_pos.2 lt
  --> q1 : 0 < 1 - q
  have t := theta_le (h := 128 * s / (s + 128)) (by positivity) (64 - 128 * a / (s + 128)) ((range 129).map Nat.castEmbedding)
    (le_trans (by
      --> ⊢ rexp (-(π ^ 2 * (128 * s / (s + 128)))) ≤ rexp (-(3.14 ^ 2 * (128 * r / (r + 128))))
      gcongr exp (-(?_ ^ 2 * ?_))
      --> ⊢ 3.14 ≤ π
      · exact pi_gt_d2.le
      --> ⊢ 128 * r / (r + 128) ≤ 128 * s / (s + 128)
      · field_simp; linarith) hq) lt
  --> t : ∑ n ∈ map Nat.castEmbedding (range 129), rexp (-((↑n - (64 - 128 * a / (s + 128))) ^ 2 / (128 * s / (s + 128)))) ≤ √(π * (128 * s / (s + 128))) * ((1 + q) / (1 - q))
  have e (v : ℝ) : exp (-((v - 64) ^ 2 / 128)) * exp (-((a + (v - 64)) ^ 2 / s)) =
      exp (-((v - (64 - 128 * a / (s + 128))) ^ 2 / (128 * s / (s + 128)))) / exp (a ^ 2 / (s + 128)) := by
    rw [← exp_add, ← exp_sub, exp_eq_exp]
    --> ⊢ -((v - 64) ^ 2 / 128) + -((a + (v - 64)) ^ 2 / s) = -… - a ^ 2 / (s + 128)
    field
  simp only [sum_map, Nat.castEmbedding_apply, Int.cast_natCast] at t
  --> t : ∑ x ∈ range 129, rexp (-((↑x - (64 - 128 * a / (s + 128))) ^ 2 / (128 * s / (s + 128)))) ≤ …
  grw [sum_le_sum fun v hv => mul_le_mul_of_nonneg_right (b.le v (mem_range.1 hv)) (exp_pos _).le]
  --> ⊢ ∑ i ∈ range 129, 1.000003 * rexp (-((↑i - 64) ^ 2 / 128)) / √(π * 128) * rexp (-((a + (↑i - 64)) ^ 2 / s)) ≤ …
  simp only [div_mul_eq_mul_div, mul_assoc, e, ← sum_div, ← mul_sum]
  --> ⊢ 1.000003 * ((∑ i ∈ range 129, rexp (-((↑i - (64 - 128 * a / (s + 128))) ^ 2 / (128 * s / (s + 128))))) / rexp (a ^ 2 / (s + 128))) / √(π * 128) ≤ …
  grw [t, exp_sub, exp_sub, exp_half, exp_log (by positivity), exp_add, ← add_one_le_exp 0.000003, ← add_one_le_exp (2 * q / _),
    show π * (128 * s / (s + 128)) = π * 128 / (1 + 128 / s) by field, sqrt_div (by positivity)]
  --> ⊢ 1.000003 * (√(π * 128) / √(1 + 128 / s) * ((1 + q) / (1 - q)) / rexp (a ^ 2 / (s + 128))) / √(π * 128) ≤ (3e-6 + 1) * (2 * q / (1 - q) + 1) / √(1 + 128 / s) / rexp (a ^ 2 / (s + 128))
  exact le_of_eq (by field)

theorem taylor {l t : ℝ} (hl : l ^ 2 ≤ 1 / 100000) (t0 : 0 ≤ t) (t1 : t ≤ 1 / 50000) :
    ∑ v ∈ range 129, p v * exp (-(2 * l * (v - 64) + t * (v - 64) ^ 2)) ≤ exp (128.13 * l ^ 2 - 63.86 * t) := by
  have u (x : ℝ) (h : x ^ 2 ≤ 1) : exp x ≤ 1 + x + x ^ 2 / 2 + x ^ 3 / 6 + x ^ 4 * (5 / 96) := by
    have := le_of_abs_le (exp_bound (n := 4) ((sq_le_one_iff_abs_le_one x).1 h) four_pos)
    --> this : rexp x - ∑ m ∈ range 4, x ^ m / ↑m.factorial ≤ |x| ^ 4 * (↑(Nat.succ 4) / (↑(Nat.factorial 4) * ↑4))
    norm_num [sum_range_succ, Nat.factorial, Even.pow_abs (n := 4) (by decide)] at this
    --> this : rexp x ≤ x ^ 4 * (5 / 96) + (1 + x + x ^ 2 / 2 + x ^ 3 / 6)
    linarith
  have k (x y : ℝ) (h : x ^ 2 ≤ 1) (y0 : 0 ≤ y) (y1 : y ≤ 1) :
      exp (-(x + y)) + exp (-(-x + y)) ≤ 2 + x ^ 2 + x ^ 4 * (5 / 48) - 2 * y + y ^ 2 := by
    rw [neg_add, neg_add, exp_add, exp_add, neg_neg]
    --> ⊢ rexp (-x) * rexp (-y) + rexp x * rexp (-y) ≤ 2 + x ^ 2 + x ^ 4 * (5 / 48) - 2 * y + y ^ 2
    linarith [u x h, u (-x) (by linarith), u (-y) (by nlinarith only [y0, y1]), pow_nonneg y0 3,
      pow_le_pow_of_le_one y0 y1 (by simp : 3 ≤ 4), mul_le_mul_of_nonneg_left (exp_le_one_iff.2 (neg_nonpos.2 y0))
        (show 0 ≤ exp x + exp (-x) - 2 by linarith [add_one_le_exp x, add_one_le_exp (-x)])]
  have := sum_le_sum (s := range 129) fun v hv => by
    --> v : ℕ;  hv : v ∈ range 129  ⊢ ?m.646 v ≤ ?m.647 v
    have : (v : ℝ) ≤ 128 := mod_cast mem_range_succ_iff.1 hv
    have : (v - 64 : ℝ) ^ 2 ≤ 4096 := by nlinarith only [this, v.cast_nonneg (α := ℝ)]
    exact mul_le_mul_of_nonneg_left ((k (2 * l * (v - 64)) (t * (v - 64) ^ 2) (by grw [mul_pow, this]; /-> ⊢ (2 * l) ^ 2 * 4096 ≤ 1 -/ linarith)
      (by positivity) (by grw [this]; linarith))) (b.pos v)
  --> this : ∑ i ∈ range 129, p i * (rexp (-(2 * l * (↑i - 64) + t * (↑i - 64) ^ 2)) + rexp (-(-(2 * l * (↑i - 64)) + t * (↑i - 64) ^ 2))) ≤ ∑ i ∈ range 129, p i * (2 + (2 * l * (↑i - 64)) ^ 2 + (2 * l * (↑i - 64)) ^ 4 * (5 / 48) - 2 * (t * (↑i - 64) ^ 2) + (t * (↑i - 64) ^ 2) ^ 2)
  have r : ∑ v ∈ range 129, p v * exp (-(-(2 * l * (v - 64)) + t * (v - 64) ^ 2)) =
      ∑ v ∈ range 129, p v * exp (-(2 * l * (v - 64) + t * (v - 64) ^ 2)) := by
    rw [← sum_range_reflect]
    --> ⊢ ∑ j ∈ range 129, p (129 - 1 - j) * rexp (-(-(2 * l * (↑(129 - 1 - j) - 64)) + t * (↑(129 - 1 - j) - 64) ^ 2)) = …
    refine sum_congr rfl fun v hv => ?_
    --> v : ℕ;  hv : v ∈ range 129
    --> ⊢ p (129 - 1 - v) * rexp (-(-(2 * l * (↑(129 - 1 - v) - 64)) + t * (↑(129 - 1 - v) - 64) ^ 2)) = …
    rw [b.symm v (mem_range.1 hv), Nat.cast_sub (mem_range_succ_iff.1 hv)]
    --> ⊢ p v * rexp (-(-(2 * l * (↑128 - ↑v - 64)) + t * (↑128 - ↑v - 64) ^ 2)) = …
    ring_nf
  have e (p z : ℝ) : p * (2 + (2 * l * z) ^ 2 + (2 * l * z) ^ 4 * (5 / 48) - 2 * (t * z ^ 2) + (t * z ^ 2) ^ 2) =
    p * 2 + p * z ^ 2 * (4 * l ^ 2) - p * z ^ 2 * (2 * t) + p * z ^ 4 * (l ^ 2 * (5 / 3 * l ^ 2) + t * t) := by ring
  simp only [e] at this
  --> this : … ≤ ∑ x ∈ range 129, (p x * 2 + p x * (↑x - 64) ^ 2 * (4 * l ^ 2) - p x * (↑x - 64) ^ 2 * (2 * t) + p x * (↑x - 64) ^ 4 * (l ^ 2 * (5 / 3 * l ^ 2) + t * t))
  simp only [mul_add (p _), sum_add_distrib, sum_sub_distrib, ← sum_mul, r, b.m0] at this
  --> this : ∑ x ∈ range 129, p x * rexp (-(2 * l * (↑x - 64) + t * (↑x - 64) ^ 2)) + ∑ x ∈ range 129, p x * rexp (-(2 * l * (↑x - 64) + t * (↑x - 64) ^ 2)) ≤ 1 * 2 + (∑ i ∈ range 129, p i * (↑i - 64) ^ 2) * (4 * l ^ 2) - (∑ i ∈ range 129, p i * (↑i - 64) ^ 2) * (2 * t) + (∑ i ∈ range 129, p i * (↑i - 64) ^ 4) * (l ^ 2 * (5 / 3 * l ^ 2) + t * t)
  grw [b.m4, mul_le_mul_of_nonneg_right hl (by positivity), mul_le_mul_of_nonneg_right t1 t0] at this
  --> this : … ≤ … + 12300 * (1 / 100000 * (5 / 3 * l ^ 2) + 1 / 50000 * t)
  obtain ⟨x, y⟩ := abs_le.1 b.m2
  --> x : -1e-2 ≤ ∑ v ∈ range 129, p v * (↑v - 64) ^ 2 - 64
  --> y : ∑ v ∈ range 129, p v * (↑v - 64) ^ 2 - 64 ≤ 1e-2
  grw [← add_one_le_exp (_ - _)]
  --> ⊢ ∑ v ∈ range 129, p v * rexp (-(2 * l * (↑v - 64) + t * (↑v - 64) ^ 2)) ≤ 128.13 * l ^ 2 - 63.86 * t + 1
  linarith [mul_le_mul_of_nonneg_right x t0, mul_le_mul_of_nonneg_right y (sq_nonneg l), sq_nonneg l]

theorem table (hs : 3 / 4 ≤ s) (a) : ∑ v ∈ range 129, p v * exp (-((a + (v - 64)) ^ 2 / s)) ≤
    exp (-(0.4987 * log (1 + 128 / s) + a ^ 2 / (s + 128.5))) := by
  have s0 : 0 < s := by positivity
  have h : a ^ 2 / (s + 128.5) ≤ a ^ 2 / (s + 128) := by gcongr; /-> ⊢ 128 ≤ 128.5 -/ norm_num
  have e (n : ℕ) (x : ℝ) (h : n ≤ x) : exp (-x) ≤ 0.368 ^ n := by
    grw [← h, ← mul_neg_one, exp_nat_mul, exp_neg_one_lt_d9]
    --> ⊢ 0.3678794412 ^ n ≤ 0.368 ^ n
    gcongr; /-> ⊢ 0.3678794412 ≤ 0.368 -/ norm_num
  obtain c | c := le_total s 5
  --> c : s ≤ 5
  · have : 3 ≤ log (1 + 128 / s) := by
      grw [le_log_iff_exp_le (by positivity), c, ← Nat.cast_ofNat, ← exp_one_pow, exp_one_lt_d9]; /-> ⊢ 2.7182818286 ^ 3 ≤ 1 + 128 / 5 -/ norm_num
    grw [b.gauss a (r := 3 / 4) (q := 0.368 ^ 7) (by simp) hs (by apply e; norm_num) (by norm_num), exp_le_exp]
    --> ⊢ 3e-6 + 2 * 0.368 ^ 7 / (1 - 0.368 ^ 7) - log (1 + 128 / s) / 2 - a ^ 2 / (s + 128) ≤ -…
    linarith
  --> c : 5 ≤ s
  have g := b.gauss a (r := 5) (q := 0.368 ^ 25) (by simp) c (by apply e; norm_num) (by norm_num)
  --> g : ∑ v ∈ range 129, p v * rexp (-((a + (↑v - 64)) ^ 2 / s)) ≤ rexp (3e-6 + 2 * 0.368 ^ 25 / (1 - 0.368 ^ 25) - log (1 + 128 / s) / 2 - a ^ 2 / (s + 128))
  have l0 : 0 ≤ log (1 + 128 / s) := log_nonneg (by simp; /-> ⊢ 0 ≤ 128 / s -/ positivity)
  obtain c | c := le_total s 50000
  --> c : s ≤ 50000
  · have : 1 / 400 ≤ log (1 + 128 / s) := by grw [c, ← one_sub_inv_le_log_of_pos] <;> norm_num
    grw [g, exp_le_exp]
    --> ⊢ 3e-6 + 2 * 0.368 ^ 25 / (1 - 0.368 ^ 25) - log (1 + 128 / s) / 2 - a ^ 2 / (s + 128) ≤ -…
    linarith
  --> c : 50000 ≤ s
  obtain d | d := le_total (1 / 100000) ((a / s) ^ 2)
  --> d : 1 / 100000 ≤ (a / s) ^ 2
  · have : 1 / 300000 + a ^ 2 / (s + 128.5) ≤ a ^ 2 / (s + 128) := by
      field_simp at d ⊢
      --> d : s ^ 2 ≤ 100000 * a ^ 2  ⊢ (s + 128.5 + a ^ 2 * 300000) * (s + 128) ≤ a ^ 2 * 300000 * (s + 128.5)
      nlinarith only [c, d]
    grw [g, exp_le_exp]
    --> ⊢ 3e-6 + 2 * 0.368 ^ 25 / (1 - 0.368 ^ 25) - log (1 + 128 / s) / 2 - a ^ 2 / (s + 128) ≤ -…
    linarith
  --> d : (a / s) ^ 2 ≤ 1 / 100000
  have k (z) : -((a + z) ^ 2 / s) = -(2 * (a / s) * z + 1 / s * z ^ 2) + -(a ^ 2 / s) := by ring
  simp only [k, exp_add, ← mul_assoc, ← sum_mul]
  --> ⊢ (∑ i ∈ range 129, p i * rexp (-(2 * (a / s) * (↑i - 64) + 1 / s * (↑i - 64) ^ 2))) * rexp (-(a ^ 2 / s)) ≤ …
  grw [b.taylor d (by positivity) (by gcongr), ← exp_add, exp_le_exp, log_le_sub_one_of_pos (by positivity)]
  --> ⊢ 128.13 * (a / s) ^ 2 - 63.86 * (1 / s) + -(a ^ 2 / s) ≤ -(0.4987 * (1 + 128 / s - 1) + a ^ 2 / (s + 128.5))
  field_simp
  --> ⊢ (128.13 * a ^ 2 - s * 63.86 + -(a ^ 2 * s)) * (s + 128.5) ≤ -(s * (0.4987 * (s + 128 - s) * (s + 128.5) + a ^ 2 * s))
  nlinarith only [c, sq_nonneg a]

theorem scalar (hs : 3 / 4 ≤ s) {θ : ℝ} (t0 : 0 ≤ θ) (t1 : θ ≤ 1) (a) :
    (1 - θ) * ∑ v ∈ range 129, p v * heat s ((a + -θ + (v - 64)) ^ 2) +
      θ * ∑ v ∈ range 129, p v * heat s ((a + (1 - θ) + (v - 64)) ^ 2) ≤ heat (s + 129) (a ^ 2) := by
  have s0 : 0 < s := by positivity
  have l0 : 0 ≤ log (1 + 128 / s) := log_nonneg (by simp; positivity)
  have l : log (s + 129) - log s ≤ 129 / 128 * log (1 + 128 / s) := by
    grw [← log_div, ← log_rpow, ← one_add_mul_self_le_rpow_one_add (le_trans (b := 0) (by simp) (by positivity)) (by norm_num)]
    --> ⊢ log ((s + 129) / s) ≤ log (1 + 129 / 128 * (128 / s))
    · exact (congrArg log (by field)).le
    --> ⊢ 0 < 1 + 128 / s
    all_goals positivity
  have k (u) : ∑ v ∈ range 129, p v * heat s ((a + u + (v - 64)) ^ 2) ≤
      exp (-2 * a / (s + 129) * u) * (heat (s + 129) (a ^ 2) / exp ((-2 * a / (s + 129)) ^ 2 / 8)) := by
    conv_lhs => simp only [heat, neg_add_rev, exp_add, ← mul_assoc, ← sum_mul]
    --> ⊢ (∑ i ∈ range 129, p i * rexp (-((a + u + (↑i - 64)) ^ 2 / s))) * rexp (-(0.4948 * log s)) ≤ …
    grw [b.table hs, heat, ← exp_sub, ← exp_add, ← exp_add, exp_le_exp]
    --> ⊢ -(0.4987 * log (1 + 128 / s) + (a + u) ^ 2 / (s + 128.5)) + -(0.4948 * log s) ≤ -2 * a / (s + 129) * u + (-(0.4948 * log (s + 129) + a ^ 2 / (s + 129)) - (-2 * a / (s + 129)) ^ 2 / 8)
    have : a ^ 2 / (s + 129) + (-2 * a / (s + 129)) ^ 2 / 8 ≤ -2 * a / (s + 129) * u + (a + u) ^ 2 / (s + 128.5) := by
      field_simp
      --> ⊢ a ^ 2 * ((s + 129) * 8 + 2 ^ 2) * (s + 128.5) ≤ (s + 129) * 8 * (-(a * 2 * u * (s + 128.5)) + (s + 129) * (a + u) ^ 2)
      linarith [sq_nonneg (u * (s + 129) + a / 2)]
    linarith
  have := sub_nonneg.2 t1
  --> this : 0 ≤ 1 - θ
  grw [k, k, ← mul_assoc, ← mul_assoc, ← add_mul, mul_le_mul_of_nonneg_right (coin_le t0 t1 _) (by unfold heat; /-> ⊢ 0 ≤ rexp (-(0.4948 * log (s + 129) + a ^ 2 / (s + 129))) / rexp ((-2 * a / (s + 129)) ^ 2 / 8) -/ positivity),
    mul_div_cancel₀ _ (exp_pos _).ne']

end Bell

/-- `e` is noise of strength `w` around 0, for a uniform seed below `N`. -/
def Spreads (N : ℕ) (e : ℕ → ℝ) (w : ℝ) : Prop :=
  ∀ s a b c : ℝ, 0 < s → 0 ≤ c → 3 / 4 * (w * c) ≤ s → (∀ t, 0 ≤ a + 2 * b * t + c * t ^ 2) →
    ∑ z ∈ range N, heat s (a + 2 * b * e z + c * e z ^ 2) ≤ N * heat (s + 129 * (w * c)) a

theorem Spreads.zero {N} : Spreads N (fun _ => 0) 0 := by simp [Spreads]

theorem Spreads.smul {N e} (h : Spreads N e 1) (k : ℝ) : Spreads N (k * e ·) (k ^ 2) := fun s a b c s0 c0 l p => by
  --> ⊢ ∑ z ∈ range N, heat s (a + 2 * b * (fun x => k * e x) z + c * (fun x => k * e x) z ^ 2) ≤ ↑N * heat (s + 129 * (k ^ 2 * c)) a
  have := h s a (b * k) (c * k ^ 2) s0 (by positivity) (by linarith) fun t => (p (k * t)).trans_eq (by ring)
  --> this : ∑ z ∈ range N, heat s (a + 2 * (b * k) * e z + c * k ^ 2 * e z ^ 2) ≤ ↑N * heat (s + 129 * (1 * (c * k ^ 2))) a
  rw [mul_comm _ c]
  --> ⊢ … ≤ ↑N * heat (s + 129 * (c * k ^ 2)) a
  simp only [mul_pow, mul_assoc, one_mul] at this ⊢
  --> this : ∑ x ∈ range N, heat s (a + 2 * (b * (k * e x)) + c * (k ^ 2 * e x ^ 2)) ≤ ↑N * heat (s + 129 * (c * k ^ 2)) a
  --> ⊢ ∑ x ∈ range N, heat s (a + 2 * (b * (k * e x)) + c * (k ^ 2 * e x ^ 2)) ≤ ↑N * heat (s + 129 * (c * k ^ 2)) a
  exact this

theorem sum_range_mul {M : Type} [AddCommMonoid M] (f : ℕ → M) (a b) :
    ∑ i ∈ range (a * b), f i = ∑ i ∈ range a, ∑ j ∈ range b, f (i * b + j) := by
  induction a <;> simp [add_mul, sum_range_add, *]

theorem sum_div_mod {M : Type} [AddCommMonoid M] (f : ℕ → ℕ → M) (a b) :
    ∑ i ∈ range (a * b), f (i / b) (i % b) = ∑ i ∈ range a, ∑ j ∈ range b, f i j := by
  rw [sum_range_mul]
  congr! 3 with i _ j h <;> rw [mem_range] at h
  · rw [mul_comm, Nat.mul_add_div (by omega), Nat.div_eq_of_lt h, add_zero]
  · exact Nat.mul_add_mod_of_lt h

def IsNoise (N : ℕ) (Z : ℕ → ℕ) : Prop := ∃ p, Bell p ∧ ∀ f : ℕ → ℝ, ∑ z ∈ range N, f (Z z) = N * ∑ v ∈ range 129, p v * f v

theorem sum_dither {q : ℕ} (hq : 0 < q) (x : ℤ) : ∃ (θ : ℝ) (n : ℤ), 0 ≤ θ ∧ θ ≤ 1 ∧ x / q = n + θ ∧
    ∀ f : ℤ → ℝ, ∑ i ∈ range q, f ((x + i) / q) = q * ((1 - θ) * f n + θ * f (n + 1)) := by
  obtain ⟨n, r, h, rfl⟩ : ∃ n, ∃ r < q, x = r + q * n := ⟨x / q, x.natMod q, Int.natMod_lt hq.ne', by
    --> ⊢ x = ↑(x.natMod ↑q) + ↑q * (x / ↑q)
    rw [Int.natMod, Int.toNat_of_nonneg (Int.emod_nonneg _ (by omega)), Int.emod_add_mul_ediv]⟩
  --> ⊢ ∃ θ n_1, 0 ≤ θ ∧ θ ≤ 1 ∧ ↑(↑r + ↑q * n) / ↑q = ↑n_1 + θ ∧ ∀ (f : ℤ → ℝ), ∑ i ∈ range q, f ((↑r + ↑q * n + ↑i) / ↑q) = ↑q * ((1 - θ) * f n_1 + θ * f (n_1 + 1))
  refine ⟨r / q, n, by positivity, div_le_one_of_le₀ (mod_cast h.le) (by simp), by push_cast; field, fun f => ?_⟩
  --> f : ℤ → ℝ
  --> ⊢ ∑ i ∈ range q, f ((↑r + ↑q * n + ↑i) / ↑q) = ↑q * ((1 - ↑r / ↑q) * f n + ↑r / ↑q * f (n + 1))
  conv_lhs => arg 1; rw [← Nat.sub_add_cancel h.le]
  --> ⊢ ∑ i ∈ range (q - r + r), f ((↑r + ↑q * n + ↑i) / ↑q) = ↑q * ((1 - ↑r / ↑q) * f n + ↑r / ↑q * f (n + 1))
  rw [sum_range_add, sum_eq_card_nsmul (b := f n), sum_eq_card_nsmul (b := f (n + 1))]
  --> ⊢ #(range (q - r)) • f n + #(range r) • f (n + 1) = ↑q * ((1 - ↑r / ↑q) * f n + ↑r / ↑q * f (n + 1))
  · simp [h.le, field]
  --> ⊢ ∀ a ∈ range r, f ((↑r + ↑q * n + ↑(q - r + a)) / ↑q) = f (n + 1)
  all_goals exact fun i hi => congrArg f ((Int.ediv_eq_iff_of_pos (by omega)).2 (by grind))

theorem IsNoise.spreads {N Z} (h : IsNoise N Z) {q : ℕ} (hq : 0 < q) (x : ℤ) :
    Spreads (q * N) (fun z => ((x + (z / N : ℕ)) / q : ℤ) - x / q + (Z (z % N) - 64)) 1 := by
  obtain ⟨p, B, h⟩ := h
  --> p : ℕ → ℝ;  B : Bell p;  h : ∀ (f : ℕ → ℝ), ∑ z ∈ range N, f (Z z) = ↑N * ∑ v ∈ range 129, p v * f v
  intro s a b c s0 c0 l k
  --> s a b c : ℝ;  s0 : 0 < s;  c0 : 0 ≤ c;  l : 3 / 4 * (1 * c) ≤ s
  --> k : ∀ (t : ℝ), 0 ≤ a + 2 * b * t + c * t ^ 2
  --> ⊢ ∑ z ∈ range (q * N), heat s (a + 2 * b * … z + c * (fun z => ↑((x + ↑(z / N)) / ↑q) - ↑x / ↑q + (↑(Z (z % N)) - 64)) z ^ 2) ≤ ↑(q * N) * heat (s + 129 * (1 * c)) a
  have d : b ^ 2 ≤ a * c := by
    linarith [discrim.eq_1 c (2 * b) a, discrim_le_zero (a := c) (b := 2 * b) (c := a) fun t => by linarith [k t]]
  obtain rfl | c0 := c0.eq_or_lt
  --> c0 : 0 ≤ 0;  l : 3 / 4 * (1 * 0) ≤ s;  k : ∀ (t : ℝ), 0 ≤ a + 2 * b * t + 0 * t ^ 2
  --> d : b ^ 2 ≤ a * 0  ⊢ ∑ z ∈ range (q * N), heat s (… + 0 * …) ≤ ↑(q * N) * heat (s + 129 * (1 * 0)) a
  · simp [show b = 0 by simpa using d]
  --> c0 : 0 < c
  obtain ⟨C, C0, e, e'⟩ : ∃ C, 0 ≤ C ∧ (∀ t, heat s (a + 2 * b * t + c * t ^ 2) = C * heat (s / c) ((b / c + t) ^ 2)) ∧
      C * heat (s / c + 129) ((b / c) ^ 2) ≤ heat (s + 129 * (1 * c)) a := by
    refine ⟨exp (-(0.4948 * log c + (a - b ^ 2 / c) / s)), by positivity, fun t => ?_, ?_⟩
    --> t : ℝ
    --> ⊢ heat s (a + 2 * b * t + c * t ^ 2) = rexp (-(0.4948 * log c + (a - b ^ 2 / c) / s)) * heat (s / c) ((b / c + t) ^ 2)
    · rw [heat, heat, ← exp_add, exp_eq_exp, log_div s0.ne' c0.ne']
      --> ⊢ -(0.4948 * log s + (a + 2 * b * t + c * t ^ 2) / s) = -… + -(0.4948 * (log s - log c) + (b / c + t) ^ 2 / (s / c))
      field
    --> ⊢ rexp (-(0.4948 * log c + (a - b ^ 2 / c) / s)) * heat (s / c + 129) ((b / c) ^ 2) ≤ heat (s + 129 * (1 * c)) a
    · rw [heat, heat, ← exp_add, exp_le_exp, div_add' _ _ _ c0.ne', log_div (by positivity) c0.ne', one_mul]
      --> ⊢ -… + -(0.4948 * (log (s + 129 * c) - log c) + (b / c) ^ 2 / ((s + 129 * c) / c)) ≤ -(0.4948 * log (s + 129 * c) + a / (s + 129 * c))
      generalize log (s + _) = L
      --> L : ℝ
      --> ⊢ … + -(0.4948 * (L - log c) + (b / c) ^ 2 / ((s + 129 * c) / c)) ≤ -(0.4948 * L + a / (s + 129 * c))
      field_simp
      --> ⊢ -((0.4948 * log c * c * s + (a * c - b ^ 2)) * (s + c * 129)) + -(s * (0.4948 * c * (L - log c) * (s + c * 129) + b ^ 2)) ≤ -(c * s * (0.4948 * L * (s + c * 129) + a))
      linarith [mul_le_mul_of_nonneg_left d c0.le]
  obtain ⟨θ, n, t0, t1, r, u⟩ := sum_dither hq x
  --> θ : ℝ;  n : ℤ;  t0 : 0 ≤ θ;  t1 : θ ≤ 1;  r : ↑x / ↑q = ↑n + θ
  --> u : ∀ (f : ℤ → ℝ), ∑ i ∈ range q, f ((x + ↑i) / ↑q) = ↑q * ((1 - θ) * f n + θ * f (n + 1))
  simp only [e, ← mul_sum]
  --> ⊢ C * ∑ i ∈ range (q * N), heat (s / c) ((b / c + (↑((x + ↑(i / N)) / ↑q) - ↑x / ↑q + (↑(Z (i % N)) - 64))) ^ 2) ≤ …
  obtain ⟨f, hf⟩ : ∃ f : ℤ → ℕ → ℝ, ∀ (n : ℤ) (v : ℕ), heat (s / c) ((b / c + (n - x / q + (v - 64))) ^ 2) = f n v := ⟨_, fun _ _ => rfl⟩
  simp only [hf, sum_div_mod fun i j => f ((x + i) / q) (Z j), h, ← mul_sum, u fun n => ∑ v ∈ range 129, p v * f n v]
  --> ⊢ C * (↑N * (↑q * ((1 - θ) * ∑ v ∈ range 129, p v * f n v + θ * ∑ v ∈ range 129, p v * f (n + 1) v))) ≤ …
  grw [← e', ← B.scalar (by field_simp; linarith) t0 t1]
  --> ⊢ … ≤ ↑(q * N) * (C * ((1 - θ) * ∑ v ∈ range 129, p v * heat (s / c) ((b / c + -θ + (↑v - 64)) ^ 2) + θ * ∑ v ∈ range 129, p v * heat (s / c) ((b / c + (1 - θ) + (↑v - 64)) ^ 2)))
  simp only [← hf, r, Int.cast_add, Int.cast_one, add_sub_add_left_eq_sub, sub_add_cancel_left, add_assoc, Nat.cast_mul]
  --> ⊢ C * (↑N * (↑q * ((1 - θ) * ∑ x ∈ range 129, p x * heat (s / c) ((b / c + (-θ + (↑x - 64))) ^ 2) + θ * ∑ x ∈ range 129, p x * heat (s / c) ((b / c + (1 - θ + (↑x - 64))) ^ 2)))) ≤ ↑q * ↑N * (C * ((1 - θ) * ∑ x ∈ range 129, p x * heat (s / c) ((b / c + (-θ + (↑x - 64))) ^ 2) + θ * ∑ x ∈ range 129, p x * heat (s / c) ((b / c + (1 - θ + (↑x - 64))) ^ 2)))
  linarith

end
end R

end

section -- R.Process



/-! Sequences of integers, each computed from the earlier ones and a fresh uniform seed. -/
namespace R
open Finset Function MeasureTheory Chance
noncomputable section

section
variable {α : Type} [Zero α] {a b i : ℕ} {x y : ℕ → α}

theorem cut_lt (h : i < a) : cut a x i = x i := if_pos h
theorem cut_eq : cut a x = cut a y ↔ ∀ i < a, x i = y i := funext_iff.trans (forall_congr' (by grind [cut]))
theorem cut_cut (h : a ≤ b) : cut a (cut b x) = cut a x := cut_eq.2 fun _ k => cut_lt (k.trans_le h)
theorem cut_mono (e : cut b x = cut b y) (h : a ≤ b) : cut a x = cut a y := by rw [← cut_cut h, e, cut_cut h]
theorem cut_update (h : a ≤ b) (v) : cut a (update x b v) = cut a x := cut_eq.2 (by grind)
@[simp] theorem cut_zero : cut 0 x = 0 := rfl

end

namespace IsQ
variable {E F ι : Type} [AddCommGroup E] [Module ℝ E] [AddCommGroup F] [Module ℝ F] {P Q : E → ℝ}

theorem add (p : IsQ P) (q : IsQ Q) : IsQ fun x => P x + Q x := ⟨fun x => add_nonneg (p.1 x) (q.1 x), fun x v => by
  --> ⊢ ∃ b, ∀ (t : ℝ), (fun x => P x + Q x) (x + t • v) = (fun x => P x + Q x) x + 2 * b * t + (fun x => P x + Q x) v * t ^ 2
  obtain ⟨a, p⟩ := p.2 x v
  --> a : ℝ;  p : ∀ (t : ℝ), P (x + t • v) = P x + 2 * a * t + P v * t ^ 2
  obtain ⟨b, q⟩ := q.2 x v
  --> b : ℝ;  q : ∀ (t : ℝ), Q (x + t • v) = Q x + 2 * b * t + Q v * t ^ 2
  exact ⟨a + b, fun t => by linear_combination p t + q t⟩⟩

theorem mul (q : IsQ Q) {c : ℝ} (h : 0 ≤ c) : IsQ fun x => c * Q x := ⟨fun x => mul_nonneg h (q.1 x), fun x v => by
  --> ⊢ ∃ b, ∀ (t : ℝ), (fun x => c * Q x) (x + t • v) = (fun x => c * Q x) x + 2 * b * t + (fun x => c * Q x) v * t ^ 2
  obtain ⟨b, q⟩ := q.2 x v
  --> b : ℝ;  q : ∀ (t : ℝ), Q (x + t • v) = Q x + 2 * b * t + Q v * t ^ 2
  exact ⟨c * b, fun t => by linear_combination c * q t⟩⟩

theorem sum {Q : ι → E → ℝ} (q : ∀ i, IsQ (Q i)) {s : Finset ι} : IsQ fun x => ∑ i ∈ s, Q i x := by
  rw [← sum_fn]
  --> ⊢ IsQ (∑ c ∈ s, Q c)
  exact sum_induction Q IsQ (fun _ _ => add) ⟨by simp, fun _ _ => ⟨0, by simp⟩⟩ fun i _ => q i

theorem comp (q : IsQ Q) (f : F →ₗ[ℝ] E) : IsQ fun x => Q (f x) := ⟨fun _ => q.1 _, fun x v => by simpa using q.2 (f x) (f v)⟩

theorem squares (n) : IsQ (squares n) := sum fun i => ⟨fun _ => sq_nonneg _, fun x v => ⟨x i * v i, fun t => by simp; /-> ⊢ (x i + t * v i) ^ 2 = x i ^ 2 + 2 * (x i * v i) * t + v i ^ 2 * t ^ 2 -/ ring⟩⟩

end IsQ

structure Process where
  N : ℕ → ℕ
  f : ℕ → (ℕ → ℤ) → ℕ → ℤ
  pos (l) : 0 < N l

def Known {α : Sort*} (a : ℕ) (F : (ℕ → ℤ) → α) : Prop := ∀ x y, cut a x = cut a y → F x = F y

theorem Known.mono {α a b} {F : _ → α} (k : Known a F) (h : a ≤ b) : Known b F := fun x y e => k x y (cut_mono e h)

namespace Process
variable (M : Process)

def wp (F : (ℕ → ℤ) → ℝ) : ℕ → ℕ → (ℕ → ℤ) → ℝ
  | 0, _, x => F x
  | n + 1, a, x => (∑ z ∈ range (M.N a), wp F n (a + 1) (update x a (M.f a (cut a x) z))) / M.N a

/-- The expectation of `F` at time `b`, given `x` at time `a`. -/
def ex (a b : ℕ) (F : (ℕ → ℤ) → ℝ) := M.wp F (b - a) a

def Inv (a : ℕ) (x : ℕ → ℤ) : Prop := ∀ l < a, ∃ z, x l = M.f l (cut l x) z

variable {M} {a b c : ℕ} {F G : (ℕ → ℤ) → ℝ} {x : ℕ → ℤ}

theorem inv_zero : M.Inv 0 x := by simp [Inv]

@[simp] theorem ex_self : M.ex a a F x = F x := by simp [ex, wp]

theorem ex_step (h : a < b) : M.ex a b F x = (∑ z ∈ range (M.N a), M.ex (a + 1) b F (update x a (M.f a (cut a x) z))) / M.N a := by
  rw [ex, show b - a = b - (a + 1) + 1 by omega]; /-> ⊢ M.wp F (b - (a + 1) + 1) a x = … -/ rfl

theorem ex_trans (h : a ≤ b) (k : b ≤ c) : M.ex a c F x = M.ex a b (M.ex b c F) x := by
  induction h using Nat.decreasingInduction generalizing x with
  --> ⊢ M.ex b c F x = M.ex b b (M.ex b c F) x
  | self => simp
  --> h : a < b;  ih : ∀ {x : ℕ → ℤ}, M.ex (a + 1) c F x = M.ex (a + 1) b (M.ex b c F) x
  | of_succ a h ih => simp only [ex_step h, ex_step (h.trans_le k), ih]

theorem ex_mono (h : a ≤ b) (i : M.Inv a x) (k : ∀ y, M.Inv b y → cut a y = cut a x → F y ≤ G y) :
    M.ex a b F x ≤ M.ex a b G x := by
  induction h using Nat.decreasingInduction generalizing x with
  --> i : M.Inv b x;  k : ∀ (y : ℕ → ℤ), M.Inv b y → cut b y = cut b x → F y ≤ G y
  --> ⊢ M.ex b b F x ≤ M.ex b b G x
  | self => simpa using k x i rfl
  | of_succ a h ih =>
    --> h : a < b
    --> ih : ∀ {x : ℕ → ℤ}, M.Inv (a + 1) x → (∀ (y : ℕ → ℤ), M.Inv b y → cut (a + 1) y = cut (a + 1) x → F y ≤ G y) → M.ex (a + 1) b F x ≤ M.ex (a + 1) b G x
    rw [ex_step h, ex_step h]
    --> ⊢ (∑ z ∈ range (M.N a), M.ex (a + 1) b F (update x a (M.f a (cut a x) z))) / ↑(M.N a) ≤ (∑ z ∈ range (M.N a), M.ex (a + 1) b G (update x a (M.f a (cut a x) z))) / ↑(M.N a)
    gcongr with z
    --> z : ℕ;  a✝ : z ∈ range (M.N a)
    --> ⊢ M.ex (a + 1) b F (update x a (M.f a (cut a x) z)) ≤ M.ex (a + 1) b G (update x a (M.f a (cut a x) z))
    refine ih (fun l h => ?_) fun y j e => k y j ((cut_mono e a.le_succ).trans (cut_update le_rfl _))
    --> l : ℕ;  h : l < a + 1
    --> ⊢ ∃ z_1, update x a (M.f a (cut a x) z) l = M.f l (cut l (update x a (M.f a (cut a x) z))) z_1
    rw [cut_update (Nat.le_of_lt_succ h), update_apply]
    --> ⊢ ∃ z_1, (if l = a then M.f a (cut a x) z else x l) = M.f l (cut l x) z_1
    split
    --> h✝ : l = a  ⊢ ∃ z_1, M.f a (cut a x) z = M.f l (cut l x) z_1
    · exact ⟨z, by simp [*]⟩
    --> h✝ : ¬l = a  ⊢ ∃ z, x l = M.f l (cut l x) z
    · exact i l (by omega)

theorem ex_affine (h : a ≤ b) (c d : ℝ) : M.ex a b (c * F · + d) x = c * M.ex a b F x + d := by
  induction h using Nat.decreasingInduction generalizing x with
  --> ⊢ M.ex b b (fun x => c * F x + d) x = c * M.ex b b F x + d
  | self => simp
  --> h : a < b;  ih : ∀ {x : ℕ → ℤ}, M.ex (a + 1) b (fun x => c * F x + d) x = c * M.ex (a + 1) b F x + d
  | of_succ a h ih => simp [ex_step h, ih, sum_add_distrib, ← mul_sum, add_div, (M.pos a).ne', mul_div]

theorem ex_mul (h : a ≤ b) (c : ℝ) : M.ex a b (c * F ·) x = c * M.ex a b F x := by simpa using ex_affine h c 0

theorem ex_integral (h : a ≤ b) {F : (ℕ → ℤ) → ℝ → ℝ} {μ : Measure ℝ} (i : ∀ x, Integrable (F x) μ) (x) :
    Integrable (fun t => M.ex a b (F · t) x) μ ∧ ∫ t, M.ex a b (F · t) x ∂μ = M.ex a b (∫ t, F · t ∂μ) x := by
  induction h using Nat.decreasingInduction generalizing x with
  --> ⊢ Integrable (fun t => M.ex b b (fun x => F x t) x) μ ∧ ∫ (t : ℝ), M.ex b b (fun x => F x t) x ∂μ = M.ex b b (fun x => ∫ (t : ℝ), F x t ∂μ) x
  | self => simpa using i x
  | of_succ a h ih =>
    --> h : a < b
    --> ih : ∀ (x : ℕ → ℤ), Integrable (fun t => M.ex (a + 1) b (fun x => F x t) x) μ ∧ ∫ (t : ℝ), M.ex (a + 1) b (fun x => F x t) x ∂μ = M.ex (a + 1) b (fun x => ∫ (t : ℝ), F x t ∂μ) x
    simp only [ex_step h, integral_div, integral_finsetSum _ fun z _ => (ih (update x a (M.f a (cut a x) z))).1, ih]
    --> ⊢ Integrable (fun t => (∑ z ∈ range (M.N a), M.ex (a + 1) b (fun x => F x t) (update x a (M.f a (cut a x) z))) / ↑(M.N a)) μ ∧ True
    exact ⟨(integrable_finsetSum _ fun _ _ => (ih _).1).div_const _, trivial⟩

theorem prob_le (p : ∀ x, 0 ≤ F x) (n) :
    law.real {d | ∃ x, (∀ l < n, x l = M.f l (cut l x) (randint d l (M.N l))) ∧ 1 ≤ F (cut n x)} ≤ M.ex 0 n F 0 := by
  suffices ∀ a ≤ n, ∀ y (z : ℕ → ℕ), law.real {d | (∀ l < a, randint d l (M.N l) = z l) ∧ ∃ x, cut a x = y ∧
      (∀ l < n, x l = M.f l (cut l x) (randint d l (M.N l))) ∧ 1 ≤ F (cut n x)} ≤ (∏ l ∈ range a, (1 / M.N l : ℝ)) * M.ex a n F y by
    --> this : ∀ a ≤ n, ∀ (y : ℕ → ℤ) (z : ℕ → ℕ), law.real {d | (∀ l < a, randint d l (M.N l) = z l) ∧ ∃ x, cut a x = y ∧ (∀ l < n, x l = M.f l (cut l x) (randint d l (M.N l))) ∧ 1 ≤ F (cut n x)} ≤ (∏ l ∈ range a, 1 / ↑(M.N l)) * M.ex a n F y
    simpa using this 0 n.zero_le 0 0
  intro a h y z
  --> a : ℕ;  h : a ≤ n;  y : ℕ → ℤ;  z : ℕ → ℕ
  induction h using Nat.decreasingInduction generalizing y z with
  | self =>
    --> ⊢ law.real {d | (∀ l < n, randint d l (M.N l) = z l) ∧ ∃ x, cut n x = y ∧ …} ≤ (∏ l ∈ range n, 1 / ↑(M.N l)) * M.ex n n F y
    by_cases h : 1 ≤ F y
    --> h : 1 ≤ F y
    · have := … (left out)
      grw [ex_self, ← mul_le_mul_of_nonneg_left h (by positivity), mul_one]
      --> ⊢ … ≤ ∏ l ∈ range n, 1 / ↑(M.N l)
      refine (measureReal_mono fun d h => by simpa using! h.1).trans ((congrArg ENNReal.toReal this).trans_le ?_)
      rw [ENNReal.toReal_prod]
      --> ⊢ ∏ i ∈ range n, (law …).toReal ≤ ∏ l ∈ range n, 1 / ↑(M.N l)
      gcongr with l
      --> l : ℕ;  a✝ : l ∈ range n
      by_cases k : z l < M.N l
      --> k : z l < M.N l
      · exact (law_randint l k).le
      --> k : ¬z l < M.N l
      · exact (measureReal_mono (s₂ := ∅) fun d (e : randint d l (M.N l) = z l) => k (e ▸ randint_lt d l (M.pos l))).trans (by simp)
    --> h : ¬1 ≤ F y
    · exact (measureReal_mono (s₂ := ∅) (by grind)).trans (by rw [measureReal_empty, ex_self]; have := p y; /-> this : 0 ≤ F y  ⊢ 0 ≤ (∏ l ∈ range n, 1 / ↑(M.N l)) * F y -/ positivity)
  | of_succ a h ih =>
    --> h : a < n
    --> ih : ∀ (y : ℕ → ℤ) (z : ℕ → ℕ), law.real {d | (∀ l < a + 1, randint d l (M.N l) = z l) ∧ ∃ x, cut (a + 1) x = y ∧ (∀ l < n, x l = M.f l (cut l x) (randint d l (M.N l))) ∧ 1 ≤ F (cut n x)} ≤ (∏ l ∈ range (a + 1), 1 / ↑(M.N l)) * M.ex (a + 1) n F y
    refine le_trans ?_ (((measureReal_biUnion_finset_le (μ := law) _ _).trans (sum_le_sum (s := range (M.N a))
      fun u _ => ih (update y a (M.f a (cut a y) u)) (update z a u))).trans_eq ?_)
    --> ⊢ … ≤ law.real (⋃ b ∈ range (M.N a), {d | (∀ l < a + 1, randint d l (M.N l) = update z a b l) ∧ ∃ x, cut (a + 1) x = update y a (M.f a (cut a y) b) ∧ (∀ l < n, x l = M.f l (cut l x) (randint d l (M.N l))) ∧ 1 ≤ F (cut n x)})
    · refine measureReal_mono ?_ (measure_ne_top _ _)
      --> ⊢ … ⊆ ⋃ b ∈ range (M.N a), …
      rintro d ⟨e, x, rfl, k⟩
      --> d : Draw;  e : ∀ l < a, randint d l (M.N l) = z l;  x : ℕ → ℤ
      --> k : (∀ l < n, x l = M.f l (cut l x) (randint d l (M.N l))) ∧ 1 ≤ F (cut n x)
      --> ⊢ d ∈ ⋃ b ∈ range (M.N a), {d | … ∧ ∃ x_1, cut (a + 1) x_1 = update (cut a x) a (M.f a (cut a (cut a x)) b) ∧ (∀ l < n, x_1 l = M.f l (cut l x_1) (randint d l (M.N l))) ∧ 1 ≤ F (cut n x_1)}
      refine Set.mem_biUnion (mem_range.2 (randint_lt d a (M.pos a))) ⟨by grind, x, ?_, k⟩
      --> ⊢ cut (a + 1) x = update (cut a x) a (M.f a (cut a (cut a x)) (randint d a (M.N a)))
      rw [cut_cut le_rfl, ← k.1 a h]
      --> ⊢ cut (a + 1) x = update (cut a x) a (x a)
      ext; /-> ⊢ cut (a + 1) x x✝ = update (cut a x) a (x a) x✝ -/ grind [cut]
    --> ⊢ ∑ i ∈ range (M.N a), (∏ l ∈ range (a + 1), 1 / ↑(M.N l)) * M.ex (a + 1) n F (update y a (M.f a (cut a y) i)) = …
    · rw [← mul_sum, ex_step h, prod_range_succ]; /-> ⊢ (∏ x ∈ range a, 1 / ↑(M.N x)) * (1 / ↑(M.N a)) * ∑ i ∈ range (M.N a), … = (∏ l ∈ range a, 1 / ↑(M.N l)) * ((∑ z ∈ range (M.N a), M.ex (a + 1) n F (update y a (M.f a (cut a y) z))) / ↑(M.N a)) -/ ring

/-- Row `r` is computed at the times `T r j`. Its entries start as `u r`, and each is replaced by a noisy one. -/
theorem rows {K n} {T : ℕ → ℕ → ℕ} {Q : ℕ → (ℕ → ℝ) → ℝ} {u w : ℕ → ℕ → ℝ} {s : ℕ → ℝ} (h : a ≤ b) (q : ∀ j, IsQ (Q j))
    (mono : ∀ r, StrictMono (T r)) (mem : ∀ r < K, ∀ j < n, a ≤ T r j ∧ T r j < b)
    (inj : ∀ r < K, ∀ j < n, ∀ r' < K, ∀ j' < n, T r j = T r' j' → r = r') (w0 : ∀ r j, 0 ≤ w r j)
    (step : ∀ r < K, ∀ j < n, ∀ y, cut a y = cut a x → ∀ v : ℕ → ℝ, (∀ i, v i = if i < j then (y (T r i) : ℝ) else u r i) →
      ∃ m, Q j v = Q (j + 1) (update v j m) ∧ Spreads (M.N (T r j)) (M.f (T r j) (cut (T r j) y) · - m) (w r j))
    (hs : ∀ r, 0 < s r ∧ 3 / 4 * ∑ j ∈ range n, w r j * Q (j + 1) (Pi.single j 1) ≤ s r) :
    M.ex a b (fun y => ∏ r ∈ range K, heat (s r) (Q n fun i => if i < n then y (T r i) else u r i)) x ≤
      ∏ r ∈ range K, heat (s r + 129 * ∑ j ∈ range n, w r j * Q (j + 1) (Pi.single j 1)) (Q 0 (u r)) := by
  obtain ⟨H, e⟩ : ∃ H : ℕ → ℕ → (ℕ → ℤ) → ℝ, ∀ r p y, H r p y = heat (s r + 129 * ∑ j ∈ Ico p n, w r j * Q (j + 1) (Pi.single j 1))
    (Q p fun i => if i < p then y (T r i) else u r i) := ⟨_, fun _ _ _ => rfl⟩
  suffices ∀ t ≤ b, a ≤ t → ∀ y (p : ℕ → ℕ), cut a y = cut a x → (∀ r < K, p r ≤ n ∧ ∀ j < n, T r j < t ↔ j < p r) →
      M.ex t b (fun y => ∏ r ∈ range K, H r n y) y ≤ ∏ r ∈ range K, H r (p r) y by
    --> this : ∀ t ≤ b, a ≤ t → ∀ (y : ℕ → ℤ) (p : ℕ → ℕ), cut a y = cut a x → (∀ r < K, p r ≤ n ∧ ∀ j < n, T r j < t ↔ j < p r) → M.ex t b (fun y => ∏ r ∈ range K, H r n y) y ≤ ∏ r ∈ range K, H r (p r) y
    simpa [e, ← range_eq_Ico] using this a h le_rfl x 0 rfl (by simp +contextual [mem])
  intro t ht
  --> t : ℕ;  ht : t ≤ b
  induction ht using Nat.decreasingInduction with
  | self =>
    --> ⊢ a ≤ b → ∀ (y : ℕ → ℤ) (p : ℕ → ℕ), cut a y = cut a x → (∀ r < K, p r ≤ n ∧ ∀ j < n, T r j < b ↔ j < p r) → M.ex b b (fun y => ∏ r ∈ range K, H r n y) y ≤ ∏ r ∈ range K, H r (p r) y
    refine fun _ y p _ k => (ex_self.trans (prod_congr rfl fun r hr => congrArg (H r · y) ?_)).le
    --> y : ℕ → ℤ;  p : ℕ → ℕ;  x✝ : cut a y = cut a x;  k : ∀ r < K, p r ≤ n ∧ ∀ j < n, T r j < b ↔ j < p r
    --> r : ℕ;  hr : r ∈ range K  ⊢ n = p r
    rw [mem_range] at hr
    --> hr : r < K
    exact (le_antisymm (k r hr).1 (le_of_not_gt fun h => (((k r hr).2 _ h).1 (mem r hr _ h).2).false)).symm
  | of_succ t ht ih =>
    --> ht : t < b
    --> ih : a ≤ t + 1 → ∀ (y : ℕ → ℤ) (p : ℕ → ℕ), cut a y = cut a x → (∀ r < K, p r ≤ n ∧ ∀ j < n, T r j < t + 1 ↔ j < p r) → M.ex (t + 1) b (fun y => ∏ r ∈ range K, H r n y) y ≤ ∏ r ∈ range K, H r (p r) y
    intro ha y p hy k
    --> ha : a ≤ t;  y : ℕ → ℤ;  p : ℕ → ℕ;  hy : cut a y = cut a x
    --> k : ∀ r < K, p r ≤ n ∧ ∀ j < n, T r j < t ↔ j < p r
    replace ih (v p) := ih (by omega) (update y t v) p ((cut_update ha _).trans hy)
    --> ih : ∀ (v : ℤ) (p : ℕ → ℕ), … → M.ex (t + 1) b (fun y => ∏ r ∈ range K, H r n y) (update y t v) ≤ ∏ r ∈ range K, H r (p r) (update y t v)
    have same (r) (hr : r ∈ range K) (v) : H r (p r) (update y t v) = H r (p r) y := by
      rw [e, e]
      --> ⊢ heat (s r + 129 * ∑ j ∈ Ico (p r) n, w r j * Q (j + 1) (Pi.single j 1)) (Q (p r) fun i => if i < p r then ↑(update y t v (T r i)) else u r i) = heat (s r + 129 * ∑ j ∈ Ico (p r) n, w r j * Q (j + 1) (Pi.single j 1)) (Q (p r) fun i => if i < p r then ↑(y (T r i)) else u r i)
      congr! 5 with i hi
      --> i : ℕ;  hi : i < p r  ⊢ update y t v (T r i) = y (T r i)
      have := k r (mem_range.1 hr)
      --> this : p r ≤ n ∧ ∀ j < n, T r j < t ↔ j < p r
      exact update_of_ne ((this.2 i (by omega)).2 hi).ne ..
    rw [ex_step ht, div_le_iff₀' (mod_cast M.pos t)]
    --> ⊢ ∑ z ∈ range (M.N t), M.ex (t + 1) b (fun y => ∏ r ∈ range K, H r n y) (update y t (M.f t (cut t y) z)) ≤ ↑(M.N t) * ∏ r ∈ range K, H r (p r) y
    by_cases c : ∃ r < K, ∃ j < n, T r j = t
    swap
    --> c : ¬∃ r < K, ∃ j < n, T r j = t
    · grw [ih _ p (by clear * - k c; grind), sum_congr rfl fun _ _ => prod_congr rfl fun r hr => same r hr _]
      --> ⊢ ∑ x ∈ range (M.N t), ∏ r ∈ range K, H r (p r) y ≤ ↑(M.N t) * ∏ r ∈ range K, H r (p r) y
      simp
    --> c : ∃ r < K, ∃ j < n, T r j = t
    obtain ⟨r, hr, j, hj, rfl⟩ := c
    --> r : ℕ;  hr : r < K;  j : ℕ;  hj : j < n;  ht : T r j < b;  ha : a ≤ T r j
    --> k : ∀ r_1 < K, p r_1 ≤ n ∧ ∀ j_1 < n, T r_1 j_1 < T r j ↔ j_1 < p r_1
    --> ih : ∀ (v : ℤ) (p : ℕ → ℕ), (∀ r_1 < K, p r_1 ≤ n ∧ ∀ j_1 < n, T r_1 j_1 < T r j + 1 ↔ j_1 < p r_1) → M.ex (T r j + 1) b (fun y => ∏ r ∈ range K, H r n y) (update y (T r j) v) ≤ ∏ r_1 ∈ range K, H r_1 (p r_1) (update y (T r j) v)
    --> same : ∀ r_1 ∈ range K, ∀ (v : ℤ), H r_1 (p r_1) (update y (T r j) v) = H r_1 (p r_1) y
    --> ⊢ ∑ z ∈ range (M.N (T r j)), M.ex (T r j + 1) b (fun y => ∏ r ∈ range K, H r n y) (update y (T r j) (M.f (T r j) (cut (T r j) y) z)) ≤ ↑(M.N (T r j)) * ∏ r ∈ range K, H r (p r) y
    have lt (i j) : T r i < T r j ↔ i < j := (mono r).lt_iff_lt
    have pj : p r = j := by
      have := (k r hr).2
      --> this : ∀ j_1 < n, T r j_1 < T r j ↔ j_1 < p r
      simp only [lt] at this
      --> this : ∀ j_1 < n, j_1 < j ↔ j_1 < p r
      have h := this j
      --> h : j < n → (j < j ↔ j < p r)
      have := this (p r)
      --> this : p r < n → (p r < j ↔ p r < p r)
      omega
    have m := mem_range.2 hr
    --> m : r ∈ range K
    have rest (v) : ∏ i ∈ (range K).erase r, H i (update p r (j + 1) i) (update y (T r j) v) = ∏ i ∈ (range K).erase r, H i (p i) y :=
      prod_congr rfl fun i hi => by rw [update_of_ne (ne_of_mem_erase hi), same i (mem_of_mem_erase hi)]
    grw [ih _ (update p r (j + 1)) (by replace inj := inj r hr j hj; replace lt := lt j; clear * - k inj hj lt; /-> inj : ∀ r' < K, ∀ j' < n, T r j = T r' j' → r = r';  lt : ∀ (j_1 : ℕ), T r j < T r j_1 ↔ j < j_1  ⊢ ∀ r_1 < K, update p r (j + 1) r_1 ≤ n ∧ ∀ j_1 < n, T r_1 j_1 < T r j + 1 ↔ j_1 < update p r (j + 1) r_1 -/ grind)]
    --> ⊢ ∑ z ∈ range (M.N (T r j)), ∏ r_1 ∈ range K, H r_1 (update p r (j + 1) r_1) … ≤ …
    simp only [← mul_prod_erase _ _ m, rest, ← sum_mul, ← mul_assoc, update_self, pj]
    --> ⊢ (∑ i ∈ range (M.N (T r j)), H r (j + 1) (update y (T r j) (M.f (T r j) (cut (T r j) y) i))) * ∏ i ∈ (range K).erase r, H i (p i) y ≤ ↑(M.N (T r j)) * H r j y * ∏ i ∈ (range K).erase r, H i (p i) y
    refine mul_le_mul_of_nonneg_right ?_ (prod_nonneg fun _ _ => e .. ▸ (heat_pos ..).le)
    --> ⊢ ∑ i ∈ range (M.N (T r j)), … ≤ ↑(M.N (T r j)) * H r j y
    simp only [e]
    --> ⊢ ∑ x ∈ range (M.N (T r j)), heat (s r + 129 * ∑ j ∈ Ico (j + 1) n, w r j * Q (j + 1) (Pi.single j 1)) (Q (j + 1) fun i => if i < j + 1 then ↑(update y (T r j) (M.f (T r j) (cut (T r j) y) x) (T r i)) else u r i) ≤ ↑(M.N (T r j)) * heat (s r + 129 * ∑ j ∈ Ico j n, w r j * Q (j + 1) (Pi.single j 1)) (Q j fun i => if i < j then ↑(y (T r i)) else u r i)
    generalize hv : (fun i => if i < j then (y (T r i) : ℝ) else u r i) = v
    --> v : ℕ → ℝ;  hv : (fun i => if i < j then ↑(y (T r i)) else u r i) = v
    --> ⊢ … ≤ ↑(M.N (T r j)) * heat … (Q j v)
    obtain ⟨m, e1, sp⟩ := step r hr j hj y hy v (by simp [← hv])
    --> m : ℝ;  e1 : Q j v = Q (j + 1) (update v j m)
    --> sp : Spreads (M.N (T r j)) (fun x => ↑(M.f (T r j) (cut (T r j) y) x) - m) (w r j)
    have e2 (z) : (fun i => if i < j + 1 then Int.cast (R := ℝ) (update y (T r j) z (T r i)) else u r i) =
        update v j m + (z - m) • (Pi.single j 1 : ℕ → ℝ) := by
      ext i
      --> i : ℕ
      --> ⊢ (if i < j + 1 then ↑(update y (T r j) z (T r i)) else u r i) = (update v j m + (↑z - m) • Pi.single j 1) i
      obtain rfl | c := eq_or_ne i j
      --> hj : i < n;  ht : T r i < b;  ha : a ≤ T r i
      --> k : ∀ r_1 < K, p r_1 ≤ n ∧ ∀ j < n, T r_1 j < T r i ↔ j < p r_1
      --> ih : ∀ (v : ℤ) (p : ℕ → ℕ), (∀ r_1 < K, p r_1 ≤ n ∧ ∀ j < n, T r_1 j < T r i + 1 ↔ j < p r_1) → M.ex (T r i + 1) b (fun y => ∏ r ∈ range K, H r n y) (update y (T r i) v) ≤ ∏ r_1 ∈ range K, H r_1 (p r_1) (update y (T r i) v)
      --> same : ∀ r_1 ∈ range K, ∀ (v : ℤ), H r_1 (p r_1) (update y (T r i) v) = H r_1 (p r_1) y;  pj : p r = i
      --> rest : ∀ (v : ℤ), ∏ i_1 ∈ (range K).erase r, H i_1 (update p r (i + 1) i_1) (update y (T r i) v) = …
      --> hv : (fun i_1 => if i_1 < i then ↑(y (T r i_1)) else u r i_1) = v
      --> e1 : Q i v = Q (i + 1) (update v i m)
      --> sp : Spreads (M.N (T r i)) (fun x => ↑(M.f (T r i) (cut (T r i) y) x) - m) (w r i)
      --> ⊢ (if i < i + 1 then ↑(update y (T r i) z (T r i)) else u r i) = (update v i m + (↑z - m) • Pi.single i 1) i
      · simp
      --> c : i ≠ j
      · simp [← hv, c, (mono r).injective.ne c, c.le_iff_lt]
    obtain ⟨B, e3⟩ := (q (j + 1)).2 (update v j m) (Pi.single j 1)
    --> B : ℝ
    --> e3 : ∀ (t : ℝ), Q (j + 1) (update v j m + t • Pi.single j 1) = Q (j + 1) (update v j m) + 2 * B * t + Q (j + 1) (Pi.single j 1) * t ^ 2
    have p0 (j) := mul_nonneg (w0 r j) ((q (j + 1)).1 (Pi.single j 1))
    --> p0 : ∀ (j : ℕ), 0 ≤ w r j * Q (j + 1) (Pi.single j 1)
    have p1 := sum_nonneg (s := Ico (j + 1) n) fun j _ => p0 j
    --> p1 : 0 ≤ ∑ i ∈ Ico (j + 1) n, w r i * Q (i + 1) (Pi.single i 1)
    have p2 := single_le_sum (fun j _ => p0 j) (mem_range.2 hj)
    --> p2 : w r j * Q (j + 1) (Pi.single j 1) ≤ ∑ x ∈ range n, w r x * Q (x + 1) (Pi.single x 1)
    rw [sum_eq_sum_Ico_succ_bot hj, add_comm (_ * _), mul_add, ← add_assoc]
    --> ⊢ … ≤ ↑(M.N (T r j)) * heat (s r + 129 * ∑ k ∈ Ico (j + 1) n, w r k * Q (k + 1) (Pi.single k 1) + 129 * (w r j * Q (j + 1) (Pi.single j 1))) (Q j v)
    simp only [e2, e3, e1]
    --> ⊢ ∑ x ∈ range (M.N (T r j)), heat … (Q (j + 1) (update v j m) + 2 * B * (↑(M.f (T r j) (cut (T r j) y) x) - m) + Q (j + 1) (Pi.single j 1) * (↑(M.f (T r j) (cut (T r j) y) x) - m) ^ 2) ≤ ↑(M.N (T r j)) * heat (s r + 129 * ∑ j ∈ Ico (j + 1) n, w r j * Q (j + 1) (Pi.single j 1) + …) (Q (j + 1) (update v j m))
    exact sp _ _ _ _ (by linarith only [(hs r).1, p1]) ((q _).1 _) (by linarith only [(hs r).2, p1, p2]) fun t => e3 t ▸ (q _).1 _

end Process

end
end R

end

section -- R.Machine



/-! Unless a lane overflows, the machine does exact integer arithmetic. -/
namespace R
open Finset Numerics Chance
noncomputable section

theorem sum_sevens {n} (h : n < 50) (f : ℕ → ℕ) :
    ∑ g ∈ range (sevens n), ∑ u ∈ range (inSeven n g), f (g * 7 + u) = ∑ e ∈ range n, f e := by
  have : ∀ n < 50, (range (sevens n)).1.bind (fun g => (range (inSeven n g)).1.map (g * 7 + ·)) = (range n).1 := by decide +kernel
  simp only [Finset.sum, ← this n h, Multiset.map_bind, Multiset.sum_bind, Multiset.map_map, Function.comp]

theorem dotBlock_eq {X A ok w x} [DecidableRel ok] (o : ok (w + 15) (x + 15)) (h : ∀ u < 16, halves (X (x + u) + A (w + u)) ≤ 2 ^ 56) :
    dotBlock X A ok (w + 15) (x + 15) = ∑ u ∈ range 16, halves (X (x + u) + A (w + u)) + 1 := by
  have := sum_le_card_nsmul _ _ _ fun u m => h u (mem_range.1 m)
  --> this : ∑ u ∈ range 16, halves (X (x + u) + A (w + u)) ≤ #(range 16) • 2 ^ 56
  simp only [dotBlock, if_pos o, drain, Nat.sub_sub, if_pos (Nat.lt_add_left _ (Nat.lt_add_one 14)), Nat.reduceSubDiff]
  simp only [sum_range_succ, sum_range_zero, card_range, smul_eq_mul, add_zero] at this ⊢
  omega

def Pair (v : ℕ) (x y : ℤ) : Prop := ∃ a b : ℕ, a < 2 ^ 27 ∧ b < 2 ^ 27 ∧ v = a + b * 2 ^ 36 ∧ x = a - 2 ^ 26 ∧ y = b - 2 ^ 26

theorem Pair.half {v x y} (p : Pair v x y) (m) : (half v m : ℤ) = (if m % 2 = 0 then x else y) + 2 ^ 26 := by
  obtain ⟨a, b, _⟩ := p
  --> a b : ℕ;  h✝ : a < 2 ^ 27 ∧ b < 2 ^ 27 ∧ v = a + b * 2 ^ 36 ∧ x = ↑a - 2 ^ 26 ∧ y = ↑b - 2 ^ 26
  unfold Numerics.half
  --> ⊢ ↑(if m % 2 = 0 then v % 4294967296 else v / 68719476736) = (if m % 2 = 0 then x else y) + 2 ^ 26
  split <;> omega

theorem halves_eq {v} (a b) (h : a < 2 ^ 32 ∧ v = a + b * 2 ^ 36) : halves v = b * a :=
  congrArg₂ (· * ·) (by omega) (by omega)

def lone (v : ℕ) : ℕ := halves (v + 2 ^ 26 * (2 ^ 36 + 1))

theorem Pair.add {v x y v' x' y'} : Pair v x y → Pair v' x' y' →
    halves (v + v') ≤ 2 ^ 56 ∧ (halves (v + v') : ℤ) = lone v + lone v' + (y' * x + x' * y) - 2 ^ 54 := by
  rintro ⟨a, b, _, _, _, rfl, rfl⟩ ⟨c, d, _, _, _, rfl, rfl⟩
  --> a b : ℕ;  left✝⁵ : a < 2 ^ 27;  left✝⁴ : b < 2 ^ 27;  left✝³ : v = a + b * 2 ^ 36;  c d : ℕ
  --> left✝² : c < 2 ^ 27;  left✝¹ : d < 2 ^ 27;  left✝ : v' = c + d * 2 ^ 36
  --> ⊢ halves (v + v') ≤ 2 ^ 56 ∧ ↑(halves (v + v')) = ↑(lone v) + ↑(lone v') + ((↑d - 2 ^ 26) * (↑a - 2 ^ 26) + (↑c - 2 ^ 26) * (↑b - 2 ^ 26)) - 2 ^ 54
  rw [halves_eq (a + c) (b + d), lone, halves_eq (a + 2 ^ 26) (b + 2 ^ 26), lone, halves_eq (c + 2 ^ 26) (d + 2 ^ 26)]
  --> ⊢ (b + d) * (a + c) ≤ 2 ^ 56 ∧ ↑((b + d) * (a + c)) = ↑((b + 2 ^ 26) * (a + 2 ^ 26)) + ↑((d + 2 ^ 26) * (c + 2 ^ 26)) + … - 2 ^ 54
  · exact ⟨Nat.mul_le_mul (n₂ := 2 ^ 28) (m₂ := 2 ^ 28) (by omega) (by omega), by push_cast; /-> ⊢ (↑b + ↑d) * (↑a + ↑c) = (↑b + 67108864) * (↑a + 67108864) + (↑d + 67108864) * (↑c + 67108864) + ((↑d - 67108864) * (↑a - 67108864) + (↑c - 67108864) * (↑b - 67108864)) - 18014398509481984 -/ ring⟩
  --> ⊢ c + 2 ^ 26 < 2 ^ 32 ∧ v' + 2 ^ 26 * (2 ^ 36 + 1) = c + 2 ^ 26 + (d + 2 ^ 26) * 2 ^ 36
  all_goals omega

/-- The `n` blocks of `A` at `w`, `w + a`, … hold the lanes `x`, and have the running sums `S`. -/
def Strand (A S : ℕ → ℕ) (w a n : ℕ) (x : ℕ → ℤ) : Prop := a < 128 ∧ w < 2 ^ 38 ∧ ∀ l < n,
  S (l + 1) = (S l + ∑ u ∈ range 16, lone (A (w + a * l + u))) % 2 ^ 63 ∧
  ∀ u < 16, Pair (A (w + a * l + u)) (x ((l * 16 + u) * 2)) (x ((l * 16 + u) * 2 + 1))

theorem Strand.sum {A S w a n x} (s : Strand A S w a n x) : ∀ k ≤ n,
    S k % 2 ^ 63 = (S 0 + ∑ l ∈ range k, ∑ u ∈ range 16, lone (A (w + a * l + u))) % 2 ^ 63
  | 0, _ => by simp
  | k + 1, h => by rw [(s.2.2 k h).1, sum_range_succ _ k, Nat.mod_mod, ← Nat.mod_add_mod, s.sum k (by omega), Nat.mod_add_mod, add_assoc]

def mate (u : ℕ) : ℕ := if u % 2 = 0 then u + 1 else u - 1

theorem Strand.winograd {X A S T w a v step n x y} (s : Strand X S (v + 1) step n x) (t : Strand A T w a n y) (ok) [DecidableRel ok]
    (o : ∀ l < n, ok (w + a * l + 15) (v + 1 + step * l + 15)) {B} (hx : ∀ u, |x u| ≤ 2 ^ 26) (hy : ∀ u, |y u| ≤ B) (h : n < 50)
    (hB : n * B < 2 ^ 31) :
    (adjust (adjust (dotKernel X A ok a (7 * a) w v n step) (T 0) (T n) % 2 ^ 63 + (n + 16) % 32 * 2 ^ 58) (S 0) (S n) % 2 ^ 63 : ℕ) =
      2 ^ 62 + ∑ u ∈ range (n * 32), y (mate u) * x u := by
  have p (l hl u hu) := ((s.2.2 l hl).2 u hu).add ((t.2.2 l hl).2 u hu)
  --> p : ∀ l < n, ∀ u < 16, halves (X (v + 1 + step * l + u) + A (w + a * l + u)) ≤ 2 ^ 56 ∧ ↑(halves (X (v + 1 + step * l + u) + A (w + a * l + u))) = ↑(lone (X (v + 1 + step * l + u))) + ↑(lone (A (w + a * l + u))) + (y ((l * 16 + u) * 2 + 1) * x ((l * 16 + u) * 2) + y ((l * 16 + u) * 2) * x ((l * 16 + u) * 2 + 1)) - 2 ^ 54
  have e : dotKernel X A ok a (7 * a) w v n step =
      ∑ l ∈ range n, (∑ u ∈ range 16, halves (X (v + 1 + step * l + u) + A (w + a * l + u)) + 1) - n := by
    rw [← sum_sevens h, dotKernel, sevens, Nat.mod_mod]
    --> ⊢ ∑ g ∈ range ((7 - (49 - n) / 7) % 8), ∑ l ∈ range (inSeven n g), dotBlock X A ok (lastWord 1038 w (7 * a * g) (a * l)) (lastWord 1039 v (7 * step * g) (step % 128 * l)) - n = ∑ g ∈ range ((7 - (49 - n) / 7) % 8), ∑ u ∈ range (inSeven n g), (∑ u_1 ∈ range 16, halves (X (v + 1 + step * (g * 7 + u) + u_1) + A (w + a * (g * 7 + u) + u_1)) + 1) - n
    refine congrArg (· - n) (sum_congr rfl fun g hg => sum_congr rfl fun l m => ?_)
    --> g : ℕ;  hg : g ∈ range ((7 - (49 - n) / 7) % 8);  l : ℕ;  m : l ∈ range (inSeven n g)
    --> ⊢ … = ∑ u ∈ range 16, halves (X (v + 1 + step * (g * 7 + l) + u) + A (w + a * (g * 7 + l) + u)) + 1
    replace m : g * 7 + l < n ∧ l < 7 := by simp only [mem_range, inSeven] at m hg; /-> m : l < (if g < n / 7 then 7 else n % 7) % 8;  hg : g < (7 - (49 - n) / 7) % 8 -/ split at m <;> omega
    have k {a w} (c) (ha : a < 128) (hw : w + c < 2 ^ 38) : lastWord (1038 + c) w (7 * a * g) (a * l) = w + c + a * (g * 7 + l) + 15 := by
      have := Nat.mul_le_mul_right g ha.le
      --> this : a * g ≤ 128 * g
      have := Nat.mul_le_mul_right l ha.le
      --> this : a * l ≤ 128 * l
      rw [lastWord, mul_assoc, mul_add, ← mul_assoc a]
      --> ⊢ 2 ^ 39 + (1038 + c) - (2 ^ 39 - 1 - w - 7 * (a * g)) % 2 ^ 39 - (1024 - a * l % 1024) = w + c + (a * g * 7 + a * l) + 15
      omega
    rw [Nat.mod_eq_of_lt s.1, k 0 t.1 t.2.1, k 1 s.1 s.2.1]
    --> ⊢ dotBlock X A ok (w + 0 + a * (g * 7 + l) + 15) (v + 1 + step * (g * 7 + l) + 15) = …
    exact dotBlock_eq (o _ m.1) fun u hu => (p _ m.1 u hu).1
  have b : |∑ u ∈ range (n * 32), y (mate u) * x u| < 2 ^ 62 := by
    grw [abs_sum_le_sum_abs, sum_le_card_nsmul _ _ (B * 2 ^ 26) fun u _ => by grw [abs_mul, hx, hy]]
    --> ⊢ #(range (n * 32)) • (B * 2 ^ 26) < 2 ^ 62
    simp; /-> ⊢ ↑n * 32 * (B * 67108864) < 4611686018427387904 -/ linarith only [hB]
  replace e : dotKernel X A ok a (7 * a) w v n step = (∑ l ∈ range n, ∑ u ∈ range 16, lone (X (v + 1 + step * l + u)) : ℕ) +
      (∑ l ∈ range n, ∑ u ∈ range 16, lone (A (w + a * l + u)) : ℕ) + ∑ u ∈ range (n * 32), y (mate u) * x u - n * 2 ^ 58 := by
    rw [e, sum_add_distrib, ← card_eq_sum_ones, card_range, Nat.add_sub_cancel, show n * 32 = _ from (mul_assoc n 16 2).symm, sum_range_mul, sum_range_mul]
    --> ⊢ ↑(∑ x ∈ range n, ∑ u ∈ range 16, halves (X (v + 1 + step * x + u) + A (w + a * x + u))) = … + ∑ i ∈ range n, ∑ j ∈ range 16, ∑ j_1 ∈ range 2, y (mate ((i * 16 + j) * 2 + j_1)) * x ((i * 16 + j) * 2 + j_1) - ↑n * 2 ^ 58
    push_cast
    --> ⊢ ∑ x ∈ range n, ∑ x_1 ∈ range 16, ↑(halves (X (v + 1 + step * x + x_1) + A (w + a * x + x_1))) = ∑ x ∈ range n, ∑ x_1 ∈ range 16, ↑(lone (X (v + 1 + step * x + x_1))) + ∑ x ∈ range n, ∑ x_1 ∈ range 16, ↑(lone (A (w + a * x + x_1))) + … - ↑n * 288230376151711744
    rw [sum_congr rfl fun l hl => sum_congr rfl fun u hu => (p l (mem_range.1 hl) u (mem_range.1 hu)).2]
    --> ⊢ ∑ l ∈ range n, ∑ u ∈ range 16, (↑(lone (X (v + 1 + step * l + u))) + ↑(lone (A (w + a * l + u))) + (y ((l * 16 + u) * 2 + 1) * x ((l * 16 + u) * 2) + y ((l * 16 + u) * 2) * x ((l * 16 + u) * 2 + 1)) - 2 ^ 54) = …
    simp only [sum_sub_distrib, sum_add_distrib, sum_const, card_range, nsmul_eq_mul]
    --> ⊢ … + (∑ x_1 ∈ range n, ∑ x_2 ∈ range 16, y ((x_1 * 16 + x_2) * 2 + 1) * x ((x_1 * 16 + x_2) * 2) + ∑ x_1 ∈ range n, ∑ x_2 ∈ range 16, y ((x_1 * 16 + x_2) * 2) * x ((x_1 * 16 + x_2) * 2 + 1)) - ↑n * (↑16 * 2 ^ 54) = ∑ x ∈ range n, ∑ x_1 ∈ range 16, ↑(lone (X (v + 1 + step * x + x_1))) + ∑ x ∈ range n, ∑ x_1 ∈ range 16, ↑(lone (A (w + a * x + x_1))) + … - ↑n * 288230376151711744
    refine congrArg₂ _ (congrArg _ ?_) (by ring)
    --> ⊢ ∑ x_1 ∈ range n, ∑ x_2 ∈ range 16, y ((x_1 * 16 + x_2) * 2 + 1) * x ((x_1 * 16 + x_2) * 2) + ∑ x_1 ∈ range n, ∑ x_2 ∈ range 16, y ((x_1 * 16 + x_2) * 2) * x ((x_1 * 16 + x_2) * 2 + 1) = ∑ i ∈ range n, ∑ j ∈ range 16, ∑ j_1 ∈ range 2, y (mate ((i * 16 + j) * 2 + j_1)) * x ((i * 16 + j) * 2 + j_1)
    simp [sum_range_succ _ 1, mate, sum_add_distrib]
  have k (v a b) : adjust v a b ≡ v + a - b [ZMOD 2 ^ 63] := by unfold adjust Int.ModEq; /-> ⊢ ↑((v % 9223372036854775808 + a % 9223372036854775808) % 9223372036854775808 + (9223372036854775808 - b % 9223372036854775808)) % 2 ^ 63 = (↑v + ↑a - ↑b) % 2 ^ 63 -/ omega
  have := s.sum n le_rfl
  --> this : S n % 2 ^ 63 = (S 0 + ∑ l ∈ range n, ∑ u ∈ range 16, lone (X (v + 1 + step * l + u))) % 2 ^ 63
  have := t.sum n le_rfl
  --> this : T n % 2 ^ 63 = (T 0 + ∑ l ∈ range n, ∑ u ∈ range 16, lone (A (w + a * l + u))) % 2 ^ 63
  generalize dotKernel X A ok a _ w v n step = K at *
  --> K : ℕ
  --> e : ↑K = ↑(∑ l ∈ range n, ∑ u ∈ range 16, lone (X (v + 1 + step * l + u))) + ↑(∑ l ∈ range n, ∑ u ∈ range 16, lone (A (w + a * l + u))) + ∑ u ∈ range (n * 32), y (mate u) * x u - ↑n * 2 ^ 58
  --> ⊢ ↑(adjust (adjust K (T 0) (T n) % 2 ^ 63 + (n + 16) % 32 * 2 ^ 58) (S 0) (S n) % 2 ^ 63) = …
  have k1 := k K (T 0) (T n)
  --> k1 : ↑(adjust K (T 0) (T n)) ≡ ↑K + ↑(T 0) - ↑(T n) [ZMOD 2 ^ 63]
  replace k := k (adjust K (T 0) (T n) % 2 ^ 63 + (n + 16) % 32 * 2 ^ 58) (S 0) (S n)
  --> k : ↑(adjust (adjust K (T 0) (T n) % 2 ^ 63 + (n + 16) % 32 * 2 ^ 58) (S 0) (S n)) ≡ ↑(adjust K (T 0) (T n) % 2 ^ 63 + (n + 16) % 32 * 2 ^ 58) + ↑(S 0) - ↑(S n) [ZMOD 2 ^ 63]
  rw [abs_lt, Int.ModEq] at *
  --> b : -2 ^ 62 < ∑ u ∈ range (n * 32), y (mate u) * x u ∧ ∑ u ∈ range (n * 32), y (mate u) * x u < 2 ^ 62
  --> k1 : ↑(adjust K (T 0) (T n)) % 2 ^ 63 = (↑K + ↑(T 0) - ↑(T n)) % 2 ^ 63
  --> k : … % 2 ^ 63 = (… - ↑(S n)) % 2 ^ 63
  omega

def weight (m : ℕ) : ℤ := half (Numerics.W (m / 2)) m - 2 ^ 26

theorem weight_le (m) : |weight m| ≤ 2 ^ 25 := by
  simp only [weight, half, Numerics.W, abs_le]
  split <;> omega

theorem weight_strand {w} (h : w < 2 ^ 32) (n) : Strand Numerics.W (fun l => sumW (w + l)) (16 * w) 16 n fun u => weight (32 * w + u) := by
  refine ⟨by omega, by omega, fun l _ => ⟨(sumW.eq_def _).trans ?_, fun u _ => ?_⟩⟩
  --> l : ℕ;  x✝ : l < n
  --> ⊢ (if w + (l + 1) = 0 then 0 else (sumW (w + (l + 1) - 1) + blockW (w + (l + 1) - 1)) % 9223372036854775808) = ((fun l => sumW (w + l)) l + ∑ u ∈ range 16, lone (W (16 * w + 16 * l + u))) % 2 ^ 63
  · simp [blockW, lone, halves, mul_add]
  --> l : ℕ;  x✝¹ : l < n;  u : ℕ;  x✝ : u < 16
  --> ⊢ Pair (W (16 * w + 16 * l + u)) ((fun u => weight (32 * w + u)) ((l * 16 + u) * 2)) ((fun u => weight (32 * w + u)) ((l * 16 + u) * 2 + 1))
  simp only [weight, half, show (32 * w + (l * 16 + u) * 2) = 2 * (16 * w + 16 * l + u) by omega, ← add_assoc, Nat.mul_add_div two_pos,
    Nat.mul_add_mod, Nat.mul_mod_right, Nat.mul_div_right _ two_pos, Nat.reduceDiv, add_zero, ↓reduceIte, Nat.one_mod, one_ne_zero]
  --> ⊢ Pair (W (16 * w + 16 * l + u)) (↑(W (16 * w + 16 * l + u) % 4294967296) - 2 ^ 26) (↑(W (16 * w + 16 * l + u) / 68719476736) - 2 ^ 26)
  refine ⟨_, _, ?_, ?_, ?_, rfl, rfl⟩ <;> simp only [Numerics.W] <;> omega

def addr (s base m : ℕ) : ℕ := 32 * (base + s * (m / 32)) + m % 32

def area {α : Type} [Zero α] (s a : ℕ) (x : ℕ → α) : ℕ → α := cut (32 * areaSize a) fun m => x (areaLane s a m)

def termCount (key e : ℕ) : ℕ := if itemKind key e < 2 then column key e % 8 else min (itemSize key e) 49 * 32

def termOf (c i key e u : ℕ) : Option ℕ × ℕ := if itemKind key e < 2 then (none, termSource (itemSource c i key e) (column key e) u)
  else (if itemKind key e = 2 then none else some (32 * itemWeights key e + mate u), 32 * itemBlock c i key e + u)

def coef (key e u : ℕ) : ℤ := if itemKind key e < 2 then (termCoefficient (column key e) u % 2 ^ 31 : ℕ) - 2 ^ 30
  else if itemKind key e = 2 then weight (32 * itemWeights key e + mate u) else 1

def circuit (c : ℕ) : Circuit where
  blocks := circuitBlocks c
  pars := circuitPars c
  lim := limit c
  div m := divisor (divisorOf (keyAt c (m / 32) (m % 32)))
  terms m := let key := keyAt c (m / 32) (m % 32)
    ∑ e ∈ range (min (itemCount key) 49), ((itemFactor key e % 2 ^ 48 : ℕ) : ℤ) •
      ∑ u ∈ range (termCount key e), .single (termOf c (m / 32) key e u) (coef key e u)

theorem divisor_dvd (i) : divisor i ∣ MULTIPLE := by unfold divisor; split; /-> h✝ : MULTIPLE % rawDivisor i = 0  ⊢ rawDivisor i ∣ MULTIPLE -/ exacts [Nat.dvd_of_mod_eq_zero ‹_›, one_dvd _]
theorem divisor_pos (i) : 0 < divisor i := Nat.pos_of_dvd_of_pos (divisor_dvd i) (by decide)

def noisy (q : ℕ) (x : ℤ) (z : ℕ) : ℤ := if q = 1 then x else (x + (z / 2 ^ 24 : ℕ)) / q + (noise (z % 2 ^ 24) - 64)

theorem cast_compl {p a : ℕ} (h : a < p) : ((p - a : ℕ) : ZMod p) = -a := by simp [h.le]

theorem cast_centred {p} (h : 2 ^ 25 < p) (v) : (centred v p : ZMod p) = v := by
  rw [centred, Nat.cast_add, ZMod.natCast_mod, Nat.cast_add, cast_compl (by omega), neg_add_cancel_right]

theorem finish_eq {p inv q z off n r} {f v : ℕ → ℕ} {T : ℕ → ℤ} (q0 : 0 < q) (hv : ∀ e, v e < 2 ^ 63 → v e = 2 ^ 62 + T e) (r0 : r ≠ 0)
    (e : r = finish p inv q (if q = 1 ∨ p ≠ 0 then 0 else z) (n * off) (∑ e ∈ range n, weigh p off (f e) (v e))) :
    (p = 0 → r - 2 ^ 26 = noisy q (∑ e ∈ range n, f e * T e) z) ∧
    (2 ^ 25 < p → ((r - 2 ^ 26 : ℤ) : ZMod p) = (∑ e ∈ range n, f e * T e : ℤ) * ((MULTIPLE / q : ℕ) * inv)) := by
  have lt : ¬ 2 ^ 63 ≤ _ := fun h => r0 (e.trans (if_pos h))
  --> lt : ¬2 ^ 63 ≤ ∑ e ∈ range n, weigh p off (f e) (v e)
  rw [finish, if_neg lt] at e
  --> e : r = if p ≠ 0 then modNode … q p inv else if q = 1 then ∑ e ∈ range n, weigh p off (f e) (v e) + 2 ^ 26 - n * off else (∑ e ∈ range n, weigh p off (f e) (v e) + (if q = 1 ∨ p ≠ 0 then 0 else z) / 2 ^ 24 + q * (2 ^ 26 - 64 + noise ((if q = 1 ∨ p ≠ 0 then 0 else z) % 2 ^ 24)) - n * off) / q
  have k (i) (m : i ∈ range n) := (ite_ne_right_iff.1 ((single_le_sum_of_canonicallyOrdered m).trans_lt (not_le.1 lt)).ne).1
  --> k : ∀ i ∈ range n, ((if p = 0 then f i * (max (v i) (2 ^ 62) - v i) else 0) ≤ if p = 0 then off + f i * (max (v i) (2 ^ 62) - 2 ^ 62) else modItem (v i) (f i) p) ∧ v i < 2 ^ 63
  rw [sum_congr rfl fun i m => show weigh p off (f i) (v i) = _ from if_pos (k i m)] at e
  refine ⟨fun p0 => ?_, fun h => ?_⟩
  --> p0 : p = 0  ⊢ ↑r - 2 ^ 26 = noisy q (∑ e ∈ range n, ↑(f e) * T e) z
  · simp only [p0, ↓reduceIte, ne_eq, not_true, or_false] at e k
    --> e : r = if q = 1 then ∑ x ∈ range n, (off + f x * (max (v x) (2 ^ 62) - 2 ^ 62) - f x * (max (v x) (2 ^ 62) - v x)) + 2 ^ 26 - n * off else (∑ x ∈ range n, (off + f x * (max (v x) (2 ^ 62) - 2 ^ 62) - f x * (max (v x) (2 ^ 62) - v x)) + (if q = 1 then 0 else z) / 2 ^ 24 + q * (2 ^ 26 - 64 + noise ((if q = 1 then 0 else z) % 2 ^ 24)) - n * off) / q
    --> k : ∀ i ∈ range n, f i * (max (v i) (2 ^ 62) - v i) ≤ off + f i * (max (v i) (2 ^ 62) - 2 ^ 62) ∧ v i < 2 ^ 63
    obtain ⟨S, hS⟩ : ∃ S, ∑ e ∈ range n, (off + f e * (max (v e) (2 ^ 62) - 2 ^ 62) - f e * (max (v e) (2 ^ 62) - v e)) = S := exists_eq'
    rw [hS] at e
    --> e : r = if q = 1 then S + 2 ^ 26 - n * off else (S + (if q = 1 then 0 else z) / 2 ^ 24 + … - n * off) / q
    have : S = n * off + ∑ e ∈ range n, f e * T e := by
      rw [← hS, Nat.cast_sum, sum_congr rfl (g := fun e => off + f e * T e) fun i m => ?_]
      --> ⊢ ∑ e ∈ range n, (↑off + ↑(f e) * T e) = ↑n * ↑off + ∑ e ∈ range n, ↑(f e) * T e
      · simp [sum_add_distrib]
      --> i : ℕ;  m : i ∈ range n
      --> ⊢ ↑(off + f i * (max (v i) (2 ^ 62) - 2 ^ 62) - f i * (max (v i) (2 ^ 62) - v i)) = ↑off + ↑(f i) * T i
      rw [Nat.cast_sub (k i m).1]
      --> ⊢ ↑(off + f i * (max (v i) (2 ^ 62) - 2 ^ 62)) - ↑(f i * (max (v i) (2 ^ 62) - v i)) = ↑off + ↑(f i) * T i
      push_cast [le_max_left, le_max_right, hv i (k i m).2]
      --> ⊢ ↑off + ↑(f i) * (max (4611686018427387904 + T i) 4611686018427387904 - 4611686018427387904) - ↑(f i) * (max (4611686018427387904 + T i) 4611686018427387904 - (4611686018427387904 + T i)) = ↑off + ↑(f i) * T i
      ring
    rw [noisy]
    --> ⊢ ↑r - 2 ^ 26 = if q = 1 then ∑ e ∈ range n, ↑(f e) * T e else (∑ e ∈ range n, ↑(f e) * T e + ↑(z / 2 ^ 24)) / ↑q + (↑(noise (z % 2 ^ 24)) - 64)
    split_ifs at e ⊢
    --> h✝ : q = 1;  e : r = S + 2 ^ 26 - n * off  ⊢ ↑r - 2 ^ 26 = ∑ e ∈ range n, ↑(f e) * T e
    · omega
    --> h✝ : ¬q = 1;  e : r = (S + z / 2 ^ 24 + q * (2 ^ 26 - 64 + noise (z % 2 ^ 24)) - n * off) / q
    --> ⊢ ↑r - 2 ^ 26 = (∑ e ∈ range n, ↑(f e) * T e + ↑(z / 2 ^ 24)) / ↑q + (↑(noise (z % 2 ^ 24)) - 64)
    rw [e, Int.natCast_div, Nat.cast_sub (le_of_not_ge fun h => r0 (by rw [e, Nat.sub_eq_zero_of_le h, Nat.zero_div])), sub_eq_iff_eq_add,
      add_assoc (_ / _), ← Int.add_mul_ediv_left _ _ (by omega)]
    --> ⊢ (↑(S + z / 2 ^ 24 + q * (2 ^ 26 - 64 + noise (z % 2 ^ 24))) - ↑(n * off)) / ↑q = (∑ e ∈ range n, ↑(f e) * T e + ↑(z / 2 ^ 24) + ↑q * (↑(noise (z % 2 ^ 24)) - 64 + 2 ^ 26)) / ↑q
    push_cast [this]
    --> ⊢ (↑n * ↑off + ∑ e ∈ range n, ↑(f e) * T e + ↑z / 16777216 + ↑q * (67108800 + ↑(noise (z % 16777216))) - ↑n * ↑off) / ↑q = (∑ e ∈ range n, ↑(f e) * T e + ↑z / 16777216 + ↑q * (↑(noise (z % 16777216)) - 64 + 67108864)) / ↑q
    ring_nf
  --> h : 2 ^ 25 < p  ⊢ ↑(↑r - 2 ^ 26) = ↑(∑ e ∈ range n, ↑(f e) * T e) * (↑(MULTIPLE / q) * ↑inv)
  · have p0 : 0 < p := by omega
    simp only [p0.ne', ↓reduceIte, ne_eq, not_false_iff] at e
    --> e : r = modNode (∑ x ∈ range n, (modItem (v x) (f x) p - 0)) q p inv
    simp [e, modNode, cast_centred h, modItem, cast_compl (Nat.mod_lt _ p0)]
    --> ⊢ (∑ x ∈ range n, (↑(v x) + -4611686018427387904) * ↑(f x)) * (↑(MULTIPLE / q) * ↑inv) = (∑ x ∈ range n, ↑(f x) * ↑(T x)) * (↑(MULTIPLE / q) * ↑inv)
    congr! 2 with i m
    --> i : ℕ;  m : i ∈ range n  ⊢ (↑(v i) + -4611686018427387904) * ↑(f i) = ↑(f i) * ↑(T i)
    rw [← Int.cast_natCast, hv i (k i m).2]
    --> ⊢ (↑(2 ^ 62 + T i) + -4611686018427387904) * ↑(f i) = ↑(f i) * ↑(T i)
    push_cast; /-> ⊢ (4611686018427387904 + ↑(T i) + -4611686018427387904) * ↑(f i) = ↑(f i) * ↑(T i) -/ ring

namespace Run
variable (M : Run) {n m : ℕ}

def lane (m : ℕ) : ℤ := cut (2 ^ 27) id (M.value (wordOf m) (m % 32)) - 2 ^ 26

theorem lane_le (n m) : |cut n M.lane m| ≤ 2 ^ 26 := by
  simp only [lane, cut, abs_le, id]
  --> ⊢ (-2 ^ 26 ≤ if m < n then ↑(if M.value (wordOf m) (m % 32) < 2 ^ 27 then M.value (wordOf m) (m % 32) else 0) - 2 ^ 26 else 0) ∧ (if m < n then ↑(if M.value (wordOf m) (m % 32) < 2 ^ 27 then M.value (wordOf m) (m % 32) else 0) - 2 ^ 26 else 0) ≤ 2 ^ 26
  split_ifs <;> omega

theorem pair (h : m % 2 = 0 ∧ n = m / 2 + m / 32 + 1) : Pair (M.X n) (M.lane m) (M.lane (m + 1)) := by
  refine ⟨_, _, by grind [cut], by grind [cut], ?_, rfl, rfl⟩
  --> ⊢ M.X n = cut (2 ^ 27) id (M.value (wordOf m) (m % 32)) + cut (2 ^ 27) id (M.value (wordOf (m + 1)) ((m + 1) % 32)) * 2 ^ 36
  have : n % 17 ≠ 0 ∧ wordOf m = n ∧ wordOf (m + 1) = n ∧ m % 32 = (n % 17 - 1) * 2 ∧ (m + 1) % 32 = m % 32 + 1 := by unfold wordOf; /-> ⊢ n % 17 ≠ 0 ∧ m / 2 + m / 32 + 1 = n ∧ (m + 1) / 2 + (m + 1) / 32 + 1 = n ∧ … -/ omega
  simp [X_eq, this, sum_range_succ, place, cut]

theorem half_eq (h : n = m / 2 + m / 32 + 1) : half (M.X n) m = M.lane m + 2 ^ 26 := by
  rw [(M.pair (m := m / 2 * 2) (by omega)).half, ← apply_ite]
  --> ⊢ M.lane (if m % 2 = 0 then m / 2 * 2 else m / 2 * 2 + 1) + 2 ^ 26 = M.lane m + 2 ^ 26
  congr 2; /-> ⊢ (if m % 2 = 0 then m / 2 * 2 else m / 2 * 2 + 1) = m -/ split <;> omega

abbrev past (n : ℕ) := cut (32 * (n / 17)) M.lane

theorem get_eq : M.get n m = M.past n m + 2 ^ 26 := by
  rw [get, past, cut]
  --> ⊢ ↑(if m / 32 < n / 17 then half (M.mem n (wordOf m)) m else 2 ^ 26) = (if m < 32 * (n / 17) then M.lane m else 0) + 2 ^ 26
  split
  --> h✝ : m / 32 < n / 17
  --> ⊢ ↑(half (M.mem n (wordOf m)) m) = (if m < 32 * (n / 17) then M.lane m else 0) + 2 ^ 26
  · rw [mem, wordOf, if_pos, if_pos, half_eq] <;> omega
  --> h✝ : ¬m / 32 < n / 17  ⊢ ↑(2 ^ 26) = (if m < 32 * (n / 17) then M.lane m else 0) + 2 ^ 26
  · rw [if_neg] <;> omega

theorem step_eq (l) : M.step * l = 17 * (M.s * l) := by rw [step, Nat.mod_eq_of_lt M.threads.2]; /-> ⊢ M.s * 17 * l = 17 * (M.s * l) -/ ring

theorem strand {b k w x} (hn : n < 2 ^ 37) (e : w = 17 * b) (h : w + M.step * k < n) (hx : ∀ m < 32 * k, x m = M.past n (addr M.s b m)) :
    Strand (M.mem n) (fun l => M.mem n (w + M.step * l)) (w + 1) M.step k x := by
  have := M.threads
  --> this : 0 < M.s ∧ M.s < 8
  refine ⟨by unfold step; omega, by omega, fun l hl => ?_⟩
  --> l : ℕ;  hl : l < k
  --> ⊢ (fun l => M.mem n (w + M.step * l)) (l + 1) = ((fun l => M.mem n (w + M.step * l)) l + ∑ u ∈ range 16, lone (M.mem n (w + 1 + M.step * l + u))) % 2 ^ 63 ∧ ∀ u < 16, Pair (M.mem n (w + 1 + M.step * l + u)) (x ((l * 16 + u) * 2)) (x ((l * 16 + u) * 2 + 1))
  have : M.s * l + M.s ≤ M.s * k := Nat.mul_le_mul_left M.s hl
  simp only [step_eq, mul_add_one M.s] at h ⊢
  --> h : w + 17 * (M.s * k) < n
  --> ⊢ M.mem n (w + 17 * (M.s * l + M.s)) = (M.mem n (w + 17 * (M.s * l)) + ∑ x ∈ range 16, lone (M.mem n (w + 1 + 17 * (M.s * l) + x))) % 2 ^ 63 ∧ ∀ u < 16, Pair (M.mem n (w + 1 + 17 * (M.s * l) + u)) (x ((l * 16 + u) * 2)) (x ((l * 16 + u) * 2 + 1))
  refine ⟨?_, fun u hu => ?_⟩
  --> ⊢ M.mem n (w + 17 * (M.s * l + M.s)) = (M.mem n (w + 17 * (M.s * l)) + ∑ x ∈ range 16, lone (M.mem n (w + 1 + 17 * (M.s * l) + x))) % 2 ^ 63
  · rw [mem, if_pos, X_eq, if_pos, ← sum_range_mul fun u => halves (M.mem _ (_ + u) + _), mem, mem, if_pos, if_pos]
    --> ⊢ (M.X (w + 17 * (M.s * l + M.s) - 17 * M.s) + ∑ i ∈ range (4 * 4), halves (M.mem (w + 17 * (M.s * l + M.s)) (w + 17 * (M.s * l + M.s) - 17 * M.s + 1 + i) + 2 ^ 26 * (2 ^ 36 + 1))) % 2 ^ 63 = (M.X (w + 17 * (M.s * l)) + …) % 2 ^ 63
    · refine congrArg₂ (fun a b => (M.X a + b) % 2 ^ 63) (by omega) (sum_congr rfl fun u hu => ?_)
      --> u : ℕ;  hu : u ∈ range 16
      --> ⊢ halves (M.mem (w + 17 * (M.s * l + M.s)) (… + u) + 2 ^ 26 * (2 ^ 36 + 1)) = lone (M.mem n (w + 1 + 17 * (M.s * l) + u))
      rw [mem_range] at hu
      --> hu : u < 16
      rw [mem, mem, if_pos (by omega), if_pos (by omega), ← lone]
      --> ⊢ lone (M.X (w + 17 * (M.s * l + M.s) - 17 * M.s + 1 + u)) = lone (M.X (w + 1 + 17 * (M.s * l) + u))
      exact congrArg lone (congrArg M.X (by omega))
    --> ⊢ w + 17 * (M.s * l) < n
    all_goals omega
  --> u : ℕ;  hu : u < 16
  · rw [mem, if_pos, hx, hx, past, addr, addr, show _ / 32 = l from ?_, show _ / 32 = l from ?_, cut_lt, cut_lt]
    --> ⊢ Pair (M.X (w + 1 + 17 * (M.s * l) + u)) (M.lane (32 * (b + M.s * l) + (l * 16 + u) * 2 % 32)) (M.lane (32 * (b + M.s * l) + ((l * 16 + u) * 2 + 1) % 32))
    convert M.pair _ using 2
    --> ⊢ 32 * (b + M.s * l) + ((l * 16 + u) * 2 + 1) % 32 = 32 * (b + M.s * l) + (l * 16 + u) * 2 % 32 + 1
    all_goals omega

variable (n) in
def product (c a i base : ℕ) (t : Option ℕ × ℕ) : ℤ := t.1.elim 1 (cut (32 * circuitPars c) (area M.s a (M.past n))) *
  cut (32 * min (limit c i) i) (M.past n ∘ addr M.s base) t.2

theorem item_eq {c a i b key e} (hn : n < 2 ^ 37) (hb : 17 * (b + M.s * i) < n) : M.item n c a i (17 * b) (min (limit c i) i) key e < 2 ^ 63 →
    M.item n c a i (17 * b) (min (limit c i) i) key e =
      2 ^ 62 + ∑ u ∈ range (termCount key e), coef key e u * M.product n c a i b (termOf c i key e u) := by
  simp only [item, termCount, coef, product, termOf]
  have le := Nat.mul_le_mul_left M.s (min_le_right (limit c i) i)
  --> le : M.s * min (limit c i) i ≤ M.s * i  ⊢ (long)
  generalize min _ i = lim, itemSize key e = k, itemBlock c i key e = src, itemWeights key e = w at *
  --> lim k src w : ℕ;  le : M.s * lim ≤ M.s * i  ⊢ (long)
  have bd (m) : |cut (32 * lim) (M.past n ∘ addr M.s b) m| ≤ 2 ^ 26 := by rw [cut]; split; apply lane_le; /-> h✝ : ¬m < 32 * lim  ⊢ |0| ≤ 2 ^ 26 -/ simp
  have := M.threads
  --> this : 0 < M.s ∧ M.s < 8  ⊢ (long)
  by_cases h : itemKind key e < 2 <;> simp only [h, ↓reduceIte]
  --> h : itemKind key e < 2  ⊢ (long)
  · have k (m) : M.near n (17 * b) lim m = cut (32 * lim) (M.past n ∘ addr M.s b) m + 2 ^ 26 := by
      rw [near, cut]
      --> ⊢ ↑(half (if m / 32 < lim then M.mem n (17 * b + M.step * (m / 32) + m % 32 / 2 + 1) else 2 ^ 26 * (2 ^ 36 + 1)) m % 2 ^ 27) = (if m < 32 * lim then (M.past n ∘ addr M.s b) m else 0) + 2 ^ 26
      split
      --> h✝ : m / 32 < lim  ⊢ ↑(half (M.mem n …) m % 2 ^ 27) = …
      · have : M.s * (m / 32) + M.s ≤ M.s * lim := Nat.mul_le_mul_left M.s ‹m / 32 < lim›
        rw [step_eq, if_pos, mem, if_pos, Function.comp, past, cut_lt, half, show m % 2 = addr M.s b m % 2 from ?_, ← half, Int.natCast_mod, half_eq]
        --> ⊢ (M.lane (addr M.s b m) + 2 ^ 26) % ↑(2 ^ 27) = M.lane (addr M.s b m) + 2 ^ 26
        · simp only [lane, cut, id]; /-> ⊢ (↑(if M.value (wordOf (addr M.s b m)) (addr M.s b m % 32) < 2 ^ 27 then M.value (wordOf (addr M.s b m)) (addr M.s b m % 32) else 0) - 2 ^ 26 + 2 ^ 26) % ↑(2 ^ 27) = ↑(if M.value (wordOf (addr M.s b m)) (addr M.s b m % 32) < 2 ^ 27 then M.value (wordOf (addr M.s b m)) (addr M.s b m % 32) else 0) - 2 ^ 26 + 2 ^ 26 -/ split <;> omega
        --> ⊢ 17 * b + 17 * (M.s * (m / 32)) + m % 32 / 2 + 1 = addr M.s b m / 2 + addr M.s b m / 32 + 1
        all_goals (try unfold addr); omega
      --> h✝ : ¬m / 32 < lim
      --> ⊢ ↑(half (2 ^ 26 * (2 ^ 36 + 1)) m % 2 ^ 27) = (if m < 32 * lim then (M.past n ∘ addr M.s b) m else 0) + 2 ^ 26
      · rw [if_neg (by omega)]; /-> ⊢ ↑(half (2 ^ 26 * (2 ^ 36 + 1)) m % 2 ^ 27) = 0 + 2 ^ 26 -/ simp [half]
    have t (a m) : sparseTerm (a % 2 ^ 31) (M.near n (17 * b) lim m) =
        ((a % 2 ^ 31 : ℕ) - 2 ^ 30) * cut (32 * lim) (M.past n ∘ addr M.s b) m + 3 * 2 ^ 56 := by
      rw [sparseTerm, Nat.cast_add, Nat.sub_sub, Nat.cast_sub (by unfold near; /-> ⊢ half (if m / 32 < lim then M.mem n (17 * b + M.step * (m / 32) + m % 32 / 2 + 1) else 2 ^ 26 * (2 ^ 36 + 1)) m % 2 ^ 27 * 2 ^ 30 + a % 2 ^ 31 * 2 ^ 26 ≤ 2 ^ 58 -/ omega)]
      --> ⊢ ↑(a % 2 ^ 31 * M.near n (17 * b) lim m) + (↑(2 ^ 58) - ↑(M.near n (17 * b) lim m * 2 ^ 30 + a % 2 ^ 31 * 2 ^ 26)) = …
      push_cast [k]; /-> ⊢ ↑a % 2147483648 * (… + 67108864) + (288230376151711744 - ((cut (32 * lim) (M.past n ∘ addr M.s b) m + 67108864) * 1073741824 + ↑a % 2147483648 * 67108864)) = (↑a % 2147483648 - 1073741824) * cut (32 * lim) (M.past n ∘ addr M.s b) m + 216172782113783808 -/ ring
    simp only [Nat.cast_add, Nat.cast_sum, t, sum_add_distrib, sum_const, card_range, nsmul_eq_mul, Option.elim, one_mul]
    omega
  --> h : ¬itemKind key e < 2
  --> ⊢ M.dense n c a (17 * b) lim (itemKind key e) k src w < 2 ^ 63 → ↑(M.dense n c a (17 * b) lim (itemKind key e) k src w) = 2 ^ 62 + ∑ x ∈ range (min k 49 * 32), (if itemKind key e = 2 then weight (32 * w + mate x) else 1) * ((if itemKind key e = 2 then none else some (32 * w + mate x)).elim 1 (cut (32 * circuitPars c) (area M.s a (M.past n))) * cut (32 * lim) (M.past n ∘ addr M.s b) (32 * src + x))
  intro lt
  --> lt : M.dense n c a (17 * b) lim (itemKind key e) k src w < 2 ^ 63
  obtain ⟨⟨lt, k1, w1, src1⟩, -⟩ := ite_ne_right_iff.1 lt.ne
  --> lt : (if itemKind key e = 2 then adjust (dotKernel (M.mem n) W (fun x x_1 => x_1 < n) 16 112 (16 * w) (17 * b + M.step * src) k M.step) (sumW w) (sumW (w + k)) % 2 ^ 63 else M.parameter n c a w (17 * b + M.step * src) k) < 2 ^ 63
  --> k1 : k < 50;  w1 : w < 2 ^ 32;  src1 : src + k ≤ lim
  rw [dense, if_pos ⟨lt, k1, w1, src1⟩, min_eq_left (by omega)]
  --> ⊢ ↑(adjust ((if itemKind key e = 2 then adjust (dotKernel (M.mem n) W (fun x x_1 => x_1 < n) 16 112 (16 * w) (17 * b + M.step * src) k M.step) (sumW w) (sumW (w + k)) % 2 ^ 63 else M.parameter n c a w (17 * b + M.step * src) k) + (k + 16) % 32 * 2 ^ 58) (M.mem n (17 * b + M.step * src)) (M.mem n (17 * b + M.step * src + M.step * k)) % 2 ^ 63) = 2 ^ 62 + ∑ x ∈ range (k * 32), …
  have := Nat.mul_le_mul_left M.s src1
  --> this : M.s * (src + k) ≤ M.s * lim
  rw [mul_add] at this
  --> this : M.s * src + M.s * k ≤ M.s * lim
  have S := M.strand (b := b + M.s * src) (w := 17 * b + M.step * src) (k := k)
    (x := fun u => cut (32 * lim) (M.past n ∘ addr M.s b) (32 * src + u)) hn (by rw [step_eq, mul_add]) (by simp only [step_eq]; /-> ⊢ 17 * b + 17 * (M.s * src) + 17 * (M.s * k) < n -/ omega)
    fun m _ => (cut_lt (by omega)).trans (congrArg (M.past n) (by simp [addr, Nat.mul_add_div, mul_add, add_assoc]))
  --> S : Strand (M.mem n) (fun l => M.mem n (17 * b + M.step * src + M.step * l)) (17 * b + M.step * src + 1) M.step k fun u => cut (32 * lim) (M.past n ∘ addr M.s b) (32 * src + u)
  by_cases h : itemKind key e = 2 <;> simp only [h, ↓reduceIte, Option.elim, one_mul] at lt ⊢
  --> h : itemKind key e = 2
  --> lt : adjust (dotKernel (M.mem n) W (fun x x_1 => x_1 < n) 16 112 (16 * w) (17 * b + M.step * src) k M.step) (sumW w) (sumW (w + k)) % 2 ^ 63 < 2 ^ 63
  --> ⊢ ↑(adjust (… + (k + 16) % 32 * 2 ^ 58) (M.mem n (17 * b + M.step * src)) … % 2 ^ 63) = 2 ^ 62 + ∑ x ∈ range (k * 32), weight (32 * w + mate x) * …
  · exact S.winograd (weight_strand w1 k) _ (fun l hl => by
      --> l : ℕ;  hl : l < k  ⊢ 17 * b + M.step * src + 1 + M.step * l + 15 < n
      have : M.s * l + M.s ≤ M.s * k := Nat.mul_le_mul_left M.s hl
      simp only [step_eq]; omega) (fun _ => bd _) (fun _ => weight_le _) k1 (by omega)
  --> h : ¬itemKind key e = 2;  lt : M.parameter n c a w (17 * b + M.step * src) k < 2 ^ 63
  --> ⊢ ↑(adjust (… + (k + 16) % 32 * 2 ^ 58) (M.mem n (17 * b + M.step * src)) … % 2 ^ 63) = 2 ^ 62 + ∑ x ∈ range (k * 32), cut (32 * circuitPars c) (area M.s a (M.past n)) (32 * w + mate x) * …
  obtain ⟨g, -⟩ := ite_ne_right_iff.1 lt.ne
  --> g : k < 32 ∧ w % areaWidth a + k ≤ areaWidth a ∧ w + k ≤ min (areaSize a) (circuitPars c) ∧ 17 * areaBlock M.s a w + M.step * k < n
  rw [parameter, if_pos g, Nat.mod_eq_of_lt S.1]
  --> ⊢ ↑(adjust (adjust (dotKernel (M.mem n) (M.mem n) (fun w x => x < n ∧ w < n) M.step (7 * M.step) (17 * areaBlock M.s a w + 1) (17 * b + M.step * src) k M.step) (M.mem n (17 * areaBlock M.s a w)) (M.mem n (17 * areaBlock M.s a w + M.step * k)) % 2 ^ 63 + (k + 16) % 32 * 2 ^ 58) (M.mem n (17 * b + M.step * src)) … % 2 ^ 63) = …
  refine S.winograd (M.strand (x := fun u => cut (32 * circuitPars c) (area M.s a (M.past n)) (32 * w + u)) hn rfl g.2.2.2 fun m _ => ?_) _
    (fun l hl => ?_) (B := 2 ^ 26) (fun _ => bd _) (fun _ => ?_) k1 (by omega)
  --> m : ℕ;  x✝ : m < 32 * k
  --> ⊢ cut (32 * circuitPars c) (area M.s a (M.past n)) (32 * w + m) = M.past n (addr M.s (areaBlock M.s a w) m)
  · have : w % areaWidth a + m / 32 < areaWidth a := by omega
    have := (Nat.div_mod_unique (a := w + m / 32) (d := w / areaWidth a) this.pos).2 ⟨by rw [add_right_comm, Nat.mod_add_div], this⟩
    --> this : (w + m / 32) / areaWidth a = w / areaWidth a ∧ (w + m / 32) % areaWidth a = w % areaWidth a + m / 32
    rw [cut_lt (by omega), area, cut_lt (by omega)]
    --> ⊢ M.past n (areaLane M.s a (32 * w + m)) = M.past n (addr M.s (areaBlock M.s a w) m)
    simp [areaLane, areaBlock, addr, Nat.mul_add_div, this, mul_add, add_assoc]
  --> l : ℕ;  hl : l < k
  --> ⊢ 17 * b + M.step * src + 1 + M.step * l + 15 < n ∧ 17 * areaBlock M.s a w + 1 + M.step * l + 15 < n
  · have : M.s * l + M.s ≤ M.s * k := Nat.mul_le_mul_left M.s hl
    simp only [step_eq] at g ⊢; /-> g : k < 32 ∧ w % areaWidth a + k ≤ areaWidth a ∧ … ∧ 17 * areaBlock M.s a w + 17 * (M.s * k) < n  ⊢ 17 * b + 17 * (M.s * src) + 1 + 17 * (M.s * l) + 15 < n ∧ 17 * areaBlock M.s a w + 1 + 17 * (M.s * l) + 15 < n -/ omega
  --> ⊢ |cut (32 * circuitPars c) (area M.s a (M.past n)) (32 * w + x✝)| ≤ 2 ^ 26
  · rw [cut, area, cut]; split_ifs; apply lane_le; simp; /-> h✝ : ¬32 * w + x✝ < 32 * circuitPars c  ⊢ |0| ≤ 2 ^ 26 -/ simp

theorem node_eq {c a i l} (hn : n < 2 ^ 37) (n0 : n % 17 ≠ 0) (hl : l < 32) (v0 : M.node n c a i l ≠ 0) :
    let q := (circuit c).div (32 * i + l)
    let T := (circuit c).total (area M.s a (M.past n)) (32 * i + l) (M.past n ∘ addr M.s (n / 17 - M.s * i))
    (M.p = 0 → M.node n c a i l - 2 ^ 26 = noisy q T (randint M.d (32 * (n / 17) + l) (q * 2 ^ 24))) ∧
    (2 ^ 25 < M.p → ((M.node n c a i l - 2 ^ 26 : ℤ) : ZMod M.p) = T * ((MULTIPLE / q : ℕ) * M.inv)) := by
  have le := (ite_ne_right_iff.1 v0).1
  --> le : M.step * i ≤ n / 17 * 17
  have e : M.node n c a i l = _ := if_pos le
  rw [step_eq] at le e
  --> le : 17 * (M.s * i) ≤ n / 17 * 17
  rw [show (_ - _) % 2 ^ 39 = 17 * (n / 17 - M.s * i) by omega, sum_sevens (by omega) fun e => weigh _ _ (itemFactor _ e % _) (M.item _ _ _ _ _ _ _ e)] at e
  simp only [Circuit.total, circuit, show (32 * i + l) / 32 = i ∧ (32 * i + l) % 32 = l by omega, map_sum, map_smul,
    Finsupp.linearCombination_single]
  exact finish_eq (divisor_pos _) (fun _ => M.item_eq hn (by omega)) v0 e

theorem source_eq {k i l amp} (e : (if i < recRows k then 0 else recY k) = amp) : M.source n k i l ≠ 0 →
    M.source n k i l - 2 ^ 26 = area M.s (recFrom k) (M.past n) (if recX k = 0 then 32 * i + l else pick (recX k) (32 * i + l)) +
      (if amp = 0 ∧ 32 * i + l = 0 then recOp k else 0 : ℕ) + amp * (noise (randint M.d (32 * (n / 17) + l) (2 ^ 24)) - 64) := by
  have g (a m) : area M.s a (M.past n) m = M.get n (if m / 32 < areaSize a then areaLane M.s a m else 32 * n) - 2 ^ 26 := by
    simp only [get_eq, area, past, cut]
    --> ⊢ (if m < 32 * areaSize a then if areaLane M.s a m < 32 * (n / 17) then M.lane (areaLane M.s a m) else 0 else 0) = (if … < 32 * (n / 17) then M.lane (if m / 32 < areaSize a then areaLane M.s a m else 32 * n) else 0) + 2 ^ 26 - 2 ^ 26
    split_ifs <;> omega
  simp only [source, e, g]
  generalize M.get .. = v
  --> v : ℕ
  --> ⊢ (if amp = 0 then v + if i + l = 0 then recOp k else 0 else v + amp * noise … - amp * 64) ≠ 0 → ↑(if amp = 0 then v + if i + l = 0 then recOp k else 0 else v + amp * noise (randint M.d (32 * (n / 17) + l) (2 ^ 24)) - amp * 64) - 2 ^ 26 = ↑v - 2 ^ 26 + ↑(if amp = 0 ∧ 32 * i + l = 0 then recOp k else 0) + ↑amp * (↑(noise (randint M.d (32 * (n / 17) + l) (2 ^ 24))) - 64)
  obtain rfl | h := eq_or_ne amp 0
  --> e : (if i < recRows k then 0 else recY k) = 0
  --> ⊢ (if 0 = 0 then … else v + 0 * … - 0 * 64) ≠ 0 → ↑(if 0 = 0 then … else v + 0 * … - 0 * 64) - 2 ^ 26 = ↑v - 2 ^ 26 + ↑(if 0 = 0 ∧ 32 * i + l = 0 then recOp k else 0) + ↑0 * …
  · grind
  --> h : amp ≠ 0
  · simp only [h, false_and, if_false, mul_sub]; /-> ⊢ … ≠ 0 → ↑(… - amp * 64) - 2 ^ 26 = ↑v - 2 ^ 26 + ↑0 + (↑amp * … - ↑amp * 64) -/ omega

def Fits (m : ℕ) : Prop := m < 2 ^ 37 ∧ M.lane m ≠ -2 ^ 26

theorem execute_lt {t} (h : execute M.d t M.j M.s M.p M.inv < threshold t) : (∀ m < 32 * blocks t, M.Fits m) ∧
    ∑ i ∈ range 2, outWeight t i * ∑ m ∈ range (32 * areaSize (stageOut t (stageCount t - i))),
      area M.s (stageOut t (stageCount t - i)) M.lane m ^ 2 ≤ 2 ^ 24 * (threshold t - 1 : ℕ) := by
  rw [execute_eq] at h
  --> h : (if ∑ b ∈ range (blocks t), ∑ g ∈ range 4, ∑ u ∈ range 4, (1 - halves (M.X (17 * b + 1 + (g * 4 + u)))) = 0 ∧ blocks t < 2 ^ 32 then ∑ i ∈ range 2, outWeight t i * have a := stageOut t (stageCount t - i); ∑ m ∈ range (32 * areaSize a), square (half (M.X (wordOf (areaLane M.s a m))) (areaLane M.s a m)) else threshold t) < threshold t
  have c := (ite_ne_right_iff.1 h.ne).1
  --> c : ∑ b ∈ range (blocks t), ∑ g ∈ range 4, ∑ u ∈ range 4, (1 - halves (M.X (17 * b + 1 + (g * 4 + u)))) = 0 ∧ blocks t < 2 ^ 32
  rw [if_pos c] at h
  --> h : (∑ i ∈ range 2, …) < threshold t
  constructor
  --> ⊢ ∀ m < 32 * blocks t, M.Fits m
  · intro m hm
    --> m : ℕ;  hm : m < 32 * blocks t
    simp only [sum_eq_zero_iff, mem_range] at c
    --> c : (∀ i < blocks t, ∀ i_1 < 4, ∀ i_2 < 4, 1 - halves (M.X (17 * i + 1 + (i_1 * 4 + i_2))) = 0) ∧ blocks t < 2 ^ 32
    have k := c.1 (m / 32) (by omega) (m / 8 % 4) (by omega) (m / 2 % 4) (by omega)
    --> k : 1 - halves (M.X (17 * (m / 32) + 1 + (m / 8 % 4 * 4 + m / 2 % 4))) = 0
    obtain ⟨a, b, _, _, e, e0, e1⟩ := M.pair (m := m / 2 * 2) (n := 17 * (m / 32) + 1 + (m / 8 % 4 * 4 + m / 2 % 4)) (by omega)
    --> a b : ℕ;  left✝¹ : a < 2 ^ 27;  left✝ : b < 2 ^ 27
    --> e : M.X (17 * (m / 32) + 1 + (m / 8 % 4 * 4 + m / 2 % 4)) = a + b * 2 ^ 36
    --> e0 : M.lane (m / 2 * 2) = ↑a - 2 ^ 26;  e1 : M.lane (m / 2 * 2 + 1) = ↑b - 2 ^ 26
    rw [halves_eq a b ⟨by omega, e⟩] at k
    --> k : 1 - b * a = 0
    have := mul_ne_zero_iff.1 (show b * a ≠ 0 by omega)
    --> this : b ≠ 0 ∧ a ≠ 0
    refine ⟨by omega, ?_⟩
    --> ⊢ M.lane m ≠ -2 ^ 26
    obtain e | e : m = m / 2 * 2 ∨ m = m / 2 * 2 + 1 := by omega
    all_goals rw [e]; omega
  --> ⊢ ∑ i ∈ range 2, ↑(outWeight t i) * ∑ m ∈ range (32 * areaSize (stageOut t (stageCount t - i))), area M.s (stageOut t (stageCount t - i)) M.lane m ^ 2 ≤ 2 ^ 24 * ↑(threshold t - 1)
  · grw [← Nat.le_sub_one_of_lt h]
    --> ⊢ … ≤ 2 ^ 24 * ↑(∑ i ∈ range 2, outWeight t i * have a := stageOut t (stageCount t - i); ∑ m ∈ range (32 * areaSize a), square (half (M.X (wordOf (areaLane M.s a m))) (areaLane M.s a m)))
    push_cast
    --> ⊢ … ≤ 16777216 * ∑ x ∈ range 2, ↑(outWeight t x) * ∑ x_1 ∈ range (32 * areaSize (stageOut t (stageCount t - x))), ↑(square (half (M.X (wordOf (areaLane M.s (stageOut t (stageCount t - x)) x_1))) (areaLane M.s (stageOut t (stageCount t - x)) x_1)))
    simp only [mul_sum, mul_left_comm _ (outWeight .. : ℤ)]
    --> ⊢ ∑ x ∈ range 2, ∑ i ∈ …, ↑(outWeight t x) * area M.s (stageOut t (stageCount t - x)) M.lane i ^ 2 ≤ ∑ x ∈ range 2, ∑ x_1 ∈ range (32 * areaSize (stageOut t (stageCount t - x))), ↑(outWeight t x) * (16777216 * …)
    gcongr with i _ m hm
    --> i : ℕ;  a✝ : i ∈ range 2;  m : ℕ;  hm : m ∈ range (32 * areaSize (stageOut t (stageCount t - i)))
    --> ⊢ area M.s (stageOut t (stageCount t - i)) M.lane m ^ 2 ≤ 16777216 * ↑(square (half (M.X (wordOf (areaLane M.s (stageOut t (stageCount t - i)) m))) (areaLane M.s (stageOut t (stageCount t - i)) m)))
    rw [area, cut_lt (mem_range.1 hm), eq_sub_of_add_eq (M.half_eq (n := wordOf _) rfl).symm]
    --> ⊢ (↑… - 2 ^ 26) ^ 2 ≤ 16777216 * ↑(square (half (M.X (wordOf (areaLane M.s (stageOut t (stageCount t - i)) m))) (areaLane M.s (stageOut t (stageCount t - i)) m)))
    generalize half .. = x
    --> x : ℕ  ⊢ (↑x - 2 ^ 26) ^ 2 ≤ 16777216 * ↑(square x)
    rw [square, ← Int.natAbs_sq, ← Nat.cast_pow, show Int.natAbs _ = x - 67108864 + (67108864 - x) by omega]
    --> ⊢ ↑((x - 67108864 + (67108864 - x)) ^ 2) ≤ 16777216 * ↑(((x - 67108864 + (67108864 - x)) ^ 2 + 16777215) / 16777216)
    omega

end Run

section
variable (j s m : ℕ) (x : ℕ → ℤ)

abbrev recOf := recordAt j s (m / 32)
abbrev localOf := 32 * localAt j s (m / 32) + m % 32
abbrev circuitOf := circuit (recCircuit (recOf j s m))
def ampOf := if localAt j s (m / 32) < recRows (recOf j s m) then 0 else recY (recOf j s m)
def divOf := (circuitOf j s m).div (localOf j s m)

def totalOf : ℤ :=
  (circuitOf j s m).total (area s (recFrom (recOf j s m)) x) (localOf j s m) (x ∘ addr s (m / 32 - s * localAt j s (m / 32)))

def sourceOf : ℤ := let k := recOf j s m
  area s (recFrom k) x (if recX k = 0 then localOf j s m else pick (recX k) (localOf j s m)) + if ampOf j s m = 0 ∧ localOf j s m = 0 then recOp k else 0

def process : Process where
  N m := (if recCircuit (recOf j s m) = 0 then 1 else divOf j s m) * 2 ^ 24
  f m x z := if recCircuit (recOf j s m) = 0 then sourceOf j s m (cut (32 * (m / 32)) x) + ampOf j s m * (noise (z % 2 ^ 24) - 64)
    else noisy (divOf j s m) (totalOf j s m (cut (32 * (m / 32)) x)) z
  pos m := Nat.mul_pos (by split; exacts [one_pos, divisor_pos _]) (by simp)

end

namespace Run.Fits
variable {M : Run} {m : ℕ} (f : M.Fits m)
include f

theorem value : ∃ n < 2 ^ 37, n / 17 = m / 32 ∧ n % 17 ≠ 0 ∧ M.value n (m % 32) ≠ 0 ∧ M.lane m = M.value n (m % 32) - 2 ^ 26 := by
  have := f.1
  --> this : m < 2 ^ 37
  refine ⟨m / 2 + m / 32 + 1, by omega, by omega, by omega, ?_⟩
  --> ⊢ M.value (m / 2 + m / 32 + 1) (m % 32) ≠ 0 ∧ M.lane m = ↑(M.value (m / 2 + m / 32 + 1) (m % 32)) - 2 ^ 26
  replace f := f.2
  --> f : M.lane m ≠ -2 ^ 26
  rw [lane, wordOf, cut, id] at f ⊢
  --> f : ↑(if M.value (m / 2 + m / 32 + 1) (m % 32) < 2 ^ 27 then M.value (m / 2 + m / 32 + 1) (m % 32) else 0) - 2 ^ 26 ≠ -2 ^ 26
  --> ⊢ … ∧ ↑(if M.value (m / 2 + m / 32 + 1) (m % 32) < 2 ^ 27 then M.value (m / 2 + m / 32 + 1) (m % 32) else 0) - 2 ^ 26 = …
  by_cases h : M.value (m / 2 + m / 32 + 1) (m % 32) < 2 ^ 27 <;> simp only [h, ↓reduceIte] at f ⊢ <;> grind only

theorem node (c : recCircuit (recOf M.j M.s m) ≠ 0) : let q := divOf M.j M.s m; let T := totalOf M.j M.s m (cut (32 * (m / 32)) M.lane)
    (M.p = 0 → M.lane m = noisy q T (randint M.d m (q * 2 ^ 24))) ∧ (2 ^ 25 < M.p → (M.lane m : ZMod M.p) = T * ((MULTIPLE / q : ℕ) * M.inv)) := by
  obtain ⟨n, hn, b, n0, e⟩ := f.value
  --> n : ℕ;  hn : n < 2 ^ 37;  b : n / 17 = m / 32;  n0 : n % 17 ≠ 0
  --> e : M.value n (m % 32) ≠ 0 ∧ M.lane m = ↑(M.value n (m % 32)) - 2 ^ 26
  rw [Run.value, b, if_pos c] at e
  --> e : M.node n (recCircuit (recordAt M.j M.s (m / 32))) (recFrom (recordAt M.j M.s (m / 32))) (localAt M.j M.s (m / 32)) (m % 32) ≠ 0 ∧ M.lane m = ↑(M.node n (recCircuit (recordAt M.j M.s (m / 32))) (recFrom (recordAt M.j M.s (m / 32))) (localAt M.j M.s (m / 32)) (m % 32)) - 2 ^ 26
  have := M.node_eq hn n0 (by omega) e.1
  rwa [← e.2, past, b, Nat.div_add_mod] at this

theorem process (p : M.p = 0) : M.lane m = (process M.j M.s).f m (cut m M.lane) (randint M.d m ((process M.j M.s).N m)) := by
  simp only [R.process, cut_cut (Nat.mul_div_le m 32)]
  --> ⊢ M.lane m = if recCircuit (recOf M.j M.s m) = 0 then sourceOf M.j M.s m (cut (32 * (m / 32)) M.lane) + ↑(ampOf M.j M.s m) * (↑(noise (randint M.d m ((if recCircuit (recOf M.j M.s m) = 0 then 1 else divOf M.j M.s m) * 2 ^ 24) % 2 ^ 24)) - 64) else noisy (divOf M.j M.s m) (totalOf M.j M.s m (cut (32 * (m / 32)) M.lane)) (randint M.d m ((if recCircuit (recOf M.j M.s m) = 0 then 1 else divOf M.j M.s m) * 2 ^ 24))
  split
  --> h✝ : recCircuit (recOf M.j M.s m) = 0
  --> ⊢ M.lane m = … + ↑(ampOf M.j M.s m) * (↑(noise (randint M.d m (1 * 2 ^ 24) % 2 ^ 24)) - 64)
  · obtain ⟨n, hn, b, n0, e⟩ := f.value
    --> n : ℕ;  hn : n < 2 ^ 37;  b : n / 17 = m / 32;  n0 : n % 17 ≠ 0
    --> e : M.value n (m % 32) ≠ 0 ∧ M.lane m = ↑(M.value n (m % 32)) - 2 ^ 26
    rw [Run.value, b, if_neg (not_not_intro ‹_›), if_pos p] at e
    --> e : M.source n (recordAt M.j M.s (m / 32)) (localAt M.j M.s (m / 32)) (m % 32) ≠ 0 ∧ M.lane m = ↑(M.source n (recordAt M.j M.s (m / 32)) (localAt M.j M.s (m / 32)) (m % 32)) - 2 ^ 26
    rw [e.2, M.source_eq rfl e.1, past, b, Nat.div_add_mod, one_mul, Nat.mod_eq_of_lt (randint_lt _ _ (by simp))]
    rfl
  --> h✝ : ¬recCircuit (recOf M.j M.s m) = 0
  --> ⊢ M.lane m = noisy (divOf M.j M.s m) … (randint M.d m (divOf M.j M.s m * 2 ^ 24))
  · exact (f.node ‹_›).1 p

end Run.Fits

end
end R

end

section -- R.Claims


/-! The program's table of claims, as trees. -/
namespace R
open Finset Numerics Chance Real
noncomputable section

def passes (t : ℕ) : ℝ := law.real {d | outcome d t < threshold t}

abbrev rare : ℝ := 1 / 1000000000

def luck (t : ℕ) : ℝ := log (passes t ^ repeats t) / log rare

def share : ℕ → ℝ
  | 0 => 1 - ∑ t ∈ range numericTests, luck t
  | t + 1 => luck t

def vertex (v key : ℕ) : ℝ := logLevel (lookup key) (if lookup key + 1 = v then 1 else 0)

instance cfg : Cfg := ⟨lookup, stored, pick, circuit, exp ∘ ∑ v ∈ range (numericTests + 1), share v • vertex v, fun _ => exp_pos _⟩

theorem check_iff {p : Prop} [Decidable p] {a : ℕ} : (if p then a else 1) = 0 ↔ p ∧ a = 0 := by grind

theorem checked {p : Prop} {_ : Decidable p} {a : ℕ} (h : (if p then a else 1) = 0) : p := (check_iff.1 h).1

variable {n : ℕ}

theorem op_ne (h : opOf n ≠ 0) : n ≠ 0 ∧ fst n < n ∧ snd n < n := by grind [opOf, fst, snd]

def raw (n : ℕ) : Raw := if h : opOf n = 0 then .lit (nat n) else .node (opOf n) (raw (fst n)) (raw (snd n))
decreasing_by exacts [(op_ne h).2.1, (op_ne h).2.2]

theorem raw_node (h : opOf n ≠ 0) : raw n = .node (opOf n) (raw (fst n)) (raw (snd n)) := by rw [raw, dif_neg h]

theorem raw_zero : raw 0 = .lit 0 := by rw [raw, nat]; /-> ⊢ (if h : opOf 0 = 0 then Raw.lit (if 0 = 0 then 0 else if opOf 0 = 0 then code 0 / 64 else Numerics.arith (opOf 0) (nat (0 - 1 - toFst 0)) (nat (0 - 1 - toSnd 0))) else Raw.node (opOf 0) (raw (fst 0)) (raw (snd 0))) = Raw.lit 0 -/ rfl

theorem raw_parts (n) : (raw n).fst = raw (fst n) ∧ (raw n).snd = raw (snd n) := by
  rw [raw]
  --> ⊢ (if h : opOf n = 0 then Raw.lit (nat n) else Raw.node (opOf n) (raw (fst n)) (raw (snd n))).fst = raw (fst n) ∧ (if h : opOf n = 0 then Raw.lit (nat n) else Raw.node (opOf n) (raw (fst n)) (raw (snd n))).snd = raw (snd n)
  split
  --> h✝ : opOf n = 0  ⊢ (Raw.lit (nat n)).fst = raw (fst n) ∧ (Raw.lit (nat n)).snd = raw (snd n)
  · simp [Raw.fst, Raw.snd, fst, snd, toFst, toSnd, *, raw_zero]
  --> h✝ : ¬opOf n = 0
  --> ⊢ (Raw.node (opOf n) (raw (fst n)) (raw (snd n))).fst = raw (fst n) ∧ (Raw.node (opOf n) (raw (fst n)) (raw (snd n))).snd = raw (snd n)
  · exact ⟨rfl, rfl⟩

@[simp] theorem raw_fst : (raw n).fst = raw (fst n) := (raw_parts n).1
@[simp] theorem raw_snd : (raw n).snd = raw (snd n) := (raw_parts n).2
@[simp] theorem fst_eq : n - 1 - toFst n = fst n := rfl
@[simp] theorem snd_eq : n - 1 - toSnd n = snd n := rfl

@[simp] theorem raw_arg (i) : (raw n).arg i = raw (arg n i) := by
  induction i generalizing n <;> rw [arg] <;> simp [Raw.arg, *]

@[simp] theorem raw_nat : (raw n).nat = nat n := by
  fun_induction raw n with
  --> h✝ : opOf x✝ = 0  ⊢ (Raw.lit (nat x✝)).nat = nat x✝
  | case1 => rfl
  --> h : ¬opOf n = 0;  a : (raw (fst n)).nat = nat (fst n);  b : (raw (snd n)).nat = nat (snd n)
  --> ⊢ (Raw.node (opOf n) (raw (fst n)) (raw (snd n))).nat = nat n
  | case2 n h a b => rw [nat, if_neg (op_ne h).1, if_neg h, Raw.nat, a, b]; /-> ⊢ arith (opOf n) (nat (fst n)) (nat (snd n)) = Numerics.arith (opOf n) (nat (n - 1 - toFst n)) (nat (n - 1 - toSnd n)) -/ kernel_rfl

theorem raw_shape (n) : (raw n).rows = rows n ∧ (raw n).cols = cols n := by
  fun_induction raw n with rw [rows, cols]
  --> h : opOf n = 0
  --> ⊢ ((Raw.lit (nat n)).rows = if n = 0 then 0 else if opOf n = 0 then 0 else if opOf n < 18 then nat (fst (fst (fst n))) else if opOf n = 20 then nat (fst n) * rows (n - 1 - toSnd n) else rows (n - 1 - toFst n)) ∧ (Raw.lit (nat n)).cols = if n = 0 then 0 else if opOf n = 0 then 0 else if opOf n < 18 then nat (snd (fst (fst n))) else if opOf n = 20 then nat (fst n) * cols (n - 1 - toSnd n) else cols (n - 1 - toSnd n)
  | case1 n h => simp [h, Raw.rows, Raw.cols]
  --> h : ¬opOf n = 0;  a : (raw (fst n)).rows = rows (fst n) ∧ (raw (fst n)).cols = cols (fst n)
  --> b : (raw (snd n)).rows = rows (snd n) ∧ (raw (snd n)).cols = cols (snd n)  ⊢ (long)
  | case2 n h a b => simp [Raw.rows, Raw.cols, op_ne h, *]

@[simp] theorem raw_rows : (raw n).rows = rows n := (raw_shape n).1
@[simp] theorem raw_cols : (raw n).cols = cols n := (raw_shape n).2

theorem shape_eq (h : 17 < opOf n) : rows n = (if opOf n = 20 then nat (fst n) * rows (snd n) else rows (fst n)) ∧
    cols n = if opOf n = 20 then nat (fst n) * cols (snd n) else cols (snd n) := by
  simpa [raw_node h.ne_bot, Raw.rows, Raw.cols, Nat.not_lt.2 h, eq_comm] using raw_shape n

def leafEntry {α : Type} [Ring α] (env : ℕ → ℕ → α) (op n m x y i j : ℕ) : α :=
  if op < 15 then (if i = leafIndex op n x y j then leafFactor env op x y j else 0) else leafFactor env op x y (i * m + j)

theorem raw_val (h : opOf n ≠ 0) (env i j) : (raw n).val env i j =
    let a := (raw (fst n)).val env; let b := (raw (snd n)).val env
    if opOf n < 17 then leafEntry env (opOf n) (rows n) (cols n) (nameOf n) (nat (snd n)) i j
    else if opOf n = 17 then (circuit (nameOf n)).entry (cut (cols (snd n)) (b 0)) (rows n) (cols n) i j
    else if opOf n = 18 then ∑ k ∈ range (cols (fst n)), a i k * b k j else if opOf n = 19 then a i j + b i j
    else if i / rows (snd n) = j / cols (snd n) then b (i % rows (snd n)) (j % cols (snd n)) else 0 := by
  simp only [← raw_rows (n := n), ← raw_cols (n := n)]
  simp only [raw_node h, Raw.val, Raw.rows, Raw.cols, raw_fst, raw_snd, raw_nat, raw_rows, raw_cols, leafEntry]
  obtain k | k | k | k : opOf n < 15 ∧ opOf n < 17 ∧ opOf n < 18 ∨ ¬ opOf n < 15 ∧ opOf n < 17 ∧ opOf n < 18 ∨ opOf n = 17 ∨
    ¬ opOf n < 15 ∧ ¬ opOf n < 17 ∧ opOf n ≠ 17 := by omega
  all_goals simp only [k, ↓reduceIte, Nat.reduceLT] <;> rfl

theorem isNoise (h : isBell = 0) : IsNoise (2 ^ 24) noise := by
  obtain ⟨a, b, c, d⟩ := checked h
  --> a : ∀ v < 129, bell v ≤ 1.000003 * rexp (-((↑v - 64) ^ 2 / 128)) / √(π * 128)
  --> b : ∀ v < 129, bell (128 - v) = bell v;  c : |∑ v ∈ range 129, bell v * (↑v - 64) ^ 2 - 64| ≤ 1e-2
  --> d : ∑ v ∈ range 129, bell v * (↑v - 64) ^ 4 ≤ 12300
  have e (f : ℕ → ℝ) : ∑ z ∈ range (2 ^ 24), f (noise z) = (2 ^ 24 : ℕ) * ∑ v ∈ range 129, bell v * f v := by
    refine (sum_div_mod (fun b z => f ((if z < «alias» b % 65536 then «alias» b / 16777216 else «alias» b / 65536) % 128)) 256 65536).trans ?_
    --> ⊢ ∑ i ∈ range 256, ∑ j ∈ range 65536, f ((if j < «alias» i % 65536 then «alias» i / 16777216 else «alias» i / 65536) % 128) = …
    simp only [bell, div_mul_eq_mul_div, ← sum_div, Nat.cast_sum, sum_mul]
    --> ⊢ … = ↑(2 ^ 24) * ((∑ i ∈ range 129, ∑ i_1 ∈ range 256, ↑((if «alias» i_1 / 16777216 % 128 = i then «alias» i_1 % 65536 else 0) + if «alias» i_1 / 65536 % 128 = i then 65536 - «alias» i_1 % 65536 else 0) * f i) / 16777216)
    rw [show ((2 ^ 24 : ℕ) : ℝ) = 16777216 by norm_num, mul_div_cancel₀ _ (by simp), sum_comm (s := range 129)]
    --> ⊢ … = ∑ y ∈ range 256, ∑ x ∈ range 129, ↑((if «alias» y / 16777216 % 128 = x then «alias» y % 65536 else 0) + if «alias» y / 65536 % 128 = x then 65536 - «alias» y % 65536 else 0) * f x
    refine sum_congr rfl fun b _ => ?_
    --> b : ℕ;  x✝ : b ∈ range 256
    --> ⊢ ∑ j ∈ range 65536, f ((if j < «alias» b % 65536 then «alias» b / 16777216 else «alias» b / 65536) % 128) = ∑ x ∈ range 129, ↑((if «alias» b / 16777216 % 128 = x then «alias» b % 65536 else 0) + if «alias» b / 65536 % 128 = x then 65536 - «alias» b % 65536 else 0) * f x
    have k (x) : x % 128 < 129 := by omega
    have le : «alias» b % 65536 ≤ 65536 := by omega
    generalize «alias» b % _ = t at *
    --> t : ℕ;  le : t ≤ 65536
    --> ⊢ ∑ j ∈ range 65536, f ((if j < t then «alias» b / 16777216 else «alias» b / 65536) % 128) = ∑ x ∈ range 129, ↑((if «alias» b / 16777216 % 128 = x then t else 0) + if «alias» b / 65536 % 128 = x then 65536 - t else 0) * f x
    generalize 65536 = N at *
    --> N : ℕ;  le : t ≤ N
    --> ⊢ ∑ j ∈ range N, f ((if j < t then «alias» b / 16777216 else «alias» b / N) % 128) = ∑ x ∈ range 129, ↑(… + if «alias» b / N % 128 = x then N - t else 0) * f x
    obtain ⟨u, rfl⟩ := le.dest
    --> u : ℕ;  le : t ≤ t + u
    --> ⊢ ∑ j ∈ range (t + u), f ((if j < t then «alias» b / 16777216 else «alias» b / (t + u)) % 128) = ∑ x ∈ range 129, ↑(… + if «alias» b / (t + u) % 128 = x then t + u - t else 0) * f x
    rw [sum_range_add, sum_congr rfl fun _ m => by rw [if_pos (mem_range.1 m)]]
    --> ⊢ ∑ x ∈ range t, f («alias» b / 16777216 % 128) + ∑ x ∈ range u, f ((if t + x < t then «alias» b / 16777216 else «alias» b / (t + u)) % 128) = …
    simp [add_mul, sum_add_distrib, k]
  refine ⟨bell, ⟨fun v => div_nonneg (Nat.cast_nonneg _) (by simp), a, b, ?_, c, d⟩, e⟩
  --> ⊢ ∑ v ∈ range 129, bell v = 1
  replace e := e fun _ => 1
  --> e : ∑ z ∈ range (2 ^ 24), 1 = ↑(2 ^ 24) * ∑ v ∈ range 129, bell v * 1
  simp only [sum_const, card_range, nsmul_eq_mul, mul_one] at e
  --> e : ↑(2 ^ 24) = ↑(2 ^ 24) * ∑ x ∈ range 129, bell x
  exact (mul_eq_left₀ (by simp)).1 e.symm

theorem grid_holds (h : automaton n = 0) : Raw.Grid fun i => ((raw n).arg i).nat := by
  obtain ⟨a, b, c, d⟩ := checked h
  --> a : 0 < (fun i => nat (arg n i)) 1;  b : Numerics.datum ((fun i => nat (arg n i)) 5) 0 = 0
  --> c : ∀ j < 2, Numerics.datum ((fun i => nat (arg n i)) (8 + j)) 0 ≤ 4294967296
  simp only [raw_arg, raw_nat, Raw.Grid, show datum = Numerics.datum by kernel_rfl]
  exact ⟨a, b, c, fun a h => ⟨by exact_mod_cast (d a h).1, fun p k => ⟨_, checked ((d a h).2 p k)⟩⟩⟩

end
end R

end

section -- R.Solve


/-! Circuits are linear. -/
namespace R
open Finset Function
noncomputable section

variable {L : ℕ → (ℕ → ℝ) → ℝ} {n : ℕ} {x v : ℕ → ℝ}

theorem solve_eq (i) : solve L n x i = if i < n then x i else L i (cut i (solve L n x)) := solve.eq_1 ..

theorem solve_unique (k) (h : ∀ i ≤ k, v i = if i < n then x i else L i (cut i v)) : solve L n x k = v k := by
  rw [solve_eq, h k le_rfl, cut_eq.2 fun i l => solve_unique i fun j m => h j (by omega)]
termination_by k
decreasing_by exact l

theorem solve_succ : solve L (n + 1) (update x n (L n (cut n x))) = solve L n x := funext fun _ => solve_unique _ fun i _ => by
  --> ⊢ solve L n x i = if i < n + 1 then update x n (L n (cut n x)) i else L i (cut i (solve L n x))
  rw [solve_eq, ← cut_eq.2 fun i h => (solve_eq (L := L) (x := x) i).trans (if_pos h)]
  --> ⊢ (if i < n then x i else L i (cut i (solve L n x))) = if i < n + 1 then update x n (L n (cut n fun i => solve L n x i)) i else L i (cut i (solve L n x))
  grind

def cutL (n : ℕ) : (ℕ → ℝ) →ₗ[ℝ] ℕ → ℝ := ⟨⟨cut n, fun _ _ => by ext; simp [cut, ite_add_zero]⟩, fun _ _ => by ext; /-> ⊢ { toFun := cut n, map_add' := ⋯ }.toFun (x✝² • x✝¹) x✝ = ((RingHom.id ℝ) x✝² • { toFun := cut n, map_add' := ⋯ }.toFun x✝¹) x✝ -/ simp [cut]⟩

def solveL (L : ℕ → (ℕ → ℝ) →ₗ[ℝ] ℝ) (n : ℕ) : (ℕ → ℝ) →ₗ[ℝ] ℕ → ℝ where
  toFun := solve (L ·) n
  map_add' x y := funext fun _ => solve_unique _ fun i _ => by
    --> ⊢ (solve (fun x => ⇑(L x)) n x + solve (fun x => ⇑(L x)) n y) i = if i < n then (x + y) i else (L i) (cut i (solve (fun x => ⇑(L x)) n x + solve (fun x => ⇑(L x)) n y))
    rw [Pi.add_apply, solve_eq, solve_eq, ite_add_ite]
    --> ⊢ (if i < n then x i + y i else (L i) (cut i (solve (fun x => ⇑(L x)) n x)) + (L i) (cut i (solve (fun x => ⇑(L x)) n y))) = …
    exact congrArg _ ((L i ∘ₗ cutL i).map_add ..).symm
  map_smul' c x := funext fun _ => solve_unique _ fun i _ => by
    --> ⊢ ((RingHom.id ℝ) c • solve (fun x => ⇑(L x)) n x) i = if i < n then (c • x) i else (L i) (cut i ((RingHom.id ℝ) c • solve (fun x => ⇑(L x)) n x))
    rw [Pi.smul_apply, solve_eq, smul_ite]
    --> ⊢ (if i < n then (RingHom.id ℝ) c • x i else (RingHom.id ℝ) c • (L i) (cut i (solve (fun x => ⇑(L x)) n x))) = …
    exact congrArg _ ((L i ∘ₗ cutL i).map_smul ..).symm

namespace Circuit
variable (c : Circuit)

theorem map_total {α β : Type} [CommRing α] [CommRing β] (f : α →+* β) {π π' x x' i} (a : ∀ m < 32 * c.pars, f (π m) = π' m)
    (b : ∀ m < 32 * (i / 32), f (x m) = x' m) : f (c.total π i x) = c.total π' i x' := by
  simp only [total, Finsupp.linearCombination_apply, map_finsuppSum, map_zsmul, map_mul]
  --> ⊢ ((c.terms i).sum fun a b => b • (f (a.1.elim 1 (cut (32 * c.pars) π)) * f (cut (32 * min (c.lim (i / 32)) (i / 32)) x a.2))) = (c.terms i).sum fun i_1 a => a • (i_1.1.elim 1 (cut (32 * c.pars) π') * cut (32 * min (c.lim (i / 32)) (i / 32)) x' i_1.2)
  congr! 5 with ⟨_ | _, _⟩ <;> grind [cut, Option.elim]

def ruleL (π : ℕ → ℝ) (i : ℕ) : (ℕ → ℝ) →ₗ[ℝ] ℝ where
  toFun := c.rule π i
  map_add' x y := by
    --> ⊢ c.rule π i (x + y) = c.rule π i x + c.rule π i y
    simp only [rule, total, Finsupp.linearCombination_apply, cut, Pi.add_apply, ite_add_zero, mul_add, smul_add, Finsupp.sum_add, add_div]
  map_smul' a x := by simp [rule, total, Finsupp.linearCombination_apply, cut, mul_div, Finsupp.mul_sum, mul_left_comm]

theorem rule_congr {π π' i} (a : ∀ m < 32 * c.pars, π m = π' m) (b : ∀ m < i, x m = v m) : c.rule π i x = c.rule π' i v :=
  congrArg (· / _) (c.map_total (.id ℝ) a fun m _ => b m (by omega))

theorem output {π m j} (hm : m ≤ 32 * c.blocks) (hj : j < m)
    (h : ∀ i < 32 * c.blocks, v i = if i < 32 * ceil32 n then cut n x i else c.rule π i (cut i v)) :
    v (32 * (c.blocks - ceil32 m) + j) = ∑ i ∈ range n, x i * c.entry π n m i j := by
  rw [← solve_unique _ fun i _ => h i (by unfold ceil32 at *; /-> h : ∀ i < 32 * c.blocks, v i = if i < 32 * ((n + 31) / 32) then cut n x i else c.rule π i (cut i v);  i : ℕ;  x✝ : i ≤ 32 * (c.blocks - (m + 31) / 32) + j  ⊢ i < 32 * c.blocks -/ omega),
    show cut n x = ∑ i ∈ range n, x i • Pi.single i 1 by ext; /-> ⊢ cut n x x✝ = (∑ i ∈ range n, x i • Pi.single i 1) x✝ -/ simp [cut, Pi.single_apply]]
  --> ⊢ solve (c.rule π) (32 * ceil32 n) (∑ i ∈ range n, x i • Pi.single i 1) (32 * (c.blocks - ceil32 m) + j) = …
  change solveL (c.ruleL π) _ _ _ = _
  --> ⊢ (solveL (c.ruleL π) (32 * ceil32 n)) … (32 * (c.blocks - ceil32 m) + j) = …
  simp only [map_sum, map_smul, Finset.sum_apply]; /-> ⊢ ∑ c_1 ∈ range n, (x c_1 • … (Pi.single c_1 1)) (32 * (c.blocks - ceil32 m) + j) = … -/ rfl

end Circuit

end
end R

end

section -- R.Tests


/-! A noisy computation is unlikely to give small results if the exact one gives large ones. -/
namespace R
open Finset Real MeasureTheory Process
open scoped Nat
noncomputable section

def HasInt (f : ℝ → ℝ) (v : ℝ) : Prop := IntegrableOn f (.Ioi 0) ∧ ∫ t in .Ioi 0, f t = v

theorem HasInt.lin {f g h u v} (a : HasInt f u) (b : HasInt g v) (c d : ℝ) (e : ∀ t > 0, c * f t + d * g t = h t) :
    HasInt h (c * u + d * v) :=
  ⟨.congr_fun ((a.1.const_mul c).add (b.1.const_mul d)) e measurableSet_Ioi, by
    --> ⊢ ∫ (t : ℝ) in Set.Ioi 0, h t = c * u + d * v
    rw [← setIntegral_congr_fun measurableSet_Ioi e, integral_add (a.1.const_mul c) (b.1.const_mul d),
      integral_const_mul, integral_const_mul, a.2, b.2]⟩

theorem gamma_int (n : ℕ) {c : ℝ} (h : 0 < c) : HasInt (fun t => t ^ n * exp (-(c * t))) (n ! * (c ^ (n + 1))⁻¹) := by
  have := integral_rpow_mul_exp_neg_mul_Ioi n.cast_add_one_pos h
  --> this : ∫ (t : ℝ) in Set.Ioi 0, t ^ (↑n + 1 - 1) * rexp (-(c * t)) = (1 / c) ^ (↑n + 1) * Gamma (↑n + 1)
  rw [Gamma_nat_eq_factorial, add_sub_cancel_right, ← n.cast_add_one, mul_comm] at this
  --> this : ∫ (t : ℝ) in Set.Ioi 0, t ^ ↑n * rexp (-(c * t)) = ↑n ! * (1 / c) ^ ↑(n + 1)
  simp only [rpow_natCast, one_div, inv_pow] at this
  --> this : ∫ (t : ℝ) in Set.Ioi 0, t ^ n * rexp (-(c * t)) = ↑n ! * (c ^ (n + 1))⁻¹
  exact ⟨.of_integral_ne_zero (by rw [this]; positivity), this⟩

theorem beta_int (n : ℕ) {c m : ℝ} (h : 0 < c) (k : n + 1 < m) :
    HasInt (fun t => t ^ n * exp (-(m * log (1 + c * t)))) (n ! / ∏ i ∈ range (n + 1), c * (m - 1 - i)) := by
  induction n generalizing m with
  | zero =>
    --> k : ↑0 + 1 < m
    --> ⊢ HasInt (fun t => t ^ 0 * rexp (-(m * log (1 + c * t)))) (↑0! / ∏ i ∈ range (0 + 1), c * (m - 1 - ↑i))
    have m1 : 0 < m - 1 := by simpa using k
    have d (t : ℝ) (t0 : 0 ≤ t) : HasDerivAt (fun t => -(1 + c * t) ^ (-(m - 1)) / (c * (m - 1))) (t ^ 0 * exp (-(m * log (1 + c * t)))) t := by
      refine ((((hasDerivAt_const_mul c).const_add 1).rpow_const (.inl (by positivity))).neg.div_const _).congr_deriv ?_
      --> ⊢ -(c * -(m - 1) * (1 + c * t) ^ (-(m - 1) - 1)) / (c * (m - 1)) = t ^ 0 * rexp (-(m * log (1 + c * t)))
      rw [rpow_def_of_pos (by positivity)]
      --> ⊢ -(c * -(m - 1) * rexp (log (1 + c * t) * (-(m - 1) - 1))) / (c * (m - 1)) = …
      field_simp
      --> ⊢ rexp (log (1 + c * t) * (-(m - 1) - 1)) = rexp (-(m * log (1 + c * t)))
      ring_nf
    have l := ((tendsto_rpow_neg_atTop m1).comp (Filter.tendsto_atTop_add_const_left _ 1
      (Filter.tendsto_id.const_mul_atTop h))).neg.div_const (c * (m - 1))
    --> l : Filter.Tendsto (fun a => -((fun x => x ^ (-(m - 1))) ∘ fun x => 1 + c * id x) a / (c * (m - 1))) Filter.atTop (nhds (-0 / (c * (m - 1))))
    have i := integrableOn_Ioi_deriv_of_nonneg' d (by simp [exp_nonneg]) l
    --> i : IntegrableOn (fun x => x ^ 0 * rexp (-(m * log (1 + c * x)))) (Set.Ioi 0) volume
    exact ⟨i, (integral_Ioi_of_hasDerivAt_of_tendsto' d i l).trans (by simp [neg_div])⟩
  | succ n ih =>
    --> ih : ∀ {m : ℝ}, ↑n + 1 < m → HasInt (fun t => t ^ n * rexp (-(m * log (1 + c * t)))) (↑n ! / ∏ i ∈ range (n + 1), c * (m - 1 - ↑i))
    --> k : ↑(n + 1) + 1 < m
    --> ⊢ HasInt (fun t => t ^ (n + 1) * rexp (-(m * log (1 + c * t)))) (↑(n + 1)! / ∏ i ∈ range (n + 1 + 1), c * (m - 1 - ↑i))
    push_cast at k
    --> k : ↑n + 1 + 1 < m
    refine cast (congrArg _ ?_) ((ih (m := m - 1) (by linarith)).lin (ih (m := m) (by linarith)) c⁻¹ (-c⁻¹) fun t t0 => ?_)
    --> ⊢ c⁻¹ * (↑n ! / ∏ i ∈ range (n + 1), c * (m - 1 - 1 - ↑i)) + -c⁻¹ * (↑n ! / ∏ i ∈ range (n + 1), c * (m - 1 - ↑i)) = ↑(n + 1)! / …
    · have p : 0 < c * (m - 1) := mul_pos h (by linarith [n.cast_nonneg (α := ℝ)])
      have q : 0 < c * (m - 1 - (n + 1)) := mul_pos h (by linarith)
      have a := prod_range_succ' (fun i => c * (m - 1 - i)) (n + 1)
      --> a : ∏ k ∈ range (n + 1 + 1), c * (m - 1 - ↑k) = (∏ k ∈ range (n + 1), c * (m - 1 - ↑(k + 1))) * (c * (m - 1 - ↑0))
      have b := prod_range_succ (fun i => c * (m - 1 - i)) (n + 1)
      --> b : ∏ x ∈ range (n + 1 + 1), c * (m - 1 - ↑x) = (∏ x ∈ range (n + 1), c * (m - 1 - ↑x)) * (c * (m - 1 - ↑(n + 1)))
      push_cast [Nat.factorial_succ] at b ⊢
      --> b : ∏ x ∈ range (n + 1 + 1), c * (m - 1 - ↑x) = (∏ x ∈ range (n + 1), c * (m - 1 - ↑x)) * (c * (m - 1 - (↑n + 1)))
      --> ⊢ … = (↑n + 1) * ↑n ! / …
      simp only [Nat.cast_succ, sub_add_eq_sub_sub_swap, Nat.cast_zero, sub_zero] at a
      --> a : ∏ k ∈ range (n + 1 + 1), c * (m - 1 - ↑k) = (∏ x ∈ range (n + 1), c * (m - 1 - 1 - ↑x)) * (c * (m - 1))
      rw [eq_div_of_mul_eq p.ne' a.symm, eq_div_of_mul_eq q.ne' b.symm, div_div_eq_mul_div, div_div_eq_mul_div]
      --> ⊢ c⁻¹ * (↑n ! * (c * (m - 1)) / ∏ k ∈ range (n + 1 + 1), c * (m - 1 - ↑k)) + -c⁻¹ * (↑n ! * (c * (m - 1 - (↑n + 1))) / ∏ x ∈ range (n + 1 + 1), c * (m - 1 - ↑x)) = …
      field
    --> t : ℝ;  t0 : t > 0
    --> ⊢ c⁻¹ * (t ^ n * rexp (-((m - 1) * log (1 + c * t)))) + -c⁻¹ * (t ^ n * rexp (-(m * log (1 + c * t)))) = …
    · rw [sub_one_mul, neg_sub, sub_eq_add_neg, exp_add, exp_log (by positivity)]
      --> ⊢ c⁻¹ * (t ^ n * ((1 + c * t) * rexp (-(m * log (1 + c * t))))) + … = …
      field

theorem HasInt.subst {G v} (h : HasInt G v) (p : ∀ t > 0, 0 ≤ G t) {w : ℝ} (w0 : 0 ≤ w) :
    ∃ u ≤ v, HasInt (fun t => |1 / (1 + w * t) ^ 2| • G (t / (1 + w * t))) u := by
  have d (t : ℝ) (t0 : 0 < t) : HasDerivWithinAt (fun t => t / (1 + w * t)) (1 / (1 + w * t) ^ 2) (.Ioi 0) t :=
    (((hasDerivAt_id' t).div ((hasDerivAt_const_mul w).const_add 1) (by positivity)).congr_deriv (by ring)).hasDerivWithinAt
  have i : Set.InjOn (fun t => t / (1 + w * t)) (.Ioi 0) := fun a (a0 : 0 < a) b (b0 : 0 < b) e => by
    --> a : ℝ;  a0 : 0 < a;  b : ℝ;  b0 : 0 < b
    --> e : (fun t => t / (1 + w * t)) a = (fun t => t / (1 + w * t)) b  ⊢ a = b
    field_simp at e; /-> e : a * (1 + w * b) = (1 + a * w) * b -/ linarith
  have s : (fun t => t / (1 + w * t)) '' .Ioi 0 ⊆ .Ioi 0 := Set.image_subset_iff.2 fun t (t0 : 0 < t) => div_pos t0 (by positivity)
  exact ⟨_, h.2 ▸ setIntegral_mono_set h.1 (ae_restrict_of_forall_mem measurableSet_Ioi p) s.eventuallyLE,
    (integrableOn_image_iff_integrableOn_abs_deriv_smul measurableSet_Ioi d i G).1 (h.1.mono_set s),
    (integral_image_eq_integral_abs_deriv_smul measurableSet_Ioi d i G).symm⟩

theorem mixed_int {n : ℕ} {m β c A B w : ℝ} (hm : n + 2 ≤ m) (β0 : 0 < β) (hβ : 1 ≤ ∏ i ∈ range (n + 1), β * (m - 1 - i))
    (c0 : 0 < c) (A0 : 0 ≤ A) (B0 : 0 ≤ B) (w0 : 0 ≤ w) : ∃ g, ∃ v ≤ n ! * ((c + A + B) ^ (n + 1))⁻¹, HasInt g v ∧
    ∀ t > 0, t ^ n * exp (-(c * t)) * exp (-(m * log (1 + w * t + β * B * t) + A * t / (1 + w * t))) ≤ g t := by
  have S0 : 0 < c + A + B := by positivity
  have one : (c + A) / (c + A + B) + B / (c + A + B) = 1 := by field
  generalize c + A + B = S at *
  --> S : ℝ;  S0 : 0 < S;  one : (c + A) / S + B / S = 1  ⊢ ∃ g, ∃ v ≤ ↑n ! * (S ^ (n + 1))⁻¹, …
  obtain ⟨v, l, i⟩ := ((gamma_int n S0).lin (beta_int n (m := m) (mul_pos S0 β0) (by linarith)) ((c + A) / S) (B / S)
    fun _ _ => rfl).subst (fun t t0 => by positivity) w0
  --> v : ℝ
  --> l : v ≤ (c + A) / S * (↑n ! * (S ^ (n + 1))⁻¹) + B / S * (↑n ! / ∏ i ∈ range (n + 1), S * β * (m - 1 - ↑i))
  --> i : HasInt (fun t => |1 / (1 + w * t) ^ 2| • ((c + A) / S * ((t / (1 + w * t)) ^ n * rexp (-(S * (t / (1 + w * t))))) + B / S * ((t / (1 + w * t)) ^ n * rexp (-(m * log (1 + S * β * (t / (1 + w * t)))))))) v
  refine ⟨_, v, l.trans ?_, i, fun t t0 => ?_⟩
  --> ⊢ (c + A) / S * (↑n ! * (S ^ (n + 1))⁻¹) + B / S * (↑n ! / ∏ i ∈ range (n + 1), S * β * (m - 1 - ↑i)) ≤ ↑n ! * (S ^ (n + 1))⁻¹
  · simp only [mul_assoc S]
    --> ⊢ … + B / S * (↑n ! / ∏ x ∈ range (n + 1), S * (β * (m - 1 - ↑x))) ≤ ↑n ! * (S ^ (n + 1))⁻¹
    grw [prod_mul_distrib, ← hβ]
    --> ⊢ … + B / S * (↑n ! / ((∏ x ∈ range (n + 1), S) * 1)) ≤ ↑n ! * (S ^ (n + 1))⁻¹
    simp [← div_eq_mul_inv, ← add_mul, one]
  --> t : ℝ;  t0 : t > 0
  --> ⊢ … ≤ |1 / (1 + w * t) ^ 2| • ((c + A) / S * ((t / (1 + w * t)) ^ n * rexp (-(S * (t / (1 + w * t))))) + B / S * ((t / (1 + w * t)) ^ n * rexp (-(m * log (1 + S * β * (t / (1 + w * t)))))))
  have m0 : 0 ≤ m := le_trans (by positivity) hm
  have d1 : 1 ≤ 1 + w * t := le_add_of_nonneg_right (by positivity)
  generalize 1 + w * t = d at *
  --> d : ℝ;  d1 : 1 ≤ d
  --> ⊢ t ^ n * rexp (-(c * t)) * rexp (-(m * log (d + β * B * t) + A * t / d)) ≤ |1 / d ^ 2| • ((c + A) / S * ((t / d) ^ n * rexp (-(S * (t / d)))) + B / S * ((t / d) ^ n * rexp (-(m * log (1 + S * β * (t / d))))))
  obtain ⟨u, u0, rfl⟩ : ∃ u > 0, t = u * d := ⟨t / d, by positivity, by field⟩
  --> ⊢ (u * d) ^ n * rexp (-(c * (u * d))) * rexp (-(m * log (d + β * B * (u * d)) + A * (u * d) / d)) ≤ |1 / d ^ 2| • ((c + A) / S * ((u * d / d) ^ n * rexp (-(S * (u * d / d)))) + B / S * ((u * d / d) ^ n * rexp (-(m * log (1 + S * β * (u * d / d))))))
  have d0 : 0 < d := by positivity
  have h1 := convexOn_exp.2 (x := -(S * u)) (y := -(m * log (1 + S * β * u))) trivial trivial (by positivity) (by positivity) one
  --> h1 : rexp (((c + A) / S) • -(S * u) + (B / S) • -(m * log (1 + S * β * u))) ≤ ((c + A) / S) • rexp (-(S * u)) + (B / S) • rexp (-(m * log (1 + S * β * u)))
  have h2 := strictConcaveOn_log_Ioi.concaveOn.2 (x := 1) (y := 1 + S * β * u) (by simp) (Set.mem_Ioi.2 (by positivity))
    (by positivity) (by positivity) one
  --> h2 : ((c + A) / S) • log 1 + (B / S) • log (1 + S * β * u) ≤ log (((c + A) / S) • 1 + (B / S) • (1 + S * β * u))
  simp only [smul_eq_mul, mul_one_add, mul_one, ← add_assoc, one, log_one, mul_zero, zero_add] at h1 h2 ⊢
  --> h1 : rexp ((c + A) / S * -(S * u) + B / S * -(m * log (1 + S * β * u))) ≤ (c + A) / S * rexp (-(S * u)) + B / S * rexp (-(m * log (1 + S * β * u)))
  --> h2 : B / S * log (1 + S * β * u) ≤ log (1 + B / S * (S * β * u))  ⊢ … ≤ |1 / d ^ 2| * …
  rw [mul_div_assoc, mul_div_cancel_right₀ _ d0.ne', mul_left_comm (_ / S), mul_left_comm (_ / S), ← mul_add,
    show d + β * B * (u * d) = d * (1 + B / S * (S * β * u)) by field, log_mul d0.ne' (by positivity)]
  --> ⊢ (u * d) ^ n * rexp (-(c * (u * d))) * rexp (-(m * (log d + log (1 + B / S * (S * β * u))) + A * u)) ≤ |1 / d ^ 2| * (u ^ n * ((c + A) / S * rexp (-(S * u)) + B / S * rexp (-(m * log (1 + S * β * u)))))
  have := log_nonneg d1
  --> this : 0 ≤ log d
  grw [← h1, ← h2, abs_of_pos (by positivity), mul_pow, one_div, ← rpow_natCast d, ← rpow_natCast d, mul_left_comm _ (u ^ n)]
  --> ⊢ u ^ n * d ^ ↑n * rexp (-(c * (u * d))) * rexp (-(m * (log d + B / S * log (1 + S * β * u)) + A * u)) ≤ u ^ n * ((d ^ ↑2)⁻¹ * rexp ((c + A) / S * -(S * u) + B / S * -(m * log (1 + S * β * u))))
  simp only [rpow_def_of_pos d0, mul_assoc (u ^ n), ← exp_neg, ← exp_add]
  --> ⊢ u ^ n * rexp (log d * ↑n + -(c * (u * d)) + -…) ≤ u ^ n * rexp (-(log d * ↑2) + …)
  gcongr _ * exp ?_
  --> ⊢ log d * ↑n + -(c * (u * d)) + … ≤ -(log d * ↑2) + …
  have e : (c + A) / S * (S * u) = (c + A) * u := by field
  push_cast
  --> ⊢ … ≤ -(log d * 2) + …
  linarith [mul_le_mul_of_nonneg_left hm this, mul_le_mul_of_nonneg_left d1 (mul_pos c0 u0).le]

theorem Process.moment {M : Process} {a b x} {F : (ℕ → ℤ) → ℝ} {n : ℕ} {m β c A B w γ : ℝ} (le : a ≤ b) (F0 : ∀ y, 0 ≤ F y)
    (hm : n + 2 ≤ m) (β0 : 0 < β) (hβ : 1 ≤ ∏ i ∈ range (n + 1), β * (m - 1 - i)) (c0 : 0 < c) (A0 : 0 ≤ A) (B0 : 0 ≤ B) (w0 : 0 ≤ w)
    (h : ∀ t > 0, M.ex a b (fun y => exp (-(F y * t))) x ≤ γ + exp (-(m * log (1 + w * t + β * B * t) + A * t / (1 + w * t)))) :
    M.ex a b (fun y => ((c + F y) ^ (n + 1))⁻¹) x ≤ ((c + A + B) ^ (n + 1))⁻¹ + γ * (c ^ (n + 1))⁻¹ := by
  obtain ⟨g, v, l, i, k⟩ := mixed_int hm β0 hβ c0 A0 B0 w0
  --> g : ℝ → ℝ;  v : ℝ;  l : v ≤ ↑n ! * ((c + A + B) ^ (n + 1))⁻¹;  i : HasInt g v
  --> k : ∀ t > 0, t ^ n * rexp (-(c * t)) * rexp (-(m * log (1 + w * t + β * B * t) + A * t / (1 + w * t))) ≤ g t
  have e (y) := gamma_int n (add_pos_of_pos_of_nonneg c0 (F0 y))
  --> e : ∀ (y : ℕ → ℤ), HasInt (fun t => t ^ n * rexp (-((c + F y) * t))) (↑n ! * ((c + F y) ^ (n + 1))⁻¹)
  have j := M.ex_integral le (fun y => (e y).1) x
  --> j : Integrable (fun t => M.ex a b (fun x => t ^ n * rexp (-((c + F x) * t))) x) (volume.restrict (Set.Ioi 0)) ∧ ∫ (t : ℝ) in Set.Ioi 0, M.ex a b (fun x => t ^ n * rexp (-((c + F x) * t))) x ∂volume = M.ex a b (fun x => ∫ (t : ℝ) in Set.Ioi 0, t ^ n * rexp (-((c + F x) * t)) ∂volume) x
  replace i := (gamma_int n c0).lin i γ 1 fun _ _ => rfl
  --> i : HasInt (fun x => γ * (x ^ n * rexp (-(c * x))) + 1 * g x) (γ * (↑n ! * (c ^ (n + 1))⁻¹) + 1 * v)
  have := setIntegral_mono_on j.1 i.1 measurableSet_Ioi fun t (t0 : 0 < t) => by
    --> t : ℝ;  t0 : 0 < t
    --> ⊢ M.ex a b (fun x => t ^ n * rexp (-((c + F x) * t))) x ≤ γ * (t ^ n * rexp (-(c * t))) + 1 * g t
    simp only [add_mul, neg_add, exp_add, ← mul_assoc, ex_mul le]
    --> ⊢ t ^ n * rexp (-(c * t)) * M.ex a b (fun x => rexp (-(F x * t))) x ≤ γ * t ^ n * rexp (-(c * t)) + 1 * g t
    grw [h t t0, ← k t t0]
    --> ⊢ t ^ n * rexp (-(c * t)) * (γ + rexp (-(m * log (1 + w * t + β * B * t) + A * t / (1 + w * t)))) ≤ γ * t ^ n * rexp (-(c * t)) + 1 * (t ^ n * rexp (-(c * t)) * rexp (-(m * log (1 + w * t + β * B * t) + A * t / (1 + w * t))))
    linarith
  --> this : ∫ (x_1 : ℝ) in Set.Ioi 0, M.ex a b (fun x => x_1 ^ n * rexp (-((c + F x) * x_1))) x ∂volume ≤ ∫ (x : ℝ) in Set.Ioi 0, γ * (x ^ n * rexp (-(c * x))) + 1 * g x ∂volume
  rw [i.2, j.2] at this
  --> this : M.ex a b (fun x => ∫ (t : ℝ) in Set.Ioi 0, t ^ n * rexp (-((c + F x) * t)) ∂volume) x ≤ γ * (↑n ! * (c ^ (n + 1))⁻¹) + 1 * v
  simp only [(e _).2, ex_mul le] at this
  --> this : ↑n ! * M.ex a b (fun x => ((c + F x) ^ (n + 1))⁻¹) x ≤ γ * (↑n ! * (c ^ (n + 1))⁻¹) + 1 * v
  exact le_of_mul_le_mul_left (a := (n ! : ℝ)) (by linarith) (by positivity)

theorem squares_rows (K n y) : ∑ r ∈ range K, squares n (rowOf n r y) = squares (K * n) y := by
  simp only [squares, sum_range_mul]
  --> ⊢ ∑ r ∈ range K, ∑ i ∈ range n, rowOf n r y i ^ 2 = ∑ i ∈ range K, ∑ j ∈ range n, y (i * n + j) ^ 2
  congr! 3 with r _ i h
  --> r : ℕ;  a✝ : r ∈ range K;  i : ℕ;  h : i ∈ range n  ⊢ rowOf n r y i = y (r * n + i)
  exact cut_lt (mem_range.1 h)

theorem wsum_eq {P ι : Type} [Fintype P] [Fintype ι] (B : P → Mat ι ι) (n) :
    ∃ (W : Type) (_ : Fintype W) (f : W → (ι → ℝ) →ₗ[ℝ] ι → ℝ), wsum B n = fun Q y => ∑ w, Q (f w y) := by
  induction n with
  --> ⊢ ∃ W x f, wsum B 0 = fun Q y => ∑ w, Q ((f w) y)
  | zero => exact ⟨Unit, inferInstance, fun _ => .id, by ext; /-> x✝¹ : (ι → ℝ) → ℝ;  x✝ : ι → ℝ  ⊢ wsum B 0 x✝¹ x✝ = ∑ w, x✝¹ (((fun x => LinearMap.id) w) x✝) -/ simp [wsum]⟩
  | succ n ih =>
    --> ih : ∃ W x f, wsum B n = fun Q y => ∑ w, Q ((f w) y)
    --> ⊢ ∃ W x f, wsum B (n + 1) = fun Q y => ∑ w, Q ((f w) y)
    obtain ⟨W, _, f, e⟩ := ih
    --> W : Type;  w✝ : Fintype W;  f : W → (ι → ℝ) →ₗ[ℝ] ι → ℝ;  e : wsum B n = fun Q y => ∑ w, Q ((f w) y)
    exact ⟨P × W, inferInstance, fun w => f w.2 ∘ₗ (B w.1).vecMulLinear, by ext; /-> x✝¹ : (ι → ℝ) → ℝ;  x✝ : ι → ℝ  ⊢ wsum B (n + 1) x✝¹ x✝ = ∑ w, x✝¹ (((fun w => f w.2 ∘ₗ (B w.1).vecMulLinear) w) x✝) -/ simp [wsum, e, Fintype.sum_prod_type]⟩

theorem IsQ.wsum {P ι : Type} [Fintype P] [Fintype ι] {Q} (q : IsQ Q) (B : P → Mat ι ι) (n) : IsQ (wsum B n Q) := by
  obtain ⟨W, _, f, e⟩ := wsum_eq B n
  --> W : Type;  w✝ : Fintype W;  f : W → (ι → ℝ) →ₗ[ℝ] ι → ℝ;  e : R.wsum B n = fun Q y => ∑ w, Q ((f w) y)
  exact e ▸ sum fun _ => q.comp _

variable [Cfg]

abbrev Reader := (ℕ → ℤ) → ℕ → ℝ

/-- Stage `j` of a job takes from `time j` to `time (j + 1)`, and computes `out (j + 1)`, which has `h + k` rows. -/
structure Job extends Process where
  (h k : ℕ)
  (time amp : ℕ → ℕ)
  (inp par out : ℕ → Reader)
  mono : Monotone time

namespace Job
variable (J : Job) (j : ℕ) (e : Raw) (W : (ℕ → ℝ) → ((ℕ → ℝ) → ℝ) → ℝ) (x : ℕ → ℤ) (Q : (ℕ → ℝ) → ℝ)

def centre (r : ℕ) : ℕ → ℝ :=
  ∑ i ∈ range e.rows, (J.inp j x (r * e.rows + i) + if r * e.rows + i = 0 ∧ J.amp j ≠ 0 then (J.h * 2 ^ 25 : ℝ) else 0) • e.row (J.par j x) i

def spread : ℝ := J.amp j ^ 2 * ∑ i ∈ range e.rows, Q (e.row (J.par j x) i)
def width (r : ℕ) : ℝ := |W (J.par j x) Q| + if r < J.h then 0 else J.spread j e x Q

structure Stage : Prop where
  known : Known (J.time (j + 1)) (J.out (j + 1))
  pos : 0 < e.rows
  le : ∀ (x Q) (s t : ℝ), IsQ Q → 0 < s → 0 ≤ t → 3 / 4 * (t * J.width j e W x Q J.h) ≤ s →
    J.ex (J.time j) (J.time (j + 1)) (fun y => ∏ r ∈ range (J.h + J.k), heat s (t * Q (rowOf e.cols r (J.out (j + 1) y)))) x ≤
      ∏ r ∈ range (J.h + J.k), heat (s + 129 * (t * J.width j e W x Q r)) (t * Q (J.centre j e x r))

def m : ℝ := 0.4948 * J.k
def floor : ℝ := exp (-(J.m * log 173))
def total (n : ℕ) : ℝ := ∑ r ∈ range (J.h + J.k), Q (rowOf n r (J.out j x))
def chance (F : (ℕ → ℤ) → ℝ) (B : ℝ) : ℝ := J.ex (J.time 0) (J.time j) (fun y => if F y ≤ B then 1 else 0) x

variable {J j e W x Q}

theorem spread_nonneg (q : IsQ Q) : 0 ≤ J.spread j e x Q := mul_nonneg (sq_nonneg _) (sum_nonneg fun _ _ => q.1 _)
theorem total_nonneg (q : IsQ Q) {n} : 0 ≤ J.total j x Q n := sum_nonneg fun _ _ => q.1 _

theorem Stage.gauss (S : J.Stage j e W) (i : J.Inv (J.time j) x) (q : IsQ Q) : ∃ w ≥ 0, ∀ t > 0,
    J.ex (J.time j) (J.time (j + 1)) (fun y => exp (-(J.total (j + 1) y Q e.cols * t))) x ≤ J.floor +
      exp (-(J.m * log (1 + w * t + 129 * J.spread j e x Q * t) +
        (∑ r ∈ range (J.h + J.k), if r < J.h ∨ J.amp j = 0 then Q (J.centre j e x r) else 0) * t / (1 + w * t))) := by
  refine ⟨129 * |W (J.par j x) Q|, by positivity, fun t t0 => ?_⟩
  --> t : ℝ;  t0 : t > 0
  --> ⊢ … ≤ J.floor + rexp (-(J.m * log (1 + 129 * |W (J.par j x) Q| * t + 129 * J.spread j e x Q * t) + … / (1 + 129 * |W (J.par j x) Q| * t)))
  have b0 : 0 ≤ J.spread j e x Q := spread_nonneg q
  have le := J.mono j.le_succ
  --> le : J.time j ≤ J.time j.succ
  have k {s} (s1 : 1 ≤ s) (l : 3 / 4 * (t * J.width j e W x Q J.h) ≤ s) :
      J.ex (J.time j) (J.time (j + 1)) (fun y => exp (-(J.total (j + 1) y Q e.cols * t))) x ≤
      ∏ r ∈ range (J.h + J.k), exp (0.4948 * log s) * heat (s + 129 * (t * J.width j e W x Q r)) (t * Q (J.centre j e x r)) := by
    grw [prod_mul_distrib, ← S.le x Q s t q (by positivity) t0.le l, ← ex_mul le]
    --> ⊢ … ≤ J.ex (J.time j) (J.time j.succ) (fun x => (∏ x ∈ range (J.h + J.k), rexp (0.4948 * log s)) * ∏ r ∈ range (J.h + J.k), heat s (t * Q (rowOf e.cols r (J.out (j + 1) x)))) x
    refine ex_mono le i fun y _ _ => ?_
    --> y : ℕ → ℤ;  x✝¹ : J.Inv (J.time (j + 1)) y;  x✝ : cut (J.time j) y = cut (J.time j) x
    --> ⊢ … ≤ … * ∏ r ∈ range (J.h + J.k), heat s (t * Q (rowOf e.cols r (J.out (j + 1) y)))
    simp only [← prod_mul_distrib, heat, ← exp_add, total, sum_mul, ← sum_neg_distrib, exp_sum]
    --> ⊢ ∏ x ∈ range (J.h + J.k), rexp (-(Q (rowOf e.cols x (J.out (j + 1) y)) * t)) ≤ ∏ x ∈ range (J.h + J.k), rexp (0.4948 * log s + -(0.4948 * log s + t * Q (rowOf e.cols x (J.out (j + 1) y)) / s))
    gcongr with r
    --> r : ℕ;  a✝ : r ∈ range (J.h + J.k)
    --> ⊢ -(Q (rowOf e.cols r (J.out (j + 1) y)) * t) ≤ 0.4948 * log s + -(0.4948 * log s + t * Q (rowOf e.cols r (J.out (j + 1) y)) / s)
    linarith [div_le_self (mul_nonneg t0.le (q.1 (rowOf e.cols r (J.out (j + 1) y)))) s1]
  have m (L) : J.m * L = ∑ r ∈ range (J.h + J.k), if r < J.h then 0 else 0.4948 * L := by
    rw [sum_range_add, sum_eq_zero (by simp +contextual)]
    --> ⊢ J.m * L = 0 + ∑ x ∈ range J.k, if J.h + x < J.h then 0 else 0.4948 * L
    simp [m]; /-> ⊢ 0.4948 * ↑J.k * L = ↑J.k * (0.4948 * L) -/ ring
  obtain c | c := le_total (3 / 4 * (t * J.width j e W x Q J.h)) 1
  --> c : 3 / 4 * (t * J.width j e W x Q J.h) ≤ 1
  on_goal 1 => refine (k le_rfl c).trans (le_add_of_nonneg_of_le (exp_nonneg _) ?_)
  on_goal 2 => refine (k c le_rfl).trans (le_add_of_le_of_nonneg ?_ (exp_nonneg _))
  --> ⊢ ∏ r ∈ range (J.h + J.k), rexp (0.4948 * log 1) * heat (1 + 129 * (t * J.width j e W x Q r)) (t * Q (J.centre j e x r)) ≤ …
  all_goals
    simp only [floor, m, sum_mul, sum_div, ← sum_add_distrib, ← sum_neg_distrib, exp_sum, heat, ← exp_add]
    gcongr ∏ r ∈ _, exp ?_ with r
    have := q.1 (J.centre j e x r)
    simp only [width, lt_irrefl, if_false] at c ⊢
    have w0 := abs_nonneg (W (J.par j x) Q)
    generalize |W (J.par j x) Q| = w at *
  --> r : ℕ;  a✝ : r ∈ range (J.h + J.k);  this : 0 ≤ Q (J.centre j e x r);  w : ℝ
  --> c : 3 / 4 * (t * (w + J.spread j e x Q)) ≤ 1;  w0 : 0 ≤ w
  --> ⊢ 0.4948 * log 1 + -(0.4948 * log (1 + 129 * (t * (w + if r < J.h then 0 else J.spread j e x Q))) + t * Q (J.centre j e x r) / (1 + 129 * (t * (w + if r < J.h then 0 else J.spread j e x Q)))) ≤ -((if r < J.h then 0 else 0.4948 * log (1 + 129 * w * t + 129 * J.spread j e x Q * t)) + (if r < J.h ∨ J.amp j = 0 then Q (J.centre j e x r) else 0) * t / (1 + 129 * w * t))
  · by_cases a : r < J.h
    --> a : r < J.h
    · simp [a, mul_assoc, mul_comm t]
      --> ⊢ 0 ≤ 0.4948 * log (1 + 129 * (w * t))
      exact mul_nonneg (by norm_num) (log_nonneg (by simp; /-> ⊢ 0 ≤ w * t -/ positivity))
    --> a : ¬r < J.h
    by_cases b : J.amp j = 0
    --> b : J.amp j = 0
    · simp [a, b, spread, mul_assoc, mul_comm t]
    --> b : ¬J.amp j = 0
    · simp [a, b, mul_assoc, mul_comm t, add_mul, mul_add, add_assoc]
      --> ⊢ 0 ≤ Q (J.centre j e x r) * t / (1 + (129 * (w * t) + 129 * (J.spread j e x Q * t)))
      positivity
  --> r : ℕ;  a✝ : r ∈ range (J.h + J.k);  this : 0 ≤ Q (J.centre j e x r);  w : ℝ
  --> c : 1 ≤ 3 / 4 * (t * (w + J.spread j e x Q));  w0 : 0 ≤ w
  --> ⊢ 0.4948 * log (3 / 4 * (t * (w + J.spread j e x Q))) + -(0.4948 * log (3 / 4 * (t * (w + J.spread j e x Q)) + 129 * (t * (w + if r < J.h then 0 else J.spread j e x Q))) + t * Q (J.centre j e x r) / (3 / 4 * (t * (w + J.spread j e x Q)) + 129 * (t * (w + if r < J.h then 0 else J.spread j e x Q)))) ≤ -if r < J.h then 0 else 0.4948 * log 173
  · rw [← sub_eq_add_neg, ← sub_sub]
    --> ⊢ 0.4948 * log (3 / 4 * (t * (w + J.spread j e x Q))) - 0.4948 * log (3 / 4 * (t * (w + J.spread j e x Q)) + 129 * (t * (w + if r < J.h then 0 else J.spread j e x Q))) - t * Q (J.centre j e x r) / (3 / 4 * (t * (w + J.spread j e x Q)) + 129 * (t * (w + if r < J.h then 0 else J.spread j e x Q))) ≤ -if r < J.h then 0 else 0.4948 * log 173
    refine (sub_le_self _ (by positivity)).trans ?_
    --> ⊢ 0.4948 * log (3 / 4 * (t * (w + J.spread j e x Q))) - 0.4948 * log (3 / 4 * (t * (w + J.spread j e x Q)) + 129 * (t * (w + if r < J.h then 0 else J.spread j e x Q))) ≤ -if r < J.h then 0 else 0.4948 * log 173
    split
    --> h✝ : r < J.h  ⊢ … - 0.4948 * log (… + 129 * (t * (w + 0))) ≤ -0
    · rw [neg_zero, sub_nonpos]
      --> ⊢ 0.4948 * log (3 / 4 * (t * (w + J.spread j e x Q))) ≤ 0.4948 * log (3 / 4 * (t * (w + J.spread j e x Q)) + 129 * (t * (w + 0)))
      gcongr _ * log ?_
      --> ⊢ 3 / 4 * (t * (w + J.spread j e x Q)) ≤ 3 / 4 * (t * (w + J.spread j e x Q)) + 129 * (t * (w + 0))
      exact le_add_of_nonneg_right (by positivity)
    --> h✝ : ¬r < J.h  ⊢ … - 0.4948 * log (… + 129 * (t * (w + J.spread j e x Q))) ≤ -(0.4948 * log 173)
    · generalize t * (w + _) = s at *
      --> s : ℝ;  c : 1 ≤ 3 / 4 * s
      --> ⊢ 0.4948 * log (3 / 4 * s) - 0.4948 * log (3 / 4 * s + 129 * s) ≤ -(0.4948 * log 173)
      rw [show 3 / 4 * s + 129 * s = 173 * (3 / 4 * s) by ring, log_mul (x := 173) (by simp) (by positivity)]
      --> ⊢ 0.4948 * log (3 / 4 * s) - 0.4948 * (log 173 + log (3 / 4 * s)) ≤ -(0.4948 * log 173)
      linarith

theorem markov {F : (ℕ → ℤ) → ℝ} {B c : ℝ} (i : J.Inv (J.time 0) x) (G : (ℕ → ℤ) → ℝ) (h : ∀ y, 0 ≤ c * G y ∧ (F y ≤ B → 1 ≤ c * G y)) :
    J.chance j x F B ≤ c * J.ex (J.time 0) (J.time j) G x :=
  (ex_mono (J.mono j.zero_le) i fun y _ _ => by grind).trans (ex_mul (J.mono j.zero_le) _).le

variable {B X : ℝ}

theorem frob (S : J.Stage 0 e W) (i : J.Inv (J.time 0) x) (p : J.par 0 x = 0) (k0 : 0 < J.k) (a0 : 0 < J.amp 0) (B0 : 0 < B)
    (X0 : 0 < X) (no : ¬ e.Test 41 X) : J.chance 1 x (fun y => squares ((J.h + J.k) * e.cols) (J.out 1 y)) B ≤
      exp J.m * J.floor + exp (J.m * (1 + log (B / (129 * J.amp 0 ^ 2 * J.m))) - J.m * log X) := by
  obtain ⟨w, w0, g⟩ := S.gauss i (.squares e.cols)
  --> w : ℝ;  w0 : w ≥ 0
  --> g : ∀ t > 0, J.ex (J.time 0) (J.time (0 + 1)) (fun y => rexp (-(J.total (0 + 1) y (squares e.cols) e.cols * t))) x ≤ J.floor + rexp (-(J.m * log (1 + w * t + 129 * J.spread 0 e x (squares e.cols) * t) + (∑ r ∈ range (J.h + J.k), if r < J.h ∨ J.amp 0 = 0 then squares e.cols (J.centre 0 e x r) else 0) * t / (1 + w * t)))
  have m0 : 0 < J.m := by unfold m; /-> ⊢ 0 < 0.4948 * ↑J.k -/ positivity
  have l : J.amp 0 ^ 2 * X ≤ J.spread 0 e x (squares e.cols) := by rw [spread, p]; gcongr; /-> ⊢ X ≤ ∑ i ∈ range e.rows, squares e.cols (e.row 0 i) -/ exact le_of_not_ge no
  grw [markov (c := exp J.m) i (fun y => exp (-(J.total 1 y (squares e.cols) e.cols * (J.m / B)))) fun y => ⟨by positivity, fun h => by
    --> y : ℕ → ℤ;  h : squares ((J.h + J.k) * e.cols) (J.out 1 y) ≤ B
    --> ⊢ 1 ≤ rexp J.m * rexp (-(J.total 1 y (squares e.cols) e.cols * (J.m / B)))
    grw [total, squares_rows, h, ← exp_add]; simp [field]⟩, g _ (by positivity), mul_add, ← exp_add, ← l]
  --> ⊢ rexp J.m * J.floor + rexp (J.m + -(J.m * log (1 + w * (J.m / B) + 129 * (↑(J.amp 0) ^ 2 * X) * (J.m / B)) + (∑ r ∈ range (J.h + J.k), if r < J.h ∨ J.amp 0 = 0 then squares e.cols (J.centre 0 e x r) else 0) * (J.m / B) / (1 + w * (J.m / B)))) ≤ …
  grw [← sum_nonneg fun r _ => ite_nonneg ((IsQ.squares _).1 _) le_rfl, ← le_add_of_nonneg_left (b := 1 + _) (by positivity),
    show B / (129 * J.amp 0 ^ 2 * J.m) = X / (129 * (J.amp 0 ^ 2 * X) * (J.m / B)) by field, log_div X0.ne' (by positivity)]
  --> ⊢ rexp J.m * J.floor + rexp (J.m + -(J.m * log (129 * (↑(J.amp 0) ^ 2 * X) * (J.m / B)) + 0 * (J.m / B) / (1 + w * (J.m / B)))) ≤ rexp J.m * J.floor + rexp (J.m * (1 + (log X - log (129 * (↑(J.amp 0) ^ 2 * X) * (J.m / B)))) - J.m * log X)
  exact le_of_eq (by congr 2; /-> ⊢ J.m + … = … - J.m * log X -/ ring)

theorem eig {T a : ℕ} (S : ∀ j ≤ T, J.Stage j e W ∧ J.par j = 0 ∧ J.inp j = J.out j ∧ J.amp j = a) (i : J.Inv (J.time 0) x)
    (h0 : J.h = 0) (k1 : J.k = 1) (sq : e.cols = e.rows) (a0 : 0 < a) (B0 : 0 ≤ B) (X0 : 0 < X) (no : ¬ e.Test 42 X) :
    J.chance (T + 1) x (fun y => squares e.cols (J.out (T + 1) y)) B ≤
      exp (0.4948 * (1 + log (1 + B / (63 * a ^ 2)) - (T + 1) * log (min (X ^ 2) 172))) := by
  obtain ⟨v, l, lt, ev, v0⟩ : ∃ v l, X < l ∧ Matrix.mulVec (.of fun i j : Fin e.rows => e.row 0 i j) v = l • v ∧ v ≠ 0 := by
    simpa [Raw.Test, Eig] using no
  let f : (ℕ → ℝ) →ₗ[ℝ] ℝ := ∑ i, v i • .proj i.1
  have fe (y) : f y = ∑ i, y i.1 * v i := by simp [f, mul_comm]
  have q : IsQ (f · ^ 2) := ⟨fun _ => sq_nonneg _, fun x y => ⟨f x * f y, fun t => by simp; /-> i : J.Inv (J.time 0) x✝;  x y : ℕ → ℝ;  t : ℝ  ⊢ (f x + t * f y) ^ 2 = f x ^ 2 + 2 * (f x * f y) * t + f y ^ 2 * t ^ 2 -/ ring⟩⟩
  replace ev (i : Fin e.rows) : f (e.row 0 i) = l * v i := (fe _).trans (congrFun ev i)
  replace v0 : 0 < ∑ i, v i ^ 2 := by simpa [pow_two] using! (dot_nonneg v).lt_of_ne' (by simpa)
  have fr (y) : f (rowOf e.cols 0 y) = f y := by simp [fe, rowOf, cut, sq]
  obtain ⟨G0, G1, G2⟩ : 0 < min (X ^ 2) 172 ∧ min (X ^ 2) 172 ≤ 172 ∧ min (X ^ 2) 172 ≤ l ^ 2 :=
    ⟨by positivity, min_le_right .., min_le_of_left_le (by gcongr)⟩
  generalize min (X ^ 2) 172 = G at *
  --> G : ℝ;  G0 : 0 < G;  G1 : G ≤ 172;  G2 : G ≤ l ^ 2
  --> ⊢ … ≤ rexp (0.4948 * (1 + log (1 + B / (63 * ↑a ^ 2)) - (↑T + 1) * log G))
  obtain ⟨V, V1, eV⟩ : ∃ V, a ^ 2 * (G * ∑ i, v i ^ 2) ≤ V ∧ ∀ j ≤ T, ∀ x, J.width j e W x (f · ^ 2) 0 = V :=
    ⟨|W 0 (f · ^ 2)| + a ^ 2 * (l ^ 2 * ∑ i, v i ^ 2), by grw [G2]; simp, fun j h x => by
      --> i : J.Inv (J.time 0) x✝;  j : ℕ;  h : j ≤ T
      --> ⊢ J.width j e W x (fun x => f x ^ 2) 0 = |W 0 fun x => f x ^ 2| + ↑a ^ 2 * (l ^ 2 * ∑ i, v i ^ 2)
      simp [width, spread, h0, S j h, sum_range, ev, mul_pow, mul_sum]⟩
  have V0 : 0 < V := V1.trans_lt' (by positivity)
  have st (j) (h : j ≤ T) (x s) (hs : 129 / G ≤ s) : J.ex (J.time j) (J.time (j + 1)) (fun y => heat s (V⁻¹ * f (J.out (j + 1) y) ^ 2)) x ≤
      heat (s + 129) (V⁻¹ * (G * f (J.out j x) ^ 2)) := by
    have s0 : 0 < s := hs.trans_lt' (by positivity)
    have := (S j h).1.le x _ s V⁻¹ q s0 (by positivity) (by grw [h0, eV j h, ← hs, G1]; /-> ⊢ 3 / 4 * (V⁻¹ * V) ≤ 129 / 172 -/ norm_num [V0.ne'])
    --> this : J.ex (J.time j) (J.time (j + 1)) (fun y => ∏ r ∈ range (J.h + J.k), heat s (V⁻¹ * f (rowOf e.cols r (J.out (j + 1) y)) ^ 2)) x ≤ ∏ r ∈ range (J.h + J.k), heat (s + 129 * (V⁻¹ * J.width j e W x (fun x => f x ^ 2) r)) (V⁻¹ * f (J.centre j e x r) ^ 2)
    simp [h0, k1, fr, eV j h, V0.ne', centre, S j h, sum_range, ev, mul_left_comm _ l, ← mul_sum, ← fe, mul_pow] at this
    --> this : J.ex (J.time j) (J.time (j + 1)) (fun y => heat s (V⁻¹ * f (J.out (j + 1) y) ^ 2)) x ≤ heat (s + 129) (V⁻¹ * (l ^ 2 * f (J.out j x) ^ 2))
    grw [this, heat, heat, G2]
  have all (j) (h : j ≤ T) (s) (hs : 129 / G ≤ s) : J.ex (J.time 0) (J.time (j + 1)) (fun y => heat s (V⁻¹ * f (J.out (j + 1) y) ^ 2)) x ≤
      exp (-(0.4948 * (log 129 + j * log G))) := by
    induction j generalizing s <;> have s0 : 0 < s := hs.trans_lt' (by positivity)
    --> h : 0 ≤ T;  s0 : 0 < s
    --> ⊢ J.ex (J.time 0) (J.time (0 + 1)) (fun y => heat s (V⁻¹ * f (J.out (0 + 1) y) ^ 2)) x ≤ rexp (-(0.4948 * (log 129 + ↑0 * log G)))
    case zero =>
      grw [st 0 h x s hs, heat, ← le_add_of_nonneg_right (b := _ / _) (by positivity), ← le_add_of_nonneg_left s0.le]
      --> ⊢ rexp (-(0.4948 * log 129)) ≤ rexp (-(0.4948 * (log 129 + ↑0 * log G)))
      simp
    --> a✝ : n✝ ≤ T → ∀ (s : ℝ), 129 / G ≤ s → J.ex (J.time 0) (J.time (n✝ + 1)) (fun y => heat s (V⁻¹ * f (J.out (n✝ + 1) y) ^ 2)) x ≤ rexp (-(0.4948 * (log 129 + ↑n✝ * log G)))
    --> h : n✝ + 1 ≤ T;  s0 : 0 < s
    --> ⊢ J.ex (J.time 0) (J.time (n✝ + 1 + 1)) (fun y => heat s (V⁻¹ * f (J.out (n✝ + 1 + 1) y) ^ 2)) x ≤ rexp (-(0.4948 * (log 129 + ↑(n✝ + 1) * log G)))
    case succ j ih =>
      --> ih : j ≤ T → ∀ (s : ℝ), 129 / G ≤ s → J.ex (J.time 0) (J.time (j + 1)) (fun y => heat s (V⁻¹ * f (J.out (j + 1) y) ^ 2)) x ≤ rexp (-(0.4948 * (log 129 + ↑j * log G)))
      --> h : j + 1 ≤ T
      --> ⊢ J.ex (J.time 0) (J.time (j + 1 + 1)) (fun y => heat s (V⁻¹ * f (J.out (j + 1 + 1) y) ^ 2)) x ≤ rexp (-(0.4948 * (log 129 + ↑(j + 1) * log G)))
      rw [ex_trans (J.mono (j + 1).zero_le) (J.mono (j + 1).le_succ)]
      --> ⊢ J.ex (J.time 0) (J.time (j + 1)) (J.ex (J.time (j + 1)) (J.time (j + 1).succ) fun y => …) x ≤ …
      refine (ex_mono (G := fun y => exp (-(0.4948 * log G)) * heat ((s + 129) / G) (V⁻¹ * f (J.out (j + 1) y) ^ 2))
        (J.mono (by simp)) i fun y _ _ => (st _ h y s hs).trans_eq ?_).trans ?_
      --> y : ℕ → ℤ;  x✝¹ : J.Inv (J.time (j + 1)) y;  x✝ : cut (J.time 0) y = cut (J.time 0) x
      --> ⊢ heat (s + 129) (V⁻¹ * (G * f (J.out (j + 1) y) ^ 2)) = rexp (-(0.4948 * log G)) * heat ((s + 129) / G) (V⁻¹ * f (J.out (j + 1) y) ^ 2)
      · rw [heat, heat, ← exp_add, exp_eq_exp, log_div (by positivity) G0.ne']
        --> ⊢ -(0.4948 * log (s + 129) + V⁻¹ * (G * f (J.out (j + 1) y) ^ 2) / (s + 129)) = -(0.4948 * log G) + -(0.4948 * (log (s + 129) - log G) + V⁻¹ * f (J.out (j + 1) y) ^ 2 / ((s + 129) / G))
        field
      --> ⊢ J.ex (J.time 0) (J.time (j + 1)) (fun y => rexp (-(0.4948 * log G)) * heat ((s + 129) / G) (V⁻¹ * f (J.out (j + 1) y) ^ 2)) x ≤ …
      · grw [ex_mul (J.mono (by simp)), ih (by omega) _ (by gcongr; simp [s0.le]), ← exp_add, exp_le_exp]
        --> ⊢ -(0.4948 * log G) + -(0.4948 * (log 129 + ↑j * log G)) ≤ -(0.4948 * (log 129 + ↑(j + 1) * log G))
        push_cast; /-> ⊢ -(0.4948 * log G) + -(0.4948 * (log 129 + ↑j * log G)) ≤ -(0.4948 * (log 129 + (↑j + 1) * log G)) -/ linarith only
  have s0 : 0 < 129 * (1 + B / (63 * a ^ 2)) / G := by positivity
  refine (markov (c := exp (0.4948 * (1 + log (129 * (1 + B / (63 * a ^ 2)) / G)))) i _ fun y => ⟨?_, fun h => ?_⟩).trans
    ((mul_le_mul_of_nonneg_left (all T le_rfl (129 * (1 + B / (63 * a ^ 2)) / G) ?_) (exp_nonneg _)).trans_eq ?_)
  --> y : ℕ → ℤ
  --> ⊢ 0 ≤ rexp (0.4948 * (1 + log (129 * (1 + B / (63 * ↑a ^ 2)) / G))) * heat (129 * (1 + B / (63 * ↑a ^ 2)) / G) (V⁻¹ * f (J.out (T + 1) y) ^ 2)
  · unfold heat; /-> ⊢ 0 ≤ … * rexp (-(0.4948 * log (129 * (1 + B / (63 * ↑a ^ 2)) / G) + V⁻¹ * f (J.out (T + 1) y) ^ 2 / (129 * (1 + B / (63 * ↑a ^ 2)) / G))) -/ positivity
  --> y : ℕ → ℤ;  h : squares e.cols (J.out (T + 1) y) ≤ B
  --> ⊢ 1 ≤ rexp (0.4948 * (1 + log (129 * (1 + B / (63 * ↑a ^ 2)) / G))) * heat (129 * (1 + B / (63 * ↑a ^ 2)) / G) (V⁻¹ * f (J.out (T + 1) y) ^ 2)
  · rw [squares, sq, sum_range] at h
    --> h : ∑ i, J.out (T + 1) y ↑i ^ 2 ≤ B
    have : V⁻¹ * f (J.out (T + 1) y) ^ 2 / (129 * (1 + B / (63 * a ^ 2)) / G) ≤ 0.4948 := by
      grw [fe, sum_mul_sq_le_sq_mul_sq, h, ← V1]
      --> ⊢ (↑a ^ 2 * (G * ∑ i, v i ^ 2))⁻¹ * (B * ∑ i, v i ^ 2) / (129 * (1 + B / (63 * ↑a ^ 2)) / G) ≤ 0.4948
      field_simp
      --> ⊢ B * 63 ≤ 129 * (↑a ^ 2 * 63 + B) * 0.4948
      linarith only [B0, sq_nonneg (a : ℝ)]
    rw [heat, ← exp_add, one_le_exp_iff]
    --> ⊢ 0 ≤ 0.4948 * … + -(0.4948 * log (129 * (1 + B / (63 * ↑a ^ 2)) / G) + V⁻¹ * f (J.out (T + 1) y) ^ 2 / (129 * (1 + B / (63 * ↑a ^ 2)) / G))
    linarith only [this]
  --> ⊢ 129 / G ≤ 129 * (1 + B / (63 * ↑a ^ 2)) / G
  · gcongr; simp; /-> ⊢ 0 ≤ B / (63 * ↑a ^ 2) -/ positivity
  --> ⊢ rexp (0.4948 * (1 + log (129 * (1 + B / (63 * ↑a ^ 2)) / G))) * rexp (-(0.4948 * (log 129 + ↑T * log G))) = …
  · rw [← exp_add, exp_eq_exp, log_div (by positivity) G0.ne', log_mul (by simp) (by positivity)]
    --> ⊢ 0.4948 * (1 + (log 129 + log (1 + B / (63 * ↑a ^ 2)) - log G)) + -(0.4948 * (log 129 + ↑T * log G)) = 0.4948 * …
    ring

/-- Noise of amplitude `a` is enough for the moment `-(n + 1)`. -/
structure Goal (J : Job) where
  (n a N : ℕ)
  c : ℝ
  F : (ℕ → ℤ) → ℝ
  h1 : J.h = 1
  a0 : 0 < a
  c0 : 0 < c
  hm : n + 2 ≤ J.m
  hβ : 1 ≤ ∏ i ∈ range (n + 1), 129 * a ^ 2 / 2 ^ 40 * (J.m - 1 - i)

def Goal.Good (G : J.Goal) (I : (ℕ → ℤ) → Prop) (j : ℕ) (Ψ : (ℕ → ℤ) → ℝ) : Prop := j ≤ G.N ∧ ∀ x, J.Inv (J.time j) x → I x →
  J.ex (J.time j) (J.time G.N) (fun y => ((G.c + max (G.F y) 0) ^ (G.n + 1))⁻¹) x ≤
    ((G.c + max (Ψ x) 0) ^ (G.n + 1))⁻¹ + (G.N - j) * J.floor * (G.c ^ (G.n + 1))⁻¹

variable (J) in
/-- Stage `j` is `e`, with the amplitude `a` and the input `R`. -/
def Has (j : ℕ) (e : Raw) (a : ℕ) (R : Reader) : Prop := (∃ W, J.Stage j e W) ∧ J.amp j = a ∧ J.inp j = R

theorem Has.known {a r i I} (h : J.Has j e a r) (k : Known (J.time i) I) (Y) (l : j < i := by omega) :
    Known (J.time i) fun x => I x ∧ J.out (j + 1) x = Y :=
  fun x y e => congr($(k x y e) ∧ $(h.1.choose_spec.known.mono (J.mono l) x y e) = Y)

variable (J) in
def Takes (j : ℕ) (g : Raw) (n i : ℕ) : Prop := ∀ x, J.Inv (J.time j) x → g.Gathers ((J.h + J.k) * n) (J.out i x) (J.par j x)

variable (J) in
def Walks (j len : ℕ) (s : Raw) (a n : ℕ) : Prop :=
  ∀ i ≤ len, J.Has (j + i) (s.arg (min i 1)) a 0 ∧ (s.arg (min i 1)).cols = n ∧ (0 < i → J.Takes (j + i) (s.arg 2) n (j + i))

namespace Goal.Good
variable {G : J.Goal} {I I' : (ℕ → ℤ) → Prop} {Ψ Ψ' : (ℕ → ℤ) → ℝ} {c : ℝ} {P ι : Type} [Fintype P] [Fintype ι]

theorem mono (g : G.Good I j Ψ) (h : ∀ x, J.Inv (J.time j) x → I' x → I x ∧ Ψ' x ≤ Ψ x) : G.Good I' j Ψ' :=
  ⟨g.1, fun x i k => by have := G.c0; /-> this : 0 < G.c  ⊢ J.ex (J.time j) (J.time G.N) (fun y => ((G.c + max (G.F y) 0) ^ (G.n + 1))⁻¹) x ≤ ((G.c + max (Ψ' x) 0) ^ (G.n + 1))⁻¹ + (↑G.N - ↑j) * J.floor * (G.c ^ (G.n + 1))⁻¹ -/ grw [g.2 x i (h x i k).1, (h x i k).2]⟩

theorem cases (R : Reader) (g : ∀ Y, G.Good (fun x => I x ∧ R x = Y) j Ψ) : G.Good I j Ψ :=
  ⟨(g 0).1, fun x i k => (g _).2 x i ⟨k, rfl⟩⟩

theorem stage (g : G.Good I (j + 1) (c + J.total (j + 1) · Q e.cols)) (S : J.Stage j e W) (k : Known (J.time j) I) (c0 : 0 ≤ c) (q : IsQ Q) :
    G.Good I j fun x => c + (∑ r ∈ range (J.h + J.k), if r < J.h ∨ J.amp j = 0 then Q (J.centre j e x r) else 0) +
      2 ^ 40 / G.a ^ 2 * J.spread j e x Q := by
  refine ⟨j.le_succ.trans g.1, fun x i h => ?_⟩
  --> x : ℕ → ℤ;  i : J.Inv (J.time j) x;  h : I x
  --> ⊢ J.ex (J.time j) (J.time G.N) (fun y => ((G.c + max (G.F y) 0) ^ (G.n + 1))⁻¹) x ≤ ((G.c + max ((fun x => …) x) 0) ^ (G.n + 1))⁻¹ + (↑G.N - ↑j) * J.floor * (G.c ^ (G.n + 1))⁻¹
  obtain ⟨w, w0, b⟩ := S.gauss i q
  --> w : ℝ;  w0 : w ≥ 0
  --> b : ∀ t > 0, J.ex (J.time j) (J.time (j + 1)) (fun y => rexp (-(J.total (j + 1) y Q e.cols * t))) x ≤ J.floor + rexp (-(J.m * log (1 + w * t + 129 * J.spread j e x Q * t) + (∑ r ∈ range (J.h + J.k), if r < J.h ∨ J.amp j = 0 then Q (J.centre j e x r) else 0) * t / (1 + w * t)))
  have le := J.mono j.le_succ
  --> le : J.time j ≤ J.time j.succ
  have := G.c0; have := G.a0
  --> this✝ : 0 < G.c;  this : 0 < G.a
  have : 0 ≤ J.spread j e x Q := spread_nonneg q
  have : 0 ≤ J.floor := exp_nonneg _
  have A0 : 0 ≤ ∑ r ∈ range (J.h + J.k), if r < J.h ∨ J.amp j = 0 then Q (J.centre j e x r) else 0 :=
    sum_nonneg fun _ _ => ite_nonneg (q.1 _) le_rfl
  rw [show 129 * J.spread j e x Q = 129 * G.a ^ 2 / 2 ^ 40 * (2 ^ 40 / G.a ^ 2 * J.spread j e x Q) by field] at b
  --> b : ∀ t > 0, … ≤ J.floor + rexp (-(J.m * log (1 + w * t + 129 * ↑G.a ^ 2 / 2 ^ 40 * (2 ^ 40 / ↑G.a ^ 2 * J.spread j e x Q) * t) + …))
  grw [ex_trans le (J.mono g.1), ex_mono le i fun y i e => g.2 y i (k y x e ▸ h)]
  --> ⊢ J.ex (J.time j) (J.time j.succ) (fun y => ((G.c + max ((fun x => c + J.total (j + 1) x Q e.cols) y) 0) ^ (G.n + 1))⁻¹ + (↑G.N - ↑(j + 1)) * J.floor * (G.c ^ (G.n + 1))⁻¹) x ≤ …
  conv in (_ ^ _)⁻¹ => rw [← one_mul (_)⁻¹, max_eq_left (add_nonneg c0 (total_nonneg q)), ← add_assoc]
  --> ⊢ J.ex (J.time j) (J.time j.succ) (fun y => 1 * ((G.c + c + J.total (j + 1) y Q e.cols) ^ (G.n + 1))⁻¹ + …) x ≤ …
  grw [ex_affine le, moment le (fun _ => total_nonneg q) G.hm (by positivity) G.hβ (by positivity) A0 (by positivity) w0 b,
    max_eq_left (by positivity), ← pow_le_pow_left₀ G.c0.le (le_add_of_nonneg_right c0)]
  --> ⊢ 1 * ((((G.c + c + …) + …) ^ (G.n + 1))⁻¹ + J.floor * (G.c ^ (G.n + 1))⁻¹) + (↑G.N - ↑(j + 1)) * J.floor * (G.c ^ (G.n + 1))⁻¹ ≤ ((G.c + (fun x => (c + ∑ r ∈ range (J.h + J.k), if r < J.h ∨ J.amp j = 0 then Q (J.centre j e x r) else 0) + 2 ^ 40 / ↑G.a ^ 2 * J.spread j e x Q) x) ^ (G.n + 1))⁻¹ + …
  simp only [← add_assoc, Nat.cast_succ]
  --> ⊢ … + (↑G.N - (↑j + 1)) * J.floor * (G.c ^ (G.n + 1))⁻¹ ≤ (((G.c + c + …) + …) ^ (G.n + 1))⁻¹ + …
  linarith only

theorem random (g : G.Good I (j + 1) (c + J.total (j + 1) · Q e.cols)) (S : J.Has j e G.a 0) (k : Known (J.time j) I) (c0 : 0 ≤ c)
    (q : IsQ Q) : G.Good I j fun x => c + e.mean (J.par j x) Q := by
  obtain ⟨⟨W, S⟩, a⟩ := S
  --> a : J.amp j = G.a ∧ J.inp j = 0;  W : (ℕ → ℝ) → ((ℕ → ℝ) → ℝ) → ℝ;  S : J.Stage j e W
  refine (g.stage S k c0 q).mono fun x _ h => ⟨h, ?_⟩
  --> x : ℕ → ℤ;  x✝ : J.Inv (J.time j) x;  h : I x
  --> ⊢ c + e.mean (J.par j x) Q ≤ (c + ∑ r ∈ range (J.h + J.k), if r < J.h ∨ J.amp j = 0 then Q (J.centre j e x r) else 0) + 2 ^ 40 / ↑G.a ^ 2 * J.spread j e x Q
  simp [a, G.h1, G.a0.ne', centre, spread, Raw.mean, S.pos, add_assoc, ← mul_assoc]

theorem last {R} {w : ℕ} (g : G.Good I (j + 1) fun x => c + w * squares ((J.h + J.k) * e.cols) (J.out (j + 1) x)) (S : J.Has j e 0 R)
    (k : Known (J.time j) I) (c0 : 0 ≤ c) : G.Good I j fun x => c + w * ∑ r ∈ range (J.h + J.k),
      squares e.cols (∑ i ∈ range e.rows, R x (r * e.rows + i) • e.row (J.par j x) i) := by
  obtain ⟨⟨W, S⟩, a⟩ := S
  --> a : J.amp j = 0 ∧ J.inp j = R;  W : (ℕ → ℝ) → ((ℕ → ℝ) → ℝ) → ℝ;  S : J.Stage j e W
  simp only [← squares_rows, mul_sum] at g
  --> g : G.Good I (j + 1) fun x => c + ∑ i ∈ range (J.h + J.k), ↑w * squares e.cols (rowOf e.cols i (J.out (j + 1) x))
  refine (stage (Q := (w * squares e.cols ·)) g S k c0 ((IsQ.squares _).mul w.cast_nonneg)).mono fun x _ h => ⟨h, ?_⟩
  --> x : ℕ → ℤ;  x✝ : J.Inv (J.time j) x;  h : I x
  --> ⊢ … ≤ (c + ∑ r ∈ range (J.h + J.k), if r < J.h ∨ J.amp j = 0 then ↑w * squares e.cols (J.centre j e x r) else 0) + 2 ^ 40 / ↑G.a ^ 2 * J.spread j e x fun x => ↑w * squares e.cols x
  simp [a, centre, spread, mul_sum]

variable {len n : ℕ} {s : Raw} {e : ι → ℕ} {A : P → Mat ι ι} {v : ι → ℝ} {Q : (ι → ℝ) → ℝ}
  (w : J.Walks j len s G.a n) (d : s.Side (J.h + J.k) n e A v) (q : IsQ Q)
include w d q

theorem steps (c0 : 0 ≤ c) (i m) (k : Known (J.time (j + i + 1)) I) (h : i + m ≤ len)
    (g : G.Good I (j + i + m + 1) (c + J.total (j + i + m + 1) · (fun y => Q (y ∘ e)) n)) :
    G.Good I (j + i + 1) (c + J.total (j + i + 1) · (fun y => wsum A m Q (y ∘ e)) n) := by
  induction m generalizing i with
  --> h : i + 0 ≤ len
  --> g : G.Good I (j + i + 0 + 1) fun x => c + J.total (j + i + 0 + 1) x (fun y => Q (y ∘ e)) n
  --> ⊢ G.Good I (j + i + 1) fun x => c + J.total (j + i + 1) x (fun y => wsum A 0 Q (y ∘ e)) n
  | zero => exact g
  | succ m ih =>
    --> ih : ∀ (i : ℕ), Known (J.time (j + i + 1)) I → i + m ≤ len → (G.Good I (j + i + m + 1) fun x => c + J.total (j + i + m + 1) x (fun y => Q (y ∘ e)) n) → G.Good I (j + i + 1) fun x => c + J.total (j + i + 1) x (fun y => wsum A m Q (y ∘ e)) n
    --> h : i + (m + 1) ≤ len
    --> g : G.Good I (j + i + (m + 1) + 1) fun x => c + J.total (j + i + (m + 1) + 1) x (fun y => Q (y ∘ e)) n
    --> ⊢ G.Good I (j + i + 1) fun x => c + J.total (j + i + 1) x (fun y => wsum A (m + 1) Q (y ∘ e)) n
    rw [show j + i + (m + 1) = j + (i + 1) + m by omega] at g
    --> g : G.Good I (j + (i + 1) + m + 1) fun x => c + J.total (j + (i + 1) + m + 1) x (fun y => Q (y ∘ e)) n
    obtain ⟨S, rfl, t⟩ : J.Has _ (s.arg 1) G.a 0 ∧ (s.arg 1).cols = n ∧ _ := min_eq_right (Nat.le_add_left 1 i) ▸ w (i + 1) (by omega)
    --> S : J.Has (j + (i + 1)) (s.arg 1) G.a 0;  w : J.Walks j len s G.a (s.arg 1).cols
    --> d : s.Side (J.h + J.k) (s.arg 1).cols e A v
    --> ih : ∀ (i : ℕ), Known (J.time (j + i + 1)) I → i + m ≤ len → (G.Good I (j + i + m + 1) fun x => c + J.total (j + i + m + 1) x (fun y => Q (y ∘ e)) (s.arg 1).cols) → G.Good I (j + i + 1) fun x => c + J.total (j + i + 1) x (fun y => wsum A m Q (y ∘ e)) (s.arg 1).cols
    --> g : G.Good I (j + (i + 1) + m + 1) fun x => c + J.total (j + (i + 1) + m + 1) x (fun y => Q (y ∘ e)) (s.arg 1).cols
    --> t : 0 < i + 1 → J.Takes (j + (i + 1)) (s.arg 2) (s.arg 1).cols (j + (i + 1))
    --> ⊢ G.Good I (j + i + 1) fun x => c + J.total (j + i + 1) x (fun y => wsum A (m + 1) Q (y ∘ e)) (s.arg 1).cols
    exact ((ih (i + 1) (k.mono (J.mono (by simp))) (by omega) g).random S k c0 ((q.wsum A m).comp (.funLeft ℝ ℝ e))).mono
      fun x i h => ⟨h, add_le_add le_rfl (d.step _ _ _ (q.wsum A m) (t (by simp) x i))⟩

theorem walk (m) (k : Known (J.time j) I) (h : m ≤ len) (g : G.Good I (j + m + 1) (0 + J.total (j + m + 1) · (fun y => Q (y ∘ e)) n)) :
    G.Good I j fun _ => wsum A m Q v := by
  have := steps w d q le_rfl 0 m (k.mono (J.mono (by simp))) (by omega) g
  --> this : G.Good I (j + 0 + 1) fun x => 0 + J.total (j + 0 + 1) x (fun y => wsum A m Q (y ∘ e)) n
  obtain ⟨S, rfl, -⟩ := w 0 len.zero_le
  --> S : J.Has (j + 0) (s.arg (min 0 1)) G.a 0;  w : J.Walks j len s G.a (s.arg (min 0 1)).cols
  --> d : s.Side (J.h + J.k) (s.arg (min 0 1)).cols e A v
  --> g : G.Good I (j + m + 1) fun x => 0 + J.total (j + m + 1) x (fun y => Q (y ∘ e)) (s.arg (min 0 1)).cols
  --> this : G.Good I (j + 0 + 1) fun x => 0 + J.total (j + 0 + 1) x (fun y => wsum A m Q (y ∘ e)) (s.arg (min 0 1)).cols
  exact (this.random S k le_rfl ((q.wsum A m).comp (.funLeft ℝ ℝ e))).mono fun x _ h =>
    ⟨h, (d.wall _ _ (q.wsum A m)).trans (zero_add _).ge⟩

end Goal.Good

structure Sketches (G : J.Goal) (s : Raw) (n b a d : ℕ) : Prop where
  right : J.Walks 0 b (s.arg 3) G.a n
  left : J.Walks (b + 1) (a + d) (s.arg 2) G.a n
  far : J.Has (b + 1 + a + d + 1) (s.arg 4) 0 (J.out (b + 1 + a + d + 1))
  near : J.Has (b + 1 + a + d + 2) (s.arg 4) 0 (J.out (b + 1 + a + 1))
  takes : ∀ i < 2, J.Takes (b + 1 + a + d + 1 + i) (s.arg 5) n (b + 1)
  rows : (s.arg 4).rows = n
  K : (s.arg 0).nat = J.h + J.k
  N : G.N = b + 1 + a + d + 3
  F : ∀ x, G.F x = (s.arg 10).nat * squares ((J.h + J.k) * (s.arg 4).cols) (J.out (b + 1 + a + d + 2) x) +
    (s.arg 9).nat * squares ((J.h + J.k) * (s.arg 4).cols) (J.out (b + 1 + a + d + 3) x)

open Goal.Good in
theorem Sketches.good {G : J.Goal} {s : Raw} (S : Sketches G s (s.arg 1).nat (s.arg 6).nat (s.arg 7).nat (s.arg 8).nat)
    (no : ¬ s.Sketch X) : G.Good (fun _ => True) 0 fun _ => X := by
  contrapose no
  --> no : ¬G.Good (fun x => True) 0 fun x => X  ⊢ s.Sketch X
  intro P ι _ _ e A B v w Q sa sb q pair
  --> P ι : Type;  e : ι → ℕ;  A B : P → Mat ι ι;  v w : ι → ℝ;  Q : (ι → ℝ) → (ι → ℝ) → ℝ
  --> sa : (s.arg 2).Side (s.arg 0).nat (s.arg 1).nat e A v
  --> sb : (s.arg 3).Side (s.arg 0).nat (s.arg 1).nat e B w
  --> q : ∀ (y : ι → ℝ), IsQ (Q y) ∧ IsQ fun x => Q x y
  --> pair : ∀ («π» y z : ℕ → ℝ), (s.arg 5).Gathers ((s.arg 0).nat * (s.arg 1).nat) y «π» → ∑ r ∈ range (s.arg 0).nat, Q (cut (s.arg 1).nat z ∘ e) (rowOf (s.arg 1).nat r y ∘ e) ≤ squares (s.arg 4).cols (∑ i ∈ range (s.arg 1).nat, z i • (s.arg 4).row «π» i)
  --> ⊢ wsum B (s.arg 6).nat (fun y => wsum A (s.arg 7).nat (fun z => ↑(s.arg 9).nat * Q z y + ↑(s.arg 10).nat * wsum A (s.arg 8).nat (fun x => Q x y) z) v) w ≤ X
  obtain ⟨r, l, far, near, t, rows, K, N, F⟩ := S
  --> r : J.Walks 0 (s.arg 6).nat (s.arg 3) G.a (s.arg 1).nat
  --> l : J.Walks ((s.arg 6).nat + 1) ((s.arg 7).nat + (s.arg 8).nat) (s.arg 2) G.a (s.arg 1).nat
  --> far : J.Has ((s.arg 6).nat + 1 + (s.arg 7).nat + (s.arg 8).nat + 1) (s.arg 4) 0 (J.out ((s.arg 6).nat + 1 + (s.arg 7).nat + (s.arg 8).nat + 1))
  --> near : J.Has ((s.arg 6).nat + 1 + (s.arg 7).nat + (s.arg 8).nat + 2) (s.arg 4) 0 (J.out ((s.arg 6).nat + 1 + (s.arg 7).nat + 1))
  --> t : ∀ i < 2, J.Takes ((s.arg 6).nat + 1 + (s.arg 7).nat + (s.arg 8).nat + 1 + i) (s.arg 5) (s.arg 1).nat ((s.arg 6).nat + 1)
  --> rows : (s.arg 4).rows = (s.arg 1).nat;  K : (s.arg 0).nat = J.h + J.k
  --> N : G.N = (s.arg 6).nat + 1 + (s.arg 7).nat + (s.arg 8).nat + 3
  --> F : ∀ (x : ℕ → ℤ), G.F x = ↑(s.arg 10).nat * squares ((J.h + J.k) * (s.arg 4).cols) (J.out ((s.arg 6).nat + 1 + (s.arg 7).nat + (s.arg 8).nat + 2) x) + ↑(s.arg 9).nat * squares ((J.h + J.k) * (s.arg 4).cols) (J.out ((s.arg 6).nat + 1 + (s.arg 7).nat + (s.arg 8).nat + 3) x)
  rw [K] at sa sb pair
  --> sa : (s.arg 2).Side (J.h + J.k) (s.arg 1).nat e A v
  --> sb : (s.arg 3).Side (J.h + J.k) (s.arg 1).nat e B w
  --> pair : ∀ («π» y z : ℕ → ℝ), (s.arg 5).Gathers ((J.h + J.k) * (s.arg 1).nat) y «π» → ∑ r ∈ range (J.h + J.k), … ≤ …
  generalize (s.arg 1).nat = n, (s.arg 6).nat = b, (s.arg 7).nat = a, (s.arg 8).nat = d, (s.arg 9).nat = u, (s.arg 10).nat = u' at *
  --> n b a d u u' : ℕ;  sa : (s.arg 2).Side (J.h + J.k) n e A v;  sb : (s.arg 3).Side (J.h + J.k) n e B w
  --> pair : ∀ («π» y z : ℕ → ℝ), (s.arg 5).Gathers ((J.h + J.k) * n) y «π» → ∑ r ∈ range (J.h + J.k), Q (cut n z ∘ e) (rowOf n r y ∘ e) ≤ squares (s.arg 4).cols (∑ i ∈ range n, z i • (s.arg 4).row «π» i)
  --> r : J.Walks 0 b (s.arg 3) G.a n;  l : J.Walks (b + 1) (a + d) (s.arg 2) G.a n
  --> far : J.Has (b + 1 + a + d + 1) (s.arg 4) 0 (J.out (b + 1 + a + d + 1))
  --> near : J.Has (b + 1 + a + d + 2) (s.arg 4) 0 (J.out (b + 1 + a + 1))
  --> t : ∀ i < 2, J.Takes (b + 1 + a + d + 1 + i) (s.arg 5) n (b + 1);  rows : (s.arg 4).rows = n
  --> N : G.N = b + 1 + a + d + 3
  --> F : ∀ (x : ℕ → ℤ), G.F x = ↑u' * squares ((J.h + J.k) * (s.arg 4).cols) (J.out (b + 1 + a + d + 2) x) + ↑u * squares ((J.h + J.k) * (s.arg 4).cols) (J.out (b + 1 + a + d + 3) x)
  --> ⊢ wsum B b (fun y => wsum A a (fun z => ↑u * Q z y + ↑u' * wsum A d (fun x => Q x y) z) v) w ≤ X
  have k0 {j} : Known j fun _ => True := fun _ _ _ => rfl
  --> k0 : ∀ {j : ℕ}, Known j fun x => True
  have k1 {j} (Y) (h : b < j) : Known (J.time j) fun x => True ∧ J.out (b + 1) x = Y := (zero_add b ▸ r b le_rfl).1.known k0 Y
  have k2 {j} (Y Z) (h : b + 1 + a < j) := (l a le_self_add).1.known (k1 Y (by omega)) Z h
  --> k2 : ∀ {j : ℕ} (Y Z : ℕ → ℝ), b + 1 + a < j → Known (J.time j) fun x => (True ∧ J.out (b + 1) x = Y) ∧ J.out (b + 1 + a + 1) x = Z
  have q1 (Y) : IsQ fun z => ∑ r ∈ range (J.h + J.k), Q z (rowOf n r Y ∘ e) := .sum fun _ => (q _).2
  have q2 (y) := ((q y).2.mul u.cast_nonneg).add (((q y).2.wsum A d).mul u'.cast_nonneg)
  --> q2 : ∀ (y : ι → ℝ), IsQ fun x => ↑u * Q x y + ↑u' * wsum A d (fun x => Q x y) x
  replace pair {j x} (t : J.Takes j (s.arg 5) n (b + 1)) (i : J.Inv _ x) (Z : ℕ → ℝ) (u : ℕ) := mul_le_mul_of_nonneg_left
    (sum_le_sum (s := range (J.h + J.k)) fun r _ => pair _ _ (fun i => Z (r * n + i)) (t x i)) u.cast_nonneg
  --> pair : ∀ {j : ℕ} {x : ℕ → ℤ}, J.Takes j (s.arg 5) n (b + 1) → J.Inv (J.time j) x → ∀ (Z : ℕ → ℝ) (u : ℕ), ↑u * ∑ i ∈ range (J.h + J.k), ∑ r ∈ range (J.h + J.k), Q ((cut n fun i_1 => Z (i * n + i_1)) ∘ e) (rowOf n r (J.out (b + 1) x) ∘ e) ≤ ↑u * ∑ i ∈ range (J.h + J.k), squares (s.arg 4).cols (∑ i_1 ∈ range n, Z (i * n + i_1) • (s.arg 4).row (J.par j x) i_1)
  subst rows
  --> sa : (s.arg 2).Side (J.h + J.k) (s.arg 4).rows e A v
  --> sb : (s.arg 3).Side (J.h + J.k) (s.arg 4).rows e B w;  r : J.Walks 0 b (s.arg 3) G.a (s.arg 4).rows
  --> l : J.Walks (b + 1) (a + d) (s.arg 2) G.a (s.arg 4).rows
  --> t : ∀ i < 2, J.Takes (b + 1 + a + d + 1 + i) (s.arg 5) (s.arg 4).rows (b + 1)
  --> q1 : ∀ (Y : ℕ → ℝ), IsQ fun z => ∑ r ∈ range (J.h + J.k), Q z (rowOf (s.arg 4).rows r Y ∘ e)
  obtain ⟨_, _, f, ef⟩ := wsum_eq A a
  --> w✝ : Fintype w✝¹;  f : w✝¹ → (ι → ℝ) →ₗ[ℝ] ι → ℝ;  ef : wsum A a = fun Q y => ∑ w, Q ((f w) y)
  obtain ⟨_, _, g, eg⟩ := wsum_eq A d
  --> w✝² : Fintype w✝³;  f : w✝³ → (ι → ℝ) →ₗ[ℝ] ι → ℝ;  g : w✝¹ → (ι → ℝ) →ₗ[ℝ] ι → ℝ
  --> eg : wsum A d = fun Q y => ∑ w, Q ((g w) y)
  refine le_of_not_ge fun h => no (.mono (walk r sb ?_ b k0 le_rfl ?_) fun _ _ i => ⟨i, h⟩)
  --> h : X ≤ wsum B b (fun y => wsum A a (fun z => ↑u * Q z y + ↑u' * wsum A d (fun x => Q x y) z) v) w
  --> ⊢ IsQ fun y => wsum A a (fun z => ↑u * Q z y + ↑u' * wsum A d (fun x => Q x y) z) v
  · simp only [ef, eg]
    --> ⊢ IsQ fun y => ∑ x, (↑u * Q ((f x) v) y + ↑u' * ∑ x_1, Q ((g x_1) ((f x) v)) y)
    exact .sum fun _ => ((q _).1.mul u.cast_nonneg).add ((IsQ.sum fun _ => (q _).1).mul u'.cast_nonneg)
  --> h : X ≤ wsum B b (fun y => wsum A a (fun z => ↑u * Q z y + ↑u' * wsum A d (fun x => Q x y) z) v) w
  --> ⊢ G.Good (fun x => True) (0 + b + 1) fun x => 0 + J.total (0 + b + 1) x (fun y => wsum A a (fun z => ↑u * Q z (y ∘ e) + ↑u' * wsum A d (fun x => Q x (y ∘ e)) z) v) (s.arg 4).rows
  rw [zero_add]
  --> ⊢ G.Good (fun x => True) (b + 1) fun x => 0 + J.total (b + 1) x … (s.arg 4).rows
  refine .cases (J.out (b + 1)) fun Y => .mono (walk l sa (.sum (s := range (J.h + J.k)) fun r => q2 (rowOf (s.arg 4).rows r Y ∘ e))
    a (k1 Y (by simp)) le_self_add (.cases (J.out (b + 1 + a + 1)) fun Z => ?_)) fun x _ i => ⟨i, ?_⟩
  swap
  --> Y : ℕ → ℝ;  x : ℕ → ℤ;  x✝ : J.Inv (J.time (b + 1)) x;  i : True ∧ J.out (b + 1) x = Y
  --> ⊢ … ≤ wsum A a (fun x => ∑ i ∈ range (J.h + J.k), (↑u * Q x (rowOf (s.arg 4).rows i Y ∘ e) + ↑u' * wsum A d (fun x => Q x (rowOf (s.arg 4).rows i Y ∘ e)) x)) v
  · simp only [ef, total, i.2, zero_add]
    --> ⊢ ∑ x ∈ range (J.h + J.k), ∑ x_1, (↑u * Q ((f x_1) v) (rowOf (s.arg 4).rows x Y ∘ e) + ↑u' * wsum A d (fun x_2 => Q x_2 (rowOf (s.arg 4).rows x Y ∘ e)) ((f x_1) v)) ≤ ∑ x, ∑ i ∈ range (J.h + J.k), (↑u * Q ((f x) v) (rowOf (s.arg 4).rows i Y ∘ e) + ↑u' * wsum A d … ((f x) v))
    exact sum_comm.le
  --> Y Z : ℕ → ℝ
  --> ⊢ G.Good (fun x => (True ∧ J.out (b + 1) x = Y) ∧ J.out (b + 1 + a + 1) x = Z) (b + 1 + a + 1) fun x => 0 + J.total (b + 1 + a + 1) x (fun y => ∑ i ∈ range (J.h + J.k), (↑u * Q (y ∘ e) (rowOf (s.arg 4).rows i Y ∘ e) + ↑u' * wsum A d (fun x => Q x (rowOf (s.arg 4).rows i Y ∘ e)) (y ∘ e))) (s.arg 4).rows
  have c0 := mul_nonneg u.cast_nonneg (sum_nonneg (s := range (J.h + J.k)) fun r _ => (q1 Y).1 (rowOf (s.arg 4).rows r Z ∘ e))
  --> c0 : 0 ≤ ↑u * ∑ i ∈ range (J.h + J.k), (fun z => ∑ r ∈ range (J.h + J.k), Q z (rowOf (s.arg 4).rows r Y ∘ e)) (rowOf (s.arg 4).rows i Z ∘ e)
  refine .mono (steps l sa ((q1 Y).mul u'.cast_nonneg) c0 a d (k2 Y Z (by simp)) le_rfl ?_) fun x _ i => ⟨i, ?_⟩
  swap
  --> x : ℕ → ℤ;  x✝ : J.Inv (J.time (b + 1 + a + 1)) x
  --> i : (True ∧ J.out (b + 1) x = Y) ∧ J.out (b + 1 + a + 1) x = Z
  --> ⊢ … ≤ ↑u * ∑ i ∈ range (J.h + J.k), (fun z => ∑ r ∈ range (J.h + J.k), Q z (rowOf (s.arg 4).rows r Y ∘ e)) (rowOf (s.arg 4).rows i Z ∘ e) + J.total (b + 1 + a + 1) x (fun y => wsum A d (fun x => ↑u' * ∑ r ∈ range (J.h + J.k), Q x (rowOf (s.arg 4).rows r Y ∘ e)) (y ∘ e)) (s.arg 4).rows
  · simp only [eg, total, i.2, zero_add, sum_add_distrib, ← mul_sum, sum_comm (s := univ), le_rfl]
  --> ⊢ G.Good … (b + 1 + a + d + 1) fun x => ↑u * ∑ i ∈ range (J.h + J.k), (fun z => ∑ r ∈ range (J.h + J.k), Q z (rowOf (s.arg 4).rows r Y ∘ e)) (rowOf (s.arg 4).rows i Z ∘ e) + J.total (b + 1 + a + d + 1) x (fun y => ↑u' * ∑ r ∈ range (J.h + J.k), Q (y ∘ e) (rowOf (s.arg 4).rows r Y ∘ e)) (s.arg 4).rows
  refine .mono (last (w := u') ?_ far (k2 Y Z (by omega)) c0) fun x j i => ⟨i, add_le_add le_rfl ?_⟩
  swap
  --> x : ℕ → ℤ;  j : J.Inv (J.time (b + 1 + a + d + 1)) x
  --> i : (True ∧ J.out (b + 1) x = Y) ∧ J.out (b + 1 + a + 1) x = Z
  --> ⊢ … ≤ ↑u' * ∑ r ∈ range (J.h + J.k), squares (s.arg 4).cols (∑ i ∈ range (s.arg 4).rows, J.out (b + 1 + a + d + 1) x (r * (s.arg 4).rows + i) • (s.arg 4).row (J.par (b + 1 + a + d + 1) x) i)
  · rw [total, ← mul_sum, ← i.1.2]
    --> ⊢ ↑u' * ∑ i ∈ range (J.h + J.k), ∑ r ∈ range (J.h + J.k), Q (rowOf (s.arg 4).rows i (J.out (b + 1 + a + d + 1) x) ∘ e) (rowOf (s.arg 4).rows r (J.out (b + 1) x) ∘ e) ≤ …
    exact pair (t 0 two_pos) j _ _
  --> ⊢ G.Good … (b + 1 + a + d + 1 + 1) fun x => … + ↑u' * squares ((J.h + J.k) * (s.arg 4).cols) (J.out (b + 1 + a + d + 1 + 1) x)
  refine .cases (J.out (b + 1 + a + d + 2)) fun O => .mono (last (w := u) ⟨N.ge, fun x _ i => ?_⟩ near (far.known (k2 Y Z (by omega)) O)
    (((IsQ.squares ((J.h + J.k) * (s.arg 4).cols)).mul u'.cast_nonneg).1 O)) fun x j i => ⟨i, ?_⟩
  --> O : ℕ → ℝ;  x : ℕ → ℤ;  x✝ : J.Inv (J.time (b + 1 + a + d + 1 + 1 + 1)) x
  --> i : ((True ∧ J.out (b + 1) x = Y) ∧ J.out (b + 1 + a + 1) x = Z) ∧ J.out (b + 1 + a + d + 1 + 1) x = O
  --> ⊢ J.ex (J.time (b + 1 + a + d + 1 + 1 + 1)) (J.time G.N) (fun y => ((G.c + max (G.F y) 0) ^ (G.n + 1))⁻¹) x ≤ ((G.c + max ((fun x => (fun x => ↑u' * squares ((J.h + J.k) * (s.arg 4).cols) x) O + ↑u * squares ((J.h + J.k) * (s.arg 4).cols) (J.out (b + 1 + a + d + 1 + 1 + 1) x)) x) 0) ^ (G.n + 1))⁻¹ + (↑G.N - ↑(b + 1 + a + d + 1 + 1 + 1)) * J.floor * (G.c ^ (G.n + 1))⁻¹
  · rw [N, ex_self, F, sub_self, zero_mul, zero_mul, add_zero, i.2]
  --> O : ℕ → ℝ;  x : ℕ → ℤ;  j : J.Inv (J.time (b + 1 + a + d + 1 + 1)) x
  --> i : ((True ∧ J.out (b + 1) x = Y) ∧ J.out (b + 1 + a + 1) x = Z) ∧ J.out (b + 1 + a + d + 2) x = O
  --> ⊢ … ≤ (fun x => ↑u' * squares ((J.h + J.k) * (s.arg 4).cols) x) O + ↑u * ∑ r ∈ range (J.h + J.k), squares (s.arg 4).cols (∑ i ∈ range (s.arg 4).rows, J.out (b + 1 + a + 1) x (r * (s.arg 4).rows + i) • (s.arg 4).row (J.par (b + 1 + a + d + 1 + 1) x) i)
  · obtain ⟨⟨⟨-, rfl⟩, rfl⟩, rfl⟩ := i
    --> c0 : 0 ≤ ↑u * ∑ i ∈ range (J.h + J.k), (fun z => ∑ r ∈ range (J.h + J.k), Q z (rowOf (s.arg 4).rows r (J.out (b + 1) x) ∘ e)) (rowOf (s.arg 4).rows i (J.out (b + 1 + a + 1) x) ∘ e)
    --> ⊢ ↑u * ∑ i ∈ range (J.h + J.k), (fun z => ∑ r ∈ range (J.h + J.k), Q z (rowOf (s.arg 4).rows r (J.out (b + 1) x) ∘ e)) (rowOf (s.arg 4).rows i (J.out (b + 1 + a + 1) x) ∘ e) + … ≤ … (J.out (b + 1 + a + d + 2) x) + …
    exact (add_comm ..).trans_le (add_le_add le_rfl (pair (t 1 one_lt_two) j _ _))

theorem Goal.Good.chance {G : J.Goal} (g : G.Good (fun _ => True) 0 fun _ => X) (i : J.Inv (J.time 0) x) (B0 : 0 ≤ B) (X0 : 0 < X) :
    J.chance G.N x G.F B ≤ (G.c + B) ^ (G.n + 1) * ((X ^ (G.n + 1))⁻¹ + G.N * J.floor * (G.c ^ (G.n + 1))⁻¹) := by
  have := G.c0
  --> this : 0 < G.c
  have g := g.2 x i trivial
  --> g : J.ex (J.time 0) (J.time G.N) (fun y => ((G.c + max (G.F y) 0) ^ (G.n + 1))⁻¹) x ≤ ((G.c + max ((fun x => X) x) 0) ^ (G.n + 1))⁻¹ + (↑G.N - ↑0) * J.floor * (G.c ^ (G.n + 1))⁻¹
  grw [max_eq_left X0.le, Nat.cast_zero, sub_zero, ← le_add_of_nonneg_left (a := X) this.le] at g
  --> g : … ≤ (X ^ (G.n + 1))⁻¹ + ↑G.N * J.floor * (G.c ^ (G.n + 1))⁻¹
  grw [← g]
  --> ⊢ J.chance G.N x G.F B ≤ (G.c + B) ^ (G.n + 1) * J.ex (J.time 0) (J.time G.N) (fun y => ((G.c + max (G.F y) 0) ^ (G.n + 1))⁻¹) x
  exact markov i _ fun y => ⟨by positivity, fun h => by grw [max_le h B0, mul_inv_cancel₀ (by positivity)]⟩

end Job

end
end R

end

section -- R.Stages




/-! The layout of a noisy test makes it a sequence of stages. -/
namespace R
open Finset Numerics Function
noncomputable section

variable {j s a base m n t st e amp src : ℕ} {x y : ℕ → ℤ}

def reader (s a : ℕ) : Reader := fun x m => (area s a x m : ℤ)

theorem reader_known (h : before s a n = 0) : Known (32 * n) (reader s a) := fun x y e => by
  --> ⊢ reader s a x = reader s a y
  unfold reader area
  --> ⊢ (fun m => ↑(cut (32 * areaSize a) (fun m => x (areaLane s a m)) m)) = fun m => ↑(cut (32 * areaSize a) (fun m => y (areaLane s a m)) m)
  rw [cut_eq.2 fun m _ => cut_eq.1 e (areaLane s a m) ?_]
  --> m : ℕ;  x✝ : m < 32 * areaSize a  ⊢ areaLane s a m < 32 * n
  have := checked h (m / 32)
  --> this : m / 32 < areaSize a → areaBlock s a (m / 32) < n
  unfold areaLane; /-> ⊢ 32 * areaBlock s a (m / 32) + m % 32 < 32 * n -/ omega

theorem reader_zero (h : areaSize a = 0) : reader s a = 0 := by ext; /-> x✝¹ : ℕ → ℤ  ⊢ reader s a x✝¹ x✝ = 0 x✝¹ x✝ -/ simp [reader, area, h]

theorem addr_div : addr s base m / 32 = base + s * (m / 32) := by unfold addr; /-> ⊢ (32 * (base + s * (m / 32)) + m % 32) / 32 = base + s * (m / 32) -/ omega
theorem addr_mod : addr s base m % 32 = m % 32 := by unfold addr; /-> ⊢ (32 * (base + s * (m / 32)) + m % 32) % 32 = m % 32 -/ omega
theorem addr_add : addr s base (32 * a + m) = addr s (base + s * a) m := by simp [addr, Nat.mul_add_div, mul_add, add_assoc]

theorem addr_mono (h : 0 < s) (base) : StrictMono (addr s base) := strictMono_nat_of_lt_succ fun m => by
  --> ⊢ addr s base m < addr s base (m + 1)
  obtain e | e : (m + 1) / 32 = m / 32 ∨ (m + 1) / 32 = m / 32 + 1 := by omega
  all_goals simp only [addr, e, mul_add]; omega

/-- The circuit that computes lane `m` of a row, and the lane in it. -/
def callAt (n m : ℕ) : ℕ × ℕ := if h : opOf n = 18 then
  if m < 32 * advance (fst n) + cols (fst n) then callAt (fst n) m else callAt (snd n) (m - 32 * advance (fst n)) else (nameOf n, m)
termination_by n
decreasing_by exacts [(op_ne (by omega)).2.1, (op_ne (by omega)).2.2]

def ruleAt (n : ℕ) (π : ℕ → ℝ) (m : ℕ) (v : ℕ → ℝ) : ℝ := (circuit (callAt n m).1).rule π (callAt n m).2 fun k => v (m - (callAt n m).2 + k)

def Placed (j s a l m : ℕ) (c : ℕ × ℕ) : Prop :=
  recCircuit (recOf j s l) = c.1 ∧ localOf j s l = c.2 ∧ recFrom (recOf j s l) = a ∧ c.1 ≠ 0 ∧ ∃ o, m = 32 * o + c.2

structure Chain (n j s a base : ℕ) : Prop where
  size : rows n % 32 = 0 ∧ cols n % 32 = 0 ∧ rows n ≤ 32 * advance n + cols n
  placed : ∀ m < 32 * advance n + cols n, rows n ≤ m → Placed j s a (addr s base m) m (callAt n m)
  val (π v) : (∀ m < 32 * advance n + cols n, rows n ≤ m → v m = ruleAt n π m v) →
    ∀ m < cols n, v (32 * advance n + m) = ∑ i ∈ range (rows n), v i * (raw n).val (fun _ => π) i m

theorem chain_spec (h : chain n j s a base = 0) : Chain n j s a base := by
  induction n using Nat.strong_induction_on generalizing base with | _ n ih
  --> ih : ∀ m < n, ∀ {base : ℕ}, chain m j s a base = 0 → Chain m j s a base
  rw [chain] at h
  --> h : (if n = 0 then 1 else if opOf n = 17 then call n (nameOf n) (rows n) j s a base else if opOf n = 18 ∧ cols (fst n) = rows (snd n) then chain (n - 1 - toFst n) j s a base + chain (n - 1 - toSnd n) j s a (base + s * advance (fst n)) else 1) = 0
  split_ifs at h with n0 o k
  --> n0 : ¬n = 0;  o : opOf n = 17;  h : call n (nameOf n) (rows n) j s a base = 0
  · obtain ⟨r, c, le, c0, var, pars, p⟩ := checked h
    --> r : rows n % 32 = 0;  c : cols n % 32 = 0;  le : max (rows n) (cols n) ≤ 32 * circuitBlocks (nameOf n)
    --> c0 : nameOf n ≠ 0;  var : opOf (snd n) = 16;  pars : 32 * circuitPars (nameOf n) ≤ cols (snd n)
    --> p : ∀ i < circuitBlocks (nameOf n), 32 * i < rows n ∨ placed j s (base + s * i) (nameOf n) i a = 0
    have ad : advance n = circuitBlocks (nameOf n) - cols n / 32 := by rw [advance]; /-> ⊢ (if n = 0 then 0 else if opOf n = 17 then … else if opOf n = 18 then advance (n - 1 - toFst n) + advance (n - 1 - toSnd n) else 0) = circuitBlocks (nameOf n) - cols n / 32 -/ simp [n0, o]
    have ca (m) : callAt n m = (nameOf n, m) := by rw [callAt]; /-> ⊢ (if h : opOf n = 18 then if m < 32 * advance (fst n) + cols (fst n) then callAt (fst n) m else callAt (snd n) (m - 32 * advance (fst n)) else (nameOf n, m)) = (nameOf n, m) -/ simp [o]
    refine ⟨by omega, fun m _ _ => ?_, fun π v e m hm => ?_⟩
    --> m : ℕ;  x✝¹ : m < 32 * advance n + cols n;  x✝ : rows n ≤ m
    --> ⊢ Placed j s a (addr s base m) m (callAt n m)
    · have := placed_eq.1 ((p (m / 32) (by omega)).resolve_left (by omega))
      --> this : recCircuit (recordAt j s (base + s * (m / 32))) = nameOf n ∧ localAt j s (base + s * (m / 32)) = m / 32 ∧ (if nameOf n = 0 then recordAt j s (base + s * (m / 32)) else recFrom (recordAt j s (base + s * (m / 32)))) = a
      rw [if_neg c0] at this
      --> this : recCircuit (recordAt j s (base + s * (m / 32))) = nameOf n ∧ localAt j s (base + s * (m / 32)) = m / 32 ∧ recFrom (recordAt j s (base + s * (m / 32))) = a
      simp [Placed, ca, recOf, localOf, addr_div, addr_mod, this, c0, Nat.div_add_mod]
    --> π v : ℕ → ℝ;  e : ∀ m < 32 * advance n + cols n, rows n ≤ m → v m = ruleAt n π m v;  m : ℕ
    --> hm : m < cols n
    --> ⊢ v (32 * advance n + m) = ∑ i ∈ range (rows n), v i * Raw.val (fun x => π) (raw n) i m
    · simp only [raw_val (n := n) (by omega), o, ad, show cols n / 32 = ceil32 (cols n) by unfold ceil32; /-> ⊢ cols n / 32 = (cols n + 31) / 32 -/ omega]
      refine (circuit _).output (le_of_max_le_right le) hm fun i (hi : i < 32 * circuitBlocks _) => ?_
      --> i : ℕ;  hi : i < 32 * circuitBlocks (nameOf n)
      --> ⊢ v i = if i < 32 * ceil32 (rows n) then cut (rows n) v i else (circuit (nameOf n)).rule (cut (cols (snd n)) (Raw.val (fun x => π) (raw (snd n)) 0)) i (cut i v)
      unfold ceil32
      --> ⊢ v i = if i < 32 * ((rows n + 31) / 32) then cut (rows n) v i else …
      split
      --> h✝ : i < 32 * ((rows n + 31) / 32)  ⊢ v i = cut (rows n) v i
      · rw [cut_lt (by omega)]
      --> h✝ : ¬i < 32 * ((rows n + 31) / 32)
      --> ⊢ v i = (circuit (nameOf n)).rule (cut (cols (snd n)) (Raw.val (fun x => π) (raw (snd n)) 0)) i (cut i v)
      rw [e i (by omega) (by omega), ruleAt, ca]
      --> ⊢ ((circuit (nameOf n, i).1).rule π (nameOf n, i).2 fun k => v (i - (nameOf n, i).2 + k)) = …
      exact Circuit.rule_congr _ (fun m h => by simp [cut_lt (h.trans_le pars), raw_val, var, leafEntry, leafFactor]) (by simp +contextual [cut])
  --> n0 : ¬n = 0;  o : ¬opOf n = 17;  k : opOf n = 18 ∧ cols (fst n) = rows (snd n)
  --> h : chain (n - 1 - toFst n) j s a base + chain (n - 1 - toSnd n) j s a (base + s * advance (fst n)) = 0
  obtain ⟨A, B⟩ := Nat.add_eq_zero_iff.1 h
  --> A : chain (n - 1 - toFst n) j s a base = 0
  --> B : chain (n - 1 - toSnd n) j s a (base + s * advance (fst n)) = 0
  obtain ⟨_, pa, va⟩ := ih (fst n) (op_ne (by omega)).2.1 A
  --> size✝ : rows (fst n) % 32 = 0 ∧ cols (fst n) % 32 = 0 ∧ rows (fst n) ≤ 32 * advance (fst n) + cols (fst n)
  --> pa : ∀ m < 32 * advance (fst n) + cols (fst n), rows (fst n) ≤ m → Placed j s a (addr s base m) m (callAt (fst n) m)
  --> va : ∀ (π v : ℕ → ℝ), (∀ m < 32 * advance (fst n) + cols (fst n), rows (fst n) ≤ m → v m = ruleAt (fst n) π m v) → ∀ m < cols (fst n), v (32 * advance (fst n) + m) = ∑ i ∈ range (rows (fst n)), v i * Raw.val (fun x => π) (raw (fst n)) i m
  obtain ⟨_, pb, vb⟩ := ih (snd n) (op_ne (by omega)).2.2 B
  --> size✝ : rows (snd n) % 32 = 0 ∧ cols (snd n) % 32 = 0 ∧ rows (snd n) ≤ 32 * advance (snd n) + cols (snd n)
  --> pb : ∀ m < 32 * advance (snd n) + cols (snd n), rows (snd n) ≤ m → Placed j s a (addr s (base + s * advance (fst n)) m) m (callAt (snd n) m)
  --> vb : ∀ (π v : ℕ → ℝ), (∀ m < 32 * advance (snd n) + cols (snd n), rows (snd n) ≤ m → v m = ruleAt (snd n) π m v) → ∀ m < cols (snd n), v (32 * advance (snd n) + m) = ∑ i ∈ range (rows (snd n)), v i * Raw.val (fun x => π) (raw (snd n)) i m
  have ad : advance n = advance (fst n) + advance (snd n) := by rw [advance]; /-> ⊢ (if n = 0 then 0 else if opOf n = 17 then circuitBlocks (nameOf n) - cols n / 32 else if opOf n = 18 then advance (n - 1 - toFst n) + advance (n - 1 - toSnd n) else 0) = advance (fst n) + advance (snd n) -/ simp [n0, k]
  have sh : rows n = rows (fst n) ∧ cols n = cols (snd n) := by simpa [k] using shape_eq (n := n)
  have ca (m) := (callAt.eq_1 n m).trans (dif_pos k.1)
  --> ca : ∀ (m : ℕ), callAt n m = if m < 32 * advance (fst n) + cols (fst n) then callAt (fst n) m else callAt (snd n) (m - 32 * advance (fst n))
  refine ⟨by omega, fun m _ _ => ?_, fun π v e m hm => ?_⟩
  --> m : ℕ;  x✝¹ : m < 32 * advance n + cols n;  x✝ : rows n ≤ m
  --> ⊢ Placed j s a (addr s base m) m (callAt n m)
  · rw [ca]
    --> ⊢ Placed j s a (addr s base m) m (if m < 32 * advance (fst n) + cols (fst n) then callAt (fst n) m else callAt (snd n) (m - 32 * advance (fst n)))
    split
    --> h✝ : m < 32 * advance (fst n) + cols (fst n)  ⊢ Placed j s a (addr s base m) m (callAt (fst n) m)
    · exact pa m ‹_› (by omega)
    --> h✝ : ¬m < 32 * advance (fst n) + cols (fst n)
    --> ⊢ Placed j s a (addr s base m) m (callAt (snd n) (m - 32 * advance (fst n)))
    obtain ⟨m, rfl⟩ := (show 32 * advance (fst n) ≤ m by omega).dest
    --> x✝¹ : 32 * advance (fst n) + m < 32 * advance n + cols n;  x✝ : rows n ≤ 32 * advance (fst n) + m
    --> h✝ : ¬32 * advance (fst n) + m < 32 * advance (fst n) + cols (fst n)
    --> ⊢ Placed j s a (addr s base (32 * advance (fst n) + m)) (32 * advance (fst n) + m) (callAt (snd n) (32 * advance (fst n) + m - 32 * advance (fst n)))
    obtain ⟨a, b, c, d, o, e⟩ := pb m (by omega) (by omega)
    --> ih : ∀ m < n, ∀ {base : ℕ}, chain m j s a✝ base = 0 → Chain m j s a✝ base
    --> h : chain (n - 1 - toFst n) j s a✝ base + chain (n - 1 - toSnd n) j s a✝ (base + s * advance (fst n)) = 0
    --> A : chain (n - 1 - toFst n) j s a✝ base = 0
    --> B : chain (n - 1 - toSnd n) j s a✝ (base + s * advance (fst n)) = 0
    --> pa : ∀ m < 32 * advance (fst n) + cols (fst n), rows (fst n) ≤ m → Placed j s a✝ (addr s base m) m (callAt (fst n) m)
    --> pb : ∀ m < 32 * advance (snd n) + cols (snd n), rows (snd n) ≤ m → Placed j s a✝ … m (callAt (snd n) m)
    --> a : recCircuit (recOf j s (addr s (base + s * advance (fst n)) m)) = (callAt (snd n) m).1
    --> b : localOf j s (addr s (base + s * advance (fst n)) m) = (callAt (snd n) m).2
    --> c : recFrom (recOf j s (addr s (base + s * advance (fst n)) m)) = a✝;  d : (callAt (snd n) m).1 ≠ 0
    --> o : ℕ;  e : m = 32 * o + (callAt (snd n) m).2  ⊢ Placed j s a✝ … (32 * advance (fst n) + m) …
    rw [addr_add, Nat.add_sub_cancel_left]
    --> ⊢ Placed j s a✝ (addr s (base + s * advance (fst n)) m) (32 * advance (fst n) + m) (callAt (snd n) m)
    exact ⟨a, b, c, d, advance (fst n) + o, by omega⟩
  --> π v : ℕ → ℝ;  e : ∀ m < 32 * advance n + cols n, rows n ≤ m → v m = ruleAt n π m v;  m : ℕ
  --> hm : m < cols n
  --> ⊢ v (32 * advance n + m) = ∑ i ∈ range (rows n), v i * Raw.val (fun x => π) (raw n) i m
  rw [ad, mul_add, add_assoc, vb π (fun m => v (_ + m)) (fun m _ _ => ?_) m (by omega), ← k.2,
    sum_congr rfl fun i h => by rw [va π v (fun m h _ => by simp only [e m (by omega) (by omega), ruleAt, ca, if_pos h]) i (mem_range.1 h)]]
  --> ⊢ ∑ i ∈ range (cols (fst n)), (∑ i_1 ∈ range (rows (fst n)), v i_1 * Raw.val (fun x => π) (raw (fst n)) i_1 i) * Raw.val (fun x => π) (raw (snd n)) i m = …
  · simp [raw_val (n := n), k.1, sh, sum_mul, mul_sum, mul_assoc]
    --> ⊢ ∑ x ∈ range (cols (fst n)), ∑ x_1 ∈ range (rows (fst n)), v x_1 * (Raw.val (fun x => π) (raw (fst n)) x_1 x * Raw.val (fun x => π) (raw (snd n)) x m) = ∑ x ∈ range (rows (fst n)), ∑ i ∈ range (cols (fst n)), v x * (Raw.val (fun x => π) (raw (fst n)) x i * …)
    exact sum_comm
  --> hm : m✝ < cols n;  x✝¹ : m < 32 * advance (snd n) + cols (snd n);  x✝ : rows (snd n) ≤ m
  --> ⊢ v (32 * advance (fst n) + m) = ruleAt (snd n) π m fun m => v (32 * advance (fst n) + m)
  · obtain ⟨-, -, -, -, o, _⟩ := pb m ‹_› ‹_›
    --> o : ℕ;  h✝ : m = 32 * o + (callAt (snd n) m).2
    rw [e _ (by omega) (by omega), ruleAt, ca, if_neg (by omega), Nat.add_sub_cancel_left, ruleAt]
    --> ⊢ ((circuit (callAt (snd n) m).1).rule π (callAt (snd n) m).2 fun k => v (32 * advance (fst n) + m - (callAt (snd n) m).2 + k)) = (circuit (callAt (snd n) m).1).rule π (callAt (snd n) m).2 fun k => v (32 * advance (fst n) + (m - (callAt (snd n) m).2 + k))
    congr! 3; /-> ⊢ 32 * advance (fst n) + m - (callAt (snd n) m).2 + x✝ = 32 * advance (fst n) + (m - (callAt (snd n) m).2 + x✝) -/ omega

def strength (e m : ℕ) : ℝ := if (circuit (callAt e m).1).div (callAt e m).2 = 1 then 0 else 1

/-- The output of a row, if there is no more noise after its first `m` lanes. -/
def future (e : ℕ) (π : ℕ → ℝ) (m : ℕ) (v : ℕ → ℝ) : ℕ → ℝ := cut (cols e) fun i => solve (ruleAt e π) (max m (rows e)) v (32 * advance e + i)

def rounding (e : ℕ) (π : ℕ → ℝ) (Q : (ℕ → ℝ) → ℝ) : ℝ :=
  ∑ m ∈ Ico (rows e) (32 * advance e + cols e), strength e m * Q (future e π (m + 1) (Pi.single m 1))

theorem Placed.congr {l π v w} (p : Placed j s a l m (callAt e m)) (h : ∀ i < m, v i = w i) : ruleAt e π m v = ruleAt e π m w :=
  Circuit.rule_congr _ (fun _ _ => rfl) fun _ _ => h _ (by obtain ⟨o, _⟩ := p.2.2.2.2; /-> o : ℕ;  h✝ : m = 32 * o + (callAt e m).2  ⊢ m - (callAt e m).2 + x✝¹ < m -/ omega)

theorem Chain.future (C : Chain e j s a base) (h : m ≤ rows e) (π v) : future e π m v = ∑ i ∈ range (rows e), v i • (raw e).row π i := by
  ext k
  --> k : ℕ  ⊢ R.future e π m v k = (∑ i ∈ range (rows e), v i • (raw e).row π i) k
  simp only [R.future, max_eq_right h, Finset.sum_apply, Pi.smul_apply, Raw.row, cut, raw_cols]
  --> ⊢ (if k < cols e then solve (ruleAt e π) (rows e) v (32 * advance e + k) else 0) = ∑ c ∈ range (rows e), v c • if k < cols e then Raw.val (fun x => π) (raw e) c k else 0
  split
  swap; /-> h✝ : ¬k < cols e  ⊢ 0 = ∑ x ∈ range (rows e), v x • 0 -/ simp
  --> h✝ : k < cols e  ⊢ … = ∑ x ∈ range (rows e), v x • Raw.val (fun x => π) (raw e) x k
  refine (C.val π _ (fun m a b => ?_) k ‹_›).trans (sum_congr rfl fun i h => ?_) <;> rw [solve_eq]
  --> C : Chain e j s a✝ base;  h : m✝ ≤ rows e;  a : m < 32 * advance e + cols e;  b : rows e ≤ m
  --> ⊢ (if m < rows e then v m else ruleAt e π m (cut m (solve (ruleAt e π) (rows e) v))) = ruleAt e π m (solve (ruleAt e π) (rows e) v)
  · exact (if_neg b.not_gt).trans ((C.placed m a b).congr fun _ => cut_lt)
  --> i : ℕ;  h : i ∈ range (rows e)
  --> ⊢ (if i < rows e then v i else ruleAt e π i (cut i (solve (ruleAt e π) (rows e) v))) * Raw.val (fun x => π) (raw e) i k = v i • Raw.val (fun x => π) (raw e) i k
  · rw [if_pos (mem_range.1 h)]; /-> ⊢ v i * Raw.val (fun x => π) (raw e) i k = v i • Raw.val (fun x => π) (raw e) i k -/ rfl

theorem Placed.spreads {π v} (N : IsNoise (2 ^ 24) noise) (p : Placed j s a (addr s base m) m (callAt e m)) (s0 : 0 < s)
    (hπ : reader s a (cut (32 * (base + s * (m / 32))) y) = π) (hv : ∀ i < m, v i = (y (addr s base i) : ℝ)) : let l := addr s base m
    Spreads ((process j s).N l) ((process j s).f l (cut l y) · - ruleAt e π m v) (strength e m) := by
  obtain ⟨c, l, rfl, c0, o, h⟩ := p
  --> c : recCircuit (recOf j s (addr s base m)) = (callAt e m).1
  --> l : localOf j s (addr s base m) = (callAt e m).2
  --> hπ : reader s (recFrom (recOf j s (addr s base m))) (cut (32 * (base + s * (m / 32))) y) = π
  --> c0 : (callAt e m).1 ≠ 0;  o : ℕ;  h : m = 32 * o + (callAt e m).2
  have : ruleAt e π m v = totalOf j s (addr s base m) (cut (32 * (addr s base m / 32)) y) / (circuit (callAt e m).1).div (callAt e m).2 := by
    simp only [totalOf, circuitOf, c, l]
    --> ⊢ ruleAt e π m v = ↑((circuit (callAt e m).1).total (area s (recFrom (recOf j s (addr s base m))) (cut (32 * (addr s base m / 32)) y)) (callAt e m).2 (cut (32 * (addr s base m / 32)) y ∘ addr s (addr s base m / 32 - s * localAt j s (addr s base m / 32)))) / …
    refine congrArg (· / _) (Circuit.map_total _ (Int.castRingHom ℝ) (fun k _ => addr_div ▸ congrFun hπ k) fun k _ => ?_).symm
    --> k : ℕ;  x✝ : k < 32 * ((callAt e m).2 / 32)  ⊢ (Int.castRingHom ℝ) (… k) = v (m - (callAt e m).2 + k)
    rw [localOf, addr_mod] at l
    --> l : 32 * localAt j s (addr s base m / 32) + m % 32 = (callAt e m).2
    generalize localAt .. = i at *
    --> i : ℕ;  l : 32 * i + m % 32 = (callAt e m).2
    --> ⊢ (Int.castRingHom ℝ) ((cut (32 * (addr s base m / 32)) y ∘ addr s (addr s base m / 32 - s * i)) k) = v (m - (callAt e m).2 + k)
    have := Nat.mul_lt_mul_of_pos_left (show k / 32 < i by omega) s0
    --> this : s * (k / 32) < s * i
    rw [hv _ (by omega), Nat.sub_eq_of_eq_add h, addr_add, addr_div, show m / 32 = o + i by omega, mul_add s, ← add_assoc, Nat.add_sub_cancel]
    --> ⊢ (Int.castRingHom ℝ) ((cut (32 * (base + s * o + s * i)) y ∘ addr s (base + s * o)) k) = ↑(y (addr s (base + s * o) k))
    exact congrArg _ (cut_lt (by unfold addr; /-> ⊢ 32 * (base + s * o + s * (k / 32)) + k % 32 < 32 * (base + s * o + s * i) -/ omega))
  simp only [this, process, c, if_neg c0, divOf, circuitOf, l, cut_cut (Nat.mul_div_le ..), noisy, strength]
  split
  --> h✝ : (circuit (callAt e m).1).div (callAt e m).2 = 1
  --> ⊢ Spreads ((circuit (callAt e m).1).div (callAt e m).2 * 2 ^ 24) (fun x => ↑(totalOf j s (addr s base m) (cut (32 * (addr s base m / 32)) y)) - ↑(totalOf j s (addr s base m) (cut (32 * (addr s base m / 32)) y)) / ↑((circuit (callAt e m).1).div (callAt e m).2)) 0
  · simpa only [‹_ = 1›, Nat.cast_one, div_one, sub_self] using .zero
  --> h✝ : ¬(circuit (callAt e m).1).div (callAt e m).2 = 1
  --> ⊢ Spreads ((circuit (callAt e m).1).div (callAt e m).2 * 2 ^ 24) (fun x => ↑((totalOf j s (addr s base m) (cut (32 * (addr s base m / 32)) y) + ↑(x / 2 ^ 24)) / ↑((circuit (callAt e m).1).div (callAt e m).2) + (↑(noise (x % 2 ^ 24)) - 64)) - ↑(totalOf j s (addr s base m) (cut (32 * (addr s base m / 32)) y)) / ↑((circuit (callAt e m).1).div (callAt e m).2)) 1
  · simp only [Int.cast_add, Int.cast_sub, Int.cast_natCast, Int.cast_ofNat, add_sub_right_comm]
    --> ⊢ Spreads … (fun x => ↑(… / …) - … + (↑(noise (x % 2 ^ 24)) - 64)) 1
    exact N.spreads (divisor_pos _) _

def timeOf (t st : ℕ) : ℕ := 32 * stageTime t (min st (stageCount t))

structure Noisy (t : ℕ) : Prop where
  noise : IsNoise (2 ^ 24) noise
  threads : 0 < threads t ∧ threads t < 8
  mono : ∀ st < stageCount t, stageTime t st ≤ stageTime t (st + 1)

namespace Noisy
variable (T : Noisy t)

def job : Job where
  toProcess := process (layoutOf t) (Numerics.threads t)
  h := exactRows t
  k := randomRows t
  time := timeOf t
  amp st := recY (stageSource t st)
  inp st := reader (Numerics.threads t) (recFrom (stageSource t st))
  par st := reader (Numerics.threads t) (stagePar t st)
  out st := reader (Numerics.threads t) (stageOut t st)
  mono := monotone_nat_of_le_succ fun st => by have := T.mono st; /-> this : st < stageCount t → stageTime t st ≤ stageTime t (st + 1)  ⊢ timeOf t st ≤ timeOf t (st + 1) -/ grind [timeOf]

theorem time_eq (h : st ≤ stageCount t) : T.job.time st = 32 * stageTime t st := by simp [job, timeOf, h]

theorem stage (h : stage t st e amp src = 0) : T.job.Stage st (raw e) (rounding e) ∧ T.job.amp st = amp ∧ T.job.inp st = T.job.out src := by
  obtain ⟨lt, K0, r0, fr, x0, am, rr, ro, sz, bo, bi, bp, ρ⟩ := checked h
  --> lt : st < stageCount t;  K0 : 0 < exactRows t + randomRows t;  r0 : 0 < rows e
  --> fr : recFrom (stageSource t st) = stageOut t src;  x0 : recX (stageSource t st) = 0
  --> am : recY (stageSource t st) = amp;  rr : recRows (stageSource t st) = exactRows t * (rows e / 32)
  --> ro : recOp (stageSource t st) = if amp = 0 then 0 else exactRows t * 33554432
  --> sz : areaSize (stageOut t (st + 1)) = (exactRows t + randomRows t) * (cols e / 32)
  --> bo : before (Numerics.threads t) (stageOut t (st + 1)) (stageTime t (st + 1)) = 0
  --> bi : before (Numerics.threads t) (stageOut t src) (stageTime t st) = 0
  --> bp : before (Numerics.threads t) (stagePar t st) (stageTime t st) = 0
  --> ρ : ∀ r < exactRows t + randomRows t, row t st e r = 0
  have C (r hr) := chain_spec (check_iff.1 (ρ r hr)).2
  --> C : ∀ r < exactRows t + randomRows t, Chain e (layoutOf t) (Numerics.threads t) (stagePar t st) (rowBase t st e r)
  choose lo hi dis inp out using fun r hr => checked (ρ r hr)
  --> lo : ∀ r < exactRows t + randomRows t, stageTime t st ≤ rowBase t st e r
  --> hi : ∀ r < exactRows t + randomRows t, rowBase t st e r + Numerics.threads t * (advance e + cols e / 32 - 1) < stageTime t (st + 1)
  --> dis : ∀ r < exactRows t + randomRows t, ∀ q < r, rowBase t st e q % Numerics.threads t ≠ rowBase t st e r % Numerics.threads t ∨ rowBase t st e q + Numerics.threads t * (advance e + cols e / 32 - 1) < rowBase t st e r
  --> inp : ∀ r < exactRows t + randomRows t, ∀ i < rows e / 32, placed (layoutOf t) (Numerics.threads t) (rowBase t st e r + Numerics.threads t * i) 0 (r * (rows e / 32) + i) (stageSource t st) = 0
  --> out : ∀ r < exactRows t + randomRows t, ∀ i < cols e / 32, areaBlock (Numerics.threads t) (stageOut t (st + 1)) (r * (cols e / 32) + i) = rowBase t st e r + Numerics.threads t * (advance e + i)
  obtain ⟨d1, d2, le⟩ := (C 0 K0).size
  --> d1 : rows e % 32 = 0;  d2 : cols e % 32 = 0;  le : rows e ≤ 32 * advance e + cols e
  have s0 := T.threads.1
  --> s0 : 0 < Numerics.threads t
  clear h ρ
  refine ⟨⟨T.time_eq lt ▸ reader_known bo, by rwa [raw_rows], fun x Q s τ q s1 τ0 w => ?_⟩, am, congrArg (reader _) fr⟩
  --> x : ℕ → ℤ;  Q : (ℕ → ℝ) → ℝ;  s τ : ℝ;  q : IsQ Q;  s1 : 0 < s;  τ0 : 0 ≤ τ
  --> w : 3 / 4 * (τ * T.job.width st (raw e) (rounding e) x Q T.job.h) ≤ s
  --> ⊢ T.job.ex (T.job.time st) (T.job.time (st + 1)) (fun y => ∏ r ∈ range (T.job.h + T.job.k), heat s (τ * Q (rowOf (raw e).cols r (T.job.out (st + 1) y)))) x ≤ ∏ r ∈ range (T.job.h + T.job.k), heat (s + 129 * (τ * T.job.width st (raw e) (rounding e) x Q r)) (τ * Q (T.job.centre st (raw e) x r))
  have fut (m h π v) := (C 0 K0).future (m := m) h π v
  --> fut : ∀ m ≤ rows e, ∀ (π v : ℕ → ℝ), future e π m v = ∑ i ∈ range (rows e), v i • (raw e).row π i
  have wid (r) : ∑ m ∈ range (32 * advance e + cols e), (if m < rows e then ((if r < exactRows t then 0 else amp : ℕ) : ℝ) ^ 2 else strength e m) *
      (τ * Q (future e (T.job.par st x) (m + 1) (Pi.single m 1))) = τ * T.job.width st (raw e) (rounding e) x Q r := by
    rw [Job.width, abs_of_nonneg (a := rounding ..) (sum_nonneg fun _ _ => mul_nonneg (ite_nonneg le_rfl zero_le_one) (q.1 _))]
    --> ⊢ … = τ * (rounding e (T.job.par st x) Q + if r < T.job.h then 0 else T.job.spread st (raw e) x Q)
    simp only [mul_left_comm _ τ, ← mul_sum]
    --> ⊢ τ * ∑ i ∈ range (32 * advance e + cols e), (if i < rows e then … else strength e i) * Q (future e (T.job.par st x) (i + 1) (Pi.single i 1)) = …
    rw [← sum_range_add_sum_Ico _ le, add_comm, sum_congr rfl fun m h => by rw [if_neg (mem_Ico.1 h).1.not_gt],
      sum_congr (s₁ := range _) rfl fun m h => by rw [if_pos (mem_range.1 h), fut _ (mem_range.1 h)]]
    --> ⊢ τ * (∑ m ∈ Ico (rows e) (32 * advance e + cols e), strength e m * Q (future e (T.job.par st x) (m + 1) (Pi.single m 1)) + ∑ m ∈ range (rows e), … * Q (∑ i ∈ range (rows e), Pi.single m 1 i • (raw e).row (T.job.par st x) i)) = …
    congr 2
    --> ⊢ ∑ m ∈ range (rows e), ↑(if r < exactRows t then 0 else amp) ^ 2 * Q (∑ i ∈ range (rows e), Pi.single m 1 i • (raw e).row (T.job.par st x) i) = if r < T.job.h then 0 else T.job.spread st (raw e) x Q
    by_cases h : r < exactRows t <;> simp +contextual [h, Job.spread, mul_sum, Pi.single_apply, job, am, -mem_range]
  have last {m} (h : m < 32 * advance e + cols e) := Nat.mul_le_mul_left (Numerics.threads t) (show m / 32 ≤ advance e + cols e / 32 - 1 by omega)
  --> last : ∀ {m : ℕ}, m < 32 * advance e + cols e → Numerics.threads t * (m / 32) ≤ Numerics.threads t * (advance e + cols e / 32 - 1)
  have := T.job.rows (x := x) (K := exactRows t + randomRows t) (n := 32 * advance e + cols e) (s := fun _ => s)
    (Q := fun m v => τ * Q (future e (T.job.par st x) m v))
    (u := fun r i => T.job.inp st x (r * rows e + i) + if r * rows e + i = 0 ∧ amp ≠ 0 then (exactRows t * 2 ^ 25 : ℝ) else 0)
    (w := fun r m => if m < rows e then ((if r < exactRows t then 0 else amp : ℕ) : ℝ) ^ 2 else strength e m) (T.job.mono st.le_succ)
    (fun m => (q.comp (cutL _ ∘ₗ .funLeft ℝ ℝ _ ∘ₗ solveL (fun _ => Circuit.ruleL _ _ _ ∘ₗ .funLeft ℝ ℝ _) _)).mul τ0)
    (fun r => addr_mono s0 (rowBase t st e r)) (fun r hr m hm => ?mem) (fun r hr m hm r' hr' m' hm' h => ?inj)
    (by unfold strength; intros; positivity) (fun r hr m hm y hy v hv => ?step) fun r => ⟨s1, ?small⟩
  · simp only [wid, fut 0 bot_le] at this
    refine le_of_eq_of_le (congrArg (T.job.ex _ _ · x) (funext fun y => prod_congr rfl fun r hr => ?_)) (this.trans_eq ?_)
    --> y : ℕ → ℤ;  r : ℕ;  hr : r ∈ range (T.job.h + T.job.k)
    --> ⊢ … = heat s (τ * Q (future e (T.job.par st x) (32 * advance e + cols e) fun i => if i < 32 * advance e + cols e then ↑(y (addr (Numerics.threads t) (rowBase t st e r) i)) else T.job.inp st x (r * rows e + i) + if r * rows e + i = 0 ∧ amp ≠ 0 then ↑(exactRows t) * 2 ^ 25 else 0))
    · rw [raw_cols]
      --> ⊢ heat s (τ * Q (rowOf (cols e) r (T.job.out (st + 1) y))) = …
      refine congrArg (fun v => heat s (τ * Q v)) (cut_eq.2 fun i hi => ?_)
      --> i : ℕ;  hi : i < cols e
      --> ⊢ T.job.out (st + 1) y (r * cols e + i) = solve (ruleAt e (T.job.par st x)) (max (32 * advance e + cols e) (rows e)) (fun i => …) (32 * advance e + i)
      obtain ⟨m, hm⟩ := Nat.dvd_of_mod_eq_zero d2
      --> m : ℕ;  hm : cols e = 32 * m
      replace out := out r (mem_range.1 hr) (i / 32)
      --> out : i / 32 < cols e / 32 → areaBlock (Numerics.threads t) (stageOut t (st + 1)) (r * (cols e / 32) + i / 32) = rowBase t st e r + Numerics.threads t * (advance e + i / 32)
      simp only [hm, Nat.mul_div_cancel_left _ (Nat.succ_pos 31)] at out sz hi ⊢
      --> out : i / 32 < m → areaBlock (Numerics.threads t) (stageOut t (st + 1)) (r * m + i / 32) = …
      --> sz : areaSize (stageOut t (st + 1)) = (exactRows t + randomRows t) * m;  hi : i < 32 * m
      --> ⊢ T.job.out (st + 1) y (r * (32 * m) + i) = solve (ruleAt e (T.job.par st x)) (max (32 * advance e + 32 * m) (rows e)) (fun i => if i < 32 * advance e + 32 * m then … else …) (32 * advance e + i)
      have : r * m + m ≤ (exactRows t + randomRows t) * m := Nat.succ_mul .. ▸ Nat.mul_le_mul_right m (mem_range.1 hr)
      rw [solve_eq, if_pos (by omega), if_pos (by omega), mul_left_comm]
      --> ⊢ T.job.out (st + 1) y (32 * (r * m) + i) = ↑(y (addr (Numerics.threads t) (rowBase t st e r) (32 * advance e + i)))
      simp only [job, reader, area]
      --> ⊢ ↑(cut (32 * areaSize (stageOut t (st + 1))) (fun m => y (areaLane (Numerics.threads t) (stageOut t (st + 1)) m)) (32 * (r * m) + i)) = …
      rw [cut_lt (by omega)]
      --> ⊢ ↑(y (areaLane (Numerics.threads t) (stageOut t (st + 1)) (32 * (r * m) + i))) = …
      simp [areaLane, addr, Nat.mul_add_div, out (by omega)]
    --> ⊢ ∏ x_1 ∈ range (exactRows t + randomRows t), heat (s + 129 * (τ * T.job.width st (raw e) (rounding e) x Q x_1)) (τ * Q (∑ i ∈ range (rows e), (T.job.inp st x (x_1 * rows e + i) + if x_1 * rows e + i = 0 ∧ amp ≠ 0 then ↑(exactRows t) * 2 ^ 25 else 0) • (raw e).row (T.job.par st x) i)) = …
    · simp only [Job.centre, raw_rows, ← am]; rfl
  --> r : ℕ;  hr : r < exactRows t + randomRows t;  m : ℕ;  hm : m < 32 * advance e + cols e
  --> ⊢ T.job.time st ≤ addr (Numerics.threads t) (rowBase t st e r) m ∧ addr (Numerics.threads t) (rowBase t st e r) m < T.job.time st.succ
  case mem =>
    have := lo r hr; have := hi r hr; have := last hm
    --> this✝¹ : stageTime t st ≤ rowBase t st e r
    --> this✝ : rowBase t st e r + Numerics.threads t * (advance e + cols e / 32 - 1) < stageTime t (st + 1)
    --> this : Numerics.threads t * (m / 32) ≤ Numerics.threads t * (advance e + cols e / 32 - 1)
    simp only [Nat.succ_eq_add_one]
    --> ⊢ … ∧ … < T.job.time (st + 1)
    rw [T.time_eq (st := st + 1) lt, T.time_eq lt.le, addr]; /-> ⊢ 32 * stageTime t st ≤ 32 * (rowBase t st e r + Numerics.threads t * (m / 32)) + m % 32 ∧ 32 * (rowBase t st e r + Numerics.threads t * (m / 32)) + m % 32 < 32 * stageTime t (st + 1) -/ omega
  --> r : ℕ;  hr : r < exactRows t + randomRows t;  m : ℕ;  hm : m < 32 * advance e + cols e;  r' : ℕ
  --> hr' : r' < exactRows t + randomRows t;  m' : ℕ;  hm' : m' < 32 * advance e + cols e
  --> h : addr (Numerics.threads t) (rowBase t st e r) m = addr (Numerics.threads t) (rowBase t st e r') m'
  --> ⊢ r = r'
  case inj =>
    replace h := congrArg (· / 32) h
    --> h : addr (Numerics.threads t) (rowBase t st e r) m / 32 = addr (Numerics.threads t) (rowBase t st e r') m' / 32
    have k := congrArg (· % Numerics.threads t) h
    --> k : addr (Numerics.threads t) (rowBase t st e r) m / 32 % Numerics.threads t = addr (Numerics.threads t) (rowBase t st e r') m' / 32 % Numerics.threads t
    simp only [addr_div, Nat.add_mul_mod_self_left] at h k
    --> h : rowBase t st e r + Numerics.threads t * (m / 32) = rowBase t st e r' + Numerics.threads t * (m' / 32)
    --> k : rowBase t st e r % Numerics.threads t = rowBase t st e r' % Numerics.threads t
    have := dis r hr r'; have := dis r' hr' r; have := last hm; have := last hm'
    --> this✝² : r' < r → rowBase t st e r' % Numerics.threads t ≠ rowBase t st e r % Numerics.threads t ∨ rowBase t st e r' + Numerics.threads t * (advance e + cols e / 32 - 1) < rowBase t st e r
    --> this✝¹ : r < r' → rowBase t st e r % Numerics.threads t ≠ rowBase t st e r' % Numerics.threads t ∨ rowBase t st e r + Numerics.threads t * (advance e + cols e / 32 - 1) < rowBase t st e r'
    --> this✝ : Numerics.threads t * (m / 32) ≤ Numerics.threads t * (advance e + cols e / 32 - 1)
    --> this : Numerics.threads t * (m' / 32) ≤ Numerics.threads t * (advance e + cols e / 32 - 1)
    omega
  case small =>
    --> r : ℕ
    --> ⊢ 3 / 4 * ∑ j ∈ range (32 * advance e + cols e), (if j < rows e then ↑(if r < exactRows t then 0 else amp) ^ 2 else strength e j) * (τ * Q (future e (T.job.par st x) (j + 1) (Pi.single j 1))) ≤ s
    have : 0 ≤ T.job.spread st (raw e) x Q := Job.spread_nonneg q
    grw [wid, ← w, Job.width, Job.width, if_neg (lt_irrefl _), ite_le_sup, max_eq_right this]
  --> r : ℕ;  hr : r < exactRows t + randomRows t;  m : ℕ;  hm : m < 32 * advance e + cols e;  y : ℕ → ℤ
  --> hy : cut (T.job.time st) y = cut (T.job.time st) x;  v : ℕ → ℝ
  --> hv : ∀ (i : ℕ), v i = if i < m then ↑(y (addr (Numerics.threads t) (rowBase t st e r) i)) else T.job.inp st x (r * rows e + i) + if r * rows e + i = 0 ∧ amp ≠ 0 then ↑(exactRows t) * 2 ^ 25 else 0
  --> ⊢ ∃ m_1, τ * Q (future e (T.job.par st x) m v) = τ * Q (future e (T.job.par st x) (m + 1) (update v m m_1)) ∧ Spreads (T.job.N (addr (Numerics.threads t) (rowBase t st e r) m)) (fun x => ↑(T.job.f (addr (Numerics.threads t) (rowBase t st e r) m) (cut (addr (Numerics.threads t) (rowBase t st e r) m) y) x) - m_1) (if m < rows e then ↑(if r < exactRows t then 0 else amp) ^ 2 else strength e m)
  have old {a} (b : before _ a _ = 0) := reader_known (s := Numerics.threads t) b _ _ ((cut_cut (Nat.mul_le_mul_left 32
    (Nat.le_add_right_of_le (k := Numerics.threads t * (m / 32)) (lo r hr)))).trans (T.time_eq lt.le ▸ hy))
  --> old : ∀ {a : ℕ}, before (Numerics.threads t) a (stageTime t st) = 0 → reader (Numerics.threads t) a (cut (32 * (rowBase t st e r + Numerics.threads t * (m / 32))) y) = reader (Numerics.threads t) a x
  obtain c | c := le_or_gt (rows e) m
  --> c : rows e ≤ m
  · have p := (C r hr).placed m hm c
    --> p : Placed (layoutOf t) (Numerics.threads t) (stagePar t st) (addr (Numerics.threads t) (rowBase t st e r) m) m (callAt e m)
    refine ⟨ruleAt e (T.job.par st x) m (cut m v), by simp only [future, max_eq_left c, max_eq_left (Nat.le_add_right_of_le c), solve_succ], ?_⟩
    --> ⊢ Spreads … (fun x_1 => ↑(T.job.f … … x_1) - ruleAt e (T.job.par st x) m (cut m v)) …
    rw [if_neg c.not_gt]
    --> ⊢ Spreads … … (strength e m)
    exact p.spreads T.noise s0 (old bp) fun i h => (cut_lt h).trans ((hv i).trans (if_pos h))
  --> c : m < rows e
  refine ⟨v m, by simp only [future, max_eq_right (a := m + 1) c, max_eq_right c.le, update_eq_self], ?_⟩
  --> ⊢ Spreads … (fun x => … - v m) …
  obtain ⟨c0, l, k⟩ := placed_eq.1 (inp r hr (m / 32) (by omega))
  --> c0 : recCircuit (recordAt (layoutOf t) (Numerics.threads t) (rowBase t st e r + Numerics.threads t * (m / 32))) = 0
  --> l : localAt (layoutOf t) (Numerics.threads t) (rowBase t st e r + Numerics.threads t * (m / 32)) = r * (rows e / 32) + m / 32
  --> k : (if 0 = 0 then recordAt (layoutOf t) (Numerics.threads t) (rowBase t st e r + Numerics.threads t * (m / 32)) else recFrom (recordAt (layoutOf t) (Numerics.threads t) (rowBase t st e r + Numerics.threads t * (m / 32)))) = stageSource t st
  rw [if_pos rfl] at k
  --> k : … = stageSource t st
  have a : r * (rows e / 32) + m / 32 < exactRows t * (rows e / 32) ↔ r < exactRows t := by
    rw [← Nat.div_lt_iff_lt_mul (by omega), mul_comm, Nat.mul_add_div (by omega), Nat.div_eq_of_lt (by omega), add_zero]
  have b : 32 * (r * (rows e / 32) + m / 32) + m % 32 = r * rows e + m := by
    rw [mul_add, mul_left_comm, Nat.mul_div_cancel' (by omega)]; /-> ⊢ r * rows e + 32 * (m / 32) + m % 32 = r * rows e + m -/ omega
  have := (T.noise.spreads one_pos 0).smul (if r < exactRows t then 0 else amp : ℕ)
  --> this : Spreads (1 * 2 ^ 24) (fun x => ↑(if r < exactRows t then 0 else amp) * (↑((0 + ↑(x / 2 ^ 24)) / ↑1) - ↑0 / ↑1 + (↑(Numerics.noise (x % 2 ^ 24)) - 64))) (↑(if r < exactRows t then 0 else amp) ^ 2)
  simp only [job, process, recOf, addr_div, c0, if_true, hv, lt_irrefl, if_false, fr, ← old bi]
  simp only [sourceOf, ampOf, recOf, localOf, addr_div, addr_mod, k, l, x0, if_true, rr, a, b, am, ro, fr, reader]
  rw [cut_cut (by simp [addr]), if_pos c]
  refine fun s a b c s0 c0 l p => (sum_congr rfl fun z hz => congrArg (fun t => heat s (a + 2 * b * t + c * t ^ 2)) ?_).trans_le (this s a b c s0 c0 l p)
  --> s1 : 0 < s✝;  w : 3 / 4 * (τ * T.job.width st (raw e) (rounding e) x Q T.job.h) ≤ s✝;  a b c : ℝ
  --> s0 : 0 < s;  c0 : 0 ≤ c;  l : 3 / 4 * (↑(if r < exactRows t then 0 else amp) ^ 2 * c) ≤ s
  --> p : ∀ (t : ℝ), 0 ≤ a + 2 * b * t + c * t ^ 2;  z : ℕ;  hz : z ∈ range (1 * 2 ^ 24)  ⊢ (long)
  rw [mem_range, one_mul] at hz
  --> hz : z < 2 ^ 24  ⊢ (long)
  rw [Nat.div_eq_of_lt hz]
  generalize Numerics.noise _ = z
  --> hz : z✝ < 2 ^ 24  ⊢ (long)
  clear * - r0
  by_cases r0 : r = 0 <;> by_cases h : r < exactRows t <;> by_cases a : amp = 0 <;> simp_all [ne_of_gt]
  --> r0 : r = 0;  h : 0 < exactRows t;  a : ¬amp = 0
  --> ⊢ ((if m = 0 then ↑(exactRows t) * 33554432 else 0) - if m = 0 then ↑(exactRows t) * 2 ^ 25 else 0) = 0
  norm_num

theorem takes {g} (h : takes t st g n src = 0) : T.job.Takes st (raw g) n src := fun x I m hm => by
  --> ⊢ T.job.par st x m = cut ((T.job.h + T.job.k) * n) (T.job.out src x) (Cfg.pick (raw g).fst.nat m)
  obtain ⟨⟨lt, fr, x1, x0, y0, o0, sz, le, p⟩, b⟩ := check_iff.1 h
  --> b : before (Numerics.threads t) (stageOut t src) (areaBlock (Numerics.threads t) (stagePar t st) 0) = 0
  --> lt : st < stageCount t;  fr : recFrom (stageGather t st) = stageOut t src
  --> x1 : recX (stageGather t st) = nat (fst g);  x0 : nat (fst g) ≠ 0;  y0 : recY (stageGather t st) = 0
  --> o0 : recOp (stageGather t st) = 0
  --> sz : 32 * areaSize (stageOut t src) = (exactRows t + randomRows t) * n
  --> le : nat (snd g) ≤ areaSize (stagePar t st)
  --> p : ∀ w < nat (snd g), areaBlock (Numerics.threads t) (stagePar t st) 0 ≤ areaBlock (Numerics.threads t) (stagePar t st) w ∧ areaBlock (Numerics.threads t) (stagePar t st) w < stageTime t st ∧ placed (layoutOf t) (Numerics.threads t) (areaBlock (Numerics.threads t) (stagePar t st) w) 0 w (stageGather t st) = 0
  rw [raw_snd, raw_nat] at hm
  --> hm : m < 32 * nat (snd g)
  obtain ⟨lo, hi, p⟩ := p (m / 32) (by omega)
  --> lo : areaBlock (Numerics.threads t) (stagePar t st) 0 ≤ areaBlock (Numerics.threads t) (stagePar t st) (m / 32)
  --> hi : areaBlock (Numerics.threads t) (stagePar t st) (m / 32) < stageTime t st
  --> p : placed (layoutOf t) (Numerics.threads t) (areaBlock (Numerics.threads t) (stagePar t st) (m / 32)) 0 (m / 32) (stageGather t st) = 0
  obtain ⟨c0, l, k⟩ := placed_eq.1 p
  --> c0 : recCircuit (recordAt (layoutOf t) (Numerics.threads t) (areaBlock (Numerics.threads t) (stagePar t st) (m / 32))) = 0
  --> l : localAt (layoutOf t) (Numerics.threads t) (areaBlock (Numerics.threads t) (stagePar t st) (m / 32)) = m / 32
  --> k : (if 0 = 0 then recordAt (layoutOf t) (Numerics.threads t) (areaBlock (Numerics.threads t) (stagePar t st) (m / 32)) else recFrom (recordAt (layoutOf t) (Numerics.threads t) (areaBlock (Numerics.threads t) (stagePar t st) (m / 32)))) = stageGather t st
  rw [if_pos rfl] at k
  --> k : … = stageGather t st
  obtain ⟨z, e⟩ := I (areaLane (Numerics.threads t) (stagePar t st) m) (by rw [T.time_eq lt.le, areaLane]; /-> ⊢ 32 * areaBlock (Numerics.threads t) (stagePar t st) (m / 32) + m % 32 < 32 * stageTime t st -/ omega)
  --> z : ℕ
  --> e : x (areaLane (Numerics.threads t) (stagePar t st) m) = T.job.f (areaLane (Numerics.threads t) (stagePar t st) m) (cut (areaLane (Numerics.threads t) (stagePar t st) m) x) z
  refine (congrArg Int.cast (by rw [area, cut_lt (by omega), e])).trans ?_
  --> ⊢ ↑(T.job.f (areaLane (Numerics.threads t) (stagePar t st) m) (cut (areaLane (Numerics.threads t) (stagePar t st) m) x) z) = …
  have : ∀ b, (32 * b + m % 32) / 32 = b := by omega
  simp only [job, ← sz, ← reader_known b _ x (cut_cut (Nat.mul_le_mul_left 32 lo))]
  --> ⊢ ↑((process (layoutOf t) (Numerics.threads t)).f … … z) = cut (32 * areaSize (stageOut t src)) (reader (Numerics.threads t) (stageOut t src) (cut (32 * areaBlock (Numerics.threads t) (stagePar t st) (m / 32)) x)) (Cfg.pick (raw g).fst.nat m)
  simp [process, sourceOf, ampOf, recOf, localOf, areaLane, this, k ▸ c0, k, l, fr, x1, x0, y0, o0, Nat.div_add_mod, cut_cut]
  --> ⊢ ↑(area (Numerics.threads t) (stageOut t src) … (pick (nat (fst g)) m)) = cut (32 * areaSize (stageOut t src)) (reader (Numerics.threads t) (stageOut t src) (cut (32 * areaBlock (Numerics.threads t) (stagePar t st) (m / 32)) x)) (Cfg.pick (nat (fst g)) m)
  simp +contextual [reader, area, cut, Cfg.pick]

theorem has (h : Numerics.stage t st e amp src = 0) : T.job.Has st (raw e) amp (T.job.out src) := (T.stage h).imp_left (⟨_, ·⟩)

theorem walks (z : areaSize (stageOut t 0) = 0) (h : walks t st m e n = 0) : T.job.Walks st m (raw e) (amplitude t) n := fun i l => by
  --> ⊢ T.job.Has (st + i) ((raw e).arg (min i 1)) (amplitude t) 0 ∧ ((raw e).arg (min i 1)).cols = n ∧ (0 < i → T.job.Takes (st + i) ((raw e).arg 2) n (st + i))
  obtain ⟨a, b, c⟩ := checked h i (by omega)
  --> a : Numerics.stage t (st + i) (arg e (min i 1)) (amplitude t) 0 = 0;  b : cols (arg e (min i 1)) = n
  --> c : i = 0 ∨ Numerics.takes t (st + i) (arg e 2) n (st + i) = 0
  simp only [raw_arg, raw_cols]
  --> ⊢ T.job.Has (st + i) (raw (arg e (min i 1))) (amplitude t) 0 ∧ cols (arg e (min i 1)) = n ∧ (0 < i → T.job.Takes (st + i) (raw (arg e 2)) n (st + i))
  exact ⟨reader_zero z ▸ T.has a, b, fun h => T.takes (c.resolve_left h.ne')⟩

def result (x : ℕ → ℤ) : ℝ :=
  ∑ i ∈ range 2, outWeight t i * squares (32 * areaSize (stageOut t (stageCount t - i))) (T.job.out (stageCount t - i) x)

theorem passes_le {c} (num : t < numericTests) (h : ∀ x, T.job.Inv (T.job.time 0) x → T.job.chance (stageCount t) x T.result (ceiling t) ≤ c) :
    passes t ≤ c := by
  refine le_trans (MeasureTheory.measureReal_mono fun d (p : outcome d t < _) => ?_)
    ((T.job.prob_le (F := fun y => if T.result y ≤ ceiling t then 1 else 0) (by intro; positivity) (T.job.time (stageCount t))).trans ?_)
  --> d : Chance.Draw;  p : outcome d t < ↑(threshold t)
  --> ⊢ d ∈ {d | ∃ x, (∀ l < T.job.time (stageCount t), x l = T.job.f l (cut l x) (Chance.randint d l (T.job.N l))) ∧ 1 ≤ if T.result (cut (T.job.time (stageCount t)) x) ≤ ceiling t then 1 else 0}
  · rw [outcome, if_pos num, Nat.cast_lt] at p
    --> p : execute d t (layoutOf t) (Numerics.threads t) 0 0 < threshold t
    obtain ⟨f, le⟩ := Run.execute_lt ⟨d, _, _, 0, 0, T.threads⟩ p
    --> f : ∀ m < 32 * blocks t, { d := d, j := misc (misc 5 + 16 * t + 1), s := Numerics.threads t, p := 0, inv := 0, threads := ⋯ }.Fits m
    --> le : ∑ i ∈ range 2, ↑(outWeight t i) * ∑ m ∈ range (32 * areaSize (stageOut t (stageCount t - i))), area { d := d, j := misc (misc 5 + 16 * t + 1), s := Numerics.threads t, p := 0, inv := 0, threads := ⋯ }.s (stageOut t (stageCount t - i)) { d := d, j := misc (misc 5 + 16 * t + 1), s := Numerics.threads t, p := 0, inv := 0, threads := ⋯ }.lane m ^ 2 ≤ 2 ^ 24 * ↑(threshold t - 1)
    rw [T.time_eq le_rfl]
    --> ⊢ d ∈ {d | ∃ x, (∀ l < 32 * stageTime t (stageCount t), …) ∧ 1 ≤ if T.result (cut (32 * stageTime t (stageCount t)) x) ≤ ceiling t then 1 else 0}
    refine ⟨_, fun l h => (f l h).process rfl, (if_pos ?_).ge⟩
    --> ⊢ T.result (cut (32 * stageTime t (stageCount t)) { d := d, j := misc (misc 5 + 16 * t + 1), s := Numerics.threads t, p := 0, inv := 0, threads := ⋯ }.lane) ≤ ceiling t
    grw [Nat.sub_le (threshold t), ← Int.cast_le (R := ℝ)] at le
    --> le : ↑(∑ i ∈ range 2, …) ≤ ↑(2 ^ 24 * ↑(threshold t))
    refine le_trans ?_ (le.trans_eq (by norm_num [ceiling]))
    --> ⊢ … ≤ ↑(∑ i ∈ range 2, ↑(outWeight t i) * ∑ m ∈ range (32 * areaSize (stageOut t (stageCount t - i))), area { d := d, j := misc (misc 5 + 16 * t + 1), s := Numerics.threads t, p := 0, inv := 0, threads := ⋯ }.s (stageOut t (stageCount t - i)) { d := d, j := misc (misc 5 + 16 * t + 1), s := Numerics.threads t, p := 0, inv := 0, threads := ⋯ }.lane m ^ 2)
    push_cast [result, squares, job, reader]
    gcongr ∑ _ ∈ _, _ * ∑ _ ∈ _, ?_
    --> a✝¹ : x✝¹ ∈ range 2;  a✝ : x✝ ∈ range (32 * areaSize (stageOut t (stageCount t - x✝¹)))
    --> ⊢ ↑(area (Numerics.threads t) (stageOut t (stageCount t - x✝¹)) … x✝) ^ 2 ≤ ↑(area (Numerics.threads t) (stageOut t (stageCount t - x✝¹)) … x✝) ^ 2
    simp only [area, cut]
    --> ⊢ ↑(if x✝ < 32 * areaSize (stageOut t (stageCount t - x✝¹)) then if areaLane (Numerics.threads t) (stageOut t (stageCount t - x✝¹)) x✝ < 32 * stageTime t (stageCount t) then … (areaLane (Numerics.threads t) (stageOut t (stageCount t - x✝¹)) x✝) else 0 else 0) ^ 2 ≤ ↑(if x✝ < 32 * areaSize (stageOut t (stageCount t - x✝¹)) then … (areaLane (Numerics.threads t) (stageOut t (stageCount t - x✝¹)) x✝) else 0) ^ 2
    split_ifs <;> simp [sq_nonneg]
  --> ⊢ T.job.ex 0 (T.job.time (stageCount t)) (fun y => if T.result y ≤ ceiling t then 1 else 0) 0 ≤ c
  · grw [Process.ex_trans (Nat.zero_le _) (T.job.mono (Nat.zero_le _)),
      Process.ex_mono (F := T.job.ex _ _ _) (G := fun _ => 0 * 0 + c) (Nat.zero_le _) Process.inv_zero fun x i _ => (h x i).trans (by simp), Process.ex_affine (Nat.zero_le _)]
    --> ⊢ 0 * T.job.ex 0 (T.job.time 0) (fun x => 0) 0 + c ≤ c
    simp

theorem size (h : Numerics.stage t st e amp src = 0) : 32 * areaSize (stageOut t (st + 1)) = (T.job.h + T.job.k) * cols e := by
  obtain ⟨-, K0, -, -, -, -, -, -, sz, -, -, -, ρ⟩ := checked h
  --> K0 : 0 < exactRows t + randomRows t
  --> sz : areaSize (stageOut t (st + 1)) = (exactRows t + randomRows t) * (cols e / 32)
  --> ρ : ∀ r < exactRows t + randomRows t, row t st e r = 0
  rw [sz, mul_left_comm, Nat.mul_div_cancel' (Nat.dvd_of_mod_eq_zero (chain_spec (check_iff.1 (ρ 0 K0)).2).size.2.1)]; /-> ⊢ (exactRows t + randomRows t) * cols e = (T.job.h + T.job.k) * cols e -/ rfl

end Noisy

open Real in
theorem stages_risk {op X} (N : IsNoise (2 ^ 24) noise) (num : t < numericTests) (o : 40 < op) (h : stages t op e = 0) (le : X ≤ logLevel t 1)
    (no : ¬ (raw e).Test op (exp X)) : passes t ≤ risk t op X := by
  obtain ⟨⟨s0, s1, mono, a0, B0⟩, h⟩ := check_iff.1 h
  --> h : (if op < 43 then iteration t op e else sketch t e) = 0;  s0 : 0 < threads t;  s1 : threads t < 8
  --> mono : ∀ st < stageCount t, stageTime t st ≤ stageTime t (st + 1);  a0 : 0 < amplitude t
  --> B0 : 0 < ceiling t
  have T : Noisy t := ⟨N, ⟨s0, s1⟩, mono⟩
  refine T.passes_le num fun x I => ?_
  --> x : ℕ → ℤ;  I : T.job.Inv (T.job.time 0) x
  --> ⊢ T.job.chance (stageCount t) x T.result (ceiling t) ≤ risk t op X
  simp only [risk, riskFloor, riskLog, riskPower]
  split at h
  --> h✝ : op < 43;  h : iteration t op e = 0  ⊢ (long)
  · obtain ⟨w0, w1, S, k⟩ := checked h
    --> w0 : outWeight t 0 = 1;  w1 : outWeight t 1 = 0
    --> S : ∀ st < stageCount t, stage t st e (amplitude t) st = 0 ∧ areaSize (stagePar t st) = 0
    --> k : if op = 41 then stageCount t = 1 ∧ 0 < randomRows t else 0 < stageCount t ∧ exactRows t = 0 ∧ randomRows t = 1 ∧ cols e = rows e ∧ 2 * logLevel t 1 ≤ log 172
    --> ⊢ (long)
    unfold Noisy.result
    simp only [sum_range_succ, sum_range_zero, zero_add, Nat.sub_zero, w0, w1, Nat.cast_one, Nat.cast_zero, one_mul, zero_mul, add_zero]
    obtain rfl | rfl : op = 41 ∨ op = 42 := by omega
    · obtain ⟨c, k0⟩ := k
      --> c : stageCount t = 1;  k0 : 0 < randomRows t  ⊢ (long)
      obtain ⟨S, p⟩ := S 0 (by omega)
      --> S : stage t 0 e (amplitude t) 0 = 0;  p : areaSize (stagePar t 0) = 0  ⊢ (long)
      have := Job.frob (T.stage S).1 I (congrFun (reader_zero p) x) k0 ((T.stage S).2.1 ▸ a0) B0 (exp_pos X) no
      --> this : T.job.chance 1 x (fun y => squares ((T.job.h + T.job.k) * (raw e).cols) (T.job.out 1 y)) (ceiling t) ≤ rexp T.job.m * T.job.floor + rexp (T.job.m * (1 + log (ceiling t / (129 * ↑(T.job.amp 0) ^ 2 * T.job.m))) - T.job.m * log (rexp X))
      --> ⊢ (long)
      rwa [log_exp, (T.stage S).2.1, raw_cols, ← T.size S, zero_add, ← c] at this
    · obtain ⟨c0, h0, k1, sq⟩ := k
      --> c0 : 0 < stageCount t;  h0 : exactRows t = 0;  k1 : randomRows t = 1
      --> sq : cols e = rows e ∧ 2 * logLevel t 1 ≤ log 172  ⊢ (long)
      obtain ⟨n, c⟩ := Nat.exists_eq_add_one.2 c0
      --> n : ℕ;  c : stageCount t = n + 1  ⊢ (long)
      have := Job.eig (J := T.job) (T := n) (fun j h => let ⟨S, p⟩ := S j (by omega); ⟨(T.stage S).1, reader_zero p, (T.stage S).2.symm⟩)
        I h0 k1 (by simp [sq]) a0 B0.le (exp_pos X) no
      --> this : T.job.chance (n + 1) x (fun y => squares (raw e).cols (T.job.out (n + 1) y)) (ceiling t) ≤ rexp (0.4948 * (1 + log (1 + ceiling t / (63 * ↑(amplitude t) ^ 2)) - (↑n + 1) * log (min (rexp X ^ 2) 172)))
      --> ⊢ (long)
      rw [c, T.size (S n (by omega)).1, show T.job.h + T.job.k = 1 from congr($h0 + $k1), one_mul, ← raw_cols]
      rw [← exp_nat_mul, min_eq_left ((le_log_iff_exp_le (by simp)).1 (by push_cast; linarith)), log_exp] at this
      --> this : … ≤ rexp (0.4948 * (… - (↑n + 1) * (↑2 * X)))  ⊢ (long)
      exact this.trans_eq (by simp; /-> ⊢ 0.4948 * (1 + log (1 + ceiling t / (63 * ↑(amplitude t) ^ 2)) - (↑n + 1) * (2 * X)) = 0.4948 * (1 + log (1 + ceiling t / (63 * ↑(amplitude t) ^ 2))) - 0.9896 * (↑n + 1) * X -/ ring)
  --> h✝ : ¬op < 43;  h : sketch t e = 0  ⊢ (long)
  obtain ⟨h1, c0, hm, hβ, z, r, l, far, near, tk, rs, K, c, w0, w1⟩ := checked h
  --> h1 : exactRows t = 1;  c0 : 0 < cushion t;  hm : ↑(moment t) + 2 ≤ freedom t
  --> hβ : 1 ≤ ∏ i ∈ range (moment t + 1), 129 * ↑(amplitude t) ^ 2 / 2 ^ 40 * (freedom t - 1 - ↑i)
  --> z : areaSize (stageOut t 0) = 0;  r : walks t 0 (nat (arg e 6)) (arg e 3) (nat (arg e 1)) = 0
  --> l : walks t (nat (arg e 6) + 1) (nat (arg e 7) + nat (arg e 8)) (arg e 2) (nat (arg e 1)) = 0
  --> far : stage t (nat (arg e 6) + 1 + nat (arg e 7) + nat (arg e 8) + 1) (arg e 4) 0 (nat (arg e 6) + 1 + nat (arg e 7) + nat (arg e 8) + 1) = 0
  --> near : stage t (nat (arg e 6) + 1 + nat (arg e 7) + nat (arg e 8) + 2) (arg e 4) 0 (nat (arg e 6) + 1 + nat (arg e 7) + 1) = 0
  --> tk : ∀ i < 2, takes t (nat (arg e 6) + 1 + nat (arg e 7) + nat (arg e 8) + 1 + i) (arg e 5) (nat (arg e 1)) (nat (arg e 6) + 1) = 0
  --> rs : rows (arg e 4) = nat (arg e 1);  K : nat (arg e 0) = exactRows t + randomRows t
  --> c : stageCount t = nat (arg e 6) + 1 + nat (arg e 7) + nat (arg e 8) + 3
  --> w0 : outWeight t 0 = nat (arg e 9);  w1 : outWeight t 1 = nat (arg e 10)  ⊢ (long)
  simp only [Raw.Test, show op ≠ 40 ∧ op ≠ 41 ∧ op ≠ 42 by omega, if_false] at no ⊢
  --> no : ¬(raw e).Sketch (rexp X)
  --> ⊢ … ≤ (cushion t + ceiling t) ^ (moment t + 1) * (↑(stageCount t) * rexp (-(freedom t * log 173)) / cushion t ^ (moment t + 1)) + rexp (log ((cushion t + ceiling t) ^ (moment t + 1)) - ↑(moment t + 1) * X)
  refine ((Job.Sketches.good (J := T.job) (G := ⟨_, _, stageCount t, _, T.result, h1, a0, c0, hm, hβ⟩) ?_ no).chance I B0.le (exp_pos X)).trans_eq ?_
  --> ⊢ Job.Sketches { n := moment t, a := amplitude t, N := stageCount t, c := cushion t, F := T.result, h1 := h1, a0 := a0, c0 := c0, hm := hm, hβ := hβ } (raw e) ((raw e).arg 1).nat ((raw e).arg 6).nat ((raw e).arg 7).nat ((raw e).arg 8).nat
  · constructor <;> simp only [raw_arg, raw_nat, raw_rows, raw_cols]
    --> ⊢ T.job.Walks 0 (nat (arg e 6)) (raw (arg e 3)) (amplitude t) (nat (arg e 1))
    exacts [T.walks z r, T.walks z l, T.has far, T.has near, fun i h => T.takes (tk i h), rs, K, c, fun x => by
      --> I : T.job.Inv (T.job.time 0) x✝
      --> ⊢ T.result x = ↑(nat (arg e 10)) * squares ((T.job.h + T.job.k) * cols (arg e 4)) (T.job.out (nat (arg e 6) + 1 + nat (arg e 7) + nat (arg e 8) + 2) x) + ↑(nat (arg e 9)) * squares ((T.job.h + T.job.k) * cols (arg e 4)) (T.job.out (nat (arg e 6) + 1 + nat (arg e 7) + nat (arg e 8) + 3) x)
      rw [Noisy.result, sum_range_succ_comm, sum_range_one, c, w0, w1]
      exact congr(_ * squares $(T.size far) _ + _ * squares $(T.size near) _)]
  · rw [exp_sub, exp_log (by positivity), exp_nat_mul, mul_add, add_comm]; rfl

end
end R

end

section -- R.Poly


/-! A small polynomial is unlikely to vanish at a random point modulo a random prime. -/
namespace R
open Finset Chance MvPolynomial MeasureTheory
noncomputable section

variable {A : Type} [CommRing A] (gen : ℕ → A)

/-- `a` is a polynomial in `gen`, of degree at most `g` and size at most `B`. -/
def Poly (g B : ℕ) (a : A) : Prop := ∃ f : MvPolynomial ℕ ℤ, f.totalDegree ≤ g ∧
  (∀ z : ℕ → ℕ, (∀ i, z i < 2 ^ 25) → (f.eval fun i => (z i : ℤ)).natAbs ≤ B) ∧ f.eval₂Hom (Int.castRingHom A) gen = a

namespace Poly
variable {gen} {g g' B B' : ℕ} {a b : A}

theorem mono : Poly gen g B a → g ≤ g' → B ≤ B' → Poly gen g' B' a
  | ⟨f, d, s, e⟩, h, k => ⟨f, d.trans h, fun z l => (s z l).trans k, e⟩

theorem int (c : ℤ) (h : c.natAbs ≤ B) : Poly gen g B c := ⟨C c, (totalDegree_C c).trans_le g.zero_le, by simp [h], by simp⟩

theorem var (i) (h : 2 ^ 25 ≤ B) : Poly gen 1 B (gen i) := ⟨X i, by simp, fun z l => by simpa using (l i).le.trans h, by simp⟩

theorem add : Poly gen g B a → Poly gen g B' b → Poly gen g (B + B') (a + b)
  | ⟨f, d, s, e⟩, ⟨f', d', s', e'⟩ => ⟨f + f', (totalDegree_add ..).trans (max_le d d'),
    fun z l => by grw [map_add, Int.natAbs_add_le, s z l, s' z l], by rw [map_add, e, e']⟩

theorem mul : Poly gen g B a → Poly gen g' B' b → Poly gen (g + g') (B * B') (a * b)
  | ⟨f, d, s, e⟩, ⟨f', d', s', e'⟩ => ⟨f * f', by grw [totalDegree_mul, d, d'],
    fun z l => by grw [map_mul, Int.natAbs_mul, s z l, s' z l], by rw [map_mul, e, e']⟩

theorem sum {n} {a b : ℕ → A} {c} (h : ∀ i < n, Poly gen g B (a i) ∧ Poly gen g' B' (c * b i)) :
    Poly gen (g + g') (n * (B * B')) (c * ∑ i ∈ range n, a i * b i) := by
  induction n with
  --> h : ∀ i < 0, Poly gen g B (a i) ∧ Poly gen g' B' (c * b i)
  --> ⊢ Poly gen (g + g') (0 * (B * B')) (c * ∑ i ∈ range 0, a i * b i)
  | zero => simpa using int 0 le_rfl
  | succ n ih =>
    --> ih : (∀ i < n, Poly gen g B (a i) ∧ Poly gen g' B' (c * b i)) → Poly gen (g + g') (n * (B * B')) (c * ∑ i ∈ range n, a i * b i)
    --> h : ∀ i < n + 1, Poly gen g B (a i) ∧ Poly gen g' B' (c * b i)
    --> ⊢ Poly gen (g + g') ((n + 1) * (B * B')) (c * ∑ i ∈ range (n + 1), a i * b i)
    rw [sum_range_succ, mul_add, add_one_mul, mul_left_comm c]
    --> ⊢ Poly gen (g + g') (n * (B * B') + B * B') (c * ∑ x ∈ range n, a x * b x + a n * (c * b n))
    exact (ih fun i l => h i (by omega)).add ((h n n.lt_add_one).elim mul)

end Poly

theorem law_ints {ι : Type} [Fintype ι] {g : ι → ℕ} (inj : g.Injective) (N z : ι → ℕ) (h : ∀ i, z i < N i) :
    law.real {d | ∀ i, randint d (g i) (N i) = z i} = ∏ i, (1 / N i : ℝ) := by
  have := … (left out)
  refine (congrArg _ (by ext; simp; rfl)).trans ((congrArg ENNReal.toReal this).trans ?_)
  exact (ENNReal.toReal_prod ..).trans (prod_congr rfl fun i _ => law_randint _ (h i))

theorem card_factors {n g : ℕ} (n0 : n ≠ 0) (h : n ≤ (2 ^ 160) ^ g) : 25 * #{p ∈ n.primeFactors | 2 ^ 25 < p} ≤ 160 * g := by
  rw [← Nat.pow_le_pow_iff_right one_lt_two, pow_mul, pow_mul]
  --> ⊢ (2 ^ 25) ^ #({p ∈ n.primeFactors | 2 ^ 25 < p}) ≤ (2 ^ 160) ^ g
  exact (pow_card_le_prod _ id _ fun p m => (mem_filter.1 m).2.le).trans
    ((Nat.le_of_dvd n0.bot_lt ((prod_dvd_prod_of_subset _ _ _ (filter_subset ..)).trans n.prod_primeFactors_dvd)).trans h)

def seed (d : Draw) (i : ℕ) : ℕ := randint d (i + 1) (2 ^ 25)

theorem vanishes {f : MvPolynomial ℕ ℤ} {g N M : ℕ} (f0 : f ≠ 0) (deg : f.totalDegree ≤ g) (N0 : 0 < N) (M0 : 0 < M)
    (le : ∀ z : ℕ → ℕ, (∀ i, z i < N) → (f.eval fun i => (z i : ℤ)).natAbs ≤ (2 ^ 160) ^ g) (rank : ℕ → ℕ) :
    law.real {d | ∃ p : ℕ, p.Prime ∧ 2 ^ 25 < p ∧ rank p = randint d 0 M ∧ (p : ℤ) ∣ f.eval fun i => (randint d (i + 1) N : ℤ)} ≤ g / N + 6.4 * g / M := by
  obtain ⟨n, ι, inj, f, rfl⟩ := exists_fin_rename f
  --> n : ℕ;  ι : Fin n → ℕ;  inj : Function.Injective ι;  f : MvPolynomial (Fin n) ℤ
  --> f0 : (rename ι) f ≠ 0;  deg : ((rename ι) f).totalDegree ≤ g
  --> le : ∀ (z : ℕ → ℕ), (∀ (i : ℕ), z i < N) → ((eval fun i => ↑(z i)) ((rename ι) f)).natAbs ≤ (2 ^ 160) ^ g
  --> ⊢ law.real {d | ∃ p, Nat.Prime p ∧ 2 ^ 25 < p ∧ rank p = randint d 0 M ∧ ↑p ∣ … ((rename ι) f)} ≤ ↑g / ↑N + 6.4 * ↑g / ↑M
  simp only [eval_rename] at le ⊢
  --> le : ∀ (z : ℕ → ℕ), (∀ (i : ℕ), z i < N) → ((eval ((fun i => ↑(z i)) ∘ ι)) f).natAbs ≤ (2 ^ 160) ^ g
  --> ⊢ law.real {d | ∃ p, Nat.Prime p ∧ 2 ^ 25 < p ∧ rank p = randint d 0 M ∧ ↑p ∣ (eval ((fun i => ↑(randint d (i + 1) N)) ∘ ι)) f} ≤ ↑g / ↑N + 6.4 * ↑g / ↑M
  have sz := schwartz_zippel_totalDegree (ne_zero_of_map f0) (Ico 0 N)
  --> sz : ↑(#({f_1 ∈ Fintype.piFinset fun x => Ico 0 ↑N | (eval f_1) f = 0})) / ↑(#(Ico 0 ↑N)) ^ n ≤ ↑f.totalDegree / ↑(#(Ico 0 ↑N))
  rw [← weightedTotalDegree_one, weightedTotalDegree_rename_of_injective inj] at deg
  --> deg : weightedTotalDegree (1 ∘ ι) f ≤ g
  grw [(weightedTotalDegree_one f).ge.trans deg, ← NNRat.cast_le (K := ℝ)] at sz
  --> sz : ↑(… / ↑(#(Ico 0 ↑N)) ^ n) ≤ ↑(↑g / ↑(#(Ico 0 ↑N)))
  let bad (v : ℕ) := {r ∈ range M | v = 0 ∨ v ≤ (2 ^ 160) ^ g ∧ r ∈ {p ∈ v.primeFactors | 2 ^ 25 < p}.image rank}
  have card (v) : (#(bad v) : ℝ) ≤ (if v = 0 then 1 else 0) * M + 6.4 * g := by
    by_cases v0 : v = 0
    --> v0 : v = 0
    · simp [bad, v0]; /-> ⊢ 0 ≤ 6.4 * ↑g -/ positivity
    --> v0 : ¬v = 0
    by_cases h : v ≤ (2 ^ 160) ^ g
    --> h : v ≤ (2 ^ 160) ^ g
    · have : 25 * #(bad v) ≤ 160 * g := by
        grw [← card_factors v0 h, card_le_card (s := bad v) fun _ m => ((mem_filter.1 m).2.resolve_left v0).2, card_image_le]
      rify at this
      --> this : 25 * ↑(#(bad v)) ≤ 160 * ↑g
      rw [if_neg v0]; /-> ⊢ ↑(#(bad v)) ≤ 0 * ↑M + 6.4 * ↑g -/ linarith only [this]
    --> h : ¬v ≤ (2 ^ 160) ^ g
    · simp only [bad, h]; simp [v0]; positivity
  refine le_trans (measureReal_mono ?_ (measure_ne_top _ _)) (((measureReal_biUnion_finset_le (μ := law) _ _).trans_eq
    (sum_congr (s₁ := (Fintype.piFinset fun _ => Ico (0 : ℤ) N).sigma fun z => bad (f.eval z).natAbs) rfl fun z m =>
      law_ints (g := Fin.cons 0 (ι · + 1)) (by simp [Fin.cons_injective_iff]; exact Nat.succ_injective.comp inj) (Fin.cons M fun _ => N)
        (Fin.cons z.2 fun i => (z.1 i).toNat) ?_)).trans ?_)
  --> ⊢ … ⊆ ⋃ b ∈ (Fintype.piFinset fun x => Ico 0 ↑N).sigma fun z => bad ((eval z) f).natAbs, {d | ∀ (i : Fin (n + 1)), randint d (Fin.cons 0 (fun x => ι x + 1) i) (Fin.cons M (fun x => N) i) = Fin.cons b.snd (fun i => (b.fst i).toNat) i}
  · rintro d ⟨p, a, b, c, e⟩
    --> d : Draw;  p : ℕ;  a : Nat.Prime p;  b : 2 ^ 25 < p;  c : rank p = randint d 0 M
    --> e : ↑p ∣ (eval ((fun i => ↑(randint d (i + 1) N)) ∘ ι)) f
    --> ⊢ d ∈ ⋃ b ∈ (Fintype.piFinset fun x => Ico 0 ↑N).sigma fun z => bad ((eval z) f).natAbs, {d | ∀ (i : Fin (n + 1)), randint d (Fin.cons 0 (fun x => ι x + 1) i) (Fin.cons M (fun x => N) i) = Fin.cons b.snd (fun i => (b.fst i).toNat) i}
    refine Set.mem_biUnion (x := ⟨fun i => randint d (ι i + 1) N, randint d 0 M⟩) (mem_sigma.2 ⟨by simp [randint_lt _ _ N0], ?_⟩) (Fin.cases rfl fun _ => rfl)
    --> ⊢ ⟨fun i => ↑(randint d (ι i + 1) N), randint d 0 M⟩.snd ∈ bad ((eval ⟨fun i => ↑(randint d (ι i + 1) N), randint d 0 M⟩.fst) f).natAbs
    exact mem_filter.2 ⟨mem_range.2 (randint_lt _ _ M0), or_iff_not_imp_left.2 fun h => ⟨le (fun i => randint d (i + 1) N) fun _ => randint_lt d _ N0,
      mem_image.2 ⟨p, mem_filter.2 ⟨Nat.mem_primeFactors.2 ⟨a, Int.natCast_dvd.1 e, h⟩, b⟩, c⟩⟩⟩
  --> z : (_ : Fin n → ℤ) × ℕ
  --> m : z ∈ (Fintype.piFinset fun x => Ico 0 ↑N).sigma fun z => bad ((eval z) f).natAbs
  --> ⊢ ∀ (i : Fin (n + 1)), Fin.cons z.snd (fun i => (z.fst i).toNat) i < Fin.cons M (fun x => N) i
  · rw [mem_sigma, Fintype.mem_piFinset] at m
    --> m : (∀ (a : Fin n), z.fst a ∈ Ico 0 ↑N) ∧ z.snd ∈ bad ((eval z.fst) f).natAbs
    exact Fin.cases (mem_range.1 (mem_filter.1 m.2).1) fun i => (Int.toNat_lt' N0).2 (mem_Ico.1 (m.1 i)).2
  --> ⊢ ∑ z ∈ (Fintype.piFinset fun x => Ico 0 ↑N).sigma fun z => bad ((eval z) f).natAbs, ∏ i, 1 / ↑(Fin.cons M (fun x => N) i) ≤ ↑g / ↑N + 6.4 * ↑g / ↑M
  grw [sum_const, card_sigma, nsmul_eq_mul, Nat.cast_sum, card]
  --> ⊢ (∑ x ∈ Fintype.piFinset fun x => Ico 0 ↑N, ((if ((eval x) f).natAbs = 0 then 1 else 0) * ↑M + 6.4 * ↑g)) * … ≤ ↑g / ↑N + 6.4 * ↑g / ↑M
  simp [Fin.prod_univ_succ, sum_add_distrib, ← sum_mul, -ite_mul] at sz ⊢
  --> sz : ↑(#({f_1 ∈ Fintype.piFinset fun x => Ico 0 ↑N | (eval f_1) f = 0})) / ↑N ^ n ≤ ↑g / ↑N
  --> ⊢ (↑(#({x ∈ Fintype.piFinset fun x => Ico 0 ↑N | (eval x) f = 0})) * ↑M + ↑N ^ n * (6.4 * ↑g)) * ((↑N ^ n)⁻¹ * (↑M)⁻¹) ≤ ↑g / ↑N + 6.4 * ↑g / ↑M
  grw [← sz]
  --> ⊢ … ≤ ↑(#({f_1 ∈ Fintype.piFinset fun x => Ico 0 ↑N | (eval f_1) f = 0})) / ↑N ^ n + 6.4 * ↑g / ↑M
  exact le_of_eq (by field)

end
end R

end

section -- R.Modular




/-! A run modulo a prime evaluates the same polynomials as the meaning of a claim. -/
namespace R
open Finset Numerics Chance
noncomputable section

structure Setup where
  (j N : ℕ)
  env : ℕ → ℕ → ℝ

namespace Setup
variable (S : Setup)

structure Trial where
  d : Draw
  (p inv : ℕ)
  big : 2 ^ 25 < p
  unit : (MULTIPLE * inv : ZMod p) = 1
  fits : ∀ m < 32 * S.N, Run.Fits ⟨d, S.j, 1, p, inv, by simp⟩ m

abbrev Res := ∀ r : S.Trial, ZMod r.p

def res (m : ℕ) : S.Res := fun r => (cut (32 * S.N) (Run.lane ⟨r.d, S.j, 1, r.p, r.inv, by simp⟩) m : ℤ)
def gen (i : ℕ) : ℝ × S.Res := (S.env (i % 8) (i / 8), fun r => seed r.d i)

def Near (h : ℕ) (a : ℝ × S.Res) : Prop := Poly S.gen h ((2 ^ 160) ^ h) (MULTIPLE ^ h * a)

variable {S} {h g : ℕ} {a b : ℝ × S.Res}

theorem Near.zero : S.Near h 0 := by simpa [Near] using Poly.int (gen := S.gen) 0 bot_le
theorem Near.one : S.Near 0 1 := by simpa [Near] using Poly.int (gen := S.gen) 1 le_rfl

theorem Near.mul (p : S.Near h a) (q : S.Near g b) : S.Near (h + g) (a * b) := by
  rw [Near, pow_add _ h, pow_add _ h, mul_mul_mul_comm]
  --> ⊢ Poly S.gen (h + g) ((2 ^ 160) ^ h * (2 ^ 160) ^ g) (↑MULTIPLE ^ h * a * (↑MULTIPLE ^ g * b))
  exact Poly.mul p q

theorem Near.div {B} (q) (p : Poly S.gen (h + 1) B (MULTIPLE ^ h * a)) (l : B ≤ 2 ^ 99 * (2 ^ 160) ^ h)
    (e : MULTIPLE * b = a * (MULTIPLE / q : ℕ)) : S.Near (h + 1) b := by
  rw [Near, pow_succ _ h, pow_succ _ h, mul_assoc, e, ← mul_assoc, ← Int.cast_natCast (_ / q)]
  --> ⊢ Poly S.gen (h + 1) ((2 ^ 160) ^ h * 2 ^ 160) (↑MULTIPLE ^ h * a * ↑↑(MULTIPLE / q))
  refine (p.mul (.int (g := 0) _ (Nat.div_le_self MULTIPLE q))).mono le_rfl ?_
  --> ⊢ B * MULTIPLE ≤ (2 ^ 160) ^ h * 2 ^ 160
  grw [l, mul_right_comm, mul_comm]
  --> ⊢ (2 ^ 160) ^ h * (2 ^ 99 * MULTIPLE) ≤ (2 ^ 160) ^ h * 2 ^ 160
  exact Nat.mul_le_mul_left _ (by decide)

theorem Near.mono (p : S.Near h a) (l : h ≤ g) : S.Near g a := by
  induction l with
  --> ⊢ S.Near h a
  | refl => exact p
  --> a✝ : h.le m✝;  p : S.Near m✝ a  ⊢ S.Near m✝.succ a
  | step _ p => exact .div 1 (Poly.mono p le_self_add le_rfl) (by omega) (by simp [mul_comm])

theorem Near.cut {n x y m} (p : ∀ i < n, S.Near h (x i, y i)) : S.Near h (cut n x m, cut n y m) := by
  unfold R.cut
  --> ⊢ S.Near h (if m < n then x m else 0, if m < n then y m else 0)
  split; /-> h✝ : m < n  ⊢ S.Near h (x m, y m) -/ exacts [p m ‹_›, zero]

theorem res_cut {b m} (h : b ≤ S.N) (r) : cut (32 * b) S.res m r = (cut (32 * b) (Run.lane ⟨r.d, S.j, 1, r.p, r.inv, by simp⟩) m : ℤ) := by
  simp only [cut, res, ite_apply]
  --> ⊢ (if m < 32 * b then ↑(if m < 32 * S.N then { d := r.d, j := S.j, s := 1, p := r.p, inv := r.inv, threads := res._proof_1 }.lane m else 0) else 0 r) = ↑(if m < 32 * b then … m else 0)
  split_ifs <;> simp; /-> h✝¹ : m < 32 * b;  h✝ : ¬m < 32 * S.N  ⊢ 0 = ↑({ d := r.d, j := S.j, s := 1, p := r.p, inv := r.inv, threads := ⋯ }.lane m) -/ omega

theorem res_leaf {m} (h : m < 32 * S.N) (c : recCircuit (recOf S.j 1 m) = 0) : S.res m =
    let k := recOf S.j 1 m; let i := localOf S.j 1 m; let x := cut (32 * (m / 32)) S.res
    if m < 32 then 1 else if recCount k ≤ i / recCols k then 0 else x (32 * recAcc k + i) +
      ∑ u ∈ range (recRows k), x (32 * recFrom k + i / recCols k * recRows k + u) *
        leafEntry (fun x m => (S.gen (x + 8 * m)).2) (recOp k) (recRows k) (recCols k) (recX k) (recY k) u (i % recCols k) := by
  ext r
  --> r : S.Trial  ⊢ (long)
  obtain ⟨n, -, b, -, -, e⟩ := (r.fits m h).value
  --> n : ℕ;  b : n / 17 = m / 32
  --> e : { d := r.d, j := S.j, s := 1, p := r.p, inv := r.inv, threads := ⋯ }.lane m = ↑({ d := r.d, j := S.j, s := 1, p := r.p, inv := r.inv, threads := ⋯ }.value n (m % 32)) - 2 ^ 26
  --> ⊢ (long)
  have p0 := r.big.pos
  --> p0 : 0 < r.p  ⊢ (long)
  have neg (a) : ((r.p - a % r.p : ℕ) : ZMod r.p) = -a := by rw [cast_compl (Nat.mod_lt _ p0), ZMod.natCast_mod]
  have f (op x y m) : modFactor r.d op x y m r.p = leafFactor (fun x m => (S.gen (x + 8 * m)).2) op x y m r := by
    rw [leafFactor, modFactor, show datum = Numerics.datum by kernel_rfl]
    --> ⊢ ↑(if op < 13 then 1 else if op < 16 then (if op = 13 then x else Numerics.datum x m) % r.p + (r.p - y % r.p) else randint r.d (x + 8 * m + 1) 33554432) = (if op < 13 then 1 else if op = 13 then ↑x - ↑y else if op < 16 then ↑(Numerics.datum x m) - ↑y else (S.gen (x + 8 * m)).2) r
    split_ifs <;> first | omega | simp [neg, sub_eq_add_neg, gen, seed]
  have get (M m) := congrArg (Int.cast (R := ZMod r.p)) (Run.get_eq M (n := n) (m := m))
  --> get : ∀ (M : Run) (m : ℕ), ↑↑(M.get n m) = ↑(M.past n m + 2 ^ 26)  ⊢ (long)
  simp only [Int.cast_natCast, Int.cast_add, Int.cast_pow, Int.cast_ofNat] at get
  --> get : ∀ (M : Run) (m : ℕ), ↑(M.get n m) = ↑(M.past n m) + 2 ^ 26  ⊢ (long)
  rw [res, cut_lt h, e, Run.value, b, if_neg (not_not_intro c), if_neg p0.ne']
  simp only [Run.leaf, Run.term, show n < 17 ↔ m < 32 by omega, ite_apply, Int.cast_sub, Int.cast_natCast, Int.cast_pow, Int.cast_ofNat]
  simp only [Nat.cast_ite, cast_centred r.big, Nat.cast_add, Nat.cast_sum, ZMod.natCast_mod, Nat.cast_mul, neg, f, get, Nat.cast_pow, Nat.cast_ofNat,
    add_neg_cancel_right, ite_sub, add_sub_cancel_left, sub_self, add_sub_right_comm (_ + _), add_sub_cancel_right]
  by_cases o : recOp (recOf S.j 1 m) < 15 <;> simp [o, leafEntry, ite_apply, res_cut (show m / 32 ≤ S.N by omega), Run.past, b]
  --> o : recOp (recOf S.j 1 m) < 15  ⊢ (long)
  exacts [rfl, by rw [sum_congr rfl fun _ h => if_pos (mem_range.1 h)]]

theorem near_node {m c i} {π x : ℕ → ℝ} {ρ : ℕ → S.Res} (hm : m < 32 * S.N) (e : recCircuit (recOf S.j 1 m) = c) (c0 : c ≠ 0) (l : localOf S.j 1 m = i)
    (hρ : ∀ u < 32 * circuitPars c, area 1 (recFrom (recOf S.j 1 m)) (cut (32 * (m / 32)) S.res) u = ρ u ∧ S.Near g (π u, ρ u))
    (hx : ∀ u < 32 * min (limit c (i / 32)) (i / 32), S.Near h (x u, cut (32 * (m / 32)) S.res (addr 1 (m / 32 - i / 32) u))) :
    S.Near (g + h + 1) ((circuit c).rule π i x, S.res m) := by
  refine .div (a := (circuit c).total (fun u => (π u, ρ u)) i fun u => (x u, cut (32 * (m / 32)) S.res (addr 1 (m / 32 - i / 32) u)))
    (B := 49 * (2 ^ 48 * (2048 * (2 ^ 30 * (2 ^ 160) ^ (g + h))))) ((circuit c).div i) ?_ (by omega) (Prod.ext ?_ (funext fun r => ?_))
  --> ⊢ Poly S.gen (g + h + 1) (49 * (2 ^ 48 * (2048 * (2 ^ 30 * (2 ^ 160) ^ (g + h))))) (↑MULTIPLE ^ (g + h) * (circuit c).total (fun u => (π u, ρ u)) i fun u => (x u, cut (32 * (m / 32)) S.res (addr 1 (m / 32 - i / 32) u)))
  · simp only [Circuit.total, circuit, map_sum, map_smul, Finsupp.linearCombination_single, zsmul_eq_mul]
    refine (Poly.sum (g := 0) fun e _ => ⟨.int _ (by omega), (Poly.sum (g := 1) fun u _ => ⟨.int _ ?_, Near.mul ?_ ?_⟩).mono
      (add_comm ..).le (Nat.mul_le_mul_right _ ?_)⟩).mono (zero_add _).le (Nat.mul_le_mul_right _ (min_le_right ..))
    --> e : ℕ;  x✝¹ : e < min (itemCount (keyAt c (i / 32) (i % 32))) 49;  u : ℕ
    --> x✝ : u < termCount (keyAt c (i / 32) (i % 32)) e
    --> ⊢ (coef (keyAt c (i / 32) (i % 32)) e u).natAbs ≤ 2 ^ 30
    · have := abs_le.1 (weight_le (32 * itemWeights (keyAt c (i / 32) (i % 32)) e + mate u))
      --> this : -2 ^ 25 ≤ weight (32 * itemWeights (keyAt c (i / 32) (i % 32)) e + mate u) ∧ weight (32 * itemWeights (keyAt c (i / 32) (i % 32)) e + mate u) ≤ 2 ^ 25
      unfold coef; /-> ⊢ (if itemKind (keyAt c (i / 32) (i % 32)) e < 2 then ↑(termCoefficient (column (keyAt c (i / 32) (i % 32)) e) u % 2 ^ 31) - 2 ^ 30 else if itemKind (keyAt c (i / 32) (i % 32)) e = 2 then weight (32 * itemWeights (keyAt c (i / 32) (i % 32)) e + mate u) else 1).natAbs ≤ 2 ^ 30 -/ split_ifs <;> omega
    --> e : ℕ;  x✝¹ : e < min (itemCount (keyAt c (i / 32) (i % 32))) 49;  u : ℕ
    --> x✝ : u < termCount (keyAt c (i / 32) (i % 32)) e
    --> ⊢ S.Near g ((termOf c (i / 32) (keyAt c (i / 32) (i % 32)) e u).1.elim 1 (cut (32 * circuitPars c) fun u => (π u, ρ u)))
    · cases (termOf ..).1
      --> ⊢ S.Near g (none.elim 1 (cut (32 * circuitPars c) fun u => (π u, ρ u)))
      · exact Near.one.mono bot_le
      --> ⊢ S.Near g ((some val✝).elim 1 (cut (32 * circuitPars c) fun u => (π u, ρ u)))
      · rw [Option.elim, cut]; split; /-> h✝ : val✝ < 32 * circuitPars c  ⊢ S.Near g (π val✝, ρ val✝) -/ exacts [(hρ _ ‹_›).2, .zero]
    --> e : ℕ;  x✝¹ : e < min (itemCount (keyAt c (i / 32) (i % 32))) 49;  u : ℕ
    --> x✝ : u < termCount (keyAt c (i / 32) (i % 32)) e
    --> ⊢ S.Near h (cut (32 * min (limit c (i / 32)) (i / 32)) (fun u => …) (termOf c (i / 32) (keyAt c (i / 32) (i % 32)) e u).2)
    · rw [cut]; split; /-> h✝ : (termOf c (i / 32) (keyAt c (i / 32) (i % 32)) e u).2 < 32 * min (limit c (i / 32)) (i / 32)  ⊢ S.Near h (x …, cut (32 * (m / 32)) S.res (addr 1 (m / 32 - i / 32) (termOf c (i / 32) (keyAt c (i / 32) (i % 32)) e u).2)) -/ exacts [hx _ ‹_›, .zero]
    --> e : ℕ;  x✝ : e < min (itemCount (keyAt c (i / 32) (i % 32))) 49
    --> ⊢ termCount (keyAt c (i / 32) (i % 32)) e ≤ 2048
    · unfold termCount; /-> ⊢ (if itemKind (keyAt c (i / 32) (i % 32)) e < 2 then column (keyAt c (i / 32) (i % 32)) e % 8 else min (itemSize (keyAt c (i / 32) (i % 32)) e) 49 * 32) ≤ 2048 -/ split <;> omega
  --> ⊢ (↑MULTIPLE * ((circuit c).rule π i x, S.res m)).1 = (((circuit c).total (fun u => (π u, ρ u)) i fun u => (x u, cut (32 * (m / 32)) S.res (addr 1 (m / 32 - i / 32) u))) * ↑(MULTIPLE / (circuit c).div i)).1
  · rw [Prod.fst_mul, Prod.fst_mul, Prod.fst_natCast, Prod.fst_natCast, Nat.cast_div_charZero (by apply divisor_dvd), ← RingHom.coe_fst,
      Circuit.map_total _ (π' := π) (x' := x) _ (fun _ _ => rfl) fun _ _ => rfl]
    --> ⊢ ↑MULTIPLE * (RingHom.fst ℝ S.Res) ((circuit c).rule π i x, S.res m) = (circuit c).total π i x * (↑MULTIPLE / ↑((circuit c).div i))
    exact mul_div_left_comm ..
  --> r : S.Trial
  --> ⊢ (↑MULTIPLE * ((circuit c).rule π i x, S.res m)).2 r = (((circuit c).total (fun u => (π u, ρ u)) i fun u => (x u, cut (32 * (m / 32)) S.res (addr 1 (m / 32 - i / 32) u))) * ↑(MULTIPLE / (circuit c).div i)).2 r
  have k := ((r.fits m hm).node (e ▸ c0)).2 r.big
  simp only [totalOf, divOf, circuitOf, e, l, one_mul, show localAt S.j 1 (m / 32) = i / 32 by rw [← l, localOf]; omega] at k
  --> k : ↑({ d := r.d, j := S.j, s := 1, p := r.p, inv := r.inv, threads := ⋯ }.lane m) = ↑((circuit c).total (area 1 (recFrom (recOf S.j 1 m)) (cut (32 * (m / 32)) { d := r.d, j := S.j, s := 1, p := r.p, inv := r.inv, threads := ⋯ }.lane)) i (cut (32 * (m / 32)) { d := r.d, j := S.j, s := 1, p := r.p, inv := r.inv, threads := ⋯ }.lane ∘ addr 1 (m / 32 - i / 32))) * (↑(MULTIPLE / (circuit c).div i) * ↑r.inv)
  simp only [Prod.snd_mul, Prod.snd_natCast, Pi.mul_apply, Pi.natCast_apply]
  --> ⊢ ↑MULTIPLE * S.res m r = ….2 r * ↑(MULTIPLE / (circuit c).div i)
  rw [res, cut_lt hm, k, mul_left_comm, mul_left_comm (MULTIPLE : ZMod r.p), r.unit, mul_one]
  --> ⊢ ↑((circuit c).total (area 1 (recFrom (recOf S.j 1 m)) (cut (32 * (m / 32)) { d := r.d, j := S.j, s := 1, p := r.p, inv := r.inv, threads := ⋯ }.lane)) i (cut (32 * (m / 32)) { d := r.d, j := S.j, s := 1, p := r.p, inv := r.inv, threads := ⋯ }.lane ∘ addr 1 (m / 32 - i / 32))) * ↑(MULTIPLE / (circuit c).div i) = …
  have le : m / 32 ≤ S.N := by omega
  refine congrArg (· * _) ((Circuit.map_total _ (Int.castRingHom _) (fun u h => ?_) fun u _ => (res_cut le r).symm).trans
    (Circuit.map_total _ ((Pi.evalRingHom _ r).comp (.snd ℝ S.Res)) (fun _ _ => rfl) fun _ _ => rfl).symm)
  --> hx : ∀ u < …, S.Near h✝ …;  u : ℕ;  h : u < 32 * (circuit c).pars
  --> ⊢ (Int.castRingHom (ZMod r.p)) (area 1 (recFrom (recOf S.j 1 m)) … u) = ((Pi.evalRingHom (fun i => ZMod i.p) r).comp (RingHom.snd ℝ S.Res)) (π u, ρ u)
  rw [← (hρ u h).1, area, area, cut, cut.eq_1 (32 * areaSize _)]
  --> ⊢ (Int.castRingHom (ZMod r.p)) (if u < 32 * areaSize (recFrom (recOf S.j 1 m)) then cut (32 * (m / 32)) … (areaLane 1 (recFrom (recOf S.j 1 m)) u) else 0) = … (π u, if u < 32 * areaSize (recFrom (recOf S.j 1 m)) then cut (32 * (m / 32)) S.res (areaLane 1 (recFrom (recOf S.j 1 m)) u) else 0)
  split <;> simp [res_cut le]

theorem near_entry {op n m x y i j} (hx : x < 2 ^ 63) (hy : y < 2 ^ 63) (h : op < 16 ∨ x < 8) :
    Poly S.gen 1 (2 ^ 63) (leafEntry S.env op n m x y i j, leafEntry (fun x m => (S.gen (x + 8 * m)).2) op n m x y i j) := by
  have a (x : ℕ) (h : x < 2 ^ 63) : Poly S.gen 1 (2 ^ 63) (x - y) := by simpa only [Int.cast_sub, Int.cast_natCast] using Poly.int (gen := S.gen) (x - y) (by omega)
  have this (m) : Poly S.gen 1 (2 ^ 63) (leafFactor S.env op x y m, leafFactor (fun x m => (S.gen (x + 8 * m)).2) op x y m) := by
    unfold leafFactor
    --> ⊢ Poly S.gen 1 (2 ^ 63) (if op < 13 then 1 else if op = 13 then ↑x - ↑y else if op < 16 then ↑(datum x m) - ↑y else S.env x m, if op < 13 then 1 else if op = 13 then ↑x - ↑y else if op < 16 then ↑(datum x m) - ↑y else (fun x m => (S.gen (x + 8 * m)).2) x m)
    split_ifs with _ _ k
    --> _ : op < 13  ⊢ Poly S.gen 1 (2 ^ 63) (1, 1)
    · exact Int.cast_one.subst (.int 1 (by simp))
    --> _✝ : ¬op < 13;  _ : op = 13  ⊢ Poly S.gen 1 (2 ^ 63) (↑x - ↑y, ↑x - ↑y)
    · exact a x hx
    --> _✝ : ¬op < 13;  _ : ¬op = 13;  k : op < 16
    --> ⊢ Poly S.gen 1 (2 ^ 63) (↑(datum x m) - ↑y, ↑(datum x m) - ↑y)
    · exact a _ (Nat.mod_lt _ (by simp))
    --> _✝ : ¬op < 13;  _ : ¬op = 13;  k : ¬op < 16
    --> ⊢ Poly S.gen 1 (2 ^ 63) (S.env x m, (fun x m => (S.gen (x + 8 * m)).2) x m)
    · convert Poly.var (gen := S.gen) (x + 8 * m) _
      --> ⊢ S.env x m = (S.gen (x + 8 * m)).1
      exacts [congrArg₂ S.env (by omega) (by omega), by omega]
  unfold leafEntry
  --> ⊢ Poly S.gen 1 (2 ^ 63) (if op < 15 then if i = leafIndex op n x y j then leafFactor S.env op x y j else 0 else leafFactor S.env op x y (i * m + j), if op < 15 then if i = leafIndex op n x y j then leafFactor (fun x m => (S.gen (x + 8 * m)).2) op x y j else 0 else leafFactor (fun x m => (S.gen (x + 8 * m)).2) op x y (i * m + j))
  split_ifs; /-> h✝¹ : op < 15;  h✝ : i = leafIndex op n x y j  ⊢ Poly S.gen 1 (2 ^ 63) (leafFactor S.env op x y j, leafFactor (fun x m => (S.gen (x + 8 * m)).2) op x y j) -/ exacts [this _, Int.cast_zero.subst (.int 0 bot_le), this _]

theorem res_none {m} : S.res (32 * S.N + m) = 0 := by ext; /-> x✝ : S.Trial  ⊢ S.res (32 * S.N + m) x✝ = 0 x✝ -/ simp [res, cut]

variable (S) in
/-- Entry `k` of row `l` at `dst` is that at `acc`, plus that of `src` times `A`. -/
def Maps (n m : ℕ) (A : ℕ → ℕ → ℝ) (g src acc dst l k : ℕ) : Prop := ∀ ⦃h⦄ ⦃F : ℕ → ℝ⦄, (∀ i < n, S.Near h (F i, S.res (32 * src + (l * n + i)))) →
  S.Near (h + g) (∑ i ∈ range n, F i * A i k, S.res (32 * dst + (l * m + k)) - S.res (32 * acc + (l * m + k)))

variable {n m L src acc dst l k op x y : ℕ}

theorem index_lt (hl : l < L) (hk : k < m) : l * m + k < L * m := by nlinarith

theorem describes_spec {r} (d : describes r op n m x y S.N L src acc dst = 0) (hl : l < L) (hk : k < m)
    (p : placed S.j 1 (dst + (l * m + k) / 32) 0 ((l * m + k) / 32) r = 0) : S.Maps n m (leafEntry S.env op n m x y) 1 src acc dst l k := by
  obtain ⟨e1, e2, e3, e4, e5, e6, e7, e8, hn, hx, hy, o, d⟩ := checked d
  --> e1 : recOp r = op;  e2 : recRows r = n;  e3 : recCols r = m;  e4 : recX r = x;  e5 : recY r = y
  --> e6 : recCount r = L;  e7 : recFrom r = src;  e8 : recAcc r = acc;  hn : n < 4294967296
  --> hx : x < 9223372036854775808;  hy : y < 9223372036854775808;  o : op < 16 ∨ x < 8
  --> d : 0 < dst ∧ 32 * src + L * n ≤ 32 * dst ∧ 32 * dst + L * m ≤ 32 * S.N ∧ (32 * acc + L * m ≤ 32 * dst ∨ S.N ≤ acc)
  obtain ⟨c, i, e⟩ := placed_eq.1 p
  --> c : recCircuit (recordAt S.j 1 (dst + (l * m + k) / 32)) = 0
  --> i : localAt S.j 1 (dst + (l * m + k) / 32) = (l * m + k) / 32
  --> e : (if 0 = 0 then recordAt S.j 1 (dst + (l * m + k) / 32) else recFrom (recordAt S.j 1 (dst + (l * m + k) / 32))) = r
  rw [if_pos rfl] at e
  --> e : recordAt S.j 1 (dst + (l * m + k) / 32) = r
  have := index_lt hl hk
  --> this : l * m + k < L * m
  have q := Nat.mul_add_div (by simp : 0 < 32) dst (l * m + k)
  --> q : (32 * dst + (l * m + k)) / 32 = dst + (l * m + k) / 32
  have dm := (Nat.div_mod_unique (a := l * m + k) (d := l) hk.pos).2 ⟨by ring, hk⟩
  --> dm : (l * m + k) / m = l ∧ (l * m + k) % m = k
  intro h F N
  --> h : ℕ;  F : ℕ → ℝ;  N : ∀ i < n, S.Near h (F i, S.res (32 * src + (l * n + i)))
  --> ⊢ S.Near (h + 1) (∑ i ∈ range n, F i * leafEntry S.env op n m x y i k, S.res (32 * dst + (l * m + k)) - S.res (32 * acc + (l * m + k)))
  refine .div 1 ((Poly.sum fun i h => ⟨near_entry (n := n) (m := m) (i := i) (j := k) hx hy o, N i h⟩).mono (by omega) le_rfl) (by grw [hn]; omega) ?_
  --> ⊢ ↑MULTIPLE * … = (∑ i ∈ range n, (leafEntry S.env op n m x y i k, leafEntry (fun x m => (S.gen (x + 8 * m)).2) op n m x y i k) * (F i, S.res (32 * src + (l * n + i)))) * ↑(MULTIPLE / 1)
  rw [Nat.div_one, mul_comm, res_leaf (by omega) (by rwa [recOf, q])]
  simp only [recOf, localOf, q, e, i, e1, e2, e3, e4, e5, e6, e7, e8, Nat.mul_add_mod, Nat.div_add_mod, dm, Prod.mk_mul_mk, ← prod_mk_sum]
  rw [if_neg (by omega), if_neg (by omega), show cut _ _ _ = S.res (32 * acc + (l * m + k)) from
    ite_eq_left_iff.2 fun _ => funext fun r => by rw [res, cut, if_neg (by omega)]; simp, add_sub_cancel_left]
  --> ⊢ (…, ∑ x_1 ∈ range n, cut (32 * (dst + (l * m + k) / 32)) S.res (32 * src + l * n + x_1) * leafEntry (fun x m => (S.gen (x + 8 * m)).2) op n m x y x_1 k) * ↑MULTIPLE = (∑ x_1 ∈ range n, leafEntry S.env op n m x y x_1 k * F x_1, ∑ x_1 ∈ range n, leafEntry (fun x m => (S.gen (x + 8 * m)).2) op n m x y x_1 k * S.res (32 * src + (l * n + x_1))) * ↑MULTIPLE
  congr! 3 with i _ i h <;> rw [mul_comm]
  --> N : ∀ i < n, S.Near h✝ (F i, S.res (32 * src + (l * n + i)));  i : ℕ;  h : i ∈ range n
  --> ⊢ leafEntry (fun x m => (S.gen (x + 8 * m)).2) op n m x y i k * cut (32 * (dst + (l * m + k) / 32)) S.res (32 * src + l * n + i) = leafEntry (fun x m => (S.gen (x + 8 * m)).2) op n m x y i k * S.res (32 * src + (l * n + i))
  rw [add_assoc, cut_lt (by have := index_lt hl (mem_range.1 h); /-> this : l * n + i < L * n  ⊢ 32 * src + (l * n + i) < 32 * (dst + (l * m + k) / 32) -/ omega)]

theorem simple_spec (d : simple S.j op n m x y S.N L src acc dst = 0) (hl : l < L) (hk : k < m) :
    S.Maps n m (leafEntry S.env op n m x y) 1 src acc dst l k :=
  describes_spec (check_iff.1 d).2 hl hk (checked d _ (by have := index_lt hl hk; unfold Numerics.ceil32; /-> this : l * m + k < L * m  ⊢ (l * m + k) / 32 < (L * m + 31) / 32 -/ omega))

theorem sum_shift {F env} : ∑ i ∈ range n, F i * leafEntry (α := ℝ) env 10 n m x 0 i k = cut n F (x + k) := by
  simp [leafEntry, leafIndex, leafFactor, cut, add_comm]

theorem copies_spec {c par} {π F : ℕ → ℝ} (d : copies S.j c n S.N L src par dst = 0) (hl : l < L) (P : ∀ i < 32 * circuitPars c, S.Near g (π i, S.res (32 * par + i)))
    (N : ∀ i < n, S.Near h (F i, S.res (32 * src + (l * n + i)))) : ∀ b ≤ circuitBlocks c, ∀ i < 32 * b,
    S.Near (h + 1 + depth c b * (g + 1)) (solve ((circuit c).rule π) (32 * ceil32 n) (cut n F) i, S.res (32 * dst + (l * (32 * circuitBlocks c) + i))) := by
  obtain ⟨⟨A, B⟩, d⟩ := check_iff.1 d
  --> d : describes (recordAt S.j 1 dst) 10 n (32 * circuitBlocks c) 0 0 S.N L src S.N dst = 0
  --> A : ∀ w < circuitPars c, w < areaSize (recFrom (recordAt S.j 1 (dst + Numerics.ceil32 n))) ∧ areaBlock 1 (recFrom (recordAt S.j 1 (dst + Numerics.ceil32 n))) w = par + w ∧ par + w < dst
  --> B : ∀ i < circuitBlocks c, depth c i ≤ depth c (i + 1) ∧ ∀ l < L, if 32 * i < n then placed S.j 1 (dst + (l * circuitBlocks c + i)) 0 (l * circuitBlocks c + i) (recordAt S.j 1 dst) = 0 else placed S.j 1 (dst + (l * circuitBlocks c + i)) c i (recFrom (recordAt S.j 1 (dst + Numerics.ceil32 n))) = 0 ∧ c ≠ 0 ∧ depth c (min (limit c i) i) < depth c (i + 1)
  intro b hb i hi
  --> b : ℕ;  hb : b ≤ circuitBlocks c;  i : ℕ;  hi : i < 32 * b
  induction b using Nat.case_strong_induction_on generalizing i with
  --> hb : 0 ≤ circuitBlocks c;  hi : i < 32 * 0  ⊢ S.Near (h + 1 + depth c 0 * (g + 1)) …
  | hz => omega
  | hi b ih =>
  --> ih : ∀ m ≤ b, m ≤ circuitBlocks c → ∀ i < 32 * m, S.Near (h + 1 + depth c m * (g + 1)) (solve ((circuit c).rule π) (32 * ceil32 n) (cut n F) i, S.res (32 * dst + (l * (32 * circuitBlocks c) + i)))
  --> hb : b + 1 ≤ circuitBlocks c;  hi : i < 32 * (b + 1)  ⊢ S.Near (h + 1 + depth c (b + 1) * (g + 1)) …
  obtain ⟨le, B⟩ := B b hb
  --> le : depth c b ≤ depth c (b + 1)
  --> B : ∀ l < L, if 32 * b < n then placed S.j 1 (dst + (l * circuitBlocks c + b)) 0 (l * circuitBlocks c + b) (recordAt S.j 1 dst) = 0 else placed S.j 1 (dst + (l * circuitBlocks c + b)) c b … = 0 ∧ c ≠ 0 ∧ depth c (min (limit c b) b) < depth c (b + 1)
  replace B := B l hl
  --> B : if 32 * b < n then placed S.j 1 (dst + (l * circuitBlocks c + b)) 0 (l * circuitBlocks c + b) (recordAt S.j 1 dst) = 0 else placed S.j 1 (dst + (l * circuitBlocks c + b)) c b (recFrom (recordAt S.j 1 (dst + Numerics.ceil32 n))) = 0 ∧ c ≠ 0 ∧ depth c (min (limit c b) b) < depth c (b + 1)
  obtain hi | rfl : i < 32 * b ∨ b = i / 32 := by omega
  · exact (ih b le_rfl (by omega) i hi).mono (by grw [le])
  --> ⊢ S.Near (h + 1 + depth c (i / 32 + 1) * (g + 1)) …
  rw [solve_eq, ceil32]
  --> ⊢ S.Near … (if i < 32 * ((n + 31) / 32) then cut n F i else (circuit c).rule π i (cut i (solve ((circuit c).rule π) (32 * ((n + 31) / 32)) (cut n F))), …)
  have e := mul_left_comm l 32 (circuitBlocks c)
  --> e : l * (32 * circuitBlocks c) = 32 * (l * circuitBlocks c)
  split at B
  --> h✝ : 32 * (i / 32) < n
  --> B : placed S.j 1 (dst + (l * circuitBlocks c + i / 32)) 0 (l * circuitBlocks c + i / 32) (recordAt S.j 1 dst) = 0
  · have := describes_spec (k := i) d hl (by omega) (by rwa [e, Nat.mul_add_div (by simp)]) N
    --> this : S.Near (h + 1) (∑ i_1 ∈ range n, F i_1 * leafEntry S.env 10 n (32 * circuitBlocks c) 0 0 i_1 i, S.res (32 * dst + (l * (32 * circuitBlocks c) + i)) - S.res (32 * S.N + (l * (32 * circuitBlocks c) + i)))
    rw [sum_shift, res_none, sub_zero, zero_add] at this
    --> this : S.Near (h + 1) (cut n F i, S.res (32 * dst + (l * (32 * circuitBlocks c) + i)))
    rw [if_pos (by omega)]
    --> ⊢ S.Near … (cut n F i, …)
    exact this.mono le_self_add
  --> h✝ : ¬32 * (i / 32) < n
  --> B : placed S.j 1 (dst + (l * circuitBlocks c + i / 32)) c (i / 32) (recFrom (recordAt S.j 1 (dst + Numerics.ceil32 n))) = 0 ∧ c ≠ 0 ∧ depth c (min (limit c (i / 32)) (i / 32)) < depth c (i / 32 + 1)
  obtain ⟨p, c0, lt⟩ := B
  --> B : ∀ i < circuitBlocks c, depth c i ≤ depth c (i + 1) ∧ ∀ l < L, if 32 * i < n then placed S.j 1 (dst + (l * circuitBlocks c + i)) 0 (l * circuitBlocks c + i) (recordAt S.j 1 dst) = 0 else placed S.j 1 (dst + (l * circuitBlocks c + i)) c i … = 0 ∧ c ≠ 0 ∧ depth c (min (limit c i) i) < depth c (i + 1)
  --> p : placed S.j 1 (dst + (l * circuitBlocks c + i / 32)) c (i / 32) (recFrom (recordAt S.j 1 (dst + Numerics.ceil32 n))) = 0
  --> c0 : c ≠ 0;  lt : depth c (min (limit c (i / 32)) (i / 32)) < depth c (i / 32 + 1)
  obtain ⟨e1, e2, e3⟩ := placed_eq.1 p
  --> e1 : recCircuit (recordAt S.j 1 (dst + (l * circuitBlocks c + i / 32))) = c
  --> e2 : localAt S.j 1 (dst + (l * circuitBlocks c + i / 32)) = i / 32
  --> e3 : (if c = 0 then recordAt S.j 1 (dst + (l * circuitBlocks c + i / 32)) else recFrom (recordAt S.j 1 (dst + (l * circuitBlocks c + i / 32)))) = recFrom (recordAt S.j 1 (dst + Numerics.ceil32 n))
  rw [if_neg c0] at e3
  --> e3 : recFrom (recordAt S.j 1 (dst + (l * circuitBlocks c + i / 32))) = recFrom (recordAt S.j 1 (dst + Numerics.ceil32 n))
  have q : (32 * dst + (l * (32 * circuitBlocks c) + i)) / 32 = dst + (l * circuitBlocks c + i / 32) := by omega
  rw [if_neg (by omega)]
  --> ⊢ S.Near … (…, …)
  refine (near_node (h := h + 1 + depth c (min (limit c (i / 32)) (i / 32)) * (g + 1)) ?_ (by rwa [recOf, q]) c0 (by rw [localOf, q]; /-> ⊢ 32 * localAt S.j 1 (dst + (l * circuitBlocks c + i / 32)) + … % 32 = i -/ omega)
    (fun u h => ⟨?_, P u h⟩) fun u h => ?_).mono (by grw [← Nat.add_one_le_of_lt lt]; /-> ⊢ g + (h + 1 + depth c (min (limit c (i / 32)) (i / 32)) * (g + 1)) + 1 ≤ h + 1 + (depth c (min (limit c (i / 32)) (i / 32)) + 1) * (g + 1) -/ linarith only)
  --> ⊢ 32 * dst + (l * (32 * circuitBlocks c) + i) < 32 * S.N
  · have := checked d; have := index_lt hl (show i < 32 * circuitBlocks c by omega); /-> this : l * (32 * circuitBlocks c) + i < L * (32 * circuitBlocks c) -/ omega
  --> N : ∀ i < n, S.Near h✝¹ (F i, S.res (32 * src + (l * n + i)))
  --> ih : ∀ m ≤ i / 32, m ≤ circuitBlocks c → ∀ i < 32 * m, S.Near (h✝¹ + 1 + depth c m * (g + 1)) …
  --> u : ℕ;  h : u < 32 * circuitPars c
  --> ⊢ area 1 (recFrom (recOf S.j 1 …)) (cut (32 * ((32 * dst + (l * (32 * circuitBlocks c) + i)) / 32)) S.res) u = S.res (32 * par + u)
  · replace A := A (u / 32) (by omega)
    --> A : u / 32 < … ∧ areaBlock 1 … (u / 32) = par + u / 32 ∧ par + u / 32 < dst
    rw [recOf, q, e3, area, cut_lt (by omega), areaLane, cut_lt (by omega)]
    --> ⊢ S.res (32 * areaBlock 1 (recFrom (recordAt S.j 1 (dst + Numerics.ceil32 n))) (u / 32) + u % 32) = S.res (32 * par + u)
    exact congrArg _ (by omega)
  --> N : ∀ i < n, S.Near h✝¹ (F i, S.res (32 * src + (l * n + i)))
  --> ih : ∀ m ≤ i / 32, m ≤ circuitBlocks c → ∀ i < 32 * m, S.Near (h✝¹ + 1 + depth c m * (g + 1)) …
  --> u : ℕ;  h : u < 32 * min (limit c (i / 32)) (i / 32)
  --> ⊢ S.Near (h✝¹ + 1 + depth c (min (limit c (i / 32)) (i / 32)) * (g + 1)) (cut i … u, cut (32 * (… / 32)) S.res (addr 1 ((32 * dst + (l * (32 * circuitBlocks c) + i)) / 32 - i / 32) u))
  · rw [addr, cut_lt (by omega), cut_lt (by omega)]
    --> ⊢ S.Near … (solve ((circuit c).rule π) (32 * ((n + 31) / 32)) (cut n F) u, S.res (32 * (… - i / 32 + 1 * (u / 32)) + u % 32))
    rw [show 32 * _ + u % 32 = 32 * dst + (l * (32 * circuitBlocks c) + u) by omega]
    --> ⊢ S.Near … (…, S.res (32 * dst + (l * (32 * circuitBlocks c) + u)))
    exact ih _ (min_le_right ..) (by omega) u h

theorem walk_spec (one : S.res 0 = 1) (w : walk n S.j S.N L src acc dst = 0) (hl : l < L) (hk : k < cols n) :
    S.Maps (rows n) (cols n) ((raw n).val S.env) (cost n) src acc dst l k := by
  induction n using Nat.strong_induction_on generalizing L src acc dst l k with | _ n ih
  --> ih : ∀ m < n, ∀ {L src acc dst l k : ℕ}, walk m S.j S.N L src acc dst = 0 → l < L → k < cols m → S.Maps (rows m) (cols m) (Raw.val S.env (raw m)) (cost m) src acc dst l k
  rw [walk] at w
  have o : opOf n ≠ 0 := fun o => by simp [o] at w
  obtain ⟨n0, a, b⟩ := op_ne o
  --> n0 : n ≠ 0;  a : fst n < n;  b : snd n < n
  intro h F N
  --> h : ℕ;  F : ℕ → ℝ;  N : ∀ i < rows n, S.Near h (F i, S.res (32 * src + (l * rows n + i)))
  --> ⊢ S.Near (h + cost n) (∑ i ∈ range (rows n), F i * Raw.val S.env (raw n) i k, S.res (32 * dst + (l * cols n + k)) - S.res (32 * acc + (l * cols n + k)))
  rw [cost]
  --> ⊢ S.Near (h + if n = 0 then 0 else if opOf n < 17 then 1 else if opOf n = 17 then 2 + depth (nameOf n) (circuitBlocks (nameOf n)) * ((if circuitPars (nameOf n) = 0 then 0 else cost (n - 1 - toSnd n)) + 1) else if opOf n = 18 then cost (n - 1 - toFst n) + cost (n - 1 - toSnd n) else if opOf n = 19 then max (cost (n - 1 - toFst n)) (cost (n - 1 - toSnd n)) + 1 else cost (n - 1 - toSnd n)) …
  simp only [n0, o, if_false, fst_eq, snd_eq, raw_val o] at w ⊢
  by_cases o : opOf n < 17 <;> simp only [o, if_true, if_false] at w ⊢
  --> o : opOf n < 17
  --> w : simple S.j (opOf n) (rows n) (cols n) (nameOf n) (nat (snd n)) S.N L src acc dst = 0
  --> ⊢ S.Near (h + 1) (∑ x ∈ range (rows n), F x * leafEntry S.env (opOf n) (rows n) (cols n) (nameOf n) (nat (snd n)) x k, …)
  · exact simple_spec w hl hk N
  --> o : ¬opOf n < 17  ⊢ (long)
  by_cases o1 : opOf n = 17 <;> simp only [o1, if_true, if_false, check_iff, Nat.add_eq_zero_iff] at w ⊢
  --> o1 : opOf n = 17
  --> ⊢ S.Near (h + (2 + … * ((if circuitPars (nameOf n) = 0 then 0 else cost (snd n)) + 1))) (∑ x ∈ range (rows n), F x * (circuit (nameOf n)).entry (cut (cols (snd n)) (Raw.val S.env (raw (snd n)) 0)) (rows n) (cols n) x k, …)
  · obtain ⟨⟨r, le, _⟩, ⟨c, s⟩, w⟩ := w
    --> r : rows (snd n) = 1;  le : 32 * circuitPars (nameOf n) ≤ cols (snd n)
    --> right✝ : cols n ≤ 32 * circuitBlocks (nameOf n)
    --> w : (if circuitPars (nameOf n) = 0 then 0 else walk (snd n) S.j S.N 1 0 S.N (parStart n L dst)) = 0
    --> c : copies S.j (nameOf n) (rows n) S.N L src (parStart n L dst) (callStart n L dst) = 0
    --> s : simple S.j 10 (32 * circuitBlocks (nameOf n)) (cols n) (32 * (circuitBlocks (nameOf n) - Numerics.ceil32 (cols n))) 0 S.N L (callStart n L dst) acc dst = 0
    have := simple_spec s hl hk (copies_spec (g := if circuitPars (nameOf n) = 0 then 0 else cost (snd n))
      (π := cut (cols (snd n)) ((raw (snd n)).val S.env 0)) c hl (fun i h => ?_) N _ le_rfl)
    · rw [sum_shift, cut_lt (by unfold Numerics.ceil32; omega)] at this
      --> this : S.Near (h + 1 + depth (nameOf n) (circuitBlocks (nameOf n)) * ((if circuitPars (nameOf n) = 0 then 0 else cost (snd n)) + 1) + 1) (solve ((circuit (nameOf n)).rule (cut (cols (snd n)) (Raw.val S.env (raw (snd n)) 0))) (32 * ceil32 (rows n)) (cut (rows n) F) (32 * (circuitBlocks (nameOf n) - Numerics.ceil32 (cols n)) + k), S.res (32 * dst + (l * cols n + k)) - S.res (32 * acc + (l * cols n + k)))
      rw [← (circuit _).output ‹_› hk fun i _ => solve_eq i]
      --> ⊢ S.Near … (solve ((circuit (nameOf n)).rule …) (32 * ceil32 (rows n)) (cut (rows n) F) (32 * ((circuit (nameOf n)).blocks - ceil32 (cols n)) + k), …)
      exact this.mono (by omega)
    --> N : ∀ i < rows n, S.Near h✝ (F i, S.res (32 * src + (l * rows n + i)));  i : ℕ
    --> h : i < 32 * circuitPars (nameOf n)
    --> ⊢ S.Near … (cut (cols (snd n)) (Raw.val S.env (raw (snd n)) 0) i, S.res (32 * parStart n L dst + i))
    · rw [if_neg (by omega)] at w ⊢
      --> w : walk (snd n) S.j S.N 1 0 S.N (parStart n L dst) = 0  ⊢ S.Near (cost (snd n)) …
      simpa [r, res_none, cut_lt (h.trans_le le)] using ih _ b w one_pos (h.trans_le le) (h := 0) (F := 1) (by simpa [r, one] using! Near.one)
  --> o1 : ¬opOf n = 17  ⊢ (long)
  obtain ⟨r, c⟩ := shape_eq (n := n) (by omega)
  --> r : rows n = if opOf n = 20 then nat (fst n) * rows (snd n) else rows (fst n)
  --> c : cols n = if opOf n = 20 then nat (fst n) * cols (snd n) else cols (snd n)  ⊢ (long)
  simp only [r, c] at N hk ⊢
  --> N : ∀ i < if opOf n = 20 then nat (fst n) * rows (snd n) else rows (fst n), S.Near h (F i, S.res (32 * src + ((l * if opOf n = 20 then nat (fst n) * rows (snd n) else rows (fst n)) + i)))
  --> hk : k < if opOf n = 20 then nat (fst n) * cols (snd n) else cols (snd n)  ⊢ (long)
  clear r c
  by_cases o : opOf n = 18 <;> simp only [o, if_true, if_false, Nat.reduceEqDiff, check_iff, Nat.add_eq_zero_iff] at w N hk ⊢
  --> o : opOf n = 18
  --> w : cols (fst n) = rows (snd n) ∧ walk (fst n) S.j S.N L src S.N (middle n L dst) = 0 ∧ walk (snd n) S.j S.N L (middle n L dst) acc dst = 0
  --> N : ∀ i < rows (fst n), S.Near h (F i, S.res (32 * src + (l * rows (fst n) + i)))
  --> hk : k < cols (snd n)
  --> ⊢ S.Near (h + (cost (fst n) + cost (snd n))) (∑ x ∈ range (rows (fst n)), F x * ∑ k_1 ∈ range (cols (fst n)), Raw.val S.env (raw (fst n)) x k_1 * Raw.val S.env (raw (snd n)) k_1 k, S.res (32 * dst + (l * cols (snd n) + k)) - S.res (32 * acc + (l * cols (snd n) + k)))
  · have := ih _ b w.2.2 hl hk fun i h => by simpa only [res_none, sub_zero, w.1] using ih _ a w.2.1 hl (w.1 ▸ h) N
    --> this : S.Near (h + cost (fst n) + cost (snd n)) (∑ i ∈ range (rows (snd n)), (∑ i_1 ∈ range (rows (fst n)), F i_1 * Raw.val S.env (raw (fst n)) i_1 i) * Raw.val S.env (raw (snd n)) i k, S.res (32 * dst + (l * cols (snd n) + k)) - S.res (32 * acc + (l * cols (snd n) + k)))
    simp only [mul_sum]
    --> ⊢ S.Near (h + (cost (fst n) + cost (snd n))) (∑ x ∈ range (rows (fst n)), ∑ i ∈ range (cols (fst n)), F x * (Raw.val S.env (raw (fst n)) x i * Raw.val S.env (raw (snd n)) i k), …)
    rw [sum_comm]
    --> ⊢ S.Near (h + (cost (fst n) + cost (snd n))) (∑ y ∈ range (cols (fst n)), ∑ x ∈ range (rows (fst n)), F x * (Raw.val S.env (raw (fst n)) x y * Raw.val S.env (raw (snd n)) y k), …)
    simpa only [sum_mul, mul_assoc, add_assoc, w.1] using this
  --> o : ¬opOf n = 18
  --> w : (if opOf n = 19 then if rows (snd n) = rows (fst n) ∧ cols (fst n) = cols (snd n) then walk (fst n) S.j S.N L src acc (middle n L dst) + walk (snd n) S.j S.N L src (middle n L dst) dst else 1 else if opOf n = 20 then walk (snd n) S.j S.N (L * nat (fst n)) src acc dst else 1) = 0
  --> ⊢ (long)
  by_cases o : opOf n = 19 <;> simp only [o, if_true, if_false, Nat.reduceEqDiff, check_iff, Nat.add_eq_zero_iff] at w N hk ⊢
  --> o : opOf n = 19;  w : (rows (snd n) = rows (fst n) ∧ cols (fst n) = cols (snd n)) ∧ … = 0 ∧ … = 0
  --> N : ∀ i < rows (fst n), S.Near h (F i, S.res (32 * src + (l * rows (fst n) + i)))
  --> hk : k < cols (snd n)
  --> ⊢ S.Near (h + (max (cost (fst n)) (cost (snd n)) + 1)) (∑ x ∈ range (rows (fst n)), F x * (Raw.val S.env (raw (fst n)) x k + Raw.val S.env (raw (snd n)) x k), S.res (32 * dst + (l * cols (snd n) + k)) - S.res (32 * acc + (l * cols (snd n) + k)))
  · have := Poly.add ((ih _ a w.2.1 hl (w.1.2 ▸ hk) N).mono (add_le_add le_rfl (le_max_left ..)))
      ((ih _ b w.2.2 hl hk (w.1.1 ▸ N)).mono (add_le_add le_rfl (le_max_right ..)))
    rw [← mul_add] at this
    refine .div (h := h + _) 1 (this.mono le_self_add le_rfl) (by omega) ?_
    --> ⊢ ↑MULTIPLE * … = ((∑ i ∈ range (rows (fst n)), F i * Raw.val S.env (raw (fst n)) i k, S.res (32 * middle n L dst + (l * cols (fst n) + k)) - S.res (32 * acc + (l * cols (fst n) + k))) + (∑ i ∈ range (rows (snd n)), F i * Raw.val S.env (raw (snd n)) i k, S.res (32 * dst + (l * cols (snd n) + k)) - S.res (32 * middle n L dst + (l * cols (snd n) + k)))) * ↑(MULTIPLE / 1)
    simp only [Nat.div_one, mul_comm (MULTIPLE : ℝ × S.Res), Prod.mk_add_mk, w.1, sub_add_sub_cancel', mul_add (F _), sum_add_distrib]
  --> o : ¬opOf n = 19;  w : opOf n = 20 ∧ walk (snd n) S.j S.N (L * nat (fst n)) src acc dst = 0  ⊢ (long)
  simp only [w.1, if_true] at N hk ⊢
  --> N : ∀ i < nat (fst n) * rows (snd n), S.Near h (F i, S.res (32 * src + (l * (nat (fst n) * rows (snd n)) + i)))
  --> hk : k < nat (fst n) * cols (snd n)
  --> ⊢ S.Near (h + cost (snd n)) (∑ x ∈ range (nat (fst n) * rows (snd n)), F x * if x / rows (snd n) = k / cols (snd n) then Raw.val S.env (raw (snd n)) (x % rows (snd n)) (k % cols (snd n)) else 0, S.res (32 * dst + (l * (nat (fst n) * cols (snd n)) + k)) - S.res (32 * acc + (l * (nat (fst n) * cols (snd n)) + k)))
  have q := Nat.div_lt_of_lt_mul (mul_comm (nat _) _ ▸ hk)
  --> q : k / cols (snd n) < nat (fst n)
  have := ih _ b w.2 (index_lt hl q) (k.mod_lt (Nat.pos_of_lt_mul_left hk)) (h := h) (F := fun i => F (k / cols (snd n) * rows (snd n) + i))
    fun i h => by simpa only [add_mul, mul_assoc, add_assoc] using N _ (index_lt q h)
  --> this : S.Near (h + cost (snd n)) (∑ i ∈ range (rows (snd n)), F (k / cols (snd n) * rows (snd n) + i) * Raw.val S.env (raw (snd n)) i (k % cols (snd n)), S.res (32 * dst + ((l * nat (fst n) + k / cols (snd n)) * cols (snd n) + k % cols (snd n))) - S.res (32 * acc + ((l * nat (fst n) + k / cols (snd n)) * cols (snd n) + k % cols (snd n))))
  rw [add_mul, mul_assoc, add_assoc, Nat.div_add_mod'] at this
  --> this : S.Near (h + cost (snd n)) (…, S.res (32 * dst + (l * (nat (fst n) * cols (snd n)) + k)) - S.res (32 * acc + (l * (nat (fst n) * cols (snd n)) + k)))
  rw [sum_range_mul, sum_comm]
  --> ⊢ S.Near (h + cost (snd n)) (∑ y ∈ range (rows (snd n)), ∑ x ∈ range (nat (fst n)), F (x * rows (snd n) + y) * if (x * rows (snd n) + y) / rows (snd n) = k / cols (snd n) then Raw.val S.env (raw (snd n)) ((x * rows (snd n) + y) % rows (snd n)) (k % cols (snd n)) else 0, …)
  convert this using 3 with i h
  --> N : ∀ i < nat (fst n) * rows (snd n), S.Near h✝ (F i, S.res (32 * src + (l * (nat (fst n) * rows (snd n)) + i)))
  --> this : S.Near (h✝ + cost (snd n)) …;  i : ℕ;  h : i ∈ range (rows (snd n))
  --> ⊢ (∑ x ∈ range (nat (fst n)), F (x * rows (snd n) + i) * if (x * rows (snd n) + i) / rows (snd n) = k / cols (snd n) then Raw.val S.env (raw (snd n)) ((x * rows (snd n) + i) % rows (snd n)) (k % cols (snd n)) else 0) = F (k / cols (snd n) * rows (snd n) + i) * Raw.val S.env (raw (snd n)) i (k % cols (snd n))
  simp [mul_comm _ (rows _), Nat.mul_add_div (mem_range.1 h).pos, Nat.div_eq_of_lt (mem_range.1 h), Nat.mod_eq_of_lt (mem_range.1 h), q]

end Setup

open Setup MvPolynomial in
theorem identity_risk {t e env} (h : identity t e = 0) (no : (raw e).val env 0 0 ≠ 0) : passes t ^ repeats t < rare := by
  obtain ⟨⟨num, small, r, c, th, w0, sz, lt, one⟩, w⟩ := check_iff.1 h
  --> w : walk e (layoutOf t) (blocks t) 1 0 (blocks t) (areaBlock 1 (stageOut t (stageCount t)) 0) = 0
  --> num : numericTests ≤ t;  small : (↑(cost e + 1) / 240000) ^ repeats t < 1 / 1000000000
  --> r : rows e = 1;  c : cols e = 1;  th : threshold t = 1;  w0 : outWeight t 0 = 1
  --> sz : 0 < areaSize (stageOut t (stageCount t))
  --> lt : areaBlock 1 (stageOut t (stageCount t)) 0 < blocks t
  --> one : recCircuit (recordAt (layoutOf t) 1 0) = 0
  let S : Setup := ⟨layoutOf t, blocks t, env⟩
  replace one : S.res 0 = 1 := (res_leaf (S := S) (m := 0) (Nat.mul_pos (by simp) lt.pos) one).trans (if_pos (by simp))
  obtain ⟨f, deg, le, ev⟩ := walk_spec (k := 0) one w one_pos (by omega) (h := 0) (F := 1) (by simpa [r, one] using! Near.one)
  --> f : MvPolynomial ℕ ℤ;  deg : f.totalDegree ≤ 0 + cost e
  --> le : ∀ (z : ℕ → ℕ), (∀ (i : ℕ), z i < 2 ^ 25) → ((eval fun i => ↑(z i)) f).natAbs ≤ (2 ^ 160) ^ (0 + cost e)
  --> ev : (eval₂Hom (Int.castRingHom (ℝ × S.Res)) S.gen) f = ↑MULTIPLE ^ (0 + cost e) * (∑ i ∈ range (rows e), 1 i * Raw.val S.env (raw e) i 0, S.res (32 * areaBlock 1 (stageOut t (stageCount t)) 0 + (0 * cols e + 0)) - S.res (32 * blocks t + (0 * cols e + 0)))
  rw [res_none (S := S)] at ev
  --> ev : … = ↑MULTIPLE ^ (0 + cost e) * (…, … - 0)
  have f0 : f ≠ 0 := fun h => by simpa [h, r, no, S, show MULTIPLE ≠ 0 by decide] using congrArg Prod.fst ev
  refine (pow_le_pow_left₀ MeasureTheory.measureReal_nonneg (le_trans (MeasureTheory.measureReal_mono fun d (p : outcome d t < _) => ?_)
    ((vanishes (M := 1589248) f0 deg (by simp) (by simp) le primeRank).trans ?_)) _).trans_lt small
  swap
  --> ⊢ ↑(0 + cost e) / ↑(2 ^ 25) + 6.4 * ↑(0 + cost e) / ↑1589248 ≤ ↑(cost e + 1) / 240000
  · push_cast; /-> ⊢ (0 + ↑(cost e)) / 33554432 + 6.4 * (0 + ↑(cost e)) / 1589248 ≤ (↑(cost e) + 1) / 240000 -/ linarith only [(cost e).cast_nonneg (α := ℝ)]
  --> d : Draw;  p : outcome d t < ↑(threshold t)
  --> ⊢ d ∈ {d | ∃ p, Nat.Prime p ∧ 2 ^ 25 < p ∧ primeRank p = randint d 0 1589248 ∧ ↑p ∣ (eval fun i => ↑(randint d (i + 1) (2 ^ 25))) f}
  rw [outcome, if_neg num.not_gt, Nat.cast_lt, th, Nat.lt_one_iff] at p
  --> p : modular d t (randint d 0 1589248) = 0
  simp only [modular, check_iff] at p
  generalize nthPrime _ = q at p
  --> q : ℕ
  --> p : (33554432 < q ∧ q < 67108864 ∧ (∀ q_1 < 8192, q_1 < 2 ∨ q % q_1 ≠ 0) ∧ primeRank q = randint d 0 1589248 ∧ MULTIPLE % q * powMod (q - 2) (MULTIPLE % q) q % q = 1) ∧ execute d t (layoutOf t) 1 q (powMod (q - 2) (MULTIPLE % q) q) = 0
  generalize powMod .. = i at p
  --> i : ℕ
  --> p : (33554432 < q ∧ q < 67108864 ∧ … ∧ primeRank q = randint d 0 1589248 ∧ MULTIPLE % q * i % q = 1) ∧ execute d t (layoutOf t) 1 q i = 0
  obtain ⟨⟨big, top, pr, rank, inv⟩, x⟩ := p
  --> x : execute d t (layoutOf t) 1 q i = 0;  big : 33554432 < q;  top : q < 67108864
  --> pr : ∀ q_1 < 8192, q_1 < 2 ∨ q % q_1 ≠ 0;  rank : primeRank q = randint d 0 1589248
  --> inv : MULTIPLE % q * i % q = 1
  rename' q => p
  --> p : ℕ;  x : execute d t (layoutOf t) 1 p i = 0;  big : 33554432 < p;  top : p < 67108864
  --> pr : ∀ q < 8192, q < 2 ∨ p % q ≠ 0;  rank : primeRank p = randint d 0 1589248
  --> inv : MULTIPLE % p * i % p = 1
  obtain ⟨fits, z⟩ := Run.execute_lt ⟨d, layoutOf t, 1, p, i, by simp⟩ (x.trans_lt (by omega))
  --> fits : ∀ m < 32 * blocks t, { d := d, j := layoutOf t, s := 1, p := p, inv := i, threads := ⋯ }.Fits m
  --> z : ∑ i_1 ∈ range 2, ↑(outWeight t i_1) * ∑ m ∈ range (32 * areaSize (stageOut t (stageCount t - i_1))), area { d := d, j := layoutOf t, s := 1, p := p, inv := i, threads := ⋯ }.s (stageOut t (stageCount t - i_1)) { d := d, j := layoutOf t, s := 1, p := p, inv := i, threads := ⋯ }.lane m ^ 2 ≤ 2 ^ 24 * ↑(threshold t - 1)
  refine ⟨p, Nat.prime_def_le_sqrt.2 ⟨by omega, fun q a b k => ?_⟩, big, rank, (ZMod.intCast_zmod_eq_zero_iff_dvd ..).1 ?_⟩
  --> a : 2 ≤ q;  b : q ≤ p.sqrt;  k : q ∣ p  ⊢ False
  · exact (pr q (b.trans_lt ((Nat.sqrt_lt (n := 8192)).2 top))).elim a.not_gt (· (Nat.mod_eq_zero_of_dvd k))
  --> ⊢ ↑((eval fun i => ↑(randint d (i + 1) (2 ^ 25))) f) = 0
  grw [← single_le_sum (a := 0) (fun _ _ => by positivity) (by simp), ← single_le_sum (a := 0) (fun _ _ => sq_nonneg _) (by simpa)] at z
  --> z : ↑(outWeight t 0) * area … (stageOut t (stageCount t - 0)) … 0 ^ 2 ≤ 2 ^ 24 * ↑(threshold t - 1)
  simp [th, w0, area, cut, sz, areaLane] at z
  --> z : … (32 * areaBlock 1 (stageOut t (stageCount t)) 0) = 0
  replace ev := congrArg ((Pi.evalRingHom _ ⟨d, p, i, big, by simpa using congrArg (Nat.cast (R := ZMod p)) inv, fits⟩).comp (.snd ℝ S.Res)) ev
  --> ev : ((Pi.evalRingHom (fun i => ZMod i.p) { d := d, p := p, inv := i, big := big, unit := ⋯, fits := fits }).comp (RingHom.snd ℝ S.Res)) (… f) = ((Pi.evalRingHom (fun i => ZMod i.p) { d := d, p := p, inv := i, big := big, unit := ⋯, fits := fits }).comp (RingHom.snd ℝ S.Res)) (↑MULTIPLE ^ (0 + cost e) * …)
  refine Eq.trans ?_ (ev.trans (by simp [res, cut, z, S]))
  --> ⊢ … = ((Pi.evalRingHom (fun i => ZMod i.p) { d := d, p := p, inv := i, big := big, unit := ⋯, fits := fits }).comp (RingHom.snd ℝ S.Res)) ((eval₂Hom (Int.castRingHom (ℝ × S.Res)) S.gen) f)
  rw [map_eval₂Hom, RingHom.ext_int (RingHom.comp ..) (Int.castRingHom _)]
  --> ⊢ … = (eval₂Hom (Int.castRingHom (ZMod ….p)) fun i_1 => ((Pi.evalRingHom (fun i => ZMod i.p) { d := d, p := p, inv := i, big := big, unit := ⋯, fits := fits }).comp (RingHom.snd ℝ S.Res)) (S.gen i_1)) f
  exact (eval₂_comp (Int.castRingHom (ZMod p)) ..).trans (by simp [gen, seed, Function.comp_def])

end
end R

end

section -- R.Check



/-! If the tests pass with probability above 10⁻⁹, all the claims hold. -/
namespace R
open Finset Numerics Chance Real MeasureTheory
noncomputable section

/-- `z` is at most the geometric mean of `x` and `y`, with the weights `a` and `b`. -/
def Below (a b x y z : ℝ) : Prop := 0 ≤ x ∧ 0 ≤ y ∧ 0 ≤ z ∧ z ≤ x ^ a * y ^ b

namespace Below
variable {a b x y z x' y' z' : ℝ}

theorem exp (h : z = a * x + b * y) : Below a b (exp x) (exp y) (exp z) := by
  simp [Below, exp_nonneg, ← exp_mul, ← exp_add, h, mul_comm]

theorem mul : Below a b x y z → Below a b x' y' z' → Below a b (x * x') (y * y') (z * z')
  | ⟨p, q, _, h⟩, ⟨p', q', _, k⟩ => ⟨by positivity, by positivity, by positivity, by grw [mul_rpow p p', mul_rpow q q', h, k, mul_mul_mul_comm]⟩

theorem rpow {c : ℝ} (c0 : 0 ≤ c) : Below a b x y z → Below a b (x ^ c) (y ^ c) (z ^ c)
  | ⟨p, q, _, h⟩ => ⟨by positivity, by positivity, by positivity, by
    --> ⊢ z ^ c ≤ (x ^ c) ^ a * (y ^ c) ^ b
    grw [h, mul_rpow (by positivity) (by positivity)]; /-> ⊢ (x ^ a) ^ c * (y ^ b) ^ c ≤ (x ^ c) ^ a * (y ^ c) ^ b -/ simp [← rpow_mul, p, q, mul_comm c]⟩

theorem max : Below a b x y z → Below a b x' y' z' → 0 ≤ a → 0 ≤ b → Below a b (max x x') (max y y') (max z z')
  | ⟨p, q, _, h⟩, ⟨_, _, _, k⟩, _, _ => ⟨by positivity, by positivity, by positivity, by grw [h, k]; /-> ⊢ Max.max (x ^ a * y ^ b) (x' ^ a * y' ^ b) ≤ Max.max x x' ^ a * Max.max y y' ^ b -/ apply max_le <;> gcongr <;> simp⟩

variable (w : 0 ≤ a ∧ 0 ≤ b ∧ a + b = 1)
include w

theorem const (p : 0 ≤ x) : Below a b x x x := ⟨p, p, p, by simp [← rpow_add' p, w]⟩

theorem le (h : Below a b x y z) : z ≤ a * x + b * y := h.2.2.2.trans (geom_mean_le_arith_mean2_weighted w.1 w.2.1 h.1 h.2.1 w.2.2)

theorem lt_one (h : Below a b x y z) (p : x < 1) (q : y < 1) : z < 1 := (h.le w).trans_lt (convex_Iio (1 : ℝ) p q w.1 w.2.1 w.2.2)

omit w in
theorem inv (p : 0 ≤ x) (q : 0 ≤ y) : Below a b x⁻¹ y⁻¹ (x ^ a * y ^ b)⁻¹ :=
  ⟨by positivity, by positivity, by positivity, by rw [mul_inv, inv_rpow p, inv_rpow q]⟩

theorem add (h : Below a b x y z) (k : Below a b x' y' z') : Below a b (x + x') (y + y') (z + z') := by
  have ⟨p, q, _, l⟩ := h
  --> p : 0 ≤ x;  q : 0 ≤ y;  left✝ : 0 ≤ z;  l : z ≤ x ^ a * y ^ b
  have ⟨p', q', _, l'⟩ := k
  --> p' : 0 ≤ x';  q' : 0 ≤ y';  left✝ : 0 ≤ z';  l' : z' ≤ x' ^ a * y' ^ b
  refine ⟨by positivity, by positivity, by positivity, ?_⟩
  --> ⊢ z + z' ≤ (x + x') ^ a * (y + y') ^ b
  have c : ContinuousAt (fun t => (x + x' + t) ^ a * (y + y' + t) ^ b) 0 := by fun_prop (disch := simp [w])
  refine (ge_of_tendsto (c.continuousWithinAt (s := .Ioi 0)) (eventually_nhdsWithin_of_forall fun t (t0 : 0 < t) => ?_)).trans (by simp)
  --> t : ℝ;  t0 : 0 < t  ⊢ z + z' ≤ (x + x' + t) ^ a * (y + y' + t) ^ b
  have i := inv (a := a) (b := b) (x := x + x' + t) (y := y + y' + t) (by positivity) (by positivity)
  --> i : Below a b (x + x' + t)⁻¹ (y + y' + t)⁻¹ ((x + x' + t) ^ a * (y + y' + t) ^ b)⁻¹
  grw [← div_le_one (by positivity), div_eq_mul_inv, add_mul, (h.mul i).le w, (k.mul i).le w, add_add_add_comm, ← mul_add, ← mul_add, ← add_mul,
    ← add_mul, mul_inv_le_one_of_le₀ (by linarith) (by positivity), mul_inv_le_one_of_le₀ (by linarith) (by positivity)]
  --> ⊢ a * 1 + b * 1 ≤ 1
  all_goals simp [w]

theorem geom (h : Below a b x y z) (p : x < 1) (q : y < 1) : Below a b (1 / |1 - x|) (1 / |1 - y|) (1 / |1 - z|) := by
  rw [← sub_pos] at p q
  --> p : 0 < 1 - x;  q : 0 < 1 - y
  have := (h.add w ⟨p.le, q.le, by positivity, le_rfl⟩).le w
  --> this : z + (1 - x) ^ a * (1 - y) ^ b ≤ a * (x + (1 - x)) + b * (y + (1 - y))
  refine ⟨by positivity, by positivity, by positivity, ?_⟩
  --> ⊢ 1 / |1 - z| ≤ (1 / |1 - x|) ^ a * (1 / |1 - y|) ^ b
  grw [one_div, one_div, one_div, abs_of_pos p, abs_of_pos q, ← (inv p.le q.le).2.2.2]
  --> ⊢ |1 - z|⁻¹ ≤ ((1 - x) ^ a * (1 - y) ^ b)⁻¹
  gcongr
  --> ⊢ (1 - x) ^ a * (1 - y) ^ b ≤ |1 - z|
  linarith only [this, w.2.2, le_abs_self (1 - z)]

end Below

def Raw.Tame (x : ℕ → ℝ) : Raw → Prop
  | lit _ => True
  | node op a b => a.Tame x ∧ b.Tame x ∧ (op = 38 → a.real x < 1)

theorem Raw.convex {a b : ℝ} {x y : ℕ → ℝ} (w : 0 ≤ a ∧ 0 ≤ b ∧ a + b = 1) (e : Raw) (p : e.Tame (exp ∘ x)) (q : e.Tame (exp ∘ y)) :
    e.Tame (exp ∘ (a • x + b • y)) ∧ Below a b (e.real (exp ∘ x)) (e.real (exp ∘ y)) (e.real (exp ∘ (a • x + b • y))) := by
  induction e with
  --> n✝ : ℕ;  p : Tame (rexp ∘ x) (lit n✝);  q : Tame (rexp ∘ y) (lit n✝)
  --> ⊢ Tame (rexp ∘ (a • x + b • y)) (lit n✝) ∧ Below a b (real (rexp ∘ x) (lit n✝)) (real (rexp ∘ y) (lit n✝)) (real (rexp ∘ (a • x + b • y)) (lit n✝))
  | lit => exact ⟨p, .const w le_rfl⟩
  | node op c d h k =>
    --> op : ℕ;  c d : Raw
    --> h : Tame (rexp ∘ x) c → Tame (rexp ∘ y) c → Tame (rexp ∘ (a • x + b • y)) c ∧ Below a b (real (rexp ∘ x) c) (real (rexp ∘ y) c) (real (rexp ∘ (a • x + b • y)) c)
    --> k : Tame (rexp ∘ x) d → Tame (rexp ∘ y) d → Tame (rexp ∘ (a • x + b • y)) d ∧ Below a b (real (rexp ∘ x) d) (real (rexp ∘ y) d) (real (rexp ∘ (a • x + b • y)) d)
    --> p : Tame (rexp ∘ x) (node op c d);  q : Tame (rexp ∘ y) (node op c d)
    --> ⊢ Tame (rexp ∘ (a • x + b • y)) (node op c d) ∧ Below a b (real (rexp ∘ x) (node op c d)) (real (rexp ∘ y) (node op c d)) (real (rexp ∘ (a • x + b • y)) (node op c d))
    obtain ⟨s, h⟩ := h p.1 q.1
    --> s : Tame (rexp ∘ (a • x + b • y)) c
    --> h : Below a b (real (rexp ∘ x) c) (real (rexp ∘ y) c) (real (rexp ∘ (a • x + b • y)) c)
    obtain ⟨t, k⟩ := k p.2.1 q.2.1
    --> t : Tame (rexp ∘ (a • x + b • y)) d
    --> k : Below a b (real (rexp ∘ x) d) (real (rexp ∘ y) d) (real (rexp ∘ (a • x + b • y)) d)
    refine ⟨⟨s, t, fun e => h.lt_one w (p.2.2 e) (q.2.2 e)⟩, ?_⟩
    --> ⊢ Below a b (real (rexp ∘ x) (node op c d)) (real (rexp ∘ y) (node op c d)) (real (rexp ∘ (a • x + b • y)) (node op c d))
    have i {n x y z x' y' z'} (h : op = n → Below a b x y z) (k : Below a b x' y' z') :
      Below a b (ite (op = n) x x') (ite (op = n) y y') (ite (op = n) z z') := by split; /-> h✝ : op = n  ⊢ Below a b x y z -/ exacts [h ‹_›, k]
    simp only [real, sqrt_eq_rpow, ← rpow_natCast]
    repeat' with_reducible refine i (fun e => ?_) ?_
    --> e : op = 30  ⊢ Below a b (↑c.nat / ↑d.nat) (↑c.nat / ↑d.nat) (↑c.nat / ↑d.nat)
    exacts [.const w (by positivity), .exp rfl, by simp only [one_div, Function.comp, ← exp_neg]; exact .exp (by simp [add_comm]), h.add w k, h.mul k,
      h.rpow (by simp), h.rpow (by simp), h.max k w.1 w.2.1, h.geom w (p.2.2 e) (q.2.2 e), .const w le_rfl]

theorem raw_real (n v) : (raw n).real (exp ∘ vertex v) = estimate n v := by
  fun_induction raw n with rw [estimate]
  --> h : opOf n = 0
  --> ⊢ Raw.real (rexp ∘ vertex v) (Raw.lit (nat n)) = if n = 0 then 0 else combine (opOf n) v (nat (fst n)) (nat (snd n)) (estimate (n - 1 - toFst n) v) (estimate (n - 1 - toSnd n) v)
  | case1 n h => simp [h, combine, Raw.real]
  --> h : ¬opOf n = 0;  a : Raw.real (rexp ∘ vertex v) (raw (fst n)) = estimate (fst n) v
  --> b : Raw.real (rexp ∘ vertex v) (raw (snd n)) = estimate (snd n) v
  --> ⊢ Raw.real (rexp ∘ vertex v) (Raw.node (opOf n) (raw (fst n)) (raw (snd n))) = if n = 0 then 0 else combine (opOf n) v (nat (fst n)) (nat (snd n)) (estimate (n - 1 - toFst n) v) (estimate (n - 1 - toSnd n) v)
  | case2 n h a b => rw [if_neg (op_ne h).1, Raw.real, a, b, raw_nat, raw_nat]; kernel_rfl

theorem passes_nonneg (t) : 0 ≤ passes t ^ repeats t := pow_nonneg measureReal_nonneg _

theorem passes_prod (s : Finset ℕ) : law.real {d | Passes d} ≤ ∏ t ∈ s, passes t ^ repeats t := by
  have := indep_part.measure_inter_preimage_eq_mul {j ∈ range jobCount | testOf j ∈ s}
    fun j _ => measurableSet_toMeasurable law {d | outcome d (testOf j) < threshold (testOf j)}
  --> this : law (⋂ i ∈ {j ∈ range jobCount | testOf j ∈ s}, (fun d => part d i) ⁻¹' toMeasurable law {d | outcome d (testOf i) < ↑(threshold (testOf i))}) = ∏ i ∈ range jobCount with testOf i ∈ s, law ((fun d => part d i) ⁻¹' toMeasurable law {d | outcome d (testOf i) < ↑(threshold (testOf i))})
  refine (measureReal_mono fun d h => ?_).trans ((congrArg ENNReal.toReal this).trans_le ?_)
  --> d : Draw;  h : d ∈ {d | Passes d}
  --> ⊢ d ∈ ⋂ i ∈ {j ∈ range jobCount | testOf j ∈ s}, (fun d => part d i) ⁻¹' toMeasurable law {d | outcome d (testOf i) < ↑(threshold (testOf i))}
  · exact Set.mem_iInter₂.2 fun j m => subset_toMeasurable _ _ (h.1 j (mem_range.1 (mem_filter.1 m).1))
  --> ⊢ (∏ i ∈ range jobCount with testOf i ∈ s, law ((fun d => part d i) ⁻¹' toMeasurable law {d | outcome d (testOf i) < ↑(threshold (testOf i))})).toReal ≤ ∏ t ∈ s, passes t ^ repeats t
  simp only [(law_part _).measure_preimage (measurableSet_toMeasurable ..).nullMeasurableSet, measure_toMeasurable, ENNReal.toReal_prod]
  --> ⊢ ∏ i ∈ range jobCount with testOf i ∈ s, (law …).toReal ≤ ∏ t ∈ s, passes t ^ repeats t
  exact (prod_fiberwise_eq_prod_filter' _ _ _ passes).ge.trans (by simp [repeats])

section
variable (P : rare < law.real {d | Passes d})
include P

theorem passes_pos (t) : rare < passes t ^ repeats t := (P.trans_le (passes_prod {t})).trans_eq (prod_singleton ..)

theorem luck_lt (s) : ∑ t ∈ s, luck t < 1 := by
  simp only [luck]
  --> ⊢ ∑ t ∈ s, log (passes t ^ repeats t) / log rare < 1
  rw [← sum_div, div_lt_one_of_neg (log_neg (by simp) (by norm_num)), ← log_prod fun t _ => ((passes_pos P t).trans' (by simp)).ne']
  --> ⊢ log rare < log (∏ i ∈ s, passes i ^ repeats i)
  exact log_lt_log (by simp) (P.trans_le (passes_prod s))

theorem share_nonneg : ∀ v, 0 ≤ share v
  | 0 => sub_nonneg.2 (luck_lt P _).le
  | t + 1 => div_nonneg_of_nonpos (log_nonpos (passes_nonneg t) (pow_le_one₀ measureReal_nonneg measureReal_le_one)) (log_nonpos (by simp) (by norm_num))

theorem numeric_holds {key op e} (N : isBell = 0) (o : 40 < op) (h : numeric (lookup key) op e = 0) : (raw e).Test op (Cfg.bound key) := by
  simp only [Cfg.bound, Function.comp, Finset.sum_apply, Pi.smul_apply, vertex]
  --> ⊢ Raw.Test op (raw e) (rexp (∑ c ∈ range (numericTests + 1), share c • logLevel (lookup key) (if lookup key + 1 = c then 1 else 0)))
  generalize lookup key = t at *
  --> t : ℕ;  h : numeric t op e = 0
  --> ⊢ Raw.Test op (raw e) (rexp (∑ c ∈ range (numericTests + 1), share c • logLevel t (if t + 1 = c then 1 else 0)))
  obtain ⟨⟨num, le, lo, hi⟩, h⟩ := check_iff.1 h
  --> h : stages t op e = 0;  num : t < numericTests;  le : logLevel t 0 ≤ logLevel t 1
  --> lo : risk t op (logLevel t 0) ^ repeats t < 1
  --> hi : risk t op (logLevel t 1) ^ repeats t < 1 / 1000000000
  have w : 0 ≤ 1 - luck t ∧ 0 ≤ luck t ∧ 1 - luck t + luck t = 1 := ⟨by simpa using (luck_lt P {t}).le, share_nonneg P (t + 1), by ring⟩
  rw [show ∑ v ∈ range _, share v • _ = (1 - luck t) * logLevel t 0 + luck t * logLevel t 1 by
    rw [sum_range_succ', sum_congr rfl (g := fun v => luck v * logLevel t 0 + if t = v then luck t * (logLevel t 1 - logLevel t 0) else 0)
      fun v _ => by by_cases e : t = v <;> simp [share, e, mul_sub]]
    --> ⊢ ∑ v ∈ range numericTests, (luck v * logLevel t 0 + if t = v then luck t * (logLevel t 1 - logLevel t 0) else 0) + share 0 • logLevel t (if t + 1 = 0 then 1 else 0) = …
    simp [sum_add_distrib, ← sum_mul, num, share]; /-> ⊢ (∑ i ∈ range numericTests, luck i) * logLevel t 0 + … + (1 - ∑ i ∈ range numericTests, luck i) * logLevel t 0 = … -/ ring]
  --> ⊢ Raw.Test op (raw e) (rexp ((1 - luck t) * logLevel t 0 + luck t * logLevel t 1))
  by_contra no
  --> no : ¬Raw.Test op (raw e) (rexp ((1 - luck t) * logLevel t 0 + luck t * logLevel t 1))  ⊢ False
  have f0 : 0 ≤ riskFloor t op := by unfold riskFloor cushion ceiling; /-> ⊢ 0 ≤ have floor := rexp (-(freedom t * log 173)); if op = 41 then rexp (freedom t) * floor else if op = 42 then 0 else (2 ^ 24 * ↑(offset t) + 2 ^ 24 * ↑(threshold t)) ^ (moment t + 1) * (↑(stageCount t) * floor / (2 ^ 24 * ↑(offset t)) ^ (moment t + 1)) -/ positivity
  have B (x y) : Below (1 - luck t) (luck t) (risk t op x) (risk t op y) (risk t op ((1 - luck t) * x + luck t * y)) :=
    (Below.const w f0).add w (.exp (by ring))
  have := (((B ..).rpow (repeats t).cast_nonneg).mul (.inv (y := rare) zero_le_one (by simp))).lt_one w
    (by simpa using lo) (by rwa [rpow_natCast, mul_inv_lt_iff₀ (by simp), one_mul])
  --> this : risk t op ((1 - luck t) * logLevel t 0 + luck t * logLevel t 1) ^ ↑(repeats t) * (1 ^ (1 - luck t) * rare ^ luck t)⁻¹ < 1
  rw [one_rpow, one_mul, mul_inv_lt_iff₀ (by positivity), one_mul, rpow_natCast] at this
  --> this : risk t op ((1 - luck t) * logLevel t 0 + luck t * logLevel t 1) ^ repeats t < rare ^ luck t
  exact (this.trans_le' (pow_le_pow_left₀ measureReal_nonneg (stages_risk (isNoise N) num o h (by nlinarith only [le, w.1]) no) _)).ne'
    (rpow_logb (by simp) (by norm_num) ((passes_pos P t).trans' (by simp)))

theorem claims_hold (N : isBell = 0) (C : ∀ n < nodeCount, claim n = 0) {n} (h : n < nodeCount) :
    (raw n).Holds ∧ ∀ v < numericTests + 1, (raw n).Tame (exp ∘ vertex v) := by
  fun_induction raw n with
  --> h✝ : opOf x✝ = 0;  h : x✝ < nodeCount
  --> ⊢ (Raw.lit (nat x✝)).Holds ∧ ∀ v < numericTests + 1, Raw.Tame (rexp ∘ vertex v) (Raw.lit (nat x✝))
  | case1 => exact ⟨trivial, fun _ _ => trivial⟩
  | case2 n o a b =>
    --> o : ¬opOf n = 0
    --> a : fst n < nodeCount → (raw (fst n)).Holds ∧ ∀ v < numericTests + 1, Raw.Tame (rexp ∘ vertex v) (raw (fst n))
    --> b : snd n < nodeCount → (raw (snd n)).Holds ∧ ∀ v < numericTests + 1, Raw.Tame (rexp ∘ vertex v) (raw (snd n))
    --> ⊢ (Raw.node (opOf n) (raw (fst n)) (raw (snd n))).Holds ∧ ∀ v < numericTests + 1, Raw.Tame (rexp ∘ vertex v) (Raw.node (opOf n) (raw (fst n)) (raw (snd n)))
    replace a := a ((op_ne o).2.1.trans h)
    --> a : (raw (fst n)).Holds ∧ ∀ v < numericTests + 1, Raw.Tame (rexp ∘ vertex v) (raw (fst n))
    replace b := b ((op_ne o).2.2.trans h)
    --> b : (raw (snd n)).Holds ∧ ∀ v < numericTests + 1, Raw.Tame (rexp ∘ vertex v) (raw (snd n))
    replace C := C n h
    --> C : claim n = 0
    simp only [claim, ← raw_real] at C
    --> C : (if opOf n = 38 ∨ opOf n = 44 then if ∀ v < numericTests + 1, Raw.real (rexp ∘ vertex v) (raw (fst n)) < 1 then 0 else 1 else if opOf n < 40 then 0 else if opOf n = 40 then identity (lookup (nat n)) (fst n) else if opOf n < 44 then numeric (lookup (nat n)) (opOf n) (fst n) else if opOf n = 45 then automaton (fst n) else 0) = 0
    have lt (o) := checked ((if_pos o).symm.trans C)
    --> lt : opOf n = 38 ∨ opOf n = 44 → ∀ v < numericTests + 1, Raw.real (rexp ∘ vertex v) (raw (fst n)) < 1
    refine ⟨?_, fun v h => ⟨a.2 v h, b.2 v h, fun o => lt (.inl o) v h⟩⟩
    --> ⊢ (Raw.node (opOf n) (raw (fst n)) (raw (snd n))).Holds
    rw [Raw.Holds, ← raw_node o, raw_nat]
    --> ⊢ if opOf n < 40 then True else if opOf n < 44 then Raw.Test (opOf n) (raw (fst n)) (Cfg.bound (nat n)) else if opOf n = 44 then Raw.real Cfg.bound (raw (fst n)) < 1 else if opOf n = 45 then Raw.Grid fun i => ((raw (fst n)).arg i).nat else (raw (fst n)).Holds ∧ (raw (snd n)).Holds
    split_ifs with h1 h2 h3 h4
    --> h1 : ¬opOf n < 40;  h2 : opOf n < 44  ⊢ Raw.Test (opOf n) (raw (fst n)) (Cfg.bound (nat n))
    · rw [if_neg (by omega), if_neg h1, if_pos h2] at C
      --> C : (if opOf n = 40 then identity (lookup (nat n)) (fst n) else numeric (lookup (nat n)) (opOf n) (fst n)) = 0
      split at C
      --> h✝ : opOf n = 40;  C : identity (lookup (nat n)) (fst n) = 0
      · rw [Raw.Test, if_pos ‹_›]
        --> ⊢ ∀ (env : ℕ → ℕ → ℝ), Raw.val env (raw (fst n)) 0 0 = 0
        exact fun _ => by_contra fun no => (passes_pos P _).asymm (identity_risk C no)
      --> h✝ : ¬opOf n = 40;  C : numeric (lookup (nat n)) (opOf n) (fst n) = 0
      · exact numeric_holds P N (by omega) C
    --> h1 : ¬opOf n < 40;  h2 : ¬opOf n < 44;  h3 : opOf n = 44  ⊢ Raw.real Cfg.bound (raw (fst n)) < 1
    · refine (Convex.sum_mem (s := {x | (raw (fst n)).Tame (exp ∘ x) ∧ (raw (fst n)).real (exp ∘ x) < 1}) (fun x p y q a b a0 b0 e => ?_)
        (fun v _ => share_nonneg P v) (by simp [sum_range_succ', share]) fun v m => ⟨a.2 v (mem_range.1 m), lt (.inr h3) v (mem_range.1 m)⟩).2
      --> x : ℕ → ℝ;  p : x ∈ {x | Raw.Tame (rexp ∘ x) (raw (fst n)) ∧ Raw.real (rexp ∘ x) (raw (fst n)) < 1}
      --> y : ℕ → ℝ;  q : y ∈ {x | Raw.Tame (rexp ∘ x) (raw (fst n)) ∧ Raw.real (rexp ∘ x) (raw (fst n)) < 1}
      --> a b : ℝ;  a0 : 0 ≤ a;  b0 : 0 ≤ b;  e : a + b = 1
      --> ⊢ a • x + b • y ∈ {x | Raw.Tame (rexp ∘ x) (raw (fst n)) ∧ Raw.real (rexp ∘ x) (raw (fst n)) < 1}
      exact (Raw.convex ⟨a0, b0, e⟩ _ p.1 q.1).imp_right (·.lt_one ⟨a0, b0, e⟩ p.2 q.2)
    --> h1 : ¬opOf n < 40;  h2 : ¬opOf n < 44;  h3 : ¬opOf n = 44;  h4 : opOf n = 45
    --> ⊢ Raw.Grid fun i => ((raw (fst n)).arg i).nat
    · exact grid_holds (by simpa [h4] using C)
    --> h1 : ¬opOf n < 40;  h2 : ¬opOf n < 44;  h3 : ¬opOf n = 44;  h4 : ¬opOf n = 45
    --> ⊢ (raw (fst n)).Holds ∧ (raw (snd n)).Holds
    · exact ⟨a.1, b.1⟩

end

end
end R

end

section -- R.Given


/-! Proofs that keep a list of the claims they use. -/
namespace R

section
variable [Cfg]

class Holds (r : Raw) : Prop where out : r.Holds

theorem Holds.fst {a b} (h : Holds (.node 46 a b)) : Holds a := ⟨h.1.1⟩
theorem Holds.snd {a b} (h : Holds (.node 46 a b)) : Holds b := ⟨h.1.2⟩

structure Given (α : Sort*) where
  spec : Raw
  get [Holds spec] : α

/-- A placeholder, which `given` puts in the context and then removes from the proof. -/
class Oracle : Prop where out (r : Raw) : r.Holds

instance (priority := low) Oracle.holds [Oracle] (r) : Holds r := ⟨Oracle.out r⟩

end

open Lean Meta Elab Term

/-- The name `x`, followed by up to 8 characters. -/
macro:max x:term noWs "⟪" n:ident "⟫" : term =>
  `(Raw.node 1 $x (.lit $(quote (n.getId.toString.foldl (· * 128 + ·.toNat) 0))))

@[app_unexpander Raw.node] def showName : PrettyPrinter.Unexpander
  | `($_ 1 $x $y) => do
    let `(Raw.lit $n:num) := y | throw ()
    `($x⟪$(mkIdent (.mkSimple (.ofList ((Nat.digits 128 n.getNat).reverse.map .ofNat))))⟫)
  | _ => throw ()

partial def unfolded (e : Expr) : MetaM Expr := do
  match ← withTransparency .all (whnf e) with
  | .proj n i s => return .proj n i (← unfolded s)
  | e => return e

/-- Evaluates a tree, except for the subtrees that are `fine`. -/
partial def normal (fine : Expr → Bool) (e : Expr) : MonadCacheT Expr Expr MetaM Expr := checkCache e fun _ => do
  if fine e then return e
  let e ← unfolded e
  let e ← match_expr e with
    | Raw.lit n => pure (mkApp e.getAppFn (← reduce n))
    | Raw.node op a b => pure (mkApp3 e.getAppFn (← reduce op) (← normal fine a) (← normal fine b))
    | _ => if fine e then pure e else throwError "can't evaluate {e}"
  checkCache e fun _ => pure e

/-- Numbers the subtrees of an evaluated tree, and lists them with their codes. -/
partial def number (e : Expr) : StateM (Std.HashMap Expr ℕ × Array (Expr × ℕ)) ℕ := do
  if let some n := (← get).1[e]? then return n
  let v := (e.getArg! 0).rawNatLit?.get!
  let code ← if e.isAppOf ``Raw.lit then pure (64 * v) else do
    let a ← number (e.getArg! 1)
    let b ← number (e.getArg! 2)
    let n := (← get).2.size - 1
    pure (v + 64 * (n - a + 65536 * (n - b)))
  modifyGet fun (m, l) => (l.size, m.insert e l.size, l.push (e, code))

def subtrees (e : Expr) : MetaM (Array (Expr × ℕ)) := do
  let e ← (normal (fun _ => false) e).run
  return ((number (mkApp (.const ``Raw.lit []) (mkRawNatLit 0)) *> number e).run (∅, #[])).2.2

def markClaims (outer : LocalContext) (e : Expr) : MetaM (Expr × Array Expr) := MonadCacheT.run (α := Expr) (β := Expr) do
  let claims ← IO.mkRef #[]
  let e ← transform e fun x => do
    unless x.hasFVar && (x.find? (·.isConstOf ``Oracle.holds)).isSome do return .done x
    let_expr Oracle.holds _ _ r := x | return .continue
    let r ← normal (fun e => (collectFVars {} e).fvarIds.all outer.contains) r
    claims.modify fun l => if l.contains r then l else l.push r
    return .done (mkApp x.appFn! r)
  return (e, ← claims.get)

elab "given " t:term : term <= type => do
  let_expr Given cfg α := ← instantiateMVars type | throwError "expected a Given"
  let holds := mkApp2 (.const ``Holds []) cfg
  let outer ← getLCtx
  let (e, claims) ← withLocalDecl `oracle .instImplicit (mkApp (.const ``Oracle []) cfg) fun _ => do
    withOptions (fun o => synthInstance.maxHeartbeats.set (synthInstance.maxSize.set o 1000000) 0) do
      markClaims outer (← instantiateMVars (← withSynthesize (elabTermEnsuringType t α)))
  let spec := claims.foldr (mkApp3 (.const ``Raw.node []) (mkRawNatLit 46)) (mkApp (.const ``Raw.lit []) (mkRawNatLit 0))
  withLocalDecl `h .instImplicit (holds spec) fun h => do
    let (proofs, _) := claims.foldl (init := ((∅ : Std.HashMap Expr Expr), spec, h)) fun (m, s, p) r =>
      (m.insert r (mkApp4 (.const ``Holds.fst []) cfg r s.appArg! p), s.appArg!, mkApp4 (.const ``Holds.snd []) cfg r s.appArg! p)
    let e := e.replace fun x => if x.isAppOfArity ``Oracle.holds 3 then proofs[x.appArg!]? else none
    return mkApp4 (.const ``Given.mk [← getLevel α]) cfg α spec (← mkLambdaFVars #[h] e)

end R

end

section -- R.Den



/-! Instance search writes numbers, matrices and equations in the language of claims. -/
namespace R
open Matrix Kronecker Finset
noncomputable section
variable [cfg : Cfg]
set_option synthInstance.maxSize 10000
attribute [default_instance 101] Matrix.instHMulOfFintypeOfMulOfAddCommMonoid
class Cnt (n : ℕ) where
  raw : Raw
  eq : raw.nat = n

attribute [simp] Cnt.eq

/-- The number with the name `x`. -/
def num (x : Raw) : ℕ := Cfg.lookup x.nat

abbrev pnum (x : Raw) : ℕ := num x + 1

namespace Cnt
variable (a b : ℕ) [Cnt a] [Cnt b]

abbrev op (op) : Cnt (arith op a b) := ⟨.node op (raw a) (raw b), by simp [Raw.nat]⟩

instance lit (n : ℕ) : Cnt (no_index (OfNat.ofNat n)) := ⟨.lit n, rfl⟩
instance (x) : Cnt (num x) := ⟨.node 7 x (.lit 0), rfl⟩
instance : Cnt (a + b) := op a b 2
instance : Cnt (a - b) := op a b 3
instance : Cnt (a * b) := op a b 4
instance : Cnt (a / b) := op a b 5
instance : Cnt (a % b) := op a b 6

end Cnt

class Idx (ι : Type) where
  size : ℕ
  [cnt : Cnt size]
  e : ι ≃ Fin size

export Idx (size)
attribute [instance_reducible, instance] Idx.cnt

variable {ι κ μ ν : Type} [Idx ι] [Idx κ] [Idx μ] [Idx ν]

instance (n) [Cnt n] : Idx (Fin n) := ⟨n, .refl _⟩
instance : Idx Unit := ⟨1, finOneEquiv.symm⟩
instance : Idx (ι × κ) := ⟨_, (Idx.e.prodCongr Idx.e).trans finProdFinEquiv⟩
instance : Idx (ι ⊕ κ) := ⟨_, (Idx.e.sumCongr Idx.e).trans finSumFinEquiv⟩

abbrev Dim (x : Raw) := Fin (num x)

def idx (i : ι) : ℕ := Idx.e i

@[simp] theorem idx_lt (i : ι) : idx i < size ι := Fin.is_lt _
@[simp] theorem idx_inj {i j : ι} : idx i = idx j ↔ i = j := Fin.val_inj.trans Idx.e.apply_eq_iff_eq
@[simp] theorem idx_fin {n} [Cnt n] (i : Fin n) : idx i = i := rfl
@[simp] theorem idx_unit (i : Unit) : idx i = 0 := rfl
@[simp] theorem idx_pair (i : ι) (j : κ) : idx (i, j) = idx i * size κ + idx j := (add_comm ..).trans (congrArg (· + _) (mul_comm ..))
@[simp] theorem idx_inl (i : ι) : idx (.inl i : ι ⊕ κ) = idx i := rfl
@[simp] theorem idx_inr (i : κ) : idx (.inr i : ι ⊕ κ) = size ι + idx i := rfl
@[simp] theorem size_fin {n} [Cnt n] : size (Fin n) = n := rfl
@[simp] theorem size_unit : @size cfg Unit _ = 1 := rfl
@[simp] theorem size_pair : size (ι × κ) = size ι * size κ := rfl
@[simp] theorem idx_mod (i : ι) : idx i % size ι = idx i := Nat.mod_eq_of_lt (idx_lt i)

@[simp] theorem idx_div (n) (i : ι) : (n * size ι + idx i) / size ι = n := by
  rw [mul_comm, Nat.mul_add_div (idx_lt i).pos, Nat.div_eq_of_lt (idx_lt i), add_zero]

theorem sum_idx [Fintype ι] (f : ℕ → ℝ) : ∑ k ∈ range (size ι), f k = ∑ i : ι, f (idx i) := (sum_range f).trans (Idx.e.sum_comp _).symm

/-- The values of the variables from 2 on. -/
abbrev Env := List (ℕ → ℝ)

class Den (E : Env) (A : Mat ι κ) where
  raw : Raw
  rows : raw.rows = size ι
  cols : raw.cols = size κ
  val {env : ℕ → ℕ → ℝ} : (∀ k, ∀ f ∈ E[k]?, env (k + 2) = f) → ∀ i j, raw.val env (idx i) (idx j) = A i j

variable (ι κ) in
def Raw.leaf (op x : ℕ) [Cnt x] (y : Raw) : Raw := .node op (.node 1 (.node 1 (Cnt.raw (size ι)) (Cnt.raw (size κ))) (Cnt.raw x)) y

def rowM (x : ι → ℝ) : Mat Unit ι := of fun _ => x
def colM (x : ι → ℝ) : Mat ι Unit := of fun i _ => x i
def scal (x : ℝ) : Mat Unit Unit := of fun _ _ => x
def unflat (x : ι × κ → ℝ) : Mat ι κ := of fun i j => x (i, j)
def shift (x y : ℕ) : Mat ι κ := of fun i j => if idx i + y = idx j + x then 1 else 0
def picks (x : Raw) : Mat ι κ := of fun i j => if idx i = Cfg.pick (num x) (idx j) then 1 else 0
def datums (x y : ℕ) (i : ι) : ℝ := datum x (idx i) - y
def table (x y : ℕ) : Mat ι κ := unflat (datums x y)

/-- A variable, as a vector. -/
def var (f : ℕ → ℝ) (i : ι) : ℝ := f (idx i)
def hot (i : ι) : ℕ → ℝ := Pi.single (idx i) 1
def code (x : ι → ℝ) (k : ℕ) : ℝ := if h : k < size ι then x (Idx.e.symm ⟨k, h⟩) else 0

@[simp] theorem var_code (x : ι → ℝ) : var (code x) = x := by ext; /-> x✝ : ι  ⊢ var (code x) x✝ = x x✝ -/ simp [var, code, idx]
@[simp] theorem var_hot [DecidableEq ι] (i : ι) : var (hot i) = Pi.single i 1 := by ext; /-> ⊢ var (hot i) x✝ = Pi.single i 1 x✝ -/ simp [var, hot, Pi.single_apply]
theorem code_var (f) : code (var f : ι → ℝ) = cut (size ι) f := by ext; /-> x✝ : ℕ  ⊢ code (var f) x✝ = cut (size ι) f x✝ -/ simp [var, code, idx, cut]

/-- The circuit with the name `x`. -/
def gate (x : Raw) (π : μ → ℝ) : Mat ι κ := of fun i j => (Cfg.circuit (num x)).entry (code π) (size ι) (size κ) (idx i) (idx j)
def mat (x : Raw) : Mat ι κ := gate x (0 : Unit → ℝ)
def vect (x : Raw) : ι → ℝ := mat x ()
def covect (x : Raw) (i : ι) : ℝ := mat x i ()
def scalar' (x : Raw) : ℝ := mat x () ()

class Var (E : Env) (f : ℕ → ℝ) where
  k : ℕ
  eq : f ∈ E[k]?

variable {E : Env} {f g : ℕ → ℝ} {n m : ℕ} [Cnt n] [Cnt m]

instance [v : Var E f] : Var (g :: E) f := ⟨v.k + 1, v.eq⟩
instance : Var (f :: E) f := ⟨0, rfl⟩

namespace Den
attribute [local simp] Raw.leaf Raw.val Raw.rows Raw.cols Raw.fst Raw.snd leafIndex leafFactor rows cols
variable {A A' : Mat ι κ}

abbrev cast {B : Mat μ ν} (A : Mat ι κ) [a : Den E A] (f : μ → ι) (g : ν → κ) (e : ∀ i j, A (f i) (g j) = B i j := by intros; rfl)
    (h : size ι = size μ ∧ size κ = size ν ∧ (∀ i, idx i = idx (f i)) ∧ ∀ j, idx j = idx (g j) := by simp [add_mul, mul_assoc, add_assoc]) : Den E B :=
  ⟨a.raw, a.rows.trans h.1, a.cols.trans h.2.1, fun k i j => by rw [h.2.2.1, h.2.2.2, a.val k, e]⟩

abbrev via (A : Mat ι κ) [a : Den E A] (e : A = A' := by rfl) : Den E A' := ⟨a.raw, a.rows, a.cols, e ▸ a.val⟩

abbrev sparse (op x y : ℕ) [Cnt x] [Cnt y] (e : ∀ env i j, (if idx i = leafIndex op (size ι) x y (idx j) then leafFactor env op x y (idx j) else 0) = A i j)
    (h : op < 15 ∧ op < 18 := by simp) : Den E A :=
  ⟨.leaf ι κ op x (Cnt.raw y), by simp [h], by simp [h], by simp [h, e, -leafIndex, -leafFactor]⟩

instance (priority := low) [a : Den [] A] : Den (f :: E) A := ⟨a.raw, a.rows, a.cols, fun _ => a.val (by simp)⟩

instance : Den E (shift n m : Mat ι κ) := sparse 10 n m fun _ i _ => by have := idx_lt i; simp [shift]; /-> this : idx i < size ι  ⊢ (if idx i = if m ≤ idx x✝ + n then idx x✝ + n - m else size ι then 1 else 0) = if idx i + m = idx x✝ + n then 1 else 0 -/ grind
instance (x) : Den E (picks x : Mat ι κ) := sparse 12 (num x) 0 fun _ _ _ => rfl
instance : Den E (0 : Mat ι κ) := sparse 13 0 0 (by simp)
instance [DecidableEq ι] : Den E (1 : Mat ι ι) := sparse 13 1 0 (by simp [one_apply])
instance [DecidableEq ι] : Den E (diagonal (datums n m) : Mat ι ι) := sparse 14 n m fun _ i j => by by_cases i = j <;> simp [datums, *]
instance : Den E (table n m : Mat ι κ) := ⟨.leaf ι κ 15 n (Cnt.raw m), by simp, by simp, by simp [table, unflat, datums]⟩

instance (priority := high) [v : Var E f] : Den E (unflat (var f) : Mat ι κ) :=
  let _ : Cnt (v.k + 2) := .lit _
  ⟨.leaf ι κ 16 (v.k + 2) (.lit 0), by simp, by simp, fun h => by simp [h _ _ v.eq, unflat, var]⟩

instance (x) {π : μ → ℝ} [a : Den E (rowM π)] : Den E (gate x π : Mat ι κ) := ⟨.leaf ι κ 17 (num x) a.raw, by simp, by simp, fun h => by
  --> ⊢ ∀ (i : ι) (j : κ), Raw.val env✝ (Raw.leaf ι κ 17 (num x) (raw E (rowM π))) (idx i) (idx j) = gate x π i j
  simp [gate, ← code_var, show var (a.raw.val _ 0) = π from funext (a.val h ())]⟩

instance [Fintype κ] {B : Mat κ μ} [a : Den E A] [b : Den E B] : Den E (A * B) :=
  ⟨.node 18 a.raw b.raw, a.rows, b.cols, fun h => by simp [sum_idx, val h, mul_apply]⟩

instance [a : Den E A] [b : Den E A'] : Den E (A + A') := ⟨.node 19 a.raw b.raw, a.rows, b.cols, fun h => by simp [val h]⟩

instance (priority := high) [DecidableEq μ] [a : Den E A] : Den E ((1 : Mat μ μ) ⊗ₖ A) :=
  ⟨.node 20 (Cnt.raw (size μ)) a.raw, by simp, by simp, fun h => by simp [val h, one_apply]⟩

variable [Fintype ι] [Fintype κ] [Fintype μ] [Fintype ν] [DecidableEq ι] [DecidableEq κ] [DecidableEq μ] [DecidableEq ν] {B : Mat μ ν}

abbrev scale (A : Mat ι κ) [Den E A] (n m : ℕ) [Cnt n] [Cnt m] (e : (n - m : ℝ) • A = A' := by simp) : Den E A' :=
  let _ : Den E ((n - m : ℝ) • 1 : Mat κ κ) := sparse 13 n m (by simp [one_apply])
  via (A * ((n - m : ℝ) • 1 : Mat κ κ)) (by simp [e])

instance [Den E A] : Den E ((n : ℝ) • A) := scale A n 0
instance [Den E A] : Den E (-A) := scale A 0 1
instance [Den E A] [Den E A'] : Den E (A - A') := via (A + -A')
instance : Den E (pm (.prodComm ι κ)) := sparse 11 (size ι) (size κ) fun _ i j => by
  --> ⊢ (if idx i = leafIndex 11 (size (ι × κ)) (size ι) (size κ) (idx j) then leafFactor x✝ 11 (size ι) (size κ) (idx j) else 0) = pm (Equiv.prodComm ι κ) i j
  rw [show leafIndex 11 _ _ _ (idx j) = idx j.swap by cases j; /-> fst✝ : κ;  snd✝ : ι  ⊢ leafIndex 11 (size (ι × κ)) (size ι) (size κ) (idx (fst✝, snd✝)) = idx (fst✝, snd✝).swap -/ simp]
  --> ⊢ (if idx i = idx j.swap then leafFactor x✝ 11 (size ι) (size κ) (idx j) else 0) = pm (Equiv.prodComm ι κ) i j
  simp [pm, Prod.swap_eq_iff_eq_swap]

instance (priority := 2000) [Den E A] : Den E (A ⊗ₖ (1 : Mat μ μ)) :=
  via (pm (.prodComm ι μ) * (1 : Mat μ μ) ⊗ₖ A * pm (.prodComm μ κ)) (by ext; /-> i✝ : ι × μ;  j✝ : κ × μ  ⊢ (pm (Equiv.prodComm ι μ) * kroneckerMap (fun x1 x2 => x1 * x2) 1 A * pm (Equiv.prodComm μ κ)) i✝ j✝ = kroneckerMap (fun x1 x2 => x1 * x2) A 1 i✝ j✝ -/ simp [one_apply])

instance [Den E A] [Den E B] : Den E (A ⊗ₖ B) := via ((1 : Mat ι ι) ⊗ₖ B * A ⊗ₖ (1 : Mat ν ν)) (by simp [← mul_kronecker_mul])

instance : Den E (rowM (0 : ι → ℝ)) := via 0
instance : Den E (colM (0 : ι → ℝ)) := via 0
instance (x) : Den E (mat x : Mat ι κ) := via (gate x (0 : Unit → ℝ))
instance (x) : Den E (rowM (vect x : ι → ℝ)) := via (mat x)
instance (x) : Den E (colM (covect x : ι → ℝ)) := via (mat x)
instance (x) : Den E (scal (scalar' x)) := via (mat x)
instance [Var E f] : Den E (rowM (var f : ι → ℝ)) := via (unflat (var f)) (by ext; /-> i✝ : Unit;  j✝ : ι  ⊢ unflat (var f) i✝ j✝ = rowM (var f) i✝ j✝ -/ simp [unflat, var, rowM])
instance [Var E f] : Den E (colM (var f : ι → ℝ)) := via (unflat (var f)) (by ext; /-> i✝ : ι;  j✝ : Unit  ⊢ unflat (var f) i✝ j✝ = colM (var f) i✝ j✝ -/ simp [unflat, var, colM])

theorem idx_ne (i : ι) (n) : idx i ≠ size ι + n ∧ size ι + n ≠ idx i := by have := idx_lt i; /-> this : idx i < size ι -/ omega

instance {B : Mat ι ν} [Den E A] [Den E B] : Den E (fromCols A B) := via (A * (shift 0 0 : Mat κ (κ ⊕ ν)) + B * (shift 0 (size κ) : Mat ν (κ ⊕ ν)))
  (by ext i (j | j) <;> simp [mul_apply, shift, add_comm _ (size κ), idx_ne])

instance {B : Mat μ κ} [Den E A] [Den E B] : Den E (fromRows A B) := via ((shift 0 0 : Mat (ι ⊕ μ) ι) * A + (shift (size ι) 0 : Mat (ι ⊕ μ) μ) * B)
  (by ext (i | i) j <;> simp [mul_apply, shift, add_comm _ (size ι), idx_ne])

instance {C D} [Den E A] [Den E C] [Den E D] [Den E B] : Den E (fromBlocks A C D B) := via (fromRows (fromCols A C) (fromCols D B)) (by simp)

variable {x x' : ι → ℝ} {y : κ → ℝ} {a b : ℝ}

instance : Den E (scal 1) := via 1
instance : Den E (scal n) := via ((n : ℝ) • 1) (by ext; /-> i✝ j✝ : Unit  ⊢ (↑n • 1) i✝ j✝ = scal (↑n) i✝ j✝ -/ simp [scal])
instance [Den E (scal a)] [Den E (scal b)] : Den E (scal (a + b)) := via (scal a + scal b)
instance [Den E (scal a)] [Den E (scal b)] : Den E (scal (a - b)) := via (scal a - scal b)
instance [Den E (scal a)] [Den E (scal b)] : Den E (scal (a * b)) := via (scal a * scal b) (by ext; /-> i✝ j✝ : Unit  ⊢ (scal a * scal b) i✝ j✝ = scal (a * b) i✝ j✝ -/ simp [scal, mul_apply])
instance [Den E (rowM x)] [Den E (colM x')] : Den E (scal (x ⬝ᵥ x')) := via (rowM x * colM x')
instance [Den E (rowM x)] [Den E A] : Den E (rowM (x ᵥ* A)) := via (rowM x * A)
instance [Den E (colM y)] [Den E A] : Den E (colM (A *ᵥ y)) := via (A * colM y)
instance [Den E (rowM x)] [Den E (rowM x')] : Den E (rowM (x + x')) := via (rowM x + rowM x')
instance [Den E (colM x)] [Den E (colM x')] : Den E (colM (x + x')) := via (colM x + colM x')
instance [Den E (rowM x)] : Den E (rowM (-x)) := via (-rowM x)
instance [Den E (rowM x)] [Den E (rowM y)] : Den E (rowM (vk x y)) := cast (rowM x ⊗ₖ rowM y :) (·, ()) id
instance [Den E (colM x)] [Den E (colM y)] : Den E (colM (vk x y)) := cast (colM x ⊗ₖ colM y :) id (·, ())
instance [Den E (rowM x)] [Den E (rowM y)] : Den E (rowM (Sum.elim x y)) := via (fromCols (rowM x) (rowM y))
instance [Den E (colM x)] [Den E (colM y)] : Den E (colM (Sum.elim x y)) := via (fromRows (colM x) (colM y)) (by ext (_ | _) <;> rfl)

variable (E A) in
def zero [a : Den E A] : Raw := .node 40 (.node 18 (.leaf Unit ι 16 0 (.lit 0)) (.node 18 a.raw (.leaf κ Unit 16 1 (.lit 0)))) (.lit 0)

theorem eq_zero [a : Den E A] (h : Holds (zero E A)) : A = 0 := by
  ext i j
  --> i : ι;  j : κ  ⊢ A i j = 0 i j
  let env | 0 => hot i | 1 => hot j | k + 2 => E[k]?.getD 0
  have : ∀ k, ∀ f ∈ E[k]?, env (k + 2) = f := by simp +contextual [env]
  simpa [sum_idx, a.val this, show env 0 = hot i from rfl, show env 1 = hot j from rfl, hot, Pi.single_apply] using h.1 env

end Den

class Checked (E : Env) (p : Prop) : Prop where out : p

theorem fact {p : Prop} (E : Env := []) [Checked E p] : p := Checked.out E

namespace Checked
variable [Fintype ι] [Fintype κ] [DecidableEq ι] [DecidableEq κ] {A B : Mat ι κ} {x y : ι → ℝ} {a b : ℝ}

instance [Den E (A - B)] [h : Holds (Den.zero E (A - B))] : Checked E (A = B) := ⟨sub_eq_zero.1 (Den.eq_zero h)⟩
instance [h : Checked E (colM x = colM y)] : Checked E (x = y) := ⟨funext (congrFun₂ h.1 · ())⟩
instance [h : Checked E (rowM x = rowM y)] : Checked E (x = y) := ⟨congrFun h.1 ()⟩
instance [h : Checked E (scal a = scal b)] : Checked E (a = b) := ⟨congrFun₂ h.1 () ()⟩
instance {p q} [a : Checked E p] [b : Checked E q] : Checked E (p ∧ q) := ⟨a.1, b.1⟩
instance {p : Bool → Prop} [h : Checked E (p false ∧ p true)] : Checked E (∀ s, p s) := ⟨Bool.forall_bool.2 h.1⟩

end Checked

end
end R

end

section -- R.Rules


/-! Other operations on matrices are done by circuits, which are checked on random vectors. -/
namespace R
open Matrix Kronecker Finset
noncomputable section
set_option synthInstance.maxSize 10000
variable {β ι κ μ ν : Type}

def entry (A : Mat ι κ) := A
def rowAt (A : Mat (β × ι) κ) (b : β) : Mat ι κ := of fun i j => A (b, i) j
def colAt (A : Mat ι (β × κ)) (b : β) : Mat ι κ := of fun i j => A i (b, j)
def rowMix [Fintype β] (A : Mat (β × ι) κ) (x : β → ℝ) := ∑ b, x b • rowAt A b
def colMix [Fintype β] (A : Mat ι (β × κ)) (x : β → ℝ) := ∑ b, x b • colAt A b
def cofan (F : β → Mat ι κ) : Mat (β × ι) κ := of fun p => F p.1 p.2
def along [Fintype β] (F : β → Mat ι κ) (G : β → Mat μ ν) := ∑ b, F b ⊗ₖ G b
def swapRows (A : Mat (ι × β) κ) : Mat (β × ι) κ := of fun p => A p.swap
def swapCols (A : Mat ι (κ × β)) : Mat ι (β × κ) := of fun i p => A i p.swap
def up (β) [DecidableEq β] (A : Mat (ι × μ) (κ × ν)) := reindex (.prodAssoc ..) (.prodAssoc ..) (A ⊗ₖ (1 : Mat β β))

theorem along_apply [Fintype β] (F : β → Mat ι κ) (G : β → Mat μ ν) (p q) : along F G p q = ∑ b, F b p.1 q.1 * G b p.2 q.2 :=
  Matrix.sum_apply ..

variable [Cfg] [Idx β] [Idx ι] [Idx κ] [Idx μ] [Idx ν] [Fintype β] [Fintype ι] [Fintype κ] [Fintype μ] [Fintype ν]
  [DecidableEq β] [DecidableEq ι] [DecidableEq κ] [DecidableEq μ] [DecidableEq ν] {E : Env}

class Vect (E : Env) (x : ι → ℝ) where
  row : Den E (rowM x) := by infer_instance
  col : Den E (colM x) := by infer_instance

attribute [instance_reducible, instance 200] Vect.row Vect.col

abbrev Hot (E : Env) (i : ι) := Vect E (Pi.single i 1)

variable {b : β} {i : ι} {j : κ}

abbrev Vect.via (x : ι → ℝ) [Vect E x] {y} (e : x = y := by rfl) : Vect E y := ⟨.via _ (congrArg rowM e), .via _ (congrArg colM e)⟩

instance : Vect E fun _ : Unit => 1 := ⟨.via 1, .via 1⟩
instance {x : ι → ℝ} {y : κ → ℝ} [Vect E x] [Vect E y] : Vect E (vk x y) := {}
instance {n} [Cnt n] : Vect E (var (Pi.single n 1) : ι → ℝ) :=
  ⟨.via (shift 0 n) (by ext; simp [shift, rowM, var, Pi.single_apply, eq_comm]), .via (shift n 0) (by ext; /-> j✝ : Unit  ⊢ shift n 0 i✝ j✝ = colM (var (Pi.single n 1)) i✝ j✝ -/ simp [shift, colM, var, Pi.single_apply])⟩
instance {x y} [Cnt x] [Cnt y] : Vect E (datums x y : ι → ℝ) := by constructor <;> exact .via (table x y) (by ext; simp [table, unflat, datums, rowM, colM])
instance {f} [Var E f] : Vect E (var f : ι → ℝ) := {}
instance [Var E (hot i)] : Hot E i := .via _ (var_hot i)
instance [Hot E i] [Hot E j] : Hot E (i, j) := .via (vk (Pi.single i 1) (Pi.single j 1)) (by ext; /-> x✝ : ι × κ  ⊢ vk (Pi.single i 1) (Pi.single j 1) x✝ = Pi.single (i, j) 1 x✝ -/ grind [vk])

abbrev tree (A : Mat ι κ) [a : Den [] A] := a.raw

namespace Den
variable {A A' : Mat ι κ} {B : Mat μ ν} {x : ι → ℝ}

instance [Den E A] [Hot E i] : Den E (rowM (A.row i)) := via (rowM (Pi.single i 1 ᵥ* A)) (by simp)
instance [Den E A] [Hot E j] : Den E (colM (A.col j)) := via (colM (A *ᵥ Pi.single j 1)) (by simp)
instance [Den E A] [Hot E i] [Hot E j] : Den E (scal (entry A i j)) := via (scal (A.row i ⬝ᵥ Pi.single j 1)) (by simp [entry])
instance {A : Mat (ι × β) κ} [Den E A] : Den E (swapRows A) := via (pm (.prodComm β ι) * A) (ext (pm_mul _ _))
instance {A : Mat ι (κ × β)} [Den E A] : Den E (swapCols A) := via (A * pm (.prodComm κ β)) (ext (mul_pm _ _))

instance {A : Mat (ι × μ) (κ × ν)} [Den E A] : Den E (up β A) := cast (A ⊗ₖ (1 : Mat β β) :) (Equiv.prodAssoc ..).symm (Equiv.prodAssoc ..).symm

instance {A : Mat (ι × μ) κ} [Den E A] [Den E (rowM x)] : Den E (rowMix A x) :=
  cast (rowM x ⊗ₖ (1 : Mat μ μ) * A :) ((), ·) id (by simp [mul_apply, Fintype.sum_prod_type, one_apply, rowM, rowAt, rowMix, Matrix.sum_apply])

instance {A : Mat μ (ι × κ)} [Den E A] [Den E (colM x)] : Den E (colMix A x) :=
  cast (A * colM x ⊗ₖ (1 : Mat κ κ) :) id ((), ·) (by simp [mul_apply, Fintype.sum_prod_type, one_apply, colM, colAt, colMix, Matrix.sum_apply, mul_comm])

instance {A : Mat (β × ι) κ} [Den E A] [Hot E b] : Den E (rowAt A b) := via (rowMix A (Pi.single b 1)) (by simp [rowMix, Pi.single_apply])
instance {A : Mat ι (β × κ)} [Den E A] [Hot E b] : Den E (colAt A b) := via (colMix A (Pi.single b 1)) (by simp [colMix, Pi.single_apply])

def flipped (B : Mat κ ι) (A : Mat ι κ) [Den [] A] [Den [] B] : Given (B = Aᵀ) := given
  ext fun j i => (fact [hot j, hot i] : entry B j i = entry A i j)

abbrev transposed (A : Mat ι κ) [Den [] A] := flipped (mat (tree A)⟪T⟫) A

instance (priority := 500) [Den [] A] [Holds (transposed A).spec] : Den [] Aᵀ := via _ (transposed A).get
instance [Den E A] : Den E Aᵀᵀ := via A
instance : Den E (1 : Mat ι ι)ᵀ := via 1 (by simp)
instance : Den E (0 : Mat ι κ)ᵀ := via 0
instance [Den E Aᵀ] [Den E A'ᵀ] : Den E (A + A')ᵀ := via (Aᵀ + A'ᵀ)
instance [Den E Aᵀ] [Den E A'ᵀ] : Den E (A - A')ᵀ := via (Aᵀ - A'ᵀ)
instance {B : Mat κ μ} [Den E Aᵀ] [Den E Bᵀ] : Den E (A * B)ᵀ := via (Bᵀ * Aᵀ) (by simp)
instance [Den E Aᵀ] [Den E Bᵀ] : Den E (A ⊗ₖ B)ᵀ := via (Aᵀ ⊗ₖ Bᵀ :)
instance [Den E Aᵀ] : Den E (A ⊗ₖ (1 : Mat μ μ))ᵀ := via (Aᵀ ⊗ₖ (1 : Mat μ μ) :) (by simp [← kroneckerMap_transpose])
instance [Den E Aᵀ] : Den E ((1 : Mat μ μ) ⊗ₖ A)ᵀ := via ((1 : Mat μ μ) ⊗ₖ Aᵀ :) (by simp [← kroneckerMap_transpose])
instance {A : Mat (ι × β) κ} [Den E Aᵀ] : Den E (swapRows A)ᵀ := via (swapCols Aᵀ)
instance [Den E (diagonal x)] : Den E (diagonal x)ᵀ := via (diagonal x) (by simp)

def unflatten (y : Raw) (x : ι × κ → ℝ) : Given (gate y (x ᵥ* (picks y⟪pick⟫ : Mat _ (Dim y⟪pars⟫))) = unflat x) := given by
  --> ⊢ gate y (x ᵥ* picks y⟪pick⟫) = unflat x
  rw [← var_code x]
  --> ⊢ gate y (var (code x) ᵥ* picks y⟪pick⟫) = unflat (var (code x))
  exact fact [code x]

instance {x : ι × κ → ℝ} [Den E (rowM x)] [h : Holds (unflatten (tree (0 : Mat ι κ))⟪unflat⟫ x).spec] : Den E (unflat x) := via _ (@Given.get _ _ _ h)

end Den

namespace Checked

instance {T : Mat (β × ι) κ} {F} [h : ∀ b, Checked (hot b :: E) (rowAt T b = F b)] : Checked E (T = cofan F) :=
  ⟨funext fun p => congrFun (h p.1).1 p.2⟩

def along (T : Mat (ι × μ) (κ × ν)) (F : Mat (β × ι) κ) (G : Mat μ (β × ν)) [Den [] T] [Den [] F] [Den [] G] :
    Given (T = along (rowAt F) (colAt G)) := given by
  --> ⊢ T = R.along (rowAt F) (colAt G)
  ext ⟨i, j⟩ ⟨k, l⟩
  --> j : μ;  k : κ;  l : ν  ⊢ T (i, j) (k, l) = R.along (rowAt F) (colAt G) (i, j) (k, l)
  rw [along_apply]
  --> ⊢ T (i, j) (k, l) = ∑ b, rowAt F b (i, j).1 (k, l).1 * colAt G b (i, j).2 (k, l).2
  exact (fact [hot i, hot j, hot k, hot l] : entry T (i, j) (k, l) = (colAt (swapCols G) l).row j ⬝ᵥ (rowAt (swapRows F) i).col k).trans (dotProduct_comm ..)

instance {T : Mat (ι × μ) (κ × ν)} {F : Mat (β × ι) κ} {G} [Den [] T] [Den [] F] [Den [] G] [Holds (along T F G).spec] :
    Checked E (T = R.along (rowAt F) (colAt G)) := ⟨(along T F G).get⟩

instance {n m : ℕ} [h : Checked E ((n : ℝ) = m)] : Checked E (n = m) := ⟨Nat.cast_injective h.1⟩

end Checked

/-! Bounds, in terms of the results of the tests. -/

class Est (x : ℝ) where
  raw : Raw
  eq : raw.real Cfg.bound = x

theorem Est.pos (x) [e : Est x] : 0 ≤ x := by
  obtain ⟨r, rfl⟩ := e
  --> r : Raw  ⊢ 0 ≤ Raw.real Cfg.bound r
  induction r with
  --> n✝ : ℕ  ⊢ 0 ≤ Raw.real Cfg.bound (Raw.lit n✝)
  | lit => exact le_rfl
  --> op : ℕ;  a b : Raw;  a_ih✝ : 0 ≤ Raw.real Cfg.bound a;  b_ih✝ : 0 ≤ Raw.real Cfg.bound b
  --> ⊢ 0 ≤ Raw.real Cfg.bound (Raw.node op a b)
  | node op a b => have := Cfg.pos a.nat; rw [Raw.real]; /-> this : 0 < Cfg.bound a.nat  ⊢ (long) -/ positivity

def result (op : ℕ) (e : Raw) : ℝ := Cfg.bound (Raw.node op e (.lit 0)).nat

namespace Est
attribute [local simp] Raw.real eq
variable {x y : ℝ} [a : Est x] [b : Est y] {n : ℕ} [c : Cnt n]

instance : Est n := ⟨.node 30 c.raw (.lit 1), by simp [Raw.nat]⟩
instance (op e) : Est (result op e) := ⟨.node 31 _ (.lit 0), rfl⟩
instance (op e) : Est (result op e)⁻¹ := ⟨.node 32 _ (.lit 0), one_div _⟩
instance : Est (x + y) := ⟨.node 33 a.raw b.raw, by simp⟩
instance : Est (x * y) := ⟨.node 34 a.raw b.raw, by simp⟩
instance : Est (x / n) := ⟨.node 34 a.raw (.node 30 (.lit 1) c.raw), by simp [Raw.nat, div_eq_mul_inv]⟩
instance : Est (x ^ n) := ⟨.node 35 a.raw c.raw, by simp⟩
instance : Est √x := ⟨.node 36 a.raw (.lit 0), by simp⟩
instance : Est (max x y) := ⟨.node 37 a.raw b.raw, by simp⟩
instance : Est (geom x) := ⟨.node 38 a.raw (.lit 0), by simp⟩
instance [h : Holds (.node 44 a.raw (.lit 0))] : Checked E (x < 1) := ⟨a.eq.ge.trans_lt h.1⟩

end Est

structure Some (p : ℝ → Prop) where
  val : ℝ
  [est : Est val]
  out : p val

attribute [instance] Some.est

theorem test (op e) [h : Holds (.node op e (.lit 0))] (o : ¬ op < 40 ∧ op < 44 := by simp) : e.Test op (result op e) :=
  ((if_neg o.1).trans (if_pos o.2)).mp h.1

theorem Den.row {π} {A : Mat ι κ} (a : Den [π] A) (i j) : a.raw.row π (idx i) (idx j) = A i j := by
  rw [Raw.row, a.cols, cut_lt (idx_lt j), a.val (by simp [List.getElem?_singleton])]

variable (ι κ) in
def call (x : Raw) : Raw := Den.raw [0] (gate x (var 0 : Unit → ℝ) : Mat ι κ)

theorem call_shape (x) : (call ι κ x).rows = size ι ∧ (call ι κ x).cols = size κ := ⟨Den.rows, Den.cols⟩

theorem call_row (x) : (call ι κ x).row 0 (idx i) (idx j) = mat x i j := Den.row ..

variable (ι κ) in
/-- The circuit `x`, without its padding. -/
abbrev trimmed (x : Raw) : Mat ι κ := (shift 0 0 : Mat ι (ι ⊕ Dim x⟪top⟫)) * (mat x : Mat (ι ⊕ Dim x⟪top⟫) (κ ⊕ Dim x⟪side⟫)) * (shift 0 0 : Mat (κ ⊕ Dim x⟪side⟫) κ)

abbrev scaled (x : Raw) (A : Mat ι κ) := (pnum x⟪scale⟫ : ℝ) • (pnum x⟪scale2⟫ : ℝ) • A

def frobOf (x : Raw) (A : Mat ι κ) (h : trimmed ι κ x = scaled x A) : Given (Some (fro A ≤ ·)) := given by
  --> ⊢ Some fun x => fro A ≤ x
  let e := call (ι ⊕ Dim x⟪top⟫) (κ ⊕ Dim x⟪side⟫) x
  refine ⟨√(result 41 e) / pnum x⟪scale⟫ / pnum x⟪scale2⟫, ?_⟩
  --> ⊢ fro A ≤ √(result 41 e) / ↑(pnum x⟪scale⟫) / ↑(pnum x⟪scale2⟫)
  have k := test 41 e
  --> k : Raw.Test 41 e (result 41 e)
  simp only [Raw.Test, Nat.reduceEqDiff, reduceIte, squares, e, call_shape, sum_idx, call_row] at k
  --> k : ∑ x_1, ∑ x_2, mat x x_1 x_2 ^ 2 ≤ result 41 (call (ι ⊕ Dim x⟪top⟫) (κ ⊕ Dim x⟪side⟫) x)
  rw [le_div_iff₀' (by positivity), le_div_iff₀' (by positivity), ← Nat.abs_cast (pnum x⟪scale2⟫), ← nm_smul, ← Nat.abs_cast (pnum x⟪scale⟫), ← nm_smul]
  --> ⊢ nm (↑(pnum x⟪scale⟫) • ↑(pnum x⟪scale2⟫) • flat A) ≤ √(result 41 e)
  refine (congrArg fro h).ge.trans (Real.sqrt_le_sqrt (k.trans' ?_))
  --> ⊢ flat (trimmed ι κ x) ⬝ᵥ flat (trimmed ι κ x) ≤ ∑ x_1, ∑ x_2, mat x x_1 x_2 ^ 2
  simp only [Fintype.sum_sum_type, sum_add_distrib, add_assoc]
  --> ⊢ … ≤ ∑ a₁, ∑ a₁_1, mat x (Sum.inl a₁) (Sum.inl a₁_1) ^ 2 + (∑ a₂, ∑ a₁, mat x (Sum.inr a₂) (Sum.inl a₁) ^ 2 + (∑ a₁, ∑ a₂, mat x (Sum.inl a₁) (Sum.inr a₂) ^ 2 + ∑ a₂, ∑ a₂_1, mat x (Sum.inr a₂) (Sum.inr a₂_1) ^ 2))
  refine le_add_of_le_of_nonneg ?_ (by positivity)
  --> ⊢ flat (trimmed ι κ x) ⬝ᵥ flat (trimmed ι κ x) ≤ ∑ a₁, ∑ a₁_1, mat x (Sum.inl a₁) (Sum.inl a₁_1) ^ 2
  simp [dotProduct, flat, mul_apply, shift, Den.idx_ne, Fintype.sum_prod_type, sq]

def frob (x : Raw) (A : Mat ι κ) [Den [] A] : Given (Some (fro A ≤ ·)) := given (frobOf x A fact).get

theorem Eig.companion {C : Mat κ κ} {G : Mat ι ι} {s : Mat κ (ι ⊕ ι)} {j : Mat (ι ⊕ ι) κ} {x a b c : ℝ} (h : Eig C x) (x0 : 0 < x) (a0 : 0 < a) (b0 : 0 < b)
    (e : j * s = 1 ∧ b • (C * s) = s * fromBlocks (a • G - c • 1) (-(b • 1)) (b • 1) 0) : Eig G ((b * (x + x⁻¹) + c) / a) := fun v l lt k => by
  --> ⊢ v = 0
  obtain ⟨m, hm, t⟩ : ∃ m ∈ Set.Ioc x ((a * l - c) / b), m + m⁻¹ = (a * l - c) / b := by
    have p : x + x⁻¹ < (a * l - c) / b := by rwa [lt_div_iff₀' b0, lt_sub_iff_add_lt, ← div_lt_iff₀' a0]
    have q := p.trans' (lt_add_of_pos_right x (by positivity))
    --> q : x < (a * l - c) / b
    exact intermediate_value_Ioc q.le (continuousOn_id.add (continuousOn_id.inv₀ fun y h => (x0.trans_le h.1).ne'))
      ⟨p, le_add_of_nonneg_right (inv_pos.2 (x0.trans q)).le⟩
  have m0 := x0.trans hm.1
  --> m0 : 0 < m
  have := h (s *ᵥ Sum.elim (m • v) v) m hm.1 <| smul_right_injective _ b0.ne' <| by
    --> ⊢ (fun x => b • x) (C *ᵥ s *ᵥ (m • v ⊕ᵥ v)) = (fun x => b • x) (m • s *ᵥ (m • v ⊕ᵥ v))
    dsimp only
    --> ⊢ b • C *ᵥ s *ᵥ (m • v ⊕ᵥ v) = b • m • s *ᵥ (m • v ⊕ᵥ v)
    rw [mulVec_mulVec, ← smul_mulVec, e.2, ← mulVec_mulVec, ← mulVec_smul, ← mulVec_smul]
    --> ⊢ s *ᵥ fromBlocks (a • G - c • 1) (-(b • 1)) (b • 1) 0 *ᵥ (m • v ⊕ᵥ v) = s *ᵥ b • m • (m • v ⊕ᵥ v)
    congr 1
    --> ⊢ fromBlocks (a • G - c • 1) (-(b • 1)) (b • 1) 0 *ᵥ (m • v ⊕ᵥ v) = b • m • (m • v ⊕ᵥ v)
    field_simp at t
    --> t : (m ^ 2 + 1) * b = m * (a * l - c)
    ext (i | i) <;> simp [fromBlocks_mulVec, sub_mulVec, smul_mulVec, mulVec_smul, neg_mulVec, k]
    --> i : ι  ⊢ m * (a * (l * v i) - c * v i) + -(b * v i) = b * (m * (m * v i))
    · linear_combination -v i * t
    --> i : ι  ⊢ m * (b * v i) = b * (m * v i)
    · ring
  --> this : s *ᵥ (m • v ⊕ᵥ v) = 0
  simpa [e.1] using congr((j *ᵥ $this) ∘ Sum.inr)

def eig (x : Raw) (G : Mat ι ι) [Den [] G] : Given (Some (Eig G)) := given by
  --> ⊢ Some (Eig G)
  let n := Dim x⟪lanes⟫
  refine ⟨_, Eig.companion (C := (mat x : Mat n n)) (s := mat x⟪decode⟫) (j := mat x⟪encode⟫) (x := result 42 (call n n x))
    (a := pnum x⟪scale⟫) (b := pnum x⟪unit⟫) (c := num x⟪offset⟫) ?_ (Cfg.pos _) (by positivity) (by positivity) fact⟩
  --> ⊢ Eig (mat x) (result 42 (call n n x))
  exact Eq.subst (motive := (Eig · _)) (ext fun i j : n => call_row x) (test 42 (call n n x))

def opNorm (x : Raw) (A : Mat ι κ) [Den [] A] [Den [] Aᵀ] : Given (Some (Op A)) := given
  let e := (eig x (A * Aᵀ)).get
  ⟨√e.val, by simpa using Eig.op (A := (1 : Mat ι ι)) (B := A) (by simpa using e.out)⟩

def root (x : Raw) (G : Mat ι ι) [Den [] G] [Den [] Gᵀ] : Given (∃ N : Mat ι ι, G = N * Nᵀ) := given
  let P : Mat ι ι := mat x⟪white⟫
  (eig x⟪eig⟫ (1 - P * G * Pᵀ)).get.out.root fact fact

def gram (x : Raw) (A B C : Mat ι ι) [Den [] A] [Den [] B] [Den [] C] : Given (Gram A B C) := given by
  --> ⊢ Gram A B C
  let n := Dim x⟪rank⟫
  let G : Mat n n := mat x
  let a : Mat ι n := mat x⟪fst⟫
  let b : Mat ι n := mat x⟪snd⟫
  obtain ⟨N, e⟩ := (root x G).get
  --> N : Mat n n;  e : G = N * Nᵀ
  obtain ⟨p, q, r⟩ : A = a * G * aᵀ ∧ B = a * G * bᵀ ∧ C = b * G * bᵀ := fact
  simpa only [p, q, r, e, transpose_mul, Matrix.mul_assoc] using Gram.mk (a * N) (b * N)

end
end R

end

section -- R.Row


/-! Rows of four-legged tensors. -/
namespace R
open Matrix Kronecker CategoryTheory MonoidalCategory
noncomputable section

def Obj.pow (V : Obj) : ℕ → Obj
  | 0 => .unit
  | n + 1 => V.ten (V.pow n)

variable {L D U H I O V : Obj}

/-- Puts a tensor in front of the end of a row. -/
def step (X : L ⊗ D ⟶ U ⊗ H) (T : H ⊗ I ⟶ O) : L ⊗ D ⊗ I ⟶ U ⊗ O :=
  (α_ L D I).inv ≫ X ▷ I ≫ (α_ U H I).hom ≫ U ◁ T

theorem step_m (X : L.ten D ⟶ U.ten H) (T : H.ten I ⟶ O) (l d i u o) :
    (step X T).m (l, d, i) (u, o) = ∑ h, X.m (l, d) (u, h) * T.m (h, i) o := by
  unfold step; unmon
  --> ⊢ ((Ren.assoc L D I).symm.hom ≫ Hom.ten X (𝟙 I) ≫ (Ren.assoc U H I).hom ≫ Hom.ten (𝟙 U) T).m (l, d, i) (u, o) = …
  simp
  --> ⊢ (kroneckerMap (fun x1 x2 => x1 * x2) X.m 1 * (pm (Equiv.prodAssoc U.ι H.ι I.ι) * kroneckerMap (fun x1 x2 => x1 * x2) 1 T.m)) ((l, d), i) (u, o) = …
  rw [mul_apply]
  --> ⊢ ∑ j, kroneckerMap (fun x1 x2 => x1 * x2) X.m 1 ((l, d), i) j * … j (u, o) = …
  simp [Fintype.sum_prod_type, one_apply]

theorem Cost.step {X : L.ten D ⟶ U.ten H} {T : H.ten I ⟶ O} {φ ψ} (a : Cost X φ) (b : Cost T ψ) :
    Cost (step X T) fun p => φ (p.1, p.2.1) * I.w p.2.2 + ∑ q, X.m (p.1, p.2.1) q * (U.w q.1 * ψ (q.2, p.2.2)) := by
  refine Eq.subst ?_ ((Ren.assoc L D I).symm.cost.comp ((a.ten (.id I)).comp ((Ren.assoc ..).cost.comp ((Cost.id U).ten b))))
  --> ⊢ 0 + (Ren.assoc L D I).symm.hom.m *ᵥ (vk φ I.w + vk (X.m *ᵥ (U.ten H).w) 0 + (Hom.ten X (𝟙 I)).m *ᵥ (0 + (Ren.assoc U H I).hom.m *ᵥ (vk 0 (H ⊗ I).w + vk ((𝟙 U).m *ᵥ U.w) ψ))) = …
  ext p
  --> p : (L.ten (D.ten I)).ι
  --> ⊢ (0 + (Ren.assoc L D I).symm.hom.m *ᵥ (vk φ I.w + vk (X.m *ᵥ (U.ten H).w) 0 + (Hom.ten X (𝟙 I)).m *ᵥ (0 + (Ren.assoc U H I).hom.m *ᵥ (vk 0 (H ⊗ I).w + vk ((𝟙 U).m *ᵥ U.w) ψ)))) p = φ (p.1, p.2.1) * I.w p.2.2 + ∑ q, X.m (p.1, p.2.1) q * (U.w q.1 * ψ (q.2, p.2.2))
  simp [vk]
  --> ⊢ (kroneckerMap (fun x1 x2 => x1 * x2) X.m 1 *ᵥ fun i => U.w i.1.1 * ψ (i.1.2, i.2)) ((p.1, p.2.1), p.2.2) = …
  simp [mulVec, dotProduct, Fintype.sum_prod_type, one_apply]

def rowT (X : H ⊗ D ⟶ U ⊗ H) (r : H ⟶ 𝟙_ Obj) : ∀ n, H ⊗ D.pow n ⟶ U.pow n
  | 0 => (ρ_ H).hom ≫ r
  | n + 1 => step X (rowT X r n)

def close (l : 𝟙_ Obj ⟶ H) (T : H ⊗ I ⟶ O) : I ⟶ O := (λ_ I).inv ≫ l ▷ I ≫ T

theorem close_m (l : .unit ⟶ H) (T : H.ten I ⟶ O) (i o) : (close l T).m i o = ∑ h, l.m () h * T.m (h, i) o := by
  unfold close; unmon
  --> ⊢ ((Ren.left I).symm.hom ≫ Hom.ten l (𝟙 I) ≫ T).m i o = ∑ h, l.m () h * T.m (h, i) o
  simp
  --> ⊢ (kroneckerMap (fun x1 x2 => x1 * x2) l.m 1 * T.m) (PUnit.unit, i) o = ∑ h, l.m () h * T.m (h, i) o
  simp [mul_apply, Fintype.sum_prod_type, one_apply]

theorem Cost.close {l : .unit ⟶ H} {T : H.ten I ⟶ O} {ψ} (a : l.c = 0) (b : Cost T ψ) :
    Cost (close l T) fun i => ∑ h, l.m () h * ψ (h, i) := by
  have a : Cost l 0 := ⟨by simpa [Obj.S] using l.hw, by simpa⟩
  refine Eq.subst ?_ ((Ren.left I).symm.cost.comp ((a.ten (.id I)).comp b))
  --> ⊢ 0 + (Ren.left I).symm.hom.m *ᵥ (vk 0 I.w + vk (l.m *ᵥ H.w) 0 + (Hom.ten l (𝟙 I)).m *ᵥ ψ) = fun i => ∑ h, l.m () h * ψ (h, i)
  ext p
  --> p : I.ι  ⊢ (0 + …) p = ∑ h, l.m () h * ψ (h, p)
  simp
  --> ⊢ ((pm (Equiv.punitProd I.ι).symm * kroneckerMap (fun x1 x2 => x1 * x2) l.m 1) *ᵥ ψ) p = ∑ h, l.m () h * ψ (h, p)
  simp [mulVec, dotProduct, Fintype.sum_prod_type, one_apply]

theorem rowT_zero (X : H ⊗ D ⟶ U ⊗ H) (r : H ⟶ .unit) (i o) : (rowT X r 0).m i o = r.m i.1 () :=
  pm_mul (Ren.right H).e r.m i o

def Obj.vac (V : Obj) : .unit ⟶ V where
  m := of fun _ => V.v
  c := 0
  hd s := by ext _ j; /-> i✝ : unit.ι;  j : V.ι  ⊢ (unit.d s * of fun x => V.v) i✝ j = ((of fun x => V.v) * V.d s) i✝ j -/ exact .trans (by simp) (congrFun (V.vd s) j).symm
  hq _ := V.vq
  hv := ⟨0, by ext; /-> x✝ : V.ι  ⊢ (unit.v ᵥ* of fun x => V.v) x✝ = (V.v + 0 ᵥ* V.S) x✝ -/ simp [vecMul, dotProduct]⟩
  hw := ⟨0, by ext; /-> x✝ : unit.ι  ⊢ ((of fun x => V.v) *ᵥ V.w) x✝ = (unit.w + unit.S *ᵥ 0) x✝ -/ simp [mulVec]⟩

def Obj.cov (V : Obj) : V ⟶ .unit where
  m := of fun i _ => V.w i
  c := 0
  hd s := by ext j; /-> j : V.ι;  j✝ : unit.ι  ⊢ (V.d s * of fun i x => V.w i) j j✝ = ((of fun i x => V.w i) * unit.d s) j j✝ -/ exact (congrFun (V.dw s) j).trans (by simp)
  hq i _ h := by simp [V.wq i h]
  hv := ⟨0, by ext; /-> x✝ : unit.ι  ⊢ (V.v ᵥ* of fun i x => V.w i) x✝ = (unit.v + 0 ᵥ* unit.S) x✝ -/ simp [vecMul]⟩
  hw := ⟨0, by ext; /-> x✝ : V.ι  ⊢ ((of fun i x => V.w i) *ᵥ unit.w) x✝ = (V.w + V.S *ᵥ 0) x✝ -/ simp [mulVec, dotProduct]⟩

theorem Cost.cov : Cost V.cov 0 := ⟨by ext; simp [Obj.cov, mulVec, dotProduct], by simp [Obj.cov]⟩

def iter (C : V ⟶ V) : ℕ → (V ⟶ V)
  | 0 => 𝟙 V
  | n + 1 => C ≫ iter C n

end
end R

end

section -- R.Rate



/-! The energy that a long chain gains at each step. -/
namespace R
open Matrix Kronecker Finset CategoryTheory Filter Topology
noncomputable section

section
variable {ι κ : Type} {p : ι → ℤ} {q : κ → ℤ} {e f g : ℤ} {x y : ι → ℝ} {A : Mat ι κ}

/-- The part of `x` with charge `e`. -/
def sector (p : ι → ℤ) (e : ℤ) (x : ι → ℝ) (i : ι) : ℝ := if p i = e then x i else 0

def Ch (p : ι → ℤ) (e : ℤ) (x : ι → ℝ) : Prop := ∀ i, x i ≠ 0 → p i = e

theorem ch_sector : Ch p e (sector p e x) := by grind [Ch, sector]
theorem Ch.sector (h : Ch p e x) : sector p e x = x := by ext; /-> x✝ : ι  ⊢ R.sector p e x x✝ = x x✝ -/ grind [Ch, R.sector]
theorem Ch.sub (a : Ch p e x) (b : Ch p e y) : Ch p e (x - y) := by grind [Ch, Pi.sub_apply]
@[simp] theorem sector_zero : sector p e 0 = 0 := Ch.sector (by simp [Ch])

variable [Fintype ι]

def Exact (S : Mat ι ι) (x : ι → ℝ) : Prop := ∃ α, x = α ᵥ* S

theorem sector_le : sector p e x ⬝ᵥ sector p e x ≤ x ⬝ᵥ x :=
  sum_le_sum fun i _ => by unfold sector; /-> ⊢ ((if p i = e then x i else 0) * if p i = e then x i else 0) ≤ x i * x i -/ split <;> simp [mul_self_nonneg]

theorem Hg.sector (a : Hg p q f A) (e x) : sector p e x ᵥ* A = sector q (e + f) (x ᵥ* A) := by
  ext j
  --> j : κ  ⊢ (R.sector p e x ᵥ* A) j = R.sector q (e + f) (x ᵥ* A) j
  simp only [R.sector, vecMul, dotProduct, ite_sum_zero]
  --> ⊢ ∑ i, (if p i = e then x i else 0) * A i j = ∑ x_1, if q j = e + f then x x_1 * A x_1 j else 0
  exact sum_congr rfl fun i _ => by by_cases h : A i j = 0 <;> simp [a i j, h]

theorem Ch.mul (h : Ch p e x) (a : Hg p q f A) (k : e + f = g := by simp [dir]) : Ch q g (x ᵥ* A) := by
  rw [← h.sector, a.sector, k]
  --> ⊢ Ch q g (R.sector q g (x ᵥ* A))
  exact ch_sector

theorem Ch.twist [DecidableEq ι] (h : Ch p e x) (z : ℝ) : x ᵥ* diagonal (z ^ p ·) = z ^ e • x := by
  ext i
  --> i : ι  ⊢ (x ᵥ* diagonal fun x => z ^ p x) i = (z ^ e • x) i
  by_cases k : x i = 0 <;> simp [vecMul_diagonal, h i, k, mul_comm]

end

variable {W X Y Z : Obj}

/-- `P` projects on the singlets, and `K` inverts `S` on the quartets. -/
structure Split (X : Obj) where
  (K P : Mat X.ι X.ι)
  Kq : Hg X.q X.q 0 K
  Pd (s) : P * X.d s = 0
  dP (s) : X.d s * P = 0
  eq : (K * X.d true - X.d true * K) * X.d false + X.d false * (K * X.d true - X.d true * K) + P = 1

namespace Split
variable (a : Split X) (b : Split Y)

def k (s) := a.K * X.d s - X.d s * a.K

theorem kq (s) : Hg X.q X.q (dir s) (a.k s) := (a.Kq.mul (X.deg s)).sub ((X.deg s).mul a.Kq)
theorem KF : a.K * X.F = X.F * a.K := by simp [Obj.F, a.Kq.twist]
theorem Pq : Hg X.q X.q 0 a.P :=
  eq_sub_of_add_eq' a.eq ▸ Hg.one.sub (((a.kq _).mul (X.deg _) rfl).add ((X.deg _).mul (a.kq _) rfl))

theorem ten_aux (s) : (1 ⊗ₖ b.K + a.K ⊗ₖ b.P) * (X.ten Y).d s - (X.ten Y).d s * (1 ⊗ₖ b.K + a.K ⊗ₖ b.P) =
    X.F ⊗ₖ b.k s + a.k s ⊗ₖ b.P := by
  simp [k, mul_add, add_mul, ← mul_kronecker_mul, Pd, dP, KF, sub_eq_add_neg, add_kronecker, kronecker_add, neg_kron, kron_neg]
  abel

def ten : Split (X.ten Y) where
  K := 1 ⊗ₖ b.K + a.K ⊗ₖ b.P
  P := a.P ⊗ₖ b.P
  Kq := (Hg.one.kron b.Kq).add (a.Kq.kron b.Pq)
  Pd := by simp [mul_add, ← mul_kronecker_mul, Pd]
  dP := by simp [add_mul, ← mul_kronecker_mul, dP]
  eq := by
    have e : a.k true * X.F = -(X.F * a.k true) := by simp [Obj.F, (a.kq _).twist, dir]
    have := congr($a.eq ⊗ₖ b.P + (1 : Mat X.ι X.ι) ⊗ₖ $b.eq)
    --> this : kroneckerMap (fun x1 x2 => x1 * x2) ((a.K * X.d true - X.d true * a.K) * X.d false + X.d false * (a.K * X.d true - X.d true * a.K) + a.P) b.P + kroneckerMap (fun x1 x2 => x1 * x2) 1 ((b.K * Y.d true - Y.d true * b.K) * Y.d false + Y.d false * (b.K * Y.d true - Y.d true * b.K) + b.P) = kroneckerMap (fun x1 x2 => x1 * x2) 1 b.P + kroneckerMap (fun x1 x2 => x1 * x2) 1 1
    --> ⊢ (long)
    rw [ten_aux]
    --> ⊢ (kroneckerMap (fun x1 x2 => x1 * x2) X.F (b.k true) + kroneckerMap (fun x1 x2 => x1 * x2) (a.k true) b.P) * (X.ten Y).d false + (X.ten Y).d false * (kroneckerMap (fun x1 x2 => x1 * x2) X.F (b.k true) + kroneckerMap (fun x1 x2 => x1 * x2) (a.k true) b.P) + kroneckerMap (fun x1 x2 => x1 * x2) a.P b.P = 1
    simp [← k.eq_1, mul_add, add_mul, ← mul_kronecker_mul, Pd, dP, e, X.dF, add_kronecker, kronecker_add, neg_kron] at this ⊢
    --> this : kroneckerMap (fun x1 x2 => x1 * x2) (a.k true * X.d false) b.P + kroneckerMap (fun x1 x2 => x1 * x2) (X.d false * a.k true) b.P + kroneckerMap (fun x1 x2 => x1 * x2) a.P b.P + (kroneckerMap (fun x1 x2 => x1 * x2) 1 (b.k true * Y.d false) + kroneckerMap (fun x1 x2 => x1 * x2) 1 (Y.d false * b.k true) + …) = kroneckerMap (fun x1 x2 => x1 * x2) 1 b.P + 1
    --> ⊢ kroneckerMap (fun x1 x2 => x1 * x2) (X.F * X.d false) (b.k true) + kroneckerMap (fun x1 x2 => x1 * x2) (a.k true * X.d false) b.P + kroneckerMap (fun x1 x2 => x1 * x2) 1 (b.k true * Y.d false) + (-kroneckerMap (fun x1 x2 => x1 * x2) (X.F * X.d false) (b.k true) + kroneckerMap (fun x1 x2 => x1 * x2) 1 (Y.d false * b.k true) + kroneckerMap (fun x1 x2 => x1 * x2) (X.d false * a.k true) b.P) + … = 1
    linear_combination (norm := abel) this

theorem ten_k (s) : (a.ten b).k s = X.F ⊗ₖ b.k s + a.k s ⊗ₖ b.P := ten_aux ..

theorem SKS : X.S * a.K * X.S = X.S := by
  have := congr(X.S * $a.eq)
  --> this : X.S * ((a.K * X.d true - X.d true * a.K) * X.d false + X.d false * (a.K * X.d true - X.d true * a.K) + a.P) = X.S * 1
  simp only [mul_add, mul_sub, ← mul_assoc, X.Sd] at this
  --> this : (X.S * a.K * X.d true - 0 * a.K) * X.d false + (0 * a.K * X.d true - 0 * X.d true * a.K) + X.S * a.P = X.S * 1
  simpa [Obj.S, mul_assoc, dP] using this

theorem exact {x} (d : ∀ s, x ᵥ* X.d s = 0) (p : x ᵥ* a.P = 0) : Exact X.S x :=
  ⟨x ᵥ* a.K, by simpa [Obj.S, vecMul_add, vecMul_sub, ← vecMul_vecMul, d, p] using congr(x ᵥ* $a.eq).symm⟩

theorem coexact {x} (d : ∀ s, X.d s *ᵥ x = 0) (p : a.P *ᵥ x = 0) : Exact X.Sᵀ x :=
  ⟨a.K *ᵥ x, by simpa [Obj.S, X.anti true false, vecMul_neg, vecMul_transpose, -transpose_mul, add_mulVec, sub_mulVec, mulVec_neg, ← mulVec_mulVec, d, p] using congr($a.eq *ᵥ x).symm⟩

end Split

/-- All singlets are even. -/
def Obj.Even (X : Obj) : Prop := ∃ a : Split X, X.F * a.P = a.P

theorem Obj.Even.ten : X.Even → Y.Even → (X.ten Y).Even
  | ⟨a, h⟩, ⟨b, k⟩ => ⟨a.ten b, by simp [Split.ten, Obj.ten_F, ← mul_kronecker_mul, h, k]⟩

theorem Obj.Even.pow (h : X.Even) : ∀ n, (X.pow n).Even
  | 0 => show Obj.unit.Even by refine ⟨⟨0, 1, ?_, ?_, ?_, ?_⟩, ?_⟩ <;> simp [Obj.F, Hg]
  | n + 1 => h.ten (h.pow n)

/-- `β` is a potential of `δ`. -/
structure Pot (X : Obj) (β δ : X.ι → ℝ) : Prop where
  q : Ch X.q 1 β
  b : ∃ α, β = α ᵥ* X.d true
  d : β ᵥ* X.d false = δ

theorem Obj.Even.pot (e : X.Even) {β} (q : Ch X.q 1 β) (b : β ᵥ* X.d true = 0) : Pot X β (β ᵥ* X.d false) := by
  obtain ⟨a, e⟩ := e
  --> a : Split X;  e : X.F * a.P = a.P
  refine ⟨q, ⟨-β ᵥ* a.k false, ?_⟩, rfl⟩
  --> ⊢ β = -β ᵥ* a.k false ᵥ* X.d true
  have := congr(β ᵥ* ($a.eq + (2⁻¹ : ℝ) • $e - a.K * $(X.anti true false)))
  --> this : β ᵥ* ((a.K * X.d true - X.d true * a.K) * X.d false + X.d false * (a.K * X.d true - X.d true * a.K) + a.P + 2⁻¹ • (X.F * a.P) - a.K * (X.d true * X.d false)) = β ᵥ* (1 + 2⁻¹ • a.P - a.K * -(X.d false * X.d true))
  simp only [Split.k, Obj.F, vecMul_add, vecMul_sub, sub_vecMul, vecMul_smul, smul_vecMul, vecMul_neg, neg_vecMul,
    ← vecMul_vecMul, q.twist, b, zero_vecMul, vecMul_one] at this ⊢
  --> this : β ᵥ* a.K ᵥ* X.d true ᵥ* X.d false - 0 + (β ᵥ* X.d false ᵥ* a.K ᵥ* X.d true - β ᵥ* X.d false ᵥ* X.d true ᵥ* a.K) + β ᵥ* a.P + 2⁻¹ • (-1) ^ 1 • β ᵥ* a.P - β ᵥ* a.K ᵥ* X.d true ᵥ* X.d false = β + 2⁻¹ • β ᵥ* a.P - -(β ᵥ* a.K ᵥ* X.d false ᵥ* X.d true)
  --> ⊢ β = -(β ᵥ* a.K ᵥ* X.d false ᵥ* X.d true) - -(β ᵥ* X.d false ᵥ* a.K ᵥ* X.d true)
  have c : β ᵥ* X.d false ᵥ* X.d true = 0 := by
    rw [vecMul_vecMul, X.anti, vecMul_neg, ← vecMul_vecMul, b]; /-> ⊢ -(0 ᵥ* X.d false) = 0 -/ simp
  rw [c, zero_vecMul] at this
  --> this : … + (β ᵥ* X.d false ᵥ* a.K ᵥ* X.d true - 0) + β ᵥ* a.P + 2⁻¹ • (-1) ^ 1 • β ᵥ* a.P - β ᵥ* a.K ᵥ* X.d true ᵥ* X.d false = …
  linear_combination (norm := module) -this

def Hom.ket (f : X ⟶ Y) : Y.ι → ℝ := X.v ᵥ* f.m
def Hom.bra (f : X ⟶ Y) : X.ι → ℝ := f.m *ᵥ Y.w

@[simp] theorem ket_comp (f : X ⟶ Y) (g : Y ⟶ Z) : (f ≫ g).ket = f.ket ᵥ* g.m := (vecMul_vecMul ..).symm
@[simp] theorem bra_comp (f : X ⟶ Y) (g : Y ⟶ Z) : (f ≫ g).bra = f.m *ᵥ g.bra := (mulVec_mulVec ..).symm

theorem Hom.ket_q (f : X ⟶ Y) : Ch Y.q 0 f.ket := Ch.mul X.vq f.hq

theorem ket_sub (x x' : W ⟶ X) : Exact X.S (x'.ket - x.ket) :=
  ⟨_, congr($x'.hv.choose_spec - $x.hv.choose_spec).trans ((add_sub_add_left_eq_sub ..).trans (sub_vecMul ..).symm)⟩

theorem bra_sub (y y' : X ⟶ W) : ∃ μ, y'.bra - y.bra = X.S *ᵥ μ :=
  ⟨_, congr($y'.hw.choose_spec - $y.hw.choose_spec).trans ((add_sub_add_left_eq_sub ..).trans (mulVec_sub ..).symm)⟩

theorem Split.pot (a : Split X) (x x' : W ⟶ X) : Pot X ((x'.ket - x.ket) ᵥ* a.k true) (x'.ket - x.ket) := by
  obtain ⟨α, e⟩ := ket_sub x x'
  --> α : X.ι → ℝ;  e : Hom.ket x' - Hom.ket x = α ᵥ* X.S
  have h : (x'.ket - x.ket) ᵥ* a.k true = (x'.ket - x.ket) ᵥ* a.K ᵥ* X.d true := by simp [e, k, mul_sub, ← mul_assoc]
  refine ⟨h ▸ ((x'.ket_q.sub x.ket_q).mul a.Kq rfl).mul (X.deg _), ⟨_, h⟩, ?_⟩
  --> ⊢ (Hom.ket x' - Hom.ket x) ᵥ* a.k true ᵥ* X.d false = Hom.ket x' - Hom.ket x
  rw [h, e]
  --> ⊢ α ᵥ* X.S ᵥ* a.K ᵥ* X.d true ᵥ* X.d false = α ᵥ* X.S
  simpa [Obj.S, mul_assoc] using congr(α ᵥ* $a.SKS)

theorem Split.copot (a : Split X) (y y' : X ⟶ W) : X.d true *ᵥ -(a.k false *ᵥ (y'.bra - y.bra)) = y'.bra - y.bra := by
  obtain ⟨μ, e⟩ := bra_sub y y'
  --> μ : X.ι → ℝ;  e : Hom.bra y' - Hom.bra y = X.S *ᵥ μ
  simp [e, k, sub_mul, mul_assoc, neg_mulVec]
  --> ⊢ (X.d true * (X.d false * (a.K * X.S))) *ᵥ μ = X.S *ᵥ μ
  simpa [Obj.S, mul_assoc] using congr($a.SKS *ᵥ μ)

theorem c_of_ket {x : W ⟶ X} {a} (h : x.ket = X.v + a ᵥ* X.S) (y : X ⟶ Y) : (x ≫ y).c = x.c + y.c + a ⬝ᵥ (y.bra - X.w) := by
  obtain ⟨b, k⟩ := y.hw
  --> b : X.ι → ℝ;  k : y.m *ᵥ Y.w = X.w + X.S *ᵥ b
  rw [comp_c, ← Hom.ket, X.pair_eq h k]
  --> ⊢ x.c + y.c + a ᵥ* X.S ⬝ᵥ b = x.c + y.c + a ⬝ᵥ (Hom.bra y - X.w)
  simp [Hom.bra, k, dotProduct_mulVec]

theorem c_of_bra {y : X ⟶ Y} {b} (h : y.bra = X.w + X.S *ᵥ b) (x : W ⟶ X) : (x ≫ y).c = x.c + y.c + (x.ket - X.v) ⬝ᵥ b := by
  obtain ⟨a, k⟩ := x.hv
  --> a : X.ι → ℝ;  k : W.v ᵥ* x.m = X.v + a ᵥ* X.S
  rw [comp_c, ← Hom.bra, X.pair_eq k h]
  --> ⊢ x.c + y.c + a ᵥ* X.S ⬝ᵥ b = x.c + y.c + (Hom.ket x - X.v) ⬝ᵥ b
  simp [Hom.ket, k]

theorem Pot.four {x x' : W ⟶ X} {y y' : Y ⟶ Z} {β γ} (p : Pot X β (x'.ket - x.ket)) (e : Y.d true *ᵥ γ = y'.bra - y.bra)
    (f : X ⟶ Y) : β ᵥ* f.m ⬝ᵥ γ = (x' ≫ f ≫ y').c - (x' ≫ f ≫ y).c - ((x ≫ f ≫ y').c - (x ≫ f ≫ y).c) := by
  obtain ⟨-, ⟨α, rfl⟩, p⟩ := p
  --> α : X.ι → ℝ;  p : α ᵥ* X.d true ᵥ* X.d false = Hom.ket x' - Hom.ket x
  --> ⊢ α ᵥ* X.d true ᵥ* f.m ⬝ᵥ γ = (x' ≫ f ≫ y').c - (x' ≫ f ≫ y).c - ((x ≫ f ≫ y').c - (x ≫ f ≫ y).c)
  obtain ⟨a, h : x.ket = _⟩ := x.hv
  --> a : X.ι → ℝ;  h : Hom.ket x = X.v + a ᵥ* X.S
  have k : x'.ket = X.v + (a + α) ᵥ* X.S := by rw [add_vecMul, ← add_assoc, ← h, Obj.S, ← vecMul_vecMul, p]; /-> ⊢ Hom.ket x' = Hom.ket x + (Hom.ket x' - Hom.ket x) -/ simp
  rw [vecMul_vecMul, f.hd, ← dotProduct_mulVec, ← mulVec_mulVec, e]
  --> ⊢ α ⬝ᵥ f.m *ᵥ (Hom.bra y' - Hom.bra y) = (x' ≫ f ≫ y').c - (x' ≫ f ≫ y).c - ((x ≫ f ≫ y').c - (x ≫ f ≫ y).c)
  simp [c_of_ket h, c_of_ket k, mulVec_sub]
  --> ⊢ α ⬝ᵥ f.m *ᵥ Hom.bra y' - α ⬝ᵥ f.m *ᵥ Hom.bra y = x'.c + (f ≫ y').c + (a ⬝ᵥ f.m *ᵥ Hom.bra y' + α ⬝ᵥ f.m *ᵥ Hom.bra y' - (a ⬝ᵥ X.w + α ⬝ᵥ X.w)) - (x'.c + (f ≫ y).c + (a ⬝ᵥ f.m *ᵥ Hom.bra y + α ⬝ᵥ f.m *ᵥ Hom.bra y - (a ⬝ᵥ X.w + α ⬝ᵥ X.w))) - (x.c + (f ≫ y').c + (a ⬝ᵥ f.m *ᵥ Hom.bra y' - a ⬝ᵥ X.w) - (x.c + (f ≫ y).c + (a ⬝ᵥ f.m *ᵥ Hom.bra y - a ⬝ᵥ X.w)))
  ring

def Obj.state (X : Obj) (a) (h : Ch X.q 0 (X.v + a ᵥ* X.S)) : .unit ⟶ X where
  m := of fun _ => X.v + a ᵥ* X.S
  c := 0
  hd s := by ext _ j; /-> i✝ : unit.ι;  j : X.ι  ⊢ (unit.d s * of fun x => X.v + a ᵥ* X.S) i✝ j = ((of fun x => X.v + a ᵥ* X.S) * X.d s) i✝ j -/ exact show _ = ((X.v + a ᵥ* X.S) ᵥ* X.d s) j by simp [add_vecMul]
  hq _ := h
  hv := ⟨a, by ext; /-> x✝ : X.ι  ⊢ (unit.v ᵥ* of fun x => X.v + a ᵥ* X.S) x✝ = (X.v + a ᵥ* X.S) x✝ -/ simp [vecMul, dotProduct]⟩
  hw := ⟨0, funext fun _ => show (X.v + a ᵥ* X.S) ⬝ᵥ X.w = _ by simp [← dotProduct_mulVec]⟩

def Obj.costate (X : Obj) (a) (h : Ch X.q 0 (X.w + X.S *ᵥ a)) : X ⟶ .unit where
  m := of fun i _ => (X.w + X.S *ᵥ a) i
  c := 0
  hd s := by ext j; /-> j : X.ι;  j✝ : unit.ι  ⊢ (X.d s * of fun i x => (X.w + X.S *ᵥ a) i) j j✝ = ((of fun i x => (X.w + X.S *ᵥ a) i) * unit.d s) j j✝ -/ exact show (X.d s *ᵥ (X.w + X.S *ᵥ a)) j = _ by simp [mulVec_add]
  hq i _ n := by simp [h i n]
  hv := ⟨0, funext fun _ => show X.v ⬝ᵥ (X.w + X.S *ᵥ a) = _ by simp [dotProduct_mulVec]⟩
  hw := ⟨a, by ext; /-> x✝ : X.ι  ⊢ ((of fun i x => (X.w + X.S *ᵥ a) i) *ᵥ unit.w) x✝ = (X.w + X.S *ᵥ a) x✝ -/ simp [mulVec, dotProduct]⟩

theorem ket_eq (x : .unit ⟶ X) : x.ket = x.m () := by ext; /-> x✝ : X.ι  ⊢ Hom.ket x x✝ = x.m () x✝ -/ simp [Hom.ket, vecMul, dotProduct]
theorem bra_eq (y : X ⟶ .unit) : y.bra = y.mᵀ () := by ext; /-> x✝ : X.ι  ⊢ Hom.bra y x✝ = y.mᵀ () x✝ -/ simp [Hom.bra, mulVec, dotProduct]

variable (C : X ⟶ X) (x : .unit ⟶ X) (y : X ⟶ .unit)

theorem iter_m (n) : (iter C n).m = C.m ^ n := by induction n <;> simp [iter, pow_succ', *]
theorem iter_comm (n) (y : X ⟶ Y) : iter C n ≫ C ≫ y = C ≫ iter C n ≫ y := by induction n <;> simp [iter, *]

def total (n : ℕ) : ℝ := (x ≫ iter C n ≫ y).c
def inc (n : ℕ) : ℝ := total C x y (n + 1) - total C x y n
def Rate (e : ℝ) : Prop := ∀ x y, Tendsto (inc C x y) atTop (𝓝 e)

variable {C x y} {β γ : X.ι → ℝ} {e : ℝ}

theorem Cost.inc {φ μ} (c : Cost C φ) (h : y.bra = X.w + X.S *ᵥ μ) :
    inc C x y 0 = x.ket ⬝ᵥ φ + (x.ket ᵥ* C.m - x.ket) ⬝ᵥ μ := by
  simp only [R.inc, total, iter, ← Category.assoc, Category.comp_id, c_of_bra h, c_of_bra c.w]
  --> ⊢ x.c + C.c + (Hom.ket x - X.v) ⬝ᵥ φ + y.c + (Hom.ket (x ≫ C) - X.v) ⬝ᵥ μ - (x.c + y.c + (Hom.ket x - X.v) ⬝ᵥ μ) = …
  simp [c.c]
  --> ⊢ x.c + Hom.ket x ⬝ᵥ φ + y.c + (Hom.ket x ᵥ* C.m ⬝ᵥ μ - X.v ⬝ᵥ μ) - (x.c + y.c + (Hom.ket x ⬝ᵥ μ - X.v ⬝ᵥ μ)) = Hom.ket x ⬝ᵥ φ + (Hom.ket x ᵥ* C.m ⬝ᵥ μ - Hom.ket x ⬝ᵥ μ)
  ring

theorem Pot.inc (p : Pot X β ((x ≫ C).ket - x.ket)) (h : X.d true *ᵥ γ = (C ≫ y).bra - y.bra) (m n) :
    inc C x y (n + m) - inc C x y m = ∑ i ∈ range n, β ᵥ* C.m ^ (i + m) ⬝ᵥ γ := by
  convert (sum_range_sub (fun i => R.inc C x y (i + m)) n).symm using 2 <;>
    simp [← iter_m, p.four h, R.inc, total, add_right_comm _ 1 m, iter, iter_comm]

theorem Split.rate (a : Split X) (h : ∀ β γ, Ch X.q 1 β → ∃ ε, ∀ n, ∑ i ∈ range n, |β ᵥ* C.m ^ i ⬝ᵥ γ| ≤ ε) :
    ∃ e, Rate C e := by
  have s (x x' : .unit ⟶ X) (γ) := (summable_of_sum_range_le (fun _ => abs_nonneg _) (h _ γ (a.pot x x').q).choose_spec).of_abs
  --> s : ∀ (x x' : Obj.unit ⟶ X) (γ : X.ι → ℝ), Summable fun x_1 => (Hom.ket x' - Hom.ket x) ᵥ* a.k true ᵥ* C.m ^ x_1 ⬝ᵥ γ
  have l := ((s ..).tendsto_sum_tsum_nat.congr fun n => ((a.pot X.vac _).inc (a.copot X.cov _) 0 n).symm).add_const
    (inc C X.vac X.cov 0)
  --> l : Tendsto (fun x => inc C X.vac X.cov (x + 0) - inc C X.vac X.cov 0 + inc C X.vac X.cov 0) atTop (𝓝 (∑' (i : ℕ), (Hom.ket (X.vac ≫ C) - Hom.ket X.vac) ᵥ* a.k true ᵥ* C.m ^ i ⬝ᵥ -(a.k false *ᵥ (Hom.bra (C ≫ X.cov) - Hom.bra X.cov)) + inc C X.vac X.cov 0))
  have z (x x' : .unit ⟶ X) (y y' : X ⟶ .unit) := (s ..).tendsto_atTop_zero.congr fun n =>
    iter_m C n ▸ (a.pot x x').four (a.copot y y') (iter C n)
  --> z : ∀ (x x' : Obj.unit ⟶ X) (y y' : X ⟶ Obj.unit), Tendsto (fun n => (x' ≫ iter C n ≫ y').c - (x' ≫ iter C n ≫ y).c - ((x ≫ iter C n ≫ y').c - (x ≫ iter C n ≫ y).c)) atTop (𝓝 0)
  refine ⟨_, fun x y => ((l.add (z X.vac x y (C ≫ y))).add (z X.vac (X.vac ≫ C) X.cov y)).congr fun n => ?_⟩
  --> x : Obj.unit ⟶ X;  y : X ⟶ Obj.unit;  n : ℕ
  --> ⊢ inc C X.vac X.cov (n + 0) - inc C X.vac X.cov 0 + inc C X.vac X.cov 0 + ((x ≫ iter C n ≫ C ≫ y).c - (x ≫ iter C n ≫ y).c - ((X.vac ≫ iter C n ≫ C ≫ y).c - (X.vac ≫ iter C n ≫ y).c)) + (((X.vac ≫ C) ≫ iter C n ≫ y).c - ((X.vac ≫ C) ≫ iter C n ≫ X.cov).c - ((X.vac ≫ iter C n ≫ y).c - (X.vac ≫ iter C n ≫ X.cov).c)) = inc C x y n
  simp [inc, total, iter, iter_comm]
  --> ⊢ (X.vac ≫ C ≫ iter C n ≫ X.cov).c - (X.vac ≫ iter C n ≫ X.cov).c + ((x ≫ C ≫ iter C n ≫ y).c - (x ≫ iter C n ≫ y).c - ((X.vac ≫ C ≫ iter C n ≫ y).c - (X.vac ≫ iter C n ≫ y).c)) + ((X.vac ≫ C ≫ iter C n ≫ y).c - (X.vac ≫ C ≫ iter C n ≫ X.cov).c - …) = (x ≫ C ≫ iter C n ≫ y).c - (x ≫ iter C n ≫ y).c
  ring

theorem Rate.bound (r : Rate C e) (p : Pot X β ((x ≫ C).ket - x.ket)) (h : X.d true *ᵥ γ = (C ≫ y).bra - y.bra) {m ε}
    (b : ∀ n, ∑ i ∈ range n, |β ᵥ* C.m ^ (i + m) ⬝ᵥ γ| ≤ ε) : |e - inc C x y m| ≤ ε :=
  le_of_tendsto' (((tendsto_add_atTop_iff_nat m).2 (r x y)).sub_const _).abs fun n =>
    p.inc h m n ▸ (abs_sum_le_sum_abs ..).trans (b n)

theorem Rate.tendsto (r : Rate C e) : Tendsto (fun n : ℕ => (n : ℝ)⁻¹ * (iter C n).c) atTop (𝓝 e) := by
  refine (r X.vac X.cov).cesaro.congr fun n => ?_
  --> n : ℕ  ⊢ (↑n)⁻¹ * ∑ i ∈ range n, inc C X.vac X.cov i = (↑n)⁻¹ * (iter C n).c
  simp only [inc, sum_range_sub]
  --> ⊢ (↑n)⁻¹ * (total C X.vac X.cov n - total C X.vac X.cov 0) = (↑n)⁻¹ * (iter C n).c
  simp [total, c_of_ket (x := X.vac) (a := 0) (by simp [ket_eq]; rfl), c_of_bra Cost.cov.w, iter]

end
end R

end

section -- R.Tower


/-! Tensor powers and matrix product operators. -/
namespace R
open Matrix Kronecker Finset
noncomputable section

variable {ι κ μ ι' κ' α β γ α' β' γ' H H' : Type}

def kr (e : α ≃ ι × α') (f : β ≃ κ × β') : Mat ι κ →ₗ[ℝ] Mat α' β' →ₗ[ℝ] Mat α β :=
  (kroneckerBilinear (R := ℝ)).compr₂ (reindexLinearEquiv ℝ ℝ e.symm f.symm).toLinearMap

section
variable (e : α ≃ ι × α') (f : β ≃ κ × β') (h : γ ≃ μ × γ')

theorem kr_eq (g G) : kr e f g G = (g ⊗ₖ G).submatrix e f := rfl
theorem kr_apply (g G a b) : kr e f g G a b = g (e a).1 (f b).1 * G (e a).2 (f b).2 := rfl
@[simp] theorem kr_transpose (g G) : (kr e f g G)ᵀ = kr f e gᵀ Gᵀ := rfl

attribute [irreducible] kr

@[simp] theorem kr_mul [Fintype β] [Fintype κ] [Fintype β'] (g G g' G') :
    kr e f g G * kr f h g' G' = kr e h (g * g') (G * G') := by simp [kr_eq, mul_kronecker_mul]

theorem kr_diag [DecidableEq α] [DecidableEq ι] [DecidableEq α'] (x y) :
    kr e e (diagonal x) (diagonal y) = diagonal fun a => x (e a).1 * y (e a).2 := by
  simp [kr_eq, diagonal_kronecker_diagonal]

end

/-- `T n` is a type of words of length `n`. -/
structure Tower (ι : Type) where
  T : ℕ → Type
  [fin : ∀ n, Fintype (T n)] [dec : ∀ n, DecidableEq (T n)]
  zero : Unique (T 0)
  e (n) : T (n + 1) ≃ ι × T n

attribute [instance] Tower.fin Tower.dec Tower.zero

namespace Tower
variable (s : Tower ι) (t : Tower κ) (u : Tower μ)

open Classical in
def std (ι : Type) [Fintype ι] : Tower ι := ⟨(Fin · → ι), inferInstance, fun _ => (Fin.consEquiv fun _ => ι).symm⟩

def e2 (n) : s.T (n + 1 + 1) ≃ (ι × ι) × s.T n :=
  (s.e _).trans (((Equiv.refl _).prodCongr (s.e n)).trans (Equiv.prodAssoc ..).symm)

theorem kr_kr (n a b G) : kr (s.e _) (t.e _) a (kr (s.e n) (t.e n) b G) = kr (s.e2 n) (t.e2 n) (a ⊗ₖ b) G := by
  ext
  --> i✝ : s.T (n + 1 + 1);  j✝ : t.T (n + 1 + 1)  ⊢ … (((kr (s.e n) (t.e n)) b) G) i✝ j✝ = … G i✝ j✝
  simp [kr_apply, e2, mul_assoc]

abbrev two : Tower (ι × ι) := ⟨fun n => s.T (2 * n), s.zero, fun n => s.e2 (2 * n)⟩

def sum {M : Type} [AddCommMonoid M] (x : ι → M) : ∀ n, s.T n → M
  | 0, _ => 0
  | n + 1, w => x (s.e n w).1 + sum x n (s.e n w).2

def prod (x : ι → ℝ) : ∀ n, s.T n → ℝ
  | 0, _ => 1
  | n + 1, w => x (s.e n w).1 * prod x n (s.e n w).2

def nil : Mat (s.T 0) (t.T 0) := of fun _ _ => 1

@[simp] theorem nil_mul : s.nil t * t.nil u = s.nil u := by ext; /-> i✝ : s.T 0;  j✝ : u.T 0  ⊢ (s.nil t * t.nil u) i✝ j✝ = s.nil u i✝ j✝ -/ simp [nil, mul_apply]
@[simp] theorem nil_transpose : (s.nil t)ᵀ = t.nil s := rfl

def kp (g : Mat ι κ) : ∀ n, Mat (s.T n) (t.T n)
  | 0 => s.nil t
  | n + 1 => kr (s.e n) (t.e n) g (kp g n)

theorem kp_mul [Fintype κ] (g h n) : s.kp t g n * t.kp u h n = s.kp u (g * h) n := by induction n <;> simp [kp, *]
theorem kp_transpose (g n) : (s.kp t g n)ᵀ = t.kp s gᵀ n := by induction n <;> simp [kp, *]

theorem kp_diag [DecidableEq ι] (x n) : s.kp s (diagonal x) n = diagonal (s.prod x n) := by
  induction n with
  --> ⊢ s.kp s (diagonal x) 0 = diagonal (s.prod x 0)
  | zero => ext a b; /-> a b : s.T 0  ⊢ s.kp s (diagonal x) 0 a b = diagonal (s.prod x 0) a b -/ simp [kp, nil, prod, Subsingleton.elim a b]
  --> ih : s.kp s (diagonal x) n = diagonal (s.prod x n)
  --> ⊢ s.kp s (diagonal x) (n + 1) = diagonal (s.prod x (n + 1))
  | succ n ih => rw [kp, ih, kr_diag]; /-> ⊢ (diagonal fun a => x ((s.e n) a).1 * s.prod x n ((s.e n) a).2) = diagonal (s.prod x (n + 1)) -/ rfl

theorem kp_twist [DecidableEq ι] {z : ℝ} (hz : z ≠ 0) (q : ι → ℤ) (n) :
    s.kp s (diagonal (z ^ q ·)) n = diagonal (z ^ s.sum q n ·) := by
  rw [kp_diag, diagonal_eq_diagonal_iff]
  --> ⊢ ∀ (i : s.T n), s.prod (fun x => z ^ q x) n i = z ^ s.sum q n i
  induction n <;> simp [sum, prod, zpow_add₀ hz, *]

theorem kp_one [DecidableEq ι] (n) : s.kp s 1 n = 1 := by simpa using s.kp_twist one_ne_zero 0 n

theorem kp_two (g n) : s.kp t g (2 * n) = s.two.kp t.two (g ⊗ₖ g) n := by
  induction n with
  --> ⊢ s.kp t g (2 * 0) = s.two.kp t.two (kroneckerMap (fun x1 x2 => x1 * x2) g g) 0
  | zero => rfl
  --> ih : s.kp t g (2 * n) = s.two.kp t.two (kroneckerMap (fun x1 x2 => x1 * x2) g g) n
  --> ⊢ s.kp t g (2 * (n + 1)) = s.two.kp t.two (kroneckerMap (fun x1 x2 => x1 * x2) g g) (n + 1)
  | succ n ih => exact (s.kr_kr t ..).trans (congrArg _ ih)

theorem kp_hg {p q g} (h : Hg p q 0 g) (n) : Hg (s.sum p n) (t.sum q n) 0 (s.kp t g n) := by
  induction n with
  --> ⊢ Hg (s.sum p 0) (t.sum q 0) 0 (s.kp t g 0)
  | zero => exact fun _ _ _ => rfl
  --> ih : Hg (s.sum p n) (t.sum q n) 0 (s.kp t g n)
  --> ⊢ Hg (s.sum p (n + 1)) (t.sum q (n + 1)) 0 (s.kp t g (n + 1))
  | succ n ih => rw [kp, kr_eq]; /-> ⊢ Hg (s.sum p (n + 1)) (t.sum q (n + 1)) 0 ((kroneckerMap (fun x1 x2 => x1 * x2) g (s.kp t g n)).submatrix ⇑(s.e n) ⇑(t.e n)) -/ exact fun _ _ => h.kron ih rfl _ _

/-- The derivation that extends `d`, with a string of `F` to its left. -/
def der (F d : Mat ι ι) : ∀ n, Mat (s.T n) (s.T n)
  | 0 => 0
  | n + 1 => kr (s.e n) (s.e n) d 1 + kr (s.e n) (s.e n) F (der F d n)

theorem der_transpose (F d n) : (s.der F d n)ᵀ = s.der Fᵀ dᵀ n := by induction n <;> simp [der, *]
theorem der_sub (F a b n) : s.der F (a - b) n = s.der F a n - s.der F b n := by
  induction n <;> simp [der, sub_add_sub_comm, *]

theorem der_kp [Fintype ι] {F F' d d' g : Mat ι ι} (a : F * g = g * F') (b : d * g = g * d') (n) :
    s.der F d n * s.kp s g n = s.kp s g n * s.der F' d' n := by
  induction n <;> simp [der, kp, add_mul, mul_add, *]

theorem sum_nonneg {D : ι → ℝ} (h : ∀ i, 0 ≤ D i) (n w) : 0 ≤ s.sum D n w := by
  induction n <;> simp [sum, add_nonneg, *]

theorem der_zero {D : ι → ℝ} {F d : Mat ι ι} (h : ∀ i, 0 ≤ D i) (z : ∀ i j, D j = 0 → d i j = 0) (n a b)
    (e : s.sum D n b = 0) : s.der F d n a b = 0 := by
  induction n with
  --> a b : s.T 0;  e : s.sum D 0 b = 0  ⊢ s.der F d 0 a b = 0
  | zero => rfl
  | succ n ih =>
    --> ih : ∀ (a b : s.T n), s.sum D n b = 0 → s.der F d n a b = 0;  a b : s.T (n + 1)
    --> e : s.sum D (n + 1) b = 0  ⊢ s.der F d (n + 1) a b = 0
    rw [sum, add_eq_zero_iff_of_nonneg (h _) (s.sum_nonneg h ..)] at e
    --> e : D ((s.e n) b).1 = 0 ∧ s.sum D n ((s.e n) b).2 = 0
    simp [der, kr_apply, z _ _ e.1, ih _ _ e.2]

variable [DecidableEq ι]

theorem der_diag (x n) : s.der 1 (diagonal x) n = diagonal (s.sum x n) := by
  induction n with
  --> ⊢ s.der 1 (diagonal x) 0 = diagonal (s.sum x 0)
  | zero => exact diagonal_zero.symm
  --> ih : s.der 1 (diagonal x) n = diagonal (s.sum x n)
  --> ⊢ s.der 1 (diagonal x) (n + 1) = diagonal (s.sum x (n + 1))
  | succ n ih => rw [der, ih, ← diagonal_one, ← diagonal_one, kr_diag, kr_diag, diagonal_add]; /-> ⊢ (diagonal fun i => x ((s.e n) i).1 * 1 + 1 * s.sum x n ((s.e n) i).2) = diagonal (s.sum x (n + 1)) -/ simp [sum]

theorem der_anti [Fintype ι] {F a b : Mat ι ι} (f : F * F = 1) (ha : a * F = -(F * a)) (hb : b * F = -(F * b)) (n) :
    s.der 1 (a * b + b * a) n = s.der F a n * s.der F b n + s.der F b n * s.der F a n := by
  induction n <;> simp [der, add_mul, mul_add, *]
  --> a✝ : s.der 1 (a * b + b * a) n✝ = s.der F a n✝ * s.der F b n✝ + s.der F b n✝ * s.der F a n✝  ⊢ (long)
  abel

theorem der_two (F d n) : s.der F d (2 * n) = s.two.der (F ⊗ₖ F) (d ⊗ₖ 1 + F ⊗ₖ d) n := by
  have this (n) : s.der F d (n + 2) = kr (s.e2 n) (s.e2 n) (d ⊗ₖ 1 + F ⊗ₖ d) 1 + kr (s.e2 n) (s.e2 n) (F ⊗ₖ F) (s.der F d n) := by
    rw [der, ← s.kp_one, kp, kp_one]
    --> ⊢ ((kr (s.e (n + 1)) (s.e (n + 1))) d) (((kr (s.e n) (s.e n)) 1) 1) + ((kr (s.e (n + 1)) (s.e (n + 1))) F) (s.der F d (n + 1)) = …
    simp [der, kr_kr, add_assoc]
  induction n with
  --> ⊢ s.der F d (2 * 0) = s.two.der … … 0
  | zero => rfl
  --> ih : s.der F d (2 * n) = s.two.der (kroneckerMap (fun x1 x2 => x1 * x2) F F) (kroneckerMap (fun x1 x2 => x1 * x2) d 1 + kroneckerMap (fun x1 x2 => x1 * x2) F d) n
  --> ⊢ s.der F d (2 * (n + 1)) = s.two.der … … (n + 1)
  | succ n ih => exact (this (2 * n)).trans (by rw [ih]; /-> ⊢ ((kr (s.e2 (2 * n)) (s.e2 (2 * n))) …) 1 + ((kr (s.e2 (2 * n)) (s.e2 (2 * n))) (kroneckerMap (fun x1 x2 => x1 * x2) F F)) (s.two.der (kroneckerMap (fun x1 x2 => x1 * x2) F F) (kroneckerMap (fun x1 x2 => x1 * x2) d 1 + kroneckerMap (fun x1 x2 => x1 * x2) F d) n) = s.two.der (kroneckerMap (fun x1 x2 => x1 * x2) F F) (kroneckerMap (fun x1 x2 => x1 * x2) d 1 + kroneckerMap (fun x1 x2 => x1 * x2) F d) (n + 1) -/ rfl)

end Tower

structure Mpo (H ι κ : Type) where
  O : H → H → Mat ι κ
  (l r : H → ℝ)

namespace Mpo
open Tower
variable [Fintype H] [Fintype H'] (M : Mpo H ι κ) (s : Tower ι) (t : Tower κ) (u : Tower μ)

def tail : ∀ n, H → Mat (s.T n) (t.T n)
  | 0, h => M.r h • s.nil t
  | n + 1, h => ∑ k, kr (s.e n) (t.e n) (M.O h k) (tail n k)

def row (n) : Mat (s.T n) (t.T n) := ∑ h, M.l h • M.tail s t n h

@[simps] def map (f : Mat ι κ → Mat ι' κ') : Mpo H ι' κ' := ⟨fun h k => f (M.O h k), M.l, M.r⟩
@[simps] def two : Mpo H (ι × ι) (κ × κ) := ⟨fun h k => ∑ j, M.O h j ⊗ₖ M.O j k, M.l, M.r⟩
@[simps] def mul [Fintype κ] (N : Mpo H' κ μ) : Mpo (H' × H) ι μ :=
  ⟨fun h k => M.O h.2 k.2 * N.O h.1 k.1, vk N.l M.l, vk N.r M.r⟩
@[simps] def sub (N : Mpo H' ι κ) : Mpo (H ⊕ H') ι κ :=
  ⟨Sum.elim (fun h => Sum.elim (M.O h) 0) fun h => Sum.elim 0 (N.O h), Sum.elim M.l (-N.l), Sum.elim M.r N.r⟩

theorem row_kp [Fintype κ] (g n) : M.row s t n * t.kp u g n = (M.map (· * g)).row s u n := by
  have this (h) : M.tail s t n h * t.kp u g n = (M.map (· * g)).tail s u n h := by
    induction n generalizing h <;> simp [tail, kp, Matrix.sum_mul, *]
  simp [row, Matrix.sum_mul, this]

theorem row_transpose (n) : (M.row s t n)ᵀ = (M.map (·ᵀ)).row t s n := by
  have this (h) : (M.tail s t n h)ᵀ = (M.map (·ᵀ)).tail t s n h := by
    induction n generalizing h <;> simp [tail, transpose_sum, *]
  simp [row, transpose_sum, this]

theorem kp_row [Fintype ι] (g n) : u.kp s g n * M.row s t n = (M.map (g * ·)).row u t n :=
  transpose_injective (by simp [row_transpose, kp_transpose, row_kp, map])

theorem row_two (n) : M.row s t (2 * n) = M.two.row s.two t.two n := by
  have this (n h) : M.tail s t (n + 2) h = ∑ k, kr (s.e2 n) (t.e2 n) (M.two.O h k) (M.tail s t n k) := by
    simpa [tail, kr_kr] using sum_comm
  have : M.tail s t (2 * n) = M.two.tail s.two t.two n := by
    induction n with
    --> ⊢ M.tail s t (2 * 0) = M.two.tail s.two t.two 0
    | zero => rfl
    --> ih : M.tail s t (2 * n) = M.two.tail s.two t.two n
    --> ⊢ M.tail s t (2 * (n + 1)) = M.two.tail s.two t.two (n + 1)
    | succ n ih => exact funext fun h => (this (2 * n) h).trans (by rw [ih]; /-> h : H  ⊢ ∑ k, ((kr (s.e2 (2 * n)) (t.e2 (2 * n))) (M.two.O h k)) (M.two.tail s.two t.two n k) = M.two.tail s.two t.two (n + 1) h -/ rfl)
  rw [row, this]; /-> ⊢ ∑ h, M.l h • M.two.tail s.two t.two n h = M.two.row s.two t.two n -/ rfl

theorem row_mul [Fintype κ] (N : Mpo H' κ μ) (n) : (M.mul N).row s u n = M.row s t n * N.row t u n := by
  have this (h) : (M.mul N).tail s u n h = M.tail s t n h.2 * N.tail t u n h.1 := by
    induction n generalizing h <;> simp [tail, vk, smul_smul, Matrix.sum_mul, Matrix.mul_sum, Fintype.sum_prod_type, *]
  simp only [row, Matrix.sum_mul]
  --> ⊢ ∑ h, (M.mul N).l h • (M.mul N).tail s u n h = ∑ a, M.l a • M.tail s t n a * ∑ h, N.l h • N.tail t u n h
  simp [vk, smul_smul, Matrix.mul_sum, Fintype.sum_prod_type_right, this]

theorem row_sub (N : Mpo H' ι κ) (n) : (M.sub N).row s t n = M.row s t n - N.row s t n := by
  have this (h) : (M.sub N).tail s t n h = h.elim (M.tail s t n) (N.tail s t n) := by
    induction n generalizing h <;> cases h <;> simp [tail, *]
  simp [row, this, sub_eq_add_neg]

def slice (a : ι) (b : κ) : Mat H H := of fun h k => M.O h k a b

/-- A gauge transformation. -/
structure Sim (N : Mpo H' ι κ) (G : Mat H H') : Prop where
  O (a b) : M.slice a b * G = G * N.slice a b
  l : N.l = M.l ᵥ* G
  r : M.r = G *ᵥ N.r

variable {M} in
theorem Sim.row {N : Mpo H' ι κ} {G} (e : M.Sim N G) (s t n) : M.row s t n = N.row s t n := by
  have this (h) : M.tail s t n h = ∑ k, G h k • N.tail s t n k := by
    induction n generalizing h with
    --> ⊢ M.tail s t 0 h = ∑ k, G h k • N.tail s t 0 k
    | zero => exact congrArg (· • _) (congrFun e.r h) |>.trans (by simp [tail, mulVec, dotProduct, sum_smul, smul_smul])
    | succ n ih =>
      --> ih : ∀ (h : H), M.tail s t n h = ∑ k, G h k • N.tail s t n k
      --> ⊢ M.tail s t (n + 1) h = ∑ k, G h k • N.tail s t (n + 1) k
      simp only [tail, ih, map_sum, smul_sum]
      --> ⊢ ∑ x, ∑ x_1, ((kr (s.e n) (t.e n)) (M.O h x)) (G x x_1 • N.tail s t n x_1) = ∑ k, ∑ x, G h k • ((kr (s.e n) (t.e n)) (N.O k x)) (N.tail s t n x)
      rw [sum_comm, eq_comm, sum_comm]
      --> ⊢ ∑ y, ∑ x, G h x • ((kr (s.e n) (t.e n)) (N.O x y)) (N.tail s t n y) = ∑ y, ∑ x, ((kr (s.e n) (t.e n)) (M.O h x)) (G x y • N.tail s t n y)
      refine sum_congr rfl fun k _ => Matrix.ext fun a b => ?_
      --> k : H';  x✝ : k ∈ univ;  a : s.T (n + 1);  b : t.T (n + 1)
      --> ⊢ (∑ x, G h x • ((kr (s.e n) (t.e n)) (N.O x k)) (N.tail s t n k)) a b = (∑ x, ((kr (s.e n) (t.e n)) (M.O h x)) (G x k • N.tail s t n k)) a b
      have := congr($(e.O (s.e n a).1 (t.e n b).1) h k * N.tail s t n k (s.e n a).2 (t.e n b).2)
      --> this : (M.slice ((s.e n) a).1 ((t.e n) b).1 * G) h k * N.tail s t n k ((s.e n) a).2 ((t.e n) b).2 = (G * N.slice ((s.e n) a).1 ((t.e n) b).1) h k * N.tail s t n k ((s.e n) a).2 ((t.e n) b).2
      simpa only [mul_apply, slice, of_apply, sum_mul, mul_assoc, Matrix.sum_apply, Matrix.smul_apply, kr_apply,
        smul_eq_mul] using this.symm
  simpa only [Mpo.row, this, e.l, vecMul, dotProduct, sum_smul, smul_sum, smul_smul] using sum_comm

end Mpo

end
end R

end

section -- R.Hodge



/-! A potential of small norm. -/
namespace R
open Matrix Kronecker Finset CategoryTheory
noncomputable section

variable {ι : Type} [Fintype ι] [DecidableEq ι]

/-- The Laplacian of `d` exceeds `D` by enough to absorb its coupling with that of `b`. -/
structure Gap (d b : Mat ι ι) (D : ι → ℝ) : Prop where
  pos (i) : 0 ≤ D i
  zero (i j) : D j = 0 → d i j = 0
  gram : Gram (dᵀ * d + d * dᵀ - diagonal D) (dᵀ * b + b * dᵀ) (bᵀ * b + b * bᵀ)

variable {F d b : Mat ι ι} {D : ι → ℝ}

theorem Gram.der {A B C} (h : Gram A B C) (t : Tower ι) : ∀ n, Gram (t.der 1 A n) (t.der 1 B n) (t.der 1 C n)
  | 0 => .zero
  | n + 1 => by
    --> ⊢ Gram (t.der 1 A (n + 1)) (t.der 1 B (n + 1)) (t.der 1 C (n + 1))
    simp only [Tower.der, kr_eq]
    exact ((h.kron .one).submatrix _).add ((one.kron (h.der t n)).submatrix _)

theorem Gap.der (g : Gap d b D) (f : F * F = 1) (s : Fᵀ = F) (hd : d * F = -(F * d)) (hb : b * F = -(F * b))
    (t : Tower ι) (n) : Gap (t.der F d n) (t.der F b n) (t.sum D n) := by
  have e {d : Mat ι ι} (h : d * F = -(F * d)) : dᵀ * F = -(F * dᵀ) := transpose_injective (by simp [s, h])
  refine ⟨t.sum_nonneg g.pos n, t.der_zero g.pos g.zero n, ?_⟩
  --> ⊢ Gram ((t.der F d n)ᵀ * t.der F d n + t.der F d n * (t.der F d n)ᵀ - diagonal (t.sum D n)) ((t.der F d n)ᵀ * t.der F b n + t.der F b n * (t.der F d n)ᵀ) ((t.der F b n)ᵀ * t.der F b n + t.der F b n * (t.der F b n)ᵀ)
  simpa only [t.der_sub, t.der_diag, t.der_anti f (e hd) hd, t.der_anti f (e hd) hb, t.der_anti f (e hb) hb, t.der_transpose, s]
    using g.gram.der t n

theorem least_squares {κ : Type} [Fintype κ] (E : Mat ι κ) (x) : ∃ y, y ᵥ* (E * Eᵀ) ᵥ* E = x ᵥ* E := by
  have e : LinearMap.range ((E * Eᵀ) * (E * Eᵀ)ᵀ).mulVecLin = LinearMap.range (E * Eᵀ).mulVecLin :=
    Submodule.eq_of_le_of_finrank_eq (by rw [mulVecLin_mul]; apply LinearMap.range_comp_le_range) (rank_self_mul_transpose _)
  obtain ⟨y, e : _ *ᵥ _ = _ *ᵥ _⟩ := e.ge ⟨x, rfl⟩
  --> y : ι → ℝ;  e : (E * Eᵀ * (E * Eᵀ)ᵀ) *ᵥ y = (E * Eᵀ) *ᵥ x
  use y
  --> ⊢ y ᵥ* (E * Eᵀ) ᵥ* E = x ᵥ* E
  rw [← sub_eq_zero, ← sub_vecMul, ← vecMul_self_mul_conjTranspose_eq_zero, sub_vecMul, sub_eq_zero]
  --> ⊢ y ᵥ* (E * Eᵀ) ᵥ* (E * Eᴴ) = x ᵥ* (E * Eᴴ)
  simpa [← mulVec_transpose] using e

theorem Gap.solve (g : Gap d b D) (dd : d * d = 0) (bb : b * b = 0) (bd : b * d = -(d * b)) {x} (hx : x ᵥ* b = 0) :
    ∃ β, β ᵥ* d = x ᵥ* d ∧ β ᵥ* b = 0 ∧ β ⬝ᵥ β ≤ ∑ i, (x ᵥ* d) i ^ 2 / D i := by
  obtain ⟨y, e⟩ := least_squares (fromCols d b) x
  --> y : ι → ℝ;  e : y ᵥ* (d.fromCols b * (d.fromCols b)ᵀ) ᵥ* d.fromCols b = x ᵥ* d.fromCols b
  simp only [transpose_fromCols, fromCols_mul_fromRows, vecMul_fromCols, Sum.elim_eq_iff, hx, vecMul_add, ← vecMul_vecMul] at e
  --> e : (y ᵥ* d ᵥ* dᵀ + y ᵥ* b ᵥ* bᵀ) ᵥ* d = x ᵥ* d ∧ (y ᵥ* d ᵥ* dᵀ + y ᵥ* b ᵥ* bᵀ) ᵥ* b = 0
  refine ⟨_, e.1, e.2, ?_⟩
  --> ⊢ (y ᵥ* d ᵥ* dᵀ + y ᵥ* b ᵥ* bᵀ) ⬝ᵥ (y ᵥ* d ᵥ* dᵀ + y ᵥ* b ᵥ* bᵀ) ≤ ∑ i, (x ᵥ* d) i ^ 2 / D i
  have h : y ᵥ* d ᵥ* d = 0 ∧ y ᵥ* b ᵥ* b = 0 ∧ y ᵥ* b ᵥ* d = -(y ᵥ* d ᵥ* b) := by simp [dd, bb, bd, vecMul_neg]
  generalize y ᵥ* d = l, y ᵥ* b = m, x ᵥ* d = r at *
  --> l m r : ι → ℝ;  e : (l ᵥ* dᵀ + m ᵥ* bᵀ) ᵥ* d = r ∧ (l ᵥ* dᵀ + m ᵥ* bᵀ) ᵥ* b = 0
  --> h : l ᵥ* d = 0 ∧ m ᵥ* b = 0 ∧ m ᵥ* d = -(l ᵥ* b)
  --> ⊢ (l ᵥ* dᵀ + m ᵥ* bᵀ) ⬝ᵥ (l ᵥ* dᵀ + m ᵥ* bᵀ) ≤ ∑ i, r i ^ 2 / D i
  have h1 := g.gram.nonneg l m
  --> h1 : 0 ≤ l ᵥ* (dᵀ * d + d * dᵀ - diagonal D) ⬝ᵥ l + 2 * l ᵥ* (dᵀ * b + b * dᵀ) ⬝ᵥ m + m ᵥ* (bᵀ * b + b * bᵀ) ⬝ᵥ m
  have h2 : (l ᵥ* dᵀ + m ᵥ* bᵀ) ⬝ᵥ (l ᵥ* dᵀ + m ᵥ* bᵀ) = r ⬝ᵥ l := by rw [dotProduct_add, dot_vecMul, dot_vecMul]; /-> ⊢ (l ᵥ* dᵀ + m ᵥ* bᵀ) ᵥ* dᵀᵀ ⬝ᵥ l + (l ᵥ* dᵀ + m ᵥ* bᵀ) ᵥ* bᵀᵀ ⬝ᵥ m = r ⬝ᵥ l -/ simp [e]
  have h3 : 2 * r ⬝ᵥ l - l ᵥ* diagonal D ⬝ᵥ l ≤ ∑ i, r i ^ 2 / D i := by
    simp only [dotProduct, mul_sum, ← sum_sub_distrib, vecMul_diagonal]
    --> ⊢ ∑ x, (2 * (r x * l x) - l x * D x * l x) ≤ ∑ i, r i ^ 2 / D i
    gcongr with i
    --> i : ι;  a✝ : i ∈ univ  ⊢ 2 * (r i * l i) - l i * D i * l i ≤ r i ^ 2 / D i
    obtain k | k := (g.pos i).eq_or_lt'
    --> k : D i = 0
    · simp [k, ← e.1, vecMul, dotProduct, g.zero _ _ k]
    --> k : 0 < D i
    · rw [le_div_iff₀ k]; /-> ⊢ (2 * (r i * l i) - l i * D i * l i) * D i ≤ r i ^ 2 -/ linarith [sq_nonneg (r i - l i * D i)]
  have k (x y) (A B : Mat ι ι) : x ᵥ* (A * B) ⬝ᵥ y = x ᵥ* A ⬝ᵥ y ᵥ* Bᵀ := dot_gram x y A Bᵀ
  simp only [vecMul_add, vecMul_sub, add_dotProduct, dotProduct_add, sub_dotProduct, k, transpose_transpose, h,
    dotProduct_neg, dotProduct_zero, dotProduct_comm (m ᵥ* bᵀ) (l ᵥ* dᵀ)] at h1 h2 ⊢
  --> h1 : 0 ≤ l ᵥ* dᵀ ⬝ᵥ l ᵥ* dᵀ + 0 - l ᵥ* diagonal D ⬝ᵥ l + 2 * (l ᵥ* dᵀ ⬝ᵥ m ᵥ* bᵀ + -(l ᵥ* b ⬝ᵥ l ᵥ* b)) + (m ᵥ* bᵀ ⬝ᵥ m ᵥ* bᵀ + 0)
  --> h2 : l ᵥ* dᵀ ⬝ᵥ l ᵥ* dᵀ + l ᵥ* dᵀ ⬝ᵥ m ᵥ* bᵀ + (l ᵥ* dᵀ ⬝ᵥ m ᵥ* bᵀ + m ᵥ* bᵀ ⬝ᵥ m ᵥ* bᵀ) = r ⬝ᵥ l
  --> ⊢ l ᵥ* dᵀ ⬝ᵥ l ᵥ* dᵀ + l ᵥ* dᵀ ⬝ᵥ m ᵥ* bᵀ + (l ᵥ* dᵀ ⬝ᵥ m ᵥ* bᵀ + m ᵥ* bᵀ ⬝ᵥ m ᵥ* bᵀ) ≤ ∑ i, r i ^ 2 / D i
  linarith [dot_nonneg (l ᵥ* b)]

structure Obj.Frame (X : Obj) (g h : Mat X.ι X.ι) (D : X.ι → ℝ) : Prop where
  inv : g * h = 1
  q : Hg X.q X.q 0 g
  gap : Gap (h * X.d false * g) (h * X.d true * g) D

variable {X : Obj} {g h : Mat X.ι X.ι} {D : X.ι → ℝ}

theorem Obj.Frame.pot (f : X.Frame g h D) (e : X.Even) {x δ} (p : Pot X x δ) :
    ∃ β, Pot X β δ ∧ nm (β ᵥ* g) ^ 2 ≤ ∑ i, (δ ᵥ* g) i ^ 2 / D i := by
  have k (A) : g * (h * A) = A := by rw [← mul_assoc, f.inv, one_mul]
  obtain ⟨q, ⟨α, a⟩, rfl⟩ := p
  --> q : Ch X.q 1 x;  α : X.ι → ℝ;  a : x = α ᵥ* X.d true
  --> ⊢ ∃ β, Pot X β (x ᵥ* X.d false) ∧ nm (β ᵥ* g) ^ 2 ≤ ∑ i, (x ᵥ* X.d false ᵥ* g) i ^ 2 / D i
  obtain ⟨β, d, b, n⟩ := f.gap.solve (x := x ᵥ* g) (by simp [mul_assoc h, ← mul_assoc (X.d _) (X.d _), mul_assoc _ g, k])
    (by simp [mul_assoc h, ← mul_assoc (X.d _) (X.d _), mul_assoc _ g, k])
    (by simpa [mul_assoc, k] using congr(h * $(X.anti true false) * g))
    (by simp [a, mul_assoc h, ← mul_assoc (X.d _) (X.d _), mul_assoc _ g, k])
  --> β : X.ι → ℝ;  d : β ᵥ* (h * X.d false * g) = x ᵥ* g ᵥ* (h * X.d false * g)
  --> b : β ᵥ* (h * X.d true * g) = 0;  n : β ⬝ᵥ β ≤ ∑ i, (x ᵥ* g ᵥ* (h * X.d false * g)) i ^ 2 / D i
  have d : sector X.q 1 (β ᵥ* h) ᵥ* X.d false = x ᵥ* X.d false := by
    rw [← q.sector, (X.deg _).sector, (X.deg _).sector]
    --> ⊢ sector X.q (1 + dir false) (β ᵥ* h ᵥ* X.d false) = sector X.q (1 + dir false) (x ᵥ* X.d false)
    exact congrArg _ (by simpa [mul_assoc, f.inv, k] using congr($d ᵥ* h))
  refine ⟨sector X.q 1 (β ᵥ* h), ?_, ?_⟩
  --> ⊢ Pot X (sector X.q 1 (β ᵥ* h)) (x ᵥ* X.d false)
  · refine d ▸ e.pot ch_sector ?_
    --> ⊢ sector X.q 1 (β ᵥ* h) ᵥ* X.d true = 0
    simpa [(X.deg _).sector, mul_assoc, f.inv] using congr(sector X.q (1 + dir true) ($b ᵥ* h))
  --> ⊢ nm (sector X.q 1 (β ᵥ* h) ᵥ* g) ^ 2 ≤ ∑ i, (x ᵥ* X.d false ᵥ* g) i ^ 2 / D i
  · grw [nm_sq, f.q.sector, sector_le]
    --> ⊢ β ᵥ* h ᵥ* g ⬝ᵥ β ᵥ* h ᵥ* g ≤ ∑ i, (x ᵥ* X.d false ᵥ* g) i ^ 2 / D i
    simpa [mul_eq_one_comm.1 f.inv, mul_assoc, k] using n

theorem Obj.Frame.rate (f : X.Frame g h D) (e : X.Even) {C : X ⟶ X} {x : .unit ⟶ X} {y : X ⟶ .unit} {η ζ : Mat X.ι X.ι} {K}
    (i : η * ζ = 1) (b : X.d true * η = η * (X.d false)ᵀ) (c : C.m * η = η * C.mᵀ) (hy : y.bra = η *ᵥ x.ket) (hK : 0 ≤ K)
    (s : ∀ β, Ch X.q 1 (β ᵥ* h) → ∀ n, ∑ i ∈ range n, nm (β ᵥ* h ᵥ* C.m ^ i ᵥ* (η * hᵀ)) ≤ nm β * K) :
    ∃ e, Rate C e ∧ |e - inc C x y 0| ≤ K * ∑ i, (((x ≫ C).ket - x.ket) ᵥ* g) i ^ 2 / D i := by
  have u (β) : β ᵥ* g ᵥ* h = β := by simp [f.inv]
  have k {β} (q : Ch X.q 1 β) (γ n) : ∑ i ∈ range n, |β ᵥ* C.m ^ i ⬝ᵥ η *ᵥ γ| ≤ nm (β ᵥ* g) * K * nm (γ ᵥ* g) := by
    grw [← s _ (by rwa [u]) n, u, sum_mul, ← abs_dot]
    --> ⊢ ∑ i ∈ range n, |β ᵥ* C.m ^ i ⬝ᵥ η *ᵥ γ| ≤ ∑ i ∈ range n, |β ᵥ* C.m ^ i ᵥ* (η * hᵀ) ⬝ᵥ γ ᵥ* g|
    simp only [dotProduct_mulVec, dot_gram, u, le_rfl]
  obtain ⟨r, hr⟩ := e.choose.rate (C := C) fun β γ q => by
    --> β γ : X.ι → ℝ;  q : Ch X.q 1 β  ⊢ ∃ ε, ∀ (n : ℕ), ∑ i ∈ range n, |β ᵥ* C.m ^ i ⬝ᵥ γ| ≤ ε
    rw [← one_mulVec γ, ← i, ← mulVec_mulVec]
    --> ⊢ ∃ ε, ∀ (n : ℕ), ∑ i ∈ range n, |β ᵥ* C.m ^ i ⬝ᵥ η *ᵥ ζ *ᵥ γ| ≤ ε
    exact ⟨_, k q _⟩
  --> r : ℝ;  hr : Rate C r
  obtain ⟨β, p, n⟩ := f.pot e (e.choose.pot x (x ≫ C))
  --> β : X.ι → ℝ;  p : Pot X β (Hom.ket (x ≫ C) - Hom.ket x)
  --> n : nm (β ᵥ* g) ^ 2 ≤ ∑ i, ((Hom.ket (x ≫ C) - Hom.ket x) ᵥ* g) i ^ 2 / D i
  refine ⟨r, hr, hr.bound (γ := η *ᵥ β) p ?_ fun j => (k p.q β j).trans (by grw [← n]; /-> j : ℕ  ⊢ nm (β ᵥ* g) * K * nm (β ᵥ* g) ≤ K * nm (β ᵥ* g) ^ 2 -/ linarith)⟩
  --> ⊢ X.d true *ᵥ η *ᵥ β = Hom.bra (C ≫ y) - Hom.bra y
  rw [mulVec_mulVec, b, ← mulVec_mulVec, mulVec_transpose, p.d]
  --> ⊢ η *ᵥ (Hom.ket (x ≫ C) - Hom.ket x) = Hom.bra (C ≫ y) - Hom.bra y
  simp [hy, c, mulVec_sub, mulVec_vecMul]

end
end R

end

section -- R.Stack



/-! Powers of a row are products of brick layers, which contract the states of charge 1. -/
namespace R
open Matrix Kronecker Finset
noncomputable section

variable {ι κ μ H Z : Type}

theorem Op.eig [Fintype ι] [Fintype κ] [Fintype μ] {A : Mat κ ι} {B : Mat ι μ} {σ} (h : Op (A * B) σ) : Eig (B * Bᵀ * Aᵀ * A) (σ ^ 2) :=
  .comm (p := sq_nonneg σ) fun v l lt e => by
    --> ⊢ v = 0
    have := (iff h.pos).1 h v
    --> this : v ᵥ* (A * B) ⬝ᵥ v ᵥ* (A * B) ≤ v ⬝ᵥ v * σ ^ 2
    rw [← dot_gram, transpose_mul, Matrix.mul_assoc, ← Matrix.mul_assoc B, ← dotProduct_mulVec, e, dotProduct_smul, smul_eq_mul] at this
    --> this : l * v ⬝ᵥ v ≤ v ⬝ᵥ v * σ ^ 2
    exact dotProduct_self_eq_zero.1 ((dot_nonneg v).antisymm' (by nlinarith only [this, lt]))

/-- A brick, and the half bricks at the ends of a layer. -/
@[ext] structure Lay (ι κ : Type) where
  (L R : Mat ι κ)
  B : Mat (ι × ι) (κ × κ)

/-- The norm of a layer on `n + 1` sites. -/
abbrev layerNorm (a b : ℝ) (n : ℕ) : ℝ := b ^ (n / 2) * a ^ ((n + 1) % 2) * max b (a * a) ^ (n % 2)

namespace Lay
variable (f : Lay ι κ) (g : Lay κ μ) (s : Tower ι) (t : Tower κ) (u : Tower μ)

@[simps] def mul [Fintype κ] : Lay ι μ := ⟨f.L * g.L, f.R * g.R, f.B * g.B⟩
@[simps] def T : Lay κ ι := ⟨f.Lᵀ, f.Rᵀ, f.Bᵀ⟩
@[simps] def unif (g : Mat ι κ) : Lay ι κ := ⟨g, g, g ⊗ₖ g⟩
@[simps] def link [Fintype H] (l r : H → ℝ) (a b : H → Mat ι κ) : Lay ι κ :=
  ⟨∑ h, l h • b h, ∑ h, r h • a h, ∑ h, a h ⊗ₖ b h⟩

def brick : ∀ n, Mat (s.T n) (t.T n)
  | 0 => s.nil t
  | 1 => kr (s.e 0) (t.e 0) f.R (s.nil t)
  | n + 2 => kr (s.e2 n) (t.e2 n) f.B (brick n)

def lay (n) : Bool → Mat (s.T (n + 1)) (t.T (n + 1))
  | true => kr (s.e n) (t.e n) f.L (f.brick s t n)
  | false => f.brick s t _

theorem lay_mul [Fintype κ] (n b) : (f.mul g).lay s u n b = f.lay s t n b * g.lay t u n b := by
  have e (n) : (f.mul g).brick s u n = f.brick s t n * g.brick t u n := by
    induction n using Nat.twoStepInduction <;> simp [brick, *]
  cases b <;> simp [lay, e]

theorem lay_unif (g n b) : (unif g).lay s t n b = s.kp t g (n + 1) := by
  have e (n) : (unif g).brick s t n = s.kp t g n := by
    induction n using Nat.twoStepInduction <;> simp [brick, Tower.kp, s.kr_kr, *]
  cases b <;> simp [lay, e, Tower.kp]

theorem lay_link [Fintype H] [Fintype κ] {M : Mpo H ι μ} {a b : H → Mat ι κ} {c d : H → Mat κ μ}
    (p : ∀ h k, a k * d h = M.O h k) (q : ∀ h k, b h * c k = M.O h k) (n e) :
    (link M.l M.r a b).lay s t n e * (link M.l M.r c d).lay t u n (!e) = M.row s u (n + 1) := by
  have key {ι κ : Type} (s : Tower ι) (t : Tower κ) (a b) : ∃ o : ∀ n, H → Mat (s.T n) (t.T n), (∀ h, o 0 h = M.r h • s.nil t) ∧
      (∀ n h, o (n + 1) h = kr (s.e n) (t.e n) (b h) ((link M.l M.r a b).brick s t n)) ∧
      ∀ n, (link M.l M.r a b).brick s t (n + 1) = ∑ h, kr (s.e n) (t.e n) (a h) (o n h) := by
    refine ⟨fun n h => n.casesOn (M.r h • s.nil t) fun n => kr (s.e n) (t.e n) (b h) ((link M.l M.r a b).brick s t n),
      fun _ => rfl, fun _ _ => rfl, ?_⟩
    --> ⊢ ∀ (n : ℕ), … = ∑ h, ((kr (s.e n) (t.e n)) (a h)) ((fun n h => Nat.casesOn n (M.r h • s.nil t) fun n => ((kr (s.e n) (t.e n)) (b h)) ((link M.l M.r a b).brick s t n)) n h)
    rintro (_ | n) <;> simp [brick, s.kr_kr]
  obtain ⟨o, x⟩ := key s t a b
  --> o : (n : ℕ) → H → Mat (s.T n)(t.T n)
  --> x : (∀ (h : H), o 0 h = M.r h • s.nil t) ∧ (∀ (n : ℕ) (h : H), o (n + 1) h = ((kr (s.e n) (t.e n)) (b h)) ((link M.l M.r a b).brick s t n)) ∧ ∀ (n : ℕ), (link M.l M.r a b).brick s t (n + 1) = ∑ h, ((kr (s.e n) (t.e n)) (a h)) (o n h)
  obtain ⟨o', y⟩ := key t u c d
  --> o' : (n : ℕ) → H → Mat (t.T n)(u.T n)
  --> y : (∀ (h : H), o' 0 h = M.r h • t.nil u) ∧ (∀ (n : ℕ) (h : H), o' (n + 1) h = ((kr (t.e n) (u.e n)) (d h)) ((link M.l M.r c d).brick t u n)) ∧ ∀ (n : ℕ), (link M.l M.r c d).brick t u (n + 1) = ∑ h, ((kr (t.e n) (u.e n)) (c h)) (o' n h)
  have k (n h) : (link M.l M.r a b).brick s t n * o' n h = M.tail s u n h ∧
      o n h * (link M.l M.r c d).brick t u n = M.tail s u n h := by
    induction n generalizing h <;> simp [brick.eq_1, Mpo.tail, Matrix.mul_sum, Matrix.sum_mul, *]
  cases e
  --> ⊢ ((link M.l M.r a b).lay s t n false * (link M.l M.r c d).lay t u n !false) = M.row s u (n + 1)
  · simp [Mpo.row, ← (k ..).1, y, lay, Matrix.mul_sum]
  --> ⊢ ((link M.l M.r a b).lay s t n true * (link M.l M.r c d).lay t u n !true) = M.row s u (n + 1)
  · simp [Mpo.row, ← (k ..).2, x, lay, Matrix.sum_mul]

variable [Fintype ι] [Fintype κ] [Fintype μ] {f}

theorem op {a b} (l : Op f.L a) (r : Op f.R a) (h : Op f.B b) (n e) : Op (f.lay s t n e) (layerNorm a b n) := by
  have z : Op (s.nil t) 1 := ⟨zero_le_one, by simp [nm, dotProduct, vecMul, Tower.nil]⟩
  have k (n) : Op (f.brick s t n) (b ^ (n / 2) * a ^ (n % 2)) := by
    induction n using Nat.twoStepInduction with
    --> ⊢ Op (f.brick s t 0) (b ^ (0 / 2) * a ^ (0 % 2))
    | zero => simpa [brick]
    --> ⊢ Op (f.brick s t 1) (b ^ (1 / 2) * a ^ (1 % 2))
    | one => simpa [brick, kr_eq] using (r.kron z).submatrix (s.e 0) (t.e 0)
    --> ih : Op (f.brick s t n) (b ^ (n / 2) * a ^ (n % 2))
    --> a✝ : Op (f.brick s t (n + 1)) (b ^ ((n + 1) / 2) * a ^ ((n + 1) % 2))
    --> ⊢ Op (f.brick s t (n + 2)) (b ^ ((n + 2) / 2) * a ^ ((n + 2) % 2))
    | more n ih => simpa [brick, kr_eq, pow_succ', mul_assoc] using (h.kron ih).submatrix (s.e2 n) (t.e2 n)
  have := l.pos; have := h.pos
  --> this✝ : 0 ≤ a;  this : 0 ≤ b
  cases e
  --> ⊢ Op (f.lay s t n false) (layerNorm a b n)
  on_goal 1 => refine (k _).mono ?_
  on_goal 2 => rw [lay, kr_eq]; refine ((l.kron (k n)).submatrix _ _).mono ?_
  --> ⊢ b ^ ((n + 1) / 2) * a ^ ((n + 1) % 2) ≤ layerNorm a b n
  all_goals
    obtain e | e : n % 2 = 0 ∧ (n + 1) % 2 = 1 ∧ (n + 1) / 2 = n / 2 ∨ n % 2 = 1 ∧ (n + 1) % 2 = 0 ∧ (n + 1) / 2 = n / 2 + 1 := by omega
    · simp [layerNorm, e, mul_comm]
    · simp [layerNorm, e, pow_succ, mul_max_of_nonneg, *]
      first | done | right; linarith

variable [DecidableEq ι] {q : ι → ℤ} {ν : ℕ → ℝ}

/-- `D` and `U` are the Gram matrices of the lower and upper halves of the bricks. -/
inductive Tested (q : ι → ℤ) (D U : Lay ι ι) : (ℕ → ℝ) → Prop
  | mk {z a b : ℝ} {G : Lay ι ι} : 0 < z → G = ((U.mul (unif (diagonal (z ^ q ·)))).mul D).mul (unif (diagonal (z ^ q ·))) →
    Eig G.L a → Eig G.R a → Eig G.B b → Tested q D U fun n => layerNorm √a √b n * z⁻¹

theorem Tested.pos {D U} (h : Tested q D U ν) (n) : 0 ≤ ν n := by cases h; /-> z✝ a✝⁵ b✝ : ℝ;  a✝⁴ : 0 < z✝;  a✝³ : G✝ = ((U.mul (unif (diagonal fun x => z✝ ^ q x))).mul D).mul (unif (diagonal fun x => z✝ ^ q x));  a✝² : Eig G✝.L a✝⁵;  a✝¹ : Eig G✝.R a✝⁵;  a✝ : Eig G✝.B b✝  ⊢ 0 ≤ (fun n => layerNorm (√a✝⁵) (√b✝) n * z✝⁻¹) n -/ positivity

theorem Tested.symm {D U} (h : Tested q D U ν) : Tested q U D ν := by
  have k {ι} [Fintype ι] {U D Z : Mat ι ι} {a} (h : Eig (U * Z * D * Z) a) : Eig (D * Z * U * Z) (√a ^ 2) := by
    rw [Matrix.mul_assoc] at h ⊢
    --> h : Eig (U * Z * (D * Z)) a  ⊢ Eig (D * Z * (U * Z)) (√a ^ 2)
    exact (h.mono (by simp [Real.sq_sqrt'])).comm (sq_nonneg _)
  obtain ⟨z, rfl, l, r, b⟩ := h
  --> z✝ a✝ b✝ : ℝ;  z : 0 < z✝
  --> l : Eig (((U.mul (unif (diagonal fun x => z✝ ^ q x))).mul D).mul (unif (diagonal fun x => z✝ ^ q x))).L a✝
  --> r : Eig (((U.mul (unif (diagonal fun x => z✝ ^ q x))).mul D).mul (unif (diagonal fun x => z✝ ^ q x))).R a✝
  --> b : Eig (((U.mul (unif (diagonal fun x => z✝ ^ q x))).mul D).mul (unif (diagonal fun x => z✝ ^ q x))).B b✝
  --> ⊢ Tested q U D fun n => layerNorm (√a✝) (√b✝) n * z✝⁻¹
  simpa using mk (q := q) (D := U) (U := D) z rfl (k l) (k r) (k b)

theorem Tested.unif {h : Mat κ ι} {o : Mat ι μ} {z a : ℝ} (z0 : 0 < z) (e : Eig (o * oᵀ * diagonal (z ^ q ·) * (hᵀ * h) * diagonal (z ^ q ·)) a) :
    Tested q (unif (hᵀ * h)) (unif (o * oᵀ)) fun n => layerNorm √a √((√a * √a) ^ 2) n * z⁻¹ := .mk z0 rfl e e <| by
  --> ⊢ Eig ((((Lay.unif (o * oᵀ)).mul (Lay.unif (diagonal fun x => z ^ q x))).mul (Lay.unif (hᵀ * h))).mul (Lay.unif (diagonal fun x => z ^ q x))).B ((√a * √a) ^ 2)
  have k : Op (h * diagonal (z ^ q ·) * o) √a := Eig.op (by simpa [Matrix.mul_assoc] using e)
  have k := k.kron k
  --> k : Op (kroneckerMap (fun x1 x2 => x1 * x2) … ((h * diagonal fun x => z ^ q x) * o)) (√a * √a)
  rw [mul_kronecker_mul] at k
  --> k : Op (kroneckerMap (fun x1 x2 => x1 * x2) (h * diagonal fun x => z ^ q x) (h * diagonal fun x => z ^ q x) * kroneckerMap (fun x1 x2 => x1 * x2) o o) (√a * √a)
  simpa [← kroneckerMap_transpose, ← mul_kronecker_mul, Matrix.mul_assoc] using k.eig

/-- `x` comes out of a layer `D`, from a vector of norm at most `c`. -/
inductive From (s : Tower ι) (n : ℕ) (D : Lay κ ι) (e : Bool) (c : ℝ) : (s.T (n + 1) → ℝ) → Prop
  | mk (t x) : nm x ≤ c → From s n D e c (x ᵥ* D.lay t s n e)

variable {s} {D : Lay κ ι} {U : Lay ι μ} {n : ℕ} {e : Bool} {k : ℝ} {x : s.T (n + 1) → ℝ}

theorem From.le (p : From s n D e k x) (h : Tested q (D.T.mul D) (U.mul U.T) ν) (c : Ch (s.sum q _) 1 x) (u) :
    nm (x ᵥ* U.lay s u n e) ≤ k * ν n := by
  obtain ⟨t, x, p⟩ := p
  --> t : Tower κ;  x : t.T (n + 1) → ℝ;  p : nm x ≤ k;  c : Ch (s.sum q (n + 1)) 1 (x ᵥ* D.lay t s n e)
  --> ⊢ nm (x ᵥ* D.lay t s n e ᵥ* U.lay s u n e) ≤ k * ν n
  grw [← mul_le_mul_of_nonneg_right p (h.pos n)]
  --> ⊢ nm (x ᵥ* D.lay t s n e ᵥ* U.lay s u n e) ≤ nm x * ν n
  obtain @⟨z, a, b, _, hz, rfl, l, r, h⟩ := h
  --> z a b : ℝ;  hz : 0 < z
  --> l : Eig ((((U.mul U.T).mul (unif (diagonal fun x => z ^ q x))).mul (D.T.mul D)).mul (unif (diagonal fun x => z ^ q x))).L a
  --> r : Eig ((((U.mul U.T).mul (unif (diagonal fun x => z ^ q x))).mul (D.T.mul D)).mul (unif (diagonal fun x => z ^ q x))).R a
  --> h : Eig ((((U.mul U.T).mul (unif (diagonal fun x => z ^ q x))).mul (D.T.mul D)).mul (unif (diagonal fun x => z ^ q x))).B b
  --> ⊢ nm (x ᵥ* D.lay t s n e ᵥ* U.lay s u n e) ≤ nm x * (fun n => layerNorm (√a) (√b) n * z⁻¹) n
  have := (op (f := (D.mul (unif (diagonal (z ^ q ·)))).mul U) t u (Eig.op (by simpa [Matrix.mul_assoc] using l))
    (Eig.op (by simpa [Matrix.mul_assoc] using r)) (Eig.op (by simpa [Matrix.mul_assoc, ← kroneckerMap_transpose] using h)) n e).le x
  --> this : nm (x ᵥ* ((D.mul (unif (diagonal fun x => z ^ q x))).mul U).lay t u n e) ≤ nm x * layerNorm (√a) (√b) n
  rw [lay_mul _ _ t s, lay_mul _ _ t s, lay_unif, s.kp_twist hz.ne', ← vecMul_vecMul, ← vecMul_vecMul, c.twist,
    smul_vecMul, nm_smul, zpow_one, abs_of_pos hz] at this
  --> this : z * nm (x ᵥ* D.lay t s n e ᵥ* U.lay s u n e) ≤ nm x * layerNorm (√a) (√b) n
  rwa [← mul_assoc, le_mul_inv_iff₀' hz]

theorem From.step (p : From s n D e k x) (h : Tested q (D.T.mul D) (U.mul U.T) ν) (c : Ch (s.sum q _) 1 x) {u E A}
    (a : ∀ e, U.lay s u n e * Lay.lay E u s n (!e) = A) : From s n E (!e) (k * ν n) (x ᵥ* A) := by
  rw [← a e, ← vecMul_vecMul]
  --> ⊢ From s n E (!e) (k * ν n) (x ᵥ* U.lay s u n e ᵥ* E.lay u s n !e)
  exact .mk u _ (p.le h c u)

end Lay

open Lay
variable [Fintype ι] [Fintype H] [Fintype Z]

inductive Mpo.Cut (M : Mpo H ι ι) : Lay ι ι → Lay ι ι → Prop
  | mk {Z : Type} [Fintype Z] (U : Lay ι Z) (D : Lay Z ι) :
    (∀ s n e, U.lay s (.std Z) n e * D.lay (.std Z) s n (!e) = M.row s s (n + 1)) → M.Cut (U.mul U.T) (D.T.mul D)

theorem Gram.cut [DecidableEq Z] {M : Mpo H ι ι} {a b : H → Mat ι Z} {c d : H → Mat Z ι} {G G' : Mat Z Z} (g : Gram G 1 G')
    (p : ∀ h k, a k * d h = M.O h k) (q : ∀ h k, b h * c k = M.O h k) {U D} (u : U = link M.l M.r a b) (v : D = link M.l M.r c d) :
    M.Cut ((U.mul (unif G)).mul U.T) ((D.T.mul (unif G')).mul D) := by
  generalize e : (1 : Mat Z Z) = I at g
  --> I : Mat Z Z;  e : 1 = I;  g : Gram G I G'
  obtain ⟨N, N'⟩ := g
  --> N N' : Mat Z κ✝;  e : 1 = N * N'ᵀ
  --> ⊢ M.Cut ((U.mul (unif (N * Nᵀ))).mul U.T) ((D.T.mul (unif (N' * N'ᵀ))).mul D)
  convert Mpo.Cut.mk (M := M) (U.mul (unif N)) ((unif N'ᵀ).mul D) fun s n b => ?_ using 1
  --> ⊢ (U.mul (unif (N * Nᵀ))).mul U.T = (U.mul (unif N)).mul (U.mul (unif N)).T
  iterate 2 ext1 <;> simp [Matrix.mul_assoc, mul_kronecker_mul, ← kroneckerMap_transpose]
  --> q : ∀ (h k : H), b✝ h * c k = M.O h k;  u : U = link M.l M.r a b✝;  s : Tower ι;  n : ℕ;  b : Bool
  --> ⊢ ((U.mul (unif N)).lay s (Tower.std κ✝) n b * ((unif N'ᵀ).mul D).lay (Tower.std κ✝) s n !b) = M.row s s (n + 1)
  rw [lay_mul _ _ _ (.std Z), lay_mul _ _ _ (.std Z), lay_unif, lay_unif, Matrix.mul_assoc, ← Matrix.mul_assoc (Tower.kp (.std Z) (.std _) N _),
    Tower.kp_mul, ← e, Tower.kp_one, Matrix.one_mul, u, v, lay_link _ _ _ p q]

/-- On charge 1, from the metric `h⁻¹` to the metric `o`, the norms of all powers of the row sum to at most `K`. -/
def Mpo.Decays (M : Mpo H ι ι) (q : ι → ℤ) (h : Mat κ ι) (o : Mat ι κ) (n : ℕ) (K : ℝ) : Prop :=
  0 ≤ K ∧ ∀ (s : Tower ι) (t : Tower κ), Hg (s.sum q n) (s.sum q n) 0 (M.row s s n) → ∀ β, Ch (s.sum q n) 1 (β ᵥ* t.kp s h n) →
    ∀ m, ∑ i ∈ range m, nm (β ᵥ* t.kp s h n ᵥ* M.row s s n ^ i ᵥ* s.kp t o n) ≤ nm β * K

variable [Fintype κ]

theorem Op.kp {g : Mat ι κ} (h : Op g 1) (s : Tower ι) (t n) : Op (s.kp t g (n + 1)) 1 := by
  simpa [lay_unif, layerNorm] using op (f := unif g) s t h h (h.kron h) n true

theorem Mpo.Decays.mono {M : Mpo H ι ι} {q n K} {h b : Mat κ ι} {o a : Mat ι κ} (d : M.Decays q h o (n + 1) K) (p : Op a 1) (r : Op b 1) :
    M.Decays q (a * h) (o * b) (n + 1) K := ⟨d.1, fun s t g β c m => by
  --> ⊢ ∑ i ∈ range m, nm (β ᵥ* t.kp s (a * h) (n + 1) ᵥ* M.row s s (n + 1) ^ i ᵥ* s.kp t (o * b) (n + 1)) ≤ nm β * K
  simp only [← Tower.kp_mul _ (.std κ), ← vecMul_vecMul] at c ⊢
  --> c : Ch (s.sum q (n + 1)) 1 (β ᵥ* t.kp (Tower.std κ) a (n + 1) ᵥ* (Tower.std κ).kp s h (n + 1))
  --> ⊢ ∑ x ∈ range m, nm (β ᵥ* t.kp (Tower.std κ) a (n + 1) ᵥ* (Tower.std κ).kp s h (n + 1) ᵥ* M.row s s (n + 1) ^ x ᵥ* s.kp (Tower.std κ) o (n + 1) ᵥ* (Tower.std κ).kp t b (n + 1)) ≤ nm β * K
  grw [(r.kp ..).le, ← sum_mul, d.2 s _ g _ c, (p.kp ..).le, mul_one, mul_one]
  --> ⊢ 0 ≤ K
  exact d.1⟩

theorem Mpo.Cut.decays [DecidableEq ι] {M : Mpo H ι ι} {q} {h : Mat κ ι} {o : Mat ι κ} {U D U' D' io i1 i2 o1 o2 m1 m2}
    (c1 : M.Cut U D) (c2 : (M.mul M).Cut U' D') (tio : Tested q (unif (hᵀ * h)) (unif (o * oᵀ)) io)
    (ti1 : Tested q (unif (hᵀ * h)) U i1) (ti2 : Tested q (unif (hᵀ * h)) U' i2)
    (to1 : Tested q D (unif (o * oᵀ)) o1) (to2 : Tested q D' (unif (o * oᵀ)) o2)
    (tm1 : Tested q D U' m1) (tm2 : Tested q D' U' m2) {n} (lt : m2 n < 1) :
    M.Decays q h o (n + 1) (io n + i1 n * o1 n + (i2 n + i1 n * m1 n) * geom (m2 n) * o2 n) := by
  have := tio.pos n; have := ti1.pos n; have := ti2.pos n; have := to1.pos n; have := to2.pos n; have := tm1.pos n
  --> this✝⁴ : 0 ≤ io n;  this✝³ : 0 ≤ i1 n;  this✝² : 0 ≤ i2 n;  this✝¹ : 0 ≤ o1 n;  this✝ : 0 ≤ o2 n
  --> this : 0 ≤ m1 n
  refine ⟨by positivity, fun s t g β hβ m => ?_⟩
  --> s : Tower ι;  t : Tower κ;  g : Hg (s.sum q (n + 1)) (s.sum q (n + 1)) 0 (M.row s s (n + 1))
  --> β : t.T (n + 1) → ℝ;  hβ : Ch (s.sum q (n + 1)) 1 (β ᵥ* t.kp s h (n + 1));  m : ℕ
  --> ⊢ ∑ i ∈ range m, nm (β ᵥ* t.kp s h (n + 1) ᵥ* M.row s s (n + 1) ^ i ᵥ* s.kp t o (n + 1)) ≤ nm β * …
  rw [show unif (hᵀ * h) = (unif h).T.mul (unif h) by ext1 <;> simp [mul_kronecker_mul, kroneckerMap_transpose]] at tio ti1 ti2
  --> tio : Tested q ((unif h).T.mul (unif h)) (unif (o * oᵀ)) io
  --> ti1 : Tested q ((unif h).T.mul (unif h)) U i1;  ti2 : Tested q ((unif h).T.mul (unif h)) U' i2
  rw [show unif (o * oᵀ) = (unif o).mul (unif o).T by ext1 <;> simp [mul_kronecker_mul, kroneckerMap_transpose]] at tio to1 to2
  --> tio : Tested q ((unif h).T.mul (unif h)) ((unif o).mul (unif o).T) io
  --> to1 : Tested q D ((unif o).mul (unif o).T) o1;  to2 : Tested q D' ((unif o).mul (unif o).T) o2
  obtain ⟨U, D, c1⟩ := c1
  --> U : Lay ι Z✝;  D : Lay Z✝ ι
  --> c1 : ∀ (s : Tower ι) (n : ℕ) (e : Bool), (U.lay s (Tower.std Z✝) n e * D.lay (Tower.std Z✝) s n !e) = M.row s s (n + 1)
  --> ti1 : Tested q ((unif h).T.mul (unif h)) (U.mul U.T) i1
  --> to1 : Tested q (D.T.mul D) ((unif o).mul (unif o).T) o1;  tm1 : Tested q (D.T.mul D) U' m1
  obtain ⟨U', D', c2⟩ := c2
  --> U : Lay ι Z✝¹;  D : Lay Z✝¹ ι
  --> c1 : ∀ (s : Tower ι) (n : ℕ) (e : Bool), (U.lay s (Tower.std Z✝¹) n e * D.lay (Tower.std Z✝¹) s n !e) = M.row s s (n + 1)
  --> U' : Lay ι Z✝;  D' : Lay Z✝ ι
  --> c2 : ∀ (s : Tower ι) (n : ℕ) (e : Bool), (U'.lay s (Tower.std Z✝) n e * D'.lay (Tower.std Z✝) s n !e) = (M.mul M).row s s (n + 1)
  --> ti2 : Tested q ((unif h).T.mul (unif h)) (U'.mul U'.T) i2
  --> tm1 : Tested q (D.T.mul D) (U'.mul U'.T) m1
  --> to2 : Tested q (D'.T.mul D') ((unif o).mul (unif o).T) o2
  --> tm2 : Tested q (D'.T.mul D') (U'.mul U'.T) m2
  replace c2 (e) := (c2 s n e).trans (M.row_mul s s s M _)
  --> c2 : ∀ (e : Bool), … = M.row s s (n + 1) * M.row s s (n + 1)
  replace c1 := c1 s n
  --> c1 : ∀ (e : Bool), (U.lay s (Tower.std Z✝¹) n e * D.lay (Tower.std Z✝¹) s n !e) = M.row s s (n + 1)
  have a0 : From s n (unif h) true (nm β) _ := .mk t β le_rfl
  --> a0 : From s n (unif h) true (nm β) (β ᵥ* (unif h).lay t s n true)
  rw [lay_unif] at a0
  --> a0 : From s n (unif h) true (nm β) (β ᵥ* t.kp s h (n + 1))
  generalize M.row s s (n + 1) = C, β ᵥ* t.kp s h _ = x at *
  --> C : Mat (s.T (n + 1))(s.T (n + 1));  x : s.T (n + 1) → ℝ
  --> g : Hg (s.sum q (n + 1)) (s.sum q (n + 1)) 0 C;  hβ : Ch (s.sum q (n + 1)) 1 x
  --> c2 : ∀ (e : Bool), (U'.lay s (Tower.std Z✝) n e * D'.lay (Tower.std Z✝) s n !e) = C * C
  --> c1 : ∀ (e : Bool), (U.lay s (Tower.std Z✝¹) n e * D.lay (Tower.std Z✝¹) s n !e) = C
  --> a0 : From s n (unif h) true (nm β) x  ⊢ ∑ i ∈ range m, nm (x ᵥ* C ^ i ᵥ* s.kp t o (n + 1)) ≤ …
  have ch (i : ℕ) : Ch (s.sum q _) 1 (x ᵥ* C ^ i) := hβ.mul (f := 0) (i.rec .one fun _ k => k.mul g)
  --> ch : ∀ (i : ℕ), Ch (s.sum q (n + 1)) 1 (x ᵥ* C ^ i)
  have a1 := a0.step ti1 hβ c1
  --> a1 : From s n D (!true) (nm β * i1 n) (x ᵥ* C)
  have a2 {i c e} (a : From s n D' e c (x ᵥ* C ^ i)) (k) :
      nm (x ᵥ* C ^ (2 * k + i) ᵥ* s.kp t o _) ≤ c * m2 n ^ k * o2 n := by
    induction k generalizing i c e with
    --> ⊢ nm (x ᵥ* C ^ (2 * 0 + i) ᵥ* s.kp t o (n + 1)) ≤ c * m2 n ^ 0 * o2 n
    | zero => simpa only [lay_unif, mul_zero, zero_add, pow_zero, mul_one] using a.le to2 (ch _) t
    | succ k ih =>
      --> ih : ∀ {i : ℕ} {c : ℝ} {e : Bool}, From s n D' e c (x ᵥ* C ^ i) → nm (x ᵥ* C ^ (2 * k + i) ᵥ* s.kp t o (n + 1)) ≤ c * m2 n ^ k * o2 n
      --> ⊢ nm (x ᵥ* C ^ (2 * (k + 1) + i) ᵥ* s.kp t o (n + 1)) ≤ c * m2 n ^ (k + 1) * o2 n
      have := a.step tm2 (ch _) c2
      --> this : From s n D' (!e) (c * m2 n) (x ᵥ* C ^ i ᵥ* (C * C))
      rw [vecMul_vecMul, ← sq, ← pow_add, add_comm i] at this
      --> this : From s n D' (!e) (c * m2 n) (x ᵥ* C ^ (2 + i))
      simpa only [Nat.mul_succ, add_assoc, pow_succ' (m2 n), mul_assoc] using ih this
  --> a2 : ∀ {i : ℕ} {c : ℝ} {e : Bool}, From s n D' e c (x ᵥ* C ^ i) → ∀ (k : ℕ), nm (x ᵥ* C ^ (2 * k + i) ᵥ* s.kp t o (n + 1)) ≤ c * m2 n ^ k * o2 n
  have a3 := a2 (i := 3) (by rw [pow_three, ← vecMul_vecMul]; /-> ⊢ From s n D' ?m.880 ?m.879 (x ᵥ* C ᵥ* (C * C)) -/ exact a1.step tm1 (hβ.mul g) c2)
  --> a3 : ∀ (k : ℕ), nm (x ᵥ* C ^ (2 * k + 3) ᵥ* s.kp t o (n + 1)) ≤ nm β * i1 n * m1 n * m2 n ^ k * o2 n
  replace a2 := a2 (i := 2) (by rw [sq]; /-> ⊢ From s n D' ?m.933 ?m.932 (x ᵥ* (C * C)) -/ exact a0.step ti2 hβ c2)
  --> a2 : ∀ (k : ℕ), nm (x ᵥ* C ^ (2 * k + 2) ᵥ* s.kp t o (n + 1)) ≤ nm β * i2 n * m2 n ^ k * o2 n
  grw [← sum_le_geom (tm2.pos n) lt m, sum_le_sum_of_subset_of_nonneg (range_mono (by omega : m ≤ 2 * m + 2)) (by simp)]
  --> ⊢ ∑ i ∈ range (2 * m + 2), nm (x ᵥ* C ^ i ᵥ* s.kp t o (n + 1)) ≤ nm β * (io n + i1 n * o1 n + ((i2 n + i1 n * m1 n) * ∑ i ∈ range m, m2 n ^ i) * o2 n)
  induction m with
  --> ⊢ ∑ i ∈ range (2 * 0 + 2), nm (x ᵥ* C ^ i ᵥ* s.kp t o (n + 1)) ≤ nm β * (io n + i1 n * o1 n + ((i2 n + i1 n * m1 n) * ∑ i ∈ range 0, m2 n ^ i) * o2 n)
  | zero => simpa [sum_range_succ, lay_unif, mul_add, mul_assoc] using add_le_add (a0.le tio hβ t) (a1.le to1 (hβ.mul g) t)
  | succ m ih =>
    --> ih : ∑ i ∈ range (2 * m + 2), nm (x ᵥ* C ^ i ᵥ* s.kp t o (n + 1)) ≤ nm β * (io n + i1 n * o1 n + ((i2 n + i1 n * m1 n) * ∑ i ∈ range m, m2 n ^ i) * o2 n)
    --> ⊢ ∑ i ∈ range (2 * (m + 1) + 2), nm (x ᵥ* C ^ i ᵥ* s.kp t o (n + 1)) ≤ nm β * (io n + i1 n * o1 n + ((i2 n + i1 n * m1 n) * ∑ i ∈ range (m + 1), m2 n ^ i) * o2 n)
    rw [sum_range_succ, sum_range_succ, sum_range_succ _ m, Nat.mul_succ]
    --> ⊢ ∑ x_1 ∈ range (2 * m + 2), nm (x ᵥ* C ^ x_1 ᵥ* s.kp t o (n + 1)) + nm (x ᵥ* C ^ (2 * m + 2) ᵥ* s.kp t o (n + 1)) + nm (x ᵥ* C ^ (2 * m + 2 + 1) ᵥ* s.kp t o (n + 1)) ≤ nm β * (io n + i1 n * o1 n + (i2 n + i1 n * m1 n) * (∑ x ∈ range m, m2 n ^ x + m2 n ^ m) * o2 n)
    linarith only [ih, a2 m, a3 m]

end
end R

end

section -- R.Strip



/-! A strip between two matrix product states. -/
namespace R
open Matrix Kronecker Finset CategoryTheory MonoidalCategory
noncomputable section

abbrev Obj.tower (V : Obj) : Tower V.ι := ⟨fun n => (V.pow n).ι, PUnit.instUnique, fun _ => .refl _⟩
abbrev Tower.unit : Tower Unit := ⟨fun _ => Unit, inferInstance, fun _ => (Equiv.punitProd _).symm⟩

structure Ends (U : Obj) where
  l : .unit ⟶ U
  r : U ⟶ .unit

structure Ket (U V : Obj) extends Ends U where A : U ⟶ V.ten U
structure Bra (U V : Obj) extends Ends U where A : U.ten V ⟶ U
structure Net (U V : Obj) extends Ends U where A : U.ten V ⟶ V.ten U

variable {U U' V H : Obj} (K : Ket U V) (B : Bra U' V) (N : Net H V)

theorem Obj.pow_q (n) : (V.pow n).q = V.tower.sum V.q n := by
  induction n with
  --> ⊢ (V.pow 0).q = V.tower.sum V.q 0
  | zero => rfl
  --> ih : (V.pow n).q = V.tower.sum V.q n  ⊢ (V.pow (n + 1)).q = V.tower.sum V.q (n + 1)
  | succ n ih => exact congr(fun w => V.q w.1 + $ih w.2)

theorem Obj.pow_d (s n) : (V.pow n).d s = V.tower.der V.F (V.d s) n := by
  induction n with
  --> ⊢ (V.pow 0).d s = V.tower.der V.F (V.d s) 0
  | zero => rfl
  --> ih : (V.pow n).d s = V.tower.der V.F (V.d s) n
  --> ⊢ (V.pow (n + 1)).d s = V.tower.der V.F (V.d s) (n + 1)
  | succ n ih => rw [Tower.der, ← ih, kr_eq, kr_eq]; /-> ⊢ (V.pow (n + 1)).d s = (kroneckerMap (fun x1 x2 => x1 * x2) (V.d s) 1).submatrix ⇑(V.tower.e n) ⇑(V.tower.e n) + (kroneckerMap (fun x1 x2 => x1 * x2) V.F ((V.pow n).d s)).submatrix ⇑(V.tower.e n) ⇑(V.tower.e n) -/ rfl

theorem Tower.sum_two {ι} (s : Tower ι) (q : ι → ℤ) (n) : s.sum q (2 * n) = s.two.sum (fun i => q i.1 + q i.2) n := by
  induction n with
  --> ⊢ s.sum q (2 * 0) = s.two.sum (fun i => q i.1 + q i.2) 0
  | zero => rfl
  --> ih : s.sum q (2 * n) = s.two.sum (fun i => q i.1 + q i.2) n
  --> ⊢ s.sum q (2 * (n + 1)) = s.two.sum (fun i => q i.1 + q i.2) (n + 1)
  | succ n ih => exact funext fun w => (add_assoc ..).symm.trans (congrArg (_ + ·) (congrFun ih _))

def Ends.ten (a : Ends H) (b : Ends U) : Ends (H.ten U) := ⟨b.l ≫ close a.l (𝟙 _), H ◁ b.r ≫ (ρ_ H).hom ≫ a.r⟩

theorem Ends.ten_l (a : Ends H) (b : Ends U) (i j) : (a.ten b).l.m i j = a.l.m () j.1 * b.l.m () j.2 := by
  simp only [ten, comp_m, mul_apply]; unmon
  --> ⊢ ∑ j_1, b.l.m i j_1 * (close a.l (𝟙 (H.ten U))).m j_1 j = a.l.m () j.1 * b.l.m () j.2
  simp [close_m, one_apply, Prod.ext_iff, ite_and, mul_comm]

theorem Ends.ten_r (a : Ends H) (b : Ends U) (i j) : (a.ten b).r.m i j = a.r.m i.1 () * b.r.m i.2 () := by
  unfold ten; unmon
  --> ⊢ (Hom.ten (𝟙 H) b.r ≫ (Ren.right H).hom ≫ a.r).m i j = a.r.m i.1 () * b.r.m i.2 ()
  rw [comp_m, mul_apply]
  --> ⊢ ∑ j_1, (Hom.ten (𝟙 H) b.r).m i j_1 * ((Ren.right H).hom ≫ a.r).m j_1 j = a.r.m i.1 () * b.r.m i.2 ()
  simp [Fintype.sum_prod_type, one_apply, mul_comm]

def Ket.tail : ∀ n, U ⟶ V.pow n
  | 0 => K.r
  | n + 1 => K.A ≫ V ◁ tail n

def Bra.tail : ∀ n, U' ⊗ V.pow n ⟶ .unit
  | 0 => (ρ_ U').hom ≫ B.r
  | n + 1 => (α_ U' V (V.pow n)).inv ≫ B.A ▷ V.pow n ≫ tail n

def Ket.st (n) := K.l ≫ K.tail n
def Bra.st (n) := close B.l (B.tail n)
def Net.row (n) := close N.l (rowT N.A N.r n)
def Ket.app : Ket (H.ten U) V := ⟨N.ten K.toEnds, H ◁ K.A ≫ (α_ H V U).inv ≫ N.A ▷ U ≫ (α_ V H U).hom⟩
def Ket.lat : U'.ten U ⟶ U'.ten U := U' ◁ K.A ≫ (α_ U' V U).inv ≫ B.A ▷ U

theorem close_nat {I J O : Obj} (f : I ⟶ J) (l : 𝟙_ _ ⟶ H) (T : H ⊗ J ⟶ O) : f ≫ close l T = close l (𝟙 _) ≫ H ◁ f ≫ T := by
  simp [close, ← whisker_exchange_assoc]

theorem slide {I J O : Obj} (A : U ⟶ V ⊗ U) (f : U ⟶ I) (X : H ⊗ V ⟶ J) (g : J ⊗ I ⟶ O) :
    H ◁ (A ≫ V ◁ f) ≫ (α_ H V I).inv ≫ X ▷ I ≫ g = (H ◁ A ≫ (α_ H V U).inv ≫ X ▷ U) ≫ J ◁ f ≫ g := by
  simp [← whisker_exchange_assoc]

theorem Ket.st_row (n) : K.st n ≫ N.row n = (K.app N).st n := by
  have k {I O : Obj} (A : U ⟶ V ⊗ U) (f : U ⟶ I) (X : H ⊗ V ⟶ V ⊗ H) (g : H ⊗ I ⟶ O) : H ◁ (A ≫ V ◁ f) ≫ step X g =
      (H ◁ A ≫ (α_ H V U).inv ≫ X ▷ U ≫ (α_ V H U).hom) ≫ V ◁ (H ◁ f ≫ g) := by rw [step, slide]; /-> ⊢ (H ◁ A ≫ (α_ H V U).inv ≫ X ▷ U) ≫ (V ⊗ H) ◁ f ≫ (α_ V H I).hom ≫ V ◁ g = … -/ simp
  have : H ◁ K.tail n ≫ rowT N.A N.r n = (K.app N).tail n := by
    induction n with
    --> ⊢ H ◁ K.tail 0 ≫ rowT N.A N.r 0 = (K.app N).tail 0
    | zero => rfl
    --> ih : H ◁ K.tail n ≫ rowT N.A N.r n = (K.app N).tail n
    --> ⊢ H ◁ K.tail (n + 1) ≫ rowT N.A N.r (n + 1) = (K.app N).tail (n + 1)
    | succ n ih => exact (k ..).trans congr((K.app N).A ≫ V ◁ $ih)
  rw [st, Net.row, Category.assoc, close_nat, this, ← Category.assoc]; /-> ⊢ (K.l ≫ close N.l (𝟙 (H ⊗ U))) ≫ (K.app N).tail n = (K.app N).st n -/ rfl

theorem Ket.st_st (n) : (K.st n ≫ B.st n).c = total (K.lat B) (B.ten K.toEnds).l (B.ten K.toEnds).r n := by
  have : U' ◁ K.tail n ≫ B.tail n = iter (K.lat B) n ≫ (B.ten K.toEnds).r := by
    induction n with
    --> ⊢ U' ◁ K.tail 0 ≫ B.tail 0 = iter (K.lat B) 0 ≫ (B.ten K.toEnds).r
    | zero => exact (Category.id_comp _).symm
    --> ih : U' ◁ K.tail n ≫ B.tail n = iter (K.lat B) n ≫ (B.ten K.toEnds).r
    --> ⊢ U' ◁ K.tail (n + 1) ≫ B.tail (n + 1) = iter (K.lat B) (n + 1) ≫ (B.ten K.toEnds).r
    | succ n ih => exact (slide ..).trans (congr(K.lat B ≫ $ih).trans (Category.assoc ..).symm)
  rw [st, Bra.st, Category.assoc, close_nat, this, ← Category.assoc]; /-> ⊢ ((K.l ≫ close B.l (𝟙 (U' ⊗ U))) ≫ iter (K.lat B) n ≫ (B.ten K.toEnds).r).c = … -/ rfl

def Ket.mpo : Mpo U.ι Unit V.ι := ⟨fun i j => of fun _ a => K.A.m i (a, j), K.l.m (), (K.r.m · ())⟩
def Bra.mpo : Mpo U'.ι V.ι Unit := ⟨fun i j => of fun a _ => B.A.m (i, a) j, B.l.m (), (B.r.m · ())⟩
def Net.mpo : Mpo H.ι V.ι V.ι := ⟨fun i j => of fun a b => N.A.m (i, a) (b, j), N.l.m (), (N.r.m · ())⟩

theorem Mpo.tail_apply {H ι κ} [Fintype H] (M : Mpo H ι κ) (s t n h a b) : M.tail s t (n + 1) h a b =
    ∑ k, M.O h k (s.e n a).1 (t.e n b).1 * M.tail s t n k (s.e n a).2 (t.e n b).2 := by
  simp only [tail, Matrix.sum_apply, kr_apply]

theorem Ket.st_m (n) : (K.st n).m = K.mpo.row .unit V.tower n := by
  have k {I : Obj} (f : U ⟶ I) (i a b) : (K.A ≫ Hom.ten (𝟙 V) f).m i (a, b) = ∑ j, K.A.m i (a, j) * f.m j b := by
    simp [mul_apply, Fintype.sum_prod_type, one_apply]
  have e (i a) : (K.tail n).m i a = K.mpo.tail .unit V.tower n i () a := by
    induction n generalizing i with
    --> a : (V.pow 0).ι  ⊢ (K.tail 0).m i a = K.mpo.tail Tower.unit V.tower 0 i () a
    | zero => exact (mul_one _).symm
    --> ih : ∀ (i : U.ι) (a : (V.pow n).ι), (K.tail n).m i a = K.mpo.tail Tower.unit V.tower n i () a
    --> a : (V.pow (n + 1)).ι  ⊢ (K.tail (n + 1)).m i a = K.mpo.tail Tower.unit V.tower (n + 1) i () a
    | succ n ih => exact (k _ i a.1 a.2).trans (by simp only [ih, Mpo.tail_apply _ .unit V.tower]; /-> ⊢ ∑ x, K.A.m i (a.1, x) * K.mpo.tail Tower.unit V.tower n x () a.2 = ∑ x, K.mpo.O i x ((Equiv.punitProd Unit).symm ()).1 ((Equiv.refl (V.pow (n + 1)).ι) a).1 * K.mpo.tail Tower.unit V.tower n x ((Equiv.punitProd Unit).symm ()).2 ((Equiv.refl (V.pow (n + 1)).ι) a).2 -/ rfl)
  ext
  --> i✝ : Obj.unit.ι;  j✝ : (V.pow n).ι  ⊢ (K.st n).m i✝ j✝ = K.mpo.row Tower.unit V.tower n i✝ j✝
  simp only [st, comp_m, mul_apply, e, Mpo.row, Matrix.sum_apply]; /-> ⊢ ∑ x, K.l.m i✝ x * K.mpo.tail Tower.unit V.tower n x () j✝ = ∑ c, (K.mpo.l c • K.mpo.tail Tower.unit V.tower n c) i✝ j✝ -/ rfl

theorem Bra.st_m (n) : (B.st n).m = B.mpo.row V.tower .unit n := by
  have k {I : Obj} (f : U'.ten I ⟶ .unit) (i a b) :
      ((Ren.assoc U' V I).symm.hom ≫ Hom.ten B.A (𝟙 I) ≫ f).m (i, a, b) () = ∑ j, B.A.m (i, a) j * f.m (j, b) () := by
    simp
    --> ⊢ (kroneckerMap (fun x1 x2 => x1 * x2) B.A.m 1 * f.m) ((i, a), b) () = ∑ j, B.A.m (i, a) j * f.m (j, b) ()
    simp [mul_apply, Fintype.sum_prod_type, one_apply]
  have e (i a) : (B.tail n).m (i, a) () = B.mpo.tail V.tower .unit n i a () := by
    induction n generalizing i with
    --> a : (V.pow 0).ι  ⊢ (B.tail 0).m (i, a) () = B.mpo.tail V.tower Tower.unit 0 i a ()
    | zero => exact (pm_mul (Ren.right U').e B.r.m ..).trans (mul_one _).symm
    --> ih : ∀ (i : U'.ι) (a : (V.pow n).ι), (B.tail n).m (i, a) () = B.mpo.tail V.tower Tower.unit n i a ()
    --> a : (V.pow (n + 1)).ι  ⊢ (B.tail (n + 1)).m (i, a) () = B.mpo.tail V.tower Tower.unit (n + 1) i a ()
    | succ n ih => exact (k _ i a.1 a.2).trans (by simp only [← ih, Mpo.tail_apply _ V.tower .unit]; /-> ⊢ ∑ j, B.A.m (i, a.1) j * (B.tail n).m (j, a.2) () = ∑ x, B.mpo.O i x ((Equiv.refl (V.pow (n + 1)).ι) a).1 ((Equiv.punitProd Unit).symm ()).1 * (B.tail n).m (x, ((Equiv.refl (V.pow (n + 1)).ι) a).2) () -/ rfl)
  ext
  --> i✝ : (V.pow n).ι;  j✝ : Obj.unit.ι  ⊢ (B.st n).m i✝ j✝ = B.mpo.row V.tower Tower.unit n i✝ j✝
  refine (close_m ..).trans ?_
  --> ⊢ ∑ h, B.l.m () h * (B.tail n).m (h, i✝) j✝ = B.mpo.row V.tower Tower.unit n i✝ j✝
  simp only [Mpo.row, Matrix.sum_apply, Matrix.smul_apply, ← e]; /-> ⊢ ∑ h, B.l.m () h * (B.tail n).m (h, i✝) j✝ = ∑ x, B.mpo.l x • (B.tail n).m (x, i✝) () -/ rfl

theorem Net.row_m (n) : (N.row n).m = N.mpo.row V.tower V.tower n := by
  have e (i a b) : (rowT N.A N.r n).m (i, a) b = N.mpo.tail V.tower V.tower n i a b := by
    induction n generalizing i with
    --> a b : (V.pow 0).ι  ⊢ (rowT N.A N.r 0).m (i, a) b = N.mpo.tail V.tower V.tower 0 i a b
    | zero => exact (rowT_zero ..).trans (mul_one _).symm
    --> ih : ∀ (i : H.ι) (a b : (V.pow n).ι), (rowT N.A N.r n).m (i, a) b = N.mpo.tail V.tower V.tower n i a b
    --> a b : (V.pow (n + 1)).ι
    --> ⊢ (rowT N.A N.r (n + 1)).m (i, a) b = N.mpo.tail V.tower V.tower (n + 1) i a b
    | succ n ih => exact (step_m _ _ i a.1 a.2 b.1 b.2).trans (by simp only [← ih, Mpo.tail_apply _ V.tower V.tower]; /-> ⊢ ∑ h, N.A.m (i, a.1) (b.1, h) * (rowT N.A N.r n).m (h, a.2) b.2 = ∑ x, N.mpo.O i x ((Equiv.refl (V.pow (n + 1)).ι) a).1 ((Equiv.refl (V.pow (n + 1)).ι) b).1 * (rowT N.A N.r n).m (x, ((Equiv.refl (V.pow (n + 1)).ι) a).2) ((Equiv.refl (V.pow (n + 1)).ι) b).2 -/ rfl)
  ext
  --> i✝ j✝ : (V.pow n).ι  ⊢ (N.row n).m i✝ j✝ = N.mpo.row V.tower V.tower n i✝ j✝
  refine (close_m ..).trans ?_
  --> ⊢ ∑ h, N.l.m () h * (rowT N.A N.r n).m (h, i✝) j✝ = N.mpo.row V.tower V.tower n i✝ j✝
  simp only [Mpo.row, Matrix.sum_apply, Matrix.smul_apply, ← e]; /-> ⊢ ∑ h, N.l.m () h * (rowT N.A N.r n).m (h, i✝) j✝ = ∑ x, N.mpo.l x • (rowT N.A N.r n).m (x, i✝) j✝ -/ rfl

/-- The form `η` makes the row symmetric, and `B` the reflection of `K`. -/
structure Mirror (η : Mat V.ι V.ι) : Prop where
  inv : ∃ ζ : Mat V.ι V.ι, η * ζ = 1
  F : V.F * η = η * V.F
  d : V.d true * η = η * (V.d false)ᵀ
  net : ∃ G, (N.mpo.map (· * η)).Sim (N.mpo.map (η * ·ᵀ)) G
  bra : ∃ G, B.mpo.Sim (K.mpo.map (η * ·ᵀ)) G

/-- The residual, two sites at a time, in the basis `g`. -/
def Ket.resid (K' : Ket U' V) (g : Mat (V.ι × V.ι) (V.ι × V.ι)) := (K.mpo.sub K'.mpo).two.map (· * g)

def Net.id (V) : Net .unit V := ⟨⟨𝟙 _, 𝟙 _⟩, (λ_ V).hom ≫ (ρ_ V).inv⟩

theorem Ket.app_id (n) : (K.app (.id V)).st n = K.st n := by
  have k (I : Obj) : step ((λ_ V).hom ≫ (ρ_ V).inv) (λ_ I).hom = (λ_ (V ⊗ I)).hom := by simp [step]
  have : rowT (Net.id V).A (𝟙 _) n = (λ_ _).hom := by
    induction n with
    --> ⊢ rowT (Net.id V).A (𝟙 Obj.unit) 0 = (λ_ (V.pow 0)).hom
    | zero => exact Category.comp_id _
    --> ih : rowT (Net.id V).A (𝟙 Obj.unit) n = (λ_ (V.pow n)).hom
    --> ⊢ rowT (Net.id V).A (𝟙 Obj.unit) (n + 1) = (λ_ (V.pow (n + 1))).hom
    | succ n ih => exact (congrArg (step _) ih).trans (k _)
  --> this : rowT (Net.id V).A (𝟙 Obj.unit) n = (λ_ (V.pow n)).hom
  have e (I : Obj) : close (𝟙 _) (λ_ I).hom = 𝟙 I := by simp [close]
  --> e : ∀ (I : Obj), close (𝟙 (𝟙_ Obj)) (λ_ I).hom = 𝟙 I
  rw [← st_row, show (Net.id V).row n = _ from (congrArg (close _) this).trans (e _), Category.comp_id]

variable {K B N} {g h : Mat (V.ι × V.ι) (V.ι × V.ι)} {D : V.ι × V.ι → ℝ}

theorem Obj.Frame.pow (f : (V.ten V).Frame g h D) (n) :
    (V.pow (2 * n)).Frame (V.tower.two.kp V.tower.two g n) (V.tower.two.kp V.tower.two h n) (V.tower.two.sum D n) := by
  have F : (V.ten V).F * g = g * (V.ten V).F := by simpa [Obj.F] using (f.q.twist (z := -1) (by simp)).symm
  have k (A : Mat _ (V.ι × V.ι)) : g * (h * A) = A := by rw [← mul_assoc, f.inv, one_mul]
  have i : V.tower.two.kp V.tower.two g n * V.tower.two.kp V.tower.two h n = 1 := by rw [Tower.kp_mul, f.inv, Tower.kp_one]
  have a (s) : h * (V.ten V).d s * g * (V.ten V).F = -((V.ten V).F * (h * (V.ten V).d s * g)) := by
    rw [show (V.ten V).F = h * ((V.ten V).F * g) by rw [F, ← mul_assoc, mul_eq_one_comm.1 f.inv, one_mul]]
    --> ⊢ h * (V.ten V).d s * g * (h * ((V.ten V).F * g)) = -(h * ((V.ten V).F * g) * (h * (V.ten V).d s * g))
    simpa only [mul_assoc, k, mul_neg, neg_mul] using congr(h * $((V.ten V).dF s) * g)
  refine ⟨i, by rw [pow_q, Tower.sum_two]; exact Tower.kp_hg _ _ f.q n, ?_⟩
  --> ⊢ Gap (V.tower.two.kp V.tower.two h n * (V.pow (2 * n)).d false * V.tower.two.kp V.tower.two g n) (V.tower.two.kp V.tower.two h n * (V.pow (2 * n)).d true * V.tower.two.kp V.tower.two g n) (V.tower.two.sum D n)
  convert f.gap.der (V.ten V).FF (diagonal_transpose _) (a _) (a _) V.tower.two n using 1 <;>
    rw [pow_d, Tower.der_two, ← ten_F, mul_assoc, V.tower.two.der_kp F (k _).symm, ← mul_assoc, mul_eq_one_comm.1 i, one_mul, mul_assoc]

theorem Mirror.rate {η n c} (m : Mirror K B N η) (e : V.Even) (f : (V.ten V).Frame g h D)
    (d : N.mpo.two.Decays (V.ten V).q h (η ⊗ₖ η * hᵀ) n c) : ∃ e, Rate (N.row (2 * n)) e ∧
    |e - (((K.app N).st (2 * n) ≫ B.st _).c - ((K.app (.id V)).st (2 * n) ≫ B.st _).c)| ≤
      c * ∑ w, ((K.app N).resid (K.app (.id V)) g).row Tower.unit.two V.tower.two n () w ^ 2 / V.tower.two.sum D n w := by
  obtain ⟨⟨ζ, i⟩, F, b, ⟨_, s⟩, _, t⟩ := m
  --> F : V.F * η = η * V.F;  b : V.d true * η = η * (V.d false)ᵀ;  ζ : Mat V.ι V.ι;  i : η * ζ = 1
  --> w✝¹ : Mat H.ι H.ι;  s : (N.mpo.map fun x => x * η).Sim (N.mpo.map fun x => η * xᵀ) w✝¹
  --> w✝ : Mat U'.ι U.ι;  t : B.mpo.Sim (K.mpo.map fun x => η * xᵀ) w✝
  refine ((f.pow n).rate (e.pow _) (C := N.row _) (x := K.st _) (y := B.st _) (η := V.tower.kp V.tower η _)
    (ζ := V.tower.kp V.tower ζ _) ?_ ?_ ?_ ?_ d.1 ?_).imp fun e => And.imp_right fun k => ?_
  --> ⊢ V.tower.kp V.tower η (2 * n) * V.tower.kp V.tower ζ (2 * n) = 1
  · rw [V.tower.kp_mul, i, V.tower.kp_one]
  --> ⊢ (V.pow (2 * n)).d true * V.tower.kp V.tower η (2 * n) = V.tower.kp V.tower η (2 * n) * ((V.pow (2 * n)).d false)ᵀ
  · rw [Obj.pow_d, Obj.pow_d, V.tower.der_kp F b, V.tower.der_transpose, Obj.F, diagonal_transpose]
  --> ⊢ (N.row (2 * n)).m * V.tower.kp V.tower η (2 * n) = V.tower.kp V.tower η (2 * n) * (N.row (2 * n)).mᵀ
  · rw [N.row_m, Mpo.row_kp, Mpo.row_transpose, Mpo.kp_row, s.row]; /-> ⊢ (N.mpo.map fun x => η * xᵀ).row V.tower V.tower (2 * n) = ((N.mpo.map fun x => xᵀ).map fun x => η * x).row V.tower V.tower (2 * n) -/ rfl
  --> ⊢ Hom.bra (B.st (2 * n)) = V.tower.kp V.tower η (2 * n) *ᵥ Hom.ket (K.st (2 * n))
  · rw [bra_eq, ket_eq, B.st_m, K.st_m, t.row, ← vecMul_transpose, ← mul_apply_eq_vecMul, V.tower.kp_transpose,
      K.mpo.row_kp .unit, Mpo.row_transpose _ V.tower .unit]
    --> ⊢ ((K.mpo.map fun x => η * xᵀ).map fun x => xᵀ).row Tower.unit V.tower (2 * n) () = (K.mpo.map fun x => x * ηᵀ).row Tower.unit V.tower (2 * n) ()
    simp [Mpo.map]
  --> ⊢ ∀ (β : (V.pow (2 * n)).ι → ℝ), Ch (V.pow (2 * n)).q 1 (β ᵥ* V.tower.two.kp V.tower.two h n) → ∀ (n_1 : ℕ), ∑ i ∈ range n_1, nm (β ᵥ* V.tower.two.kp V.tower.two h n ᵥ* (N.row (2 * n)).m ^ i ᵥ* (V.tower.kp V.tower η (2 * n) * (V.tower.two.kp V.tower.two h n)ᵀ)) ≤ nm β * c
  · have := (N.row (2 * n)).hq
    --> this : Hg (V.pow (2 * n)).q (V.pow (2 * n)).q 0 (N.row (2 * n)).m
    simp only [N.row_m, Obj.pow_q, V.tower.sum_two, Mpo.row_two _ V.tower V.tower] at this ⊢
    --> this : Hg (V.tower.two.sum (fun i => V.q i.1 + V.q i.2) n) (V.tower.two.sum (fun i => V.q i.1 + V.q i.2) n) 0 (N.mpo.two.row V.tower.two V.tower.two n)
    --> ⊢ ∀ (β : (V.pow (2 * n)).ι → ℝ), Ch (V.tower.two.sum (fun i => V.q i.1 + V.q i.2) n) 1 … → ∀ (n_1 : ℕ), ∑ x ∈ range n_1, nm (β ᵥ* V.tower.two.kp V.tower.two h n ᵥ* N.mpo.two.row V.tower.two V.tower.two n ^ x ᵥ* …) ≤ nm β * c
    rw [V.tower.kp_two, V.tower.two.kp_transpose, V.tower.two.kp_mul]
    --> ⊢ ∀ (β : (V.pow (2 * n)).ι → ℝ), … → ∀ (n_1 : ℕ), ∑ x ∈ range n_1, nm (… ᵥ* V.tower.two.kp V.tower.two (kroneckerMap (fun x1 x2 => x1 * x2) η η * hᵀ) n) ≤ nm β * c
    exact d.2 _ V.tower.two this
  --> e : ℝ
  --> k : |e - inc (N.row (2 * n)) (K.st (2 * n)) (B.st (2 * n)) 0| ≤ c * ∑ i, ((Hom.ket (K.st (2 * n) ≫ N.row (2 * n)) - Hom.ket (K.st (2 * n))) ᵥ* V.tower.two.kp V.tower.two g n) i ^ 2 / V.tower.two.sum D n i
  --> ⊢ |e - (((K.app N).st (2 * n) ≫ B.st (2 * n)).c - ((K.app (Net.id V)).st (2 * n) ≫ B.st (2 * n)).c)| ≤ c * ∑ w, ((K.app N).resid (K.app (Net.id V)) g).row Tower.unit.two V.tower.two n () w ^ 2 / V.tower.two.sum D n w
  · rw [Ket.resid, ← Mpo.row_kp _ _ V.tower.two, ← Mpo.row_two, Mpo.row_sub, ← Ket.st_m, ← Ket.st_m, K.app_id, ← K.st_row]
    --> ⊢ |e - (((K.st (2 * n) ≫ N.row (2 * n)) ≫ B.st (2 * n)).c - (K.st (2 * n) ≫ B.st (2 * n)).c)| ≤ c * ∑ w, (((K.st (2 * n) ≫ N.row (2 * n)).m - (K.st (2 * n)).m) * V.tower.two.kp V.tower.two g n) () w ^ 2 / V.tower.two.sum D n w
    simpa only [inc, total, iter, Category.assoc, Category.id_comp, ket_eq] using! k

end
end R

end

section -- R.Objects



/-! Objects and morphisms from the data. -/
namespace R
open Matrix Kronecker Finset CategoryTheory
noncomputable section
set_option synthInstance.maxSize 10000
variable {ι κ μ ν β : Type} [Fintype ι] [Fintype κ] [Fintype μ] [Fintype ν] [Fintype β] [DecidableEq ι] [DecidableEq κ] [DecidableEq μ] [DecidableEq ν] [DecidableEq β]

def charge (q : ι → ℤ) : Mat ι ι := diagonal (q ·)
def twist (q : ι → ℤ) (z : ℝ) : Mat ι ι := diagonal (z ^ q ·)

theorem Hg.of_eq {A : Mat ι κ} {p q} {e : ℤ} (h : A * charge q - charge p * A = e • A) : Hg p q e A := fun i j n => by
  --> ⊢ q j = p i + e
  have := congrFun₂ h i j
  --> this : (A * charge q - charge p * A) i j = (e • A) i j
  simp only [charge, Matrix.sub_apply, mul_diagonal, diagonal_mul, Matrix.smul_apply, zsmul_eq_mul] at this
  --> this : A i j * ↑(q j) - ↑(p i) * A i j = ↑e * A i j
  rify
  --> ⊢ ↑(q j) = ↑(p i) + ↑e
  exact mul_left_cancel₀ n (by linarith)

theorem Ends.ten_ket {X Y} (a : Ends X) (b : Ends Y) : (a.ten b).l.ket = vk a.l.ket b.l.ket := by simp only [ket_eq]; /-> ⊢ (a.ten b).l.m () = vk (a.l.m ()) (b.l.m ()) -/ exact funext (a.ten_l b _)
theorem Ends.ten_bra {X Y} (a : Ends X) (b : Ends Y) : (a.ten b).r.bra = vk a.r.bra b.r.bra := by simp only [bra_eq]; /-> ⊢ (a.ten b).r.mᵀ () = vk (a.r.mᵀ ()) (b.r.mᵀ ()) -/ exact funext (a.ten_r b · _)

def Mpo.mat (M : Mpo β ι κ) : Mat (β × ι) (κ × β) := of fun p q => M.O p.1 q.2 p.2 q.1

variable [Cfg] [Idx ι] [Idx κ] [Idx μ] [Idx ν] [Idx β] {E : Env} {X Y U U' V : Obj} [Idx X.ι] [Idx Y.ι] [Idx U.ι] [Idx U'.ι] [Idx V.ι]

class Stored (X : Obj) [Idx X.ι] where
  Q : Den [] (charge X.q)
  F : Den [] X.F
  d : Den [] (X.d false) := by infer_instance
  b : Den [] (X.d true) := by infer_instance
  dT : Den [] (X.d false)ᵀ := by infer_instance
  bT : Den [] (X.d true)ᵀ := by infer_instance
  v : Vect [] X.v := by infer_instance
  w : Vect [] X.w := by infer_instance

open Stored in attribute [instance_reducible, instance] Q F d b dT bT v w

instance [Stored X] : Den [] X.Fᵀ := .via X.F (diagonal_transpose _).symm
instance [Stored X] : Den [] X.S := .via (X.d true * X.d false)
instance : Stored .unit := { Q := .via 0 (by simp [charge]), F := .via 1 (by simp [Obj.F]) }
instance [Stored X] [Stored Y] : Den [] (X.ten Y).F := .via _ (X.ten_F Y).symm

instance [Stored X] [Stored Y] : Stored (X.ten Y) where
  Q := .via (charge X.q ⊗ₖ (1 : Mat Y.ι Y.ι) + (1 : Mat X.ι X.ι) ⊗ₖ charge Y.q :) (by simp only [charge, ← diagonal_one, diagonal_kronecker_diagonal]; simp)
  F := inferInstance

variable (X Y) in
def neutral [Stored X] [Stored Y] (A : Mat X.ι Y.ι) [Den [] A] : Given (Hg X.q Y.q 0 A) := given .of_eq (by rw [zero_smul, sub_eq_zero]; /-> ⊢ A * charge Y.q = charge X.q * A -/ exact fact)

structure Space where
  X : Obj
  [idx : Idx X.ι]
  stored : Stored X

attribute [instance] Space.idx Space.stored

def space (x : Raw) : Given Space := given by
  --> ⊢ Space
  let ι := Dim x
  let h : Mat ι ι := diagonal (datums (num x⟪half⟫) 4)
  let r : Mat ι ι := diagonal (datums (num x⟪odd⟫) 0)
  let d : Mat ι ι := mat x⟪d⟫
  let b : Mat ι ι := mat x⟪b⟫
  let v : ι → ℝ := vect x⟪v⟫
  let w : ι → ℝ := covect x⟪w⟫
  let q (i : ι) : ℤ := 2 * (datum (num x⟪half⟫) i - 4) + datum (num x⟪odd⟫) i
  have Q : h + h + r = charge q := by simp [h, r, q, charge, datums, two_mul, ι]
  let _ : Den [] (charge q) := .via _ Q
  have c {v : ι → ℝ} (h : v ᵥ* charge q = 0) (i) (n : v i ≠ 0) : q i = 0 := by simpa [charge, vecMul_diagonal, n] using congrFun h i
  let _ : Vect [] v := { col := .via (mat x⟪v⟫)ᵀ }
  let _ : Vect [] w := { row := .via (mat x⟪w⟫)ᵀ }
  have e : d * charge q - charge q * d = -d ∧ b * charge q - charge q * b = b ∧ d * d = 0 ∧ b * b = 0 ∧ b * d = -(d * b) ∧
    v ᵥ* d = 0 ∧ v ᵥ* b = 0 ∧ d *ᵥ w = 0 ∧ b *ᵥ w = 0 := fact
  refine ⟨⟨ι, q, (cond · b d), v, w, by rintro (_ | _) <;> exact .of_eq (by simp [dir, e]), by simp [e], by simp [e], by simp [e], fact, c fact, c fact⟩,
    .via _ Q, .via (1 - r - r) ?_, .via d, .via b, .via dᵀ, .via bᵀ, .via v, .via w⟩
  --> ⊢ 1 - r - r = { ι := ι, fin := Fin.fintype (num x), dec := instDecidableEqFin (num x), q := q, d := fun x => bif x then b else d, v := v, w := w, deg := ⋯, anti := ⋯, vd := ⋯, dw := ⋯, vw := ⋯, vq := ⋯, wq := ⋯ }.F
  have : r * r = r := fact
  simp only [r, Obj.F, ← diagonal_one, diagonal_sub, diagonal_mul_diagonal, diagonal_eq_diagonal_iff] at this ⊢
  --> this : ∀ (i : ι), datums (num x⟪odd⟫) 0 i * datums (num x⟪odd⟫) 0 i = datums (num x⟪odd⟫) 0 i
  --> ⊢ ∀ (i : ι), 1 - datums (num x⟪odd⟫) 0 i - datums (num x⟪odd⟫) 0 i = (-1) ^ q i
  intro i
  --> i : ι
  obtain k | k := IsIdempotentElem.iff_eq_zero_or_one.1 (this i) <;> simp [datums, ι] at k <;> simp [datums, ι, q, k, zpow_add₀, _root_.zpow_mul]

structure Morph (X Y : Obj) [Idx X.ι] [Idx Y.ι] where
  f : X ⟶ Y
  φ : X.ι → ℝ
  cost : Cost f φ
  den : Den [] f.m := by infer_instance
  col : Den [] (colM φ) := by infer_instance

attribute [instance] Morph.den Morph.col

instance (f : Morph U (X.ten Y)) : Den [] f.f.m := f.den
instance (f : Morph (X.ten Y) U) : Den [] f.f.m := f.den
instance (f : Morph (X.ten Y) (U.ten V)) : Den [] f.f.m := f.den

def morph [Stored X] [Stored Y] (x : Raw) : Given (Morph X Y) := given
  { f := ⟨mat x, X.v ⬝ᵥ covect x⟪cost⟫, fact, (neutral ..).get, ⟨vect x⟪pot⟫, fact⟩, covect x⟪cost⟫, fact⟩, φ := covect x⟪cost⟫, cost := ⟨fact, rfl⟩ }

structure Parts (X : Obj) [Idx X.ι] where
  a : Split X
  (P : Den [] a.P) (PT : Den [] a.Pᵀ) (K : Den [] a.K) (KT : Den [] a.Kᵀ)

attribute [instance] Parts.P Parts.PT Parts.K Parts.KT

instance (a : Parts X) (s) [Den [] (X.d s)] : Den [] (a.a.k s) := .via (a.a.K * X.d s - X.d s * a.a.K)
instance (a : Parts X) (s) [Den [] (X.d s)ᵀ] : Den [] (a.a.k s)ᵀ := .via (a.a.K * X.d s - X.d s * a.a.K)ᵀ

variable (X) in
def parts [Stored X] (x : Raw) : Given (Parts X) := given
  ⟨⟨mat x⟪K⟫, mat x⟪P⟫, (neutral ..).get, fact, fact, fact⟩, inferInstance, inferInstance, inferInstance, inferInstance⟩

structure Walls (U : Obj) [Idx U.ι] extends Ends U where (left : Vect [] l.ket) (right : Vect [] r.bra)

attribute [instance] Walls.left Walls.right

def walls [Stored U] (x : Raw) : Given (Walls U) := given
  let l : Morph .unit U := (morph x⟪l⟫).get
  let r : Morph U .unit := (morph x⟪r⟫).get
  letI := l.den; letI := r.den
  ⟨⟨l.f, r.f⟩, ⟨.via l.f.m (by rw [ket_eq]; rfl), .via l.f.mᵀ (by rw [ket_eq]; rfl)⟩, .via r.f.mᵀ (by rw [bra_eq]; rfl), .via r.f.m (by rw [bra_eq]; /-> ⊢ r.f.m = colM ({ l := l.f, r := r.f }.r.mᵀ ()) -/ rfl)⟩

def Walls.ten (a : Walls X) (b : Walls Y) : Walls (X.ten Y) := ⟨a.1.ten b.1, .via _ (a.ten_ket b.1).symm, .via _ (a.ten_bra b.1).symm⟩

/-- A tensor with the bond `U`, and its ends. -/
structure Link (U X Y : Obj) [Idx U.ι] [Idx X.ι] [Idx Y.ι] extends Walls U where A : Morph X Y

variable (U X Y) in
def link [Stored U] [Stored X] [Stored Y] (x : Raw) : Given (Link U X Y) := given ⟨(walls x).get, (morph x).get⟩

abbrev Link.ket (K : Link U U (V.ten U)) : Ket U V := ⟨K.toEnds, K.A.f⟩
abbrev Link.bra (B : Link U (U.ten V) U) : Bra U V := ⟨B.toEnds, B.A.f⟩
abbrev Link.net (N : Link U (U.ten V) (V.ten U)) : Net U V := ⟨N.toEnds, N.A.f⟩

variable (V) in
def Link.id : Link .unit (.ten .unit V) (V.ten .unit) where
  toEnds := (Net.id V).toEnds
  A := ⟨(Ren.left V).hom ≫ (Ren.right V).symm.hom, _, (Ren.cost _).comp (Ren.cost _),
    .via (pm (.prodComm ..)) (by ext; simp; simp [pm, Prod.ext_iff]), .via (colM 0) (by rw [mulVec_zero, add_zero])⟩
  left := .via (fun _ => 1) (vecMul_one _).symm
  right := .via (fun _ => 1) (one_mulVec _).symm

namespace Mpo

class Stored (M : Mpo β ι κ) where
  mat : Den [] M.mat
  l : Vect [] M.l
  r : Vect [] M.r

attribute [instance_reducible, instance] Stored.mat Stored.l Stored.r

variable {M : Mpo β ι κ} {N : Mpo ν κ μ} [M.Stored] [N.Stored]

instance {a b} [Hot E a] [Hot E b] [Den E M.mat] : Den E (M.slice a b) := .via (colAt (rowAt (swapRows M.mat) a) b)
instance {a b} [Hot E a] [Hot E b] [Den E M.mat] : Den E (M.O a b) := .via (colAt (rowAt (swapCols M.mat) a) b)

attribute [local simp] mat up Matrix.mul_apply Fintype.sum_prod_type Matrix.one_apply Matrix.sum_apply

instance {g : Mat κ μ} [Den [] g] : (M.map (· * g)).Stored := ⟨.via (M.mat * g ⊗ₖ (1 : Mat β β) :) (by ext; simp), .via M.l, .via M.r⟩

instance {g : Mat μ κ} {a b} [Den E ((M.map (· * gᵀ)).slice b a)] : Den E ((M.map (g * ·ᵀ)).slice a b) :=
  .via ((M.map (· * gᵀ)).slice b a :) (by simp [slice, mul_comm])

instance : M.two.Stored := ⟨.cast (up ι M.mat * (1 : Mat κ κ) ⊗ₖ M.mat :) id (Equiv.prodAssoc ..) (by simp), .via M.l, .via M.r⟩

instance : (M.mul N).Stored :=
  ⟨.cast ((1 : Mat ν ν) ⊗ₖ M.mat * up β N.mat :) (Equiv.prodAssoc ..) id (by simp), .via (vk N.l M.l), .via (vk N.r M.r)⟩

instance (K : Link U U (V.ten U)) : K.ket.mpo.Stored := ⟨.cast K.A.f.m Prod.fst id, .via _ (ket_eq K.l), .via _ (bra_eq K.r)⟩
instance (B : Link U (U.ten V) U) : B.bra.mpo.Stored := ⟨.cast B.A.f.m id Prod.snd, .via _ (ket_eq B.l), .via _ (bra_eq B.r)⟩
instance (N : Link U (U.ten V) (V.ten U)) : N.net.mpo.Stored := ⟨.via N.A.f.m, .via _ (ket_eq N.l), .via _ (bra_eq N.r)⟩

def sim (x : Raw) (M : Mpo β ι κ) (N : Mpo ν κ μ) (g : Mat ι μ) [M.Stored] [N.Stored] [Den [] gᵀ] : Given (∃ G, M.Sim (N.map (g * ·ᵀ)) G) := given
  ⟨R.mat x, fun a b => fact [hot a, hot b], (fact : N.l = _), (fact : _ = _ *ᵥ N.r)⟩

end Mpo

def mirror [Stored V] (x : Raw) (K : Link U U (V.ten U)) (B : Link U' (U'.ten V) U') (N : Link V (V.ten V) (V.ten V)) :
    Given (Mirror K.ket B.bra N.net (mat x)) := given
  ⟨⟨mat x⟪inv⟫, fact⟩, fact, fact, (Mpo.sim x⟪net⟫ ..).get, (Mpo.sim x⟪bra⟫ ..).get⟩

end
end R

end

section -- R.Avg


/-! Averages over independent fair bits on a finite set of sites. -/
namespace R
open Finset Function

variable {S S' : Type} [DecidableEq S] [DecidableEq S']

/-- The average of `φ` over the functions supported in `Λ`. -/
noncomputable def av (Λ : Finset S) (φ : (S → Bool) → ℝ) : ℝ :=
  (∑ B ∈ Λ.powerset, φ fun p => p ∈ B) / 2 ^ Λ.card

@[simp] theorem av_empty (φ : (S → Bool) → ℝ) : av ∅ φ = φ fun _ => false := by simp [av]

theorem av_insert {Λ : Finset S} {p : S} (hp : p ∉ Λ) (φ : (S → Bool) → ℝ) :
    av (insert p Λ) φ = (av Λ (fun h => φ (update h p false)) + av Λ fun h => φ (update h p true)) / 2 := by
  unfold av
  --> ⊢ (∑ B ∈ (insert p Λ).powerset, φ fun p => decide (p ∈ B)) / 2 ^ #(insert p Λ) = ((∑ B ∈ Λ.powerset, (fun h => φ (update h p false)) fun p => decide (p ∈ B)) / 2 ^ #Λ + (∑ B ∈ Λ.powerset, (fun h => φ (update h p true)) fun p => decide (p ∈ B)) / 2 ^ #Λ) / 2
  rw [sum_powerset_insert hp, card_insert_of_notMem hp, ← add_div, div_div, pow_succ]
  --> ⊢ ((∑ t ∈ Λ.powerset, φ fun p => decide (p ∈ t)) + ∑ t ∈ Λ.powerset, φ fun p_1 => decide (p_1 ∈ insert p t)) / (2 ^ #Λ * 2) = (… + ∑ B ∈ Λ.powerset, …) / (2 ^ #Λ * 2)
  congr 2 <;> refine sum_congr rfl fun B hB => congrArg φ (funext fun q => ?_) <;> grind

@[simp] theorem av_const (Λ : Finset S) (c : ℝ) : av Λ (fun _ => c) = c := by simp [av]

theorem av_add (Λ : Finset S) (φ ψ : (S → Bool) → ℝ) : av Λ (fun h => φ h + ψ h) = av Λ φ + av Λ ψ := by
  simp [av, sum_add_distrib, add_div]

theorem av_mul (Λ : Finset S) (c : ℝ) (φ : (S → Bool) → ℝ) : av Λ (fun h => c * φ h) = c * av Λ φ := by
  simp [av, ← mul_sum, mul_div_assoc]

theorem av_sum {ι : Type} (s : Finset ι) (Λ : Finset S) (φ : ι → (S → Bool) → ℝ) :
    av Λ (fun h => ∑ i ∈ s, φ i h) = ∑ i ∈ s, av Λ (φ i) := by
  simp only [av, ← sum_div]
  --> ⊢ (∑ x ∈ Λ.powerset, ∑ i ∈ s, φ i fun p => decide (p ∈ x)) / 2 ^ #Λ = (∑ i ∈ s, ∑ B ∈ Λ.powerset, φ i fun p => decide (p ∈ B)) / 2 ^ #Λ
  rw [sum_comm]

theorem av_mono (Λ : Finset S) {φ ψ : (S → Bool) → ℝ} (h : ∀ x, φ x ≤ ψ x) : av Λ φ ≤ av Λ ψ := by
  unfold av
  --> ⊢ (∑ B ∈ Λ.powerset, φ fun p => decide (p ∈ B)) / 2 ^ #Λ ≤ (∑ B ∈ Λ.powerset, ψ fun p => decide (p ∈ B)) / 2 ^ #Λ
  gcongr
  --> B : Finset S;  a✝ : B ∈ Λ.powerset  ⊢ (φ fun p => decide (p ∈ B)) ≤ ψ fun p => decide (p ∈ B)
  apply h

theorem av_indep {Λ : Finset S} {p : S} (hp : p ∈ Λ) (f : Bool → ℝ) {φ : (S → Bool) → ℝ}
    (hφ : ∀ h b, φ (update h p b) = φ h) :
    av Λ (fun h => f (h p) * φ h) = (f false + f true) / 2 * av Λ φ := by
  rw [← insert_erase hp]
  --> ⊢ (av (insert p (Λ.erase p)) fun h => f (h p) * φ h) = (f false + f true) / 2 * av (insert p (Λ.erase p)) φ
  simp only [av_insert (notMem_erase p Λ), hφ, update_self, av_mul]
  --> ⊢ (f false * av (Λ.erase p) φ + f true * av (Λ.erase p) φ) / 2 = (f false + f true) / 2 * (((av (Λ.erase p) fun h => φ h) + av (Λ.erase p) fun h => φ h) / 2)
  ring

theorem av_one {Λ : Finset S} {p : S} (hp : p ∈ Λ) (f : Bool → ℝ) :
    av Λ (fun h => f (h p)) = (f false + f true) / 2 := by
  simpa using av_indep hp f (φ := fun _ => 1) (by simp)

theorem av_filter {f : S → S'} (hf : Injective f) (Λ : Finset S) (Λ' : Finset S') (φ : (S → Bool) → ℝ) :
    av Λ' (fun h => φ fun p => p ∈ Λ && h (f p)) = av (Λ.filter (f · ∈ Λ')) φ := by
  induction Λ' using Finset.induction generalizing φ with
  --> ⊢ (av ∅ fun h => φ fun p => decide (p ∈ Λ) && h (f p)) = av ({x ∈ Λ | f x ∈ ∅}) φ
  | empty => simp
  | insert q Λ' hq ih =>
    --> q : S';  hq : q ∉ Λ'
    --> ih : ∀ (φ : (S → Bool) → ℝ), (av Λ' fun h => φ fun p => decide (p ∈ Λ) && h (f p)) = av ({x ∈ Λ | f x ∈ Λ'}) φ
    --> ⊢ (av (insert q Λ') fun h => φ fun p => decide (p ∈ Λ) && h (f p)) = av ({x ∈ Λ | f x ∈ insert q Λ'}) φ
    rw [av_insert hq]
    --> ⊢ ((av Λ' fun h => φ fun p => decide (p ∈ Λ) && update h q false (f p)) + av Λ' fun h => φ fun p => decide (p ∈ Λ) && update h q true (f p)) / 2 = av ({x ∈ Λ | f x ∈ insert q Λ'}) φ
    by_cases e : ∃ p ∈ Λ, f p = q
    --> e : ∃ p ∈ Λ, f p = q
    · obtain ⟨p, hp, rfl⟩ := e
      --> p : S;  hp : p ∈ Λ;  hq : f p ∉ Λ'
      --> ⊢ ((av Λ' fun h => φ fun p_1 => decide (p_1 ∈ Λ) && update h (f p) false (f p_1)) + av Λ' fun h => φ fun p_1 => decide (p_1 ∈ Λ) && update h (f p) true (f p_1)) / 2 = av ({x ∈ Λ | f x ∈ insert (f p) Λ'}) φ
      have : Λ.filter (f · ∈ insert (f p) Λ') = insert p (Λ.filter (f · ∈ Λ')) := by grind
      rw [this, av_insert (by simp [hq]), ← ih, ← ih]
      --> ⊢ … = ((av Λ' fun h => φ (update (fun p => decide (p ∈ Λ) && h (f p)) p false)) + av Λ' fun h => φ (update (fun p => decide (p ∈ Λ) && h (f p)) p true)) / 2
      congr 3 <;> ext h <;> congr 1 <;> ext r <;> grind
    --> e : ¬∃ p ∈ Λ, f p = q
    · have : Λ.filter (f · ∈ insert q Λ') = Λ.filter (f · ∈ Λ') := by grind
      have e (h : S' → Bool) (b p) : (p ∈ Λ && update h q b (f p)) = (p ∈ Λ && h (f p)) := by grind
      simp only [this, e, ih]
      --> ⊢ (av ({x ∈ Λ | f x ∈ Λ'}) φ + av ({x ∈ Λ | f x ∈ Λ'}) φ) / 2 = av ({x ∈ Λ | f x ∈ Λ'}) φ
      ring

theorem av_comp {f : S → S'} (hf : Injective f) {Λ : Finset S} {Λ' : Finset S'} (hΛ : ∀ p ∈ Λ, f p ∈ Λ')
    {φ : (S → Bool) → ℝ} (hφ : ∀ h k, (∀ p ∈ Λ, h p = k p) → φ h = φ k) :
    av Λ' (fun h => φ fun p => h (f p)) = av Λ φ := by
  conv_rhs => rw [← filter_true_of_mem hΛ, ← av_filter hf]
  --> ⊢ (av Λ' fun h => φ fun p => h (f p)) = av Λ' fun h => φ fun p => decide (p ∈ Λ) && h (f p)
  congr 1
  --> ⊢ (fun h => φ fun p => h (f p)) = fun h => φ fun p => decide (p ∈ Λ) && h (f p)
  ext h
  --> h : S' → Bool  ⊢ (φ fun p => h (f p)) = φ fun p => decide (p ∈ Λ) && h (f p)
  exact hφ _ _ (by simp +contextual)

theorem av_univ [Fintype S] (φ : (S → Bool) → ℝ) : av univ φ = (∑ h, φ h) / Fintype.card (S → Bool) := by
  unfold av
  --> ⊢ (∑ B ∈ univ.powerset, φ fun p => decide (p ∈ B)) / 2 ^ #univ = (∑ h, φ h) / ↑(Fintype.card (S → Bool))
  congr 1
  --> ⊢ (∑ B ∈ univ.powerset, φ fun p => decide (p ∈ B)) = ∑ h, φ h
  · exact sum_bij' (fun B _ p => p ∈ B) (fun h _ => univ.filter (h ·)) (by simp) (by simp) (by simp) (by simp) (by simp)
  --> ⊢ 2 ^ #univ = ↑(Fintype.card (S → Bool))
  · simp

end R

end

section -- R.Lat


/-! Strips with a wall on the left, and how their energies bracket `value`. -/
namespace R
open Finset Function Filter Topology

def bit (b : Bool) : ℤ := if b then 1 else 0

/-- The price of an up spin. -/
def price (b : Bool) : ℕ := if b then 4 else 16

/-- Prepends an element to a sequence. -/
def pre {α : Type} (a : α) (s : ℕ → α) : ℕ → α
  | 0 => a
  | n + 1 => s n

@[simp] theorem pre_zero {α : Type} (a : α) (s : ℕ → α) : pre a s 0 = a := rfl
@[simp] theorem pre_succ {α : Type} (a : α) (s : ℕ → α) (n : ℕ) : pre a s (n + 1) = s n := rfl

def siteEn (h l d s : Bool) : ℤ := bit s * (5 * bit l + 5 * bit d - price h)

def colEn (H : ℕ) (h l s : ℕ → Bool) : ℤ := ∑ y ∈ range H, siteEn (h y) (l y) (pre false s y) (s y)

/-- Column 0 of `s` is the wall. -/
def en (W H : ℕ) (h : ℕ × ℕ → Bool) (s : ℕ → ℕ → Bool) : ℤ :=
  ∑ x ∈ range W, colEn H (fun y => h (x, y)) (s x) (s (x + 1))

theorem en_le (W H h s) : en W H h s ≤ W * (H * 6) := by
  have : ∀ a b c d, siteEn a b c d ≤ 6 := by decide
  unfold en colEn
  --> ⊢ ∑ x ∈ range W, ∑ y ∈ range H, siteEn ((fun y => h (x, y)) y) (s x y) (pre false (s (x + 1)) y) (s (x + 1) y) ≤ ↑W * (↑H * 6)
  grw [this]
  --> ⊢ ∑ x ∈ range W, ∑ y ∈ range H, 6 ≤ ↑W * (↑H * 6)
  simp

theorem exists_opt (κ : Bool) (W H h) :
    ∃ g, (∃ s, s 0 = (fun _ => κ) ∧ en W H h s = g) ∧ ∀ z, (∃ s, s 0 = (fun _ => κ) ∧ en W H h s = z) → z ≤ g :=
  Int.exists_greatest_of_bdd ⟨_, fun _ ⟨s, _, e⟩ => e ▸ en_le W H h s⟩ ⟨_, fun _ _ => κ, rfl, rfl⟩

noncomputable def opt (κ : Bool) (W H : ℕ) (h : ℕ × ℕ → Bool) : ℤ := (exists_opt κ W H h).choose

theorem opt_eq (κ W H h) : ∃ s, s 0 = (fun _ => κ) ∧ en W H h s = opt κ W H h := (exists_opt κ W H h).choose_spec.1

theorem le_opt (κ W H h s) (hs : s 0 = fun _ => κ) : en W H h s ≤ opt κ W H h :=
  (exists_opt κ W H h).choose_spec.2 _ ⟨s, hs, rfl⟩

theorem opt_le {κ W H h c} (hs : ∀ s, s 0 = (fun _ => κ) → en W H h s ≤ c) : opt κ W H h ≤ c := by
  obtain ⟨s, e, f⟩ := opt_eq κ W H h
  --> s : ℕ → ℕ → Bool;  e : s 0 = fun x => κ;  f : en W H h s = opt κ W H h
  exact f ▸ hs s e

def rect (W H : ℕ) : Finset (ℕ × ℕ) := range W ×ˢ range H

@[simp] theorem mem_rect {W H p} : p ∈ rect W H ↔ p.1 < W ∧ p.2 < H := by simp [rect]

/-- The mean optimum of a `W` by `H` box whose left wall is `κ`. -/
noncomputable def meanOpt (κ : Bool) (W H : ℕ) : ℝ := av (rect W H) fun h => opt κ W H h

theorem opt_congr (κ W H) (h k : ℕ × ℕ → Bool) (e : ∀ p ∈ rect W H, h p = k p) :
    (opt κ W H h : ℝ) = opt κ W H k := by
  have : en W H h = en W H k := funext fun s => sum_congr rfl fun x hx => sum_congr rfl fun y hy => by
    --> s : ℕ → ℕ → Bool;  x : ℕ;  hx : x ∈ range W;  y : ℕ;  hy : y ∈ range H
    --> ⊢ siteEn ((fun y => h (x, y)) y) (s x y) (pre false (s (x + 1)) y) (s (x + 1) y) = siteEn ((fun y => k (x, y)) y) (s x y) (pre false (s (x + 1)) y) (s (x + 1) y)
    simp only [e (x, y) (mem_product.2 ⟨hx, hy⟩)]
  simp only [opt, this]

theorem en_super (W H h a b) : en W H h a + en W H h b ≤ en W H h (a ⊓ b) + en W H h (a ⊔ b) := by
  have : ∀ h a b c d e f, siteEn h a b c + siteEn h d e f ≤
      siteEn h (a ⊓ d) (b ⊓ e) (c ⊓ f) + siteEn h (a ⊔ d) (b ⊔ e) (c ⊔ f) := by decide
  simp only [en, colEn, ← sum_add_distrib]
  --> ⊢ ∑ x ∈ range W, ∑ x_1 ∈ range H, (siteEn (h (x, x_1)) (a x x_1) (pre false (a (x + 1)) x_1) (a (x + 1) x_1) + siteEn (h (x, x_1)) (b x x_1) (pre false (b (x + 1)) x_1) (b (x + 1) x_1)) ≤ ∑ x ∈ range W, ∑ x_1 ∈ range H, (siteEn (h (x, x_1)) ((a ⊓ b) x x_1) (pre false ((a ⊓ b) (x + 1)) x_1) ((a ⊓ b) (x + 1) x_1) + siteEn (h (x, x_1)) ((a ⊔ b) x x_1) (pre false ((a ⊔ b) (x + 1)) x_1) ((a ⊔ b) (x + 1) x_1))
  refine sum_le_sum fun x _ => sum_le_sum fun y _ => (this ..).trans ?_
  --> x : ℕ;  x✝¹ : x ∈ range W;  y : ℕ;  x✝ : y ∈ range H  ⊢ (long)
  cases y <;> rfl

def shiftX (h : ℕ × ℕ → Bool) (p : ℕ × ℕ) : Bool := h (p.1 + 1, p.2)

theorem en_first (W H h s) (κ : Bool) (h0 : s 0 = fun _ => κ) (h1 : s 1 = fun _ => κ) : en (W + 1) H h s =
    en W H (shiftX h) (fun x => s (x + 1)) + colEn H (fun y => h (0, y)) (fun _ => κ) fun _ => κ := by
  rw [en, sum_range_succ', h0, h1]
  --> ⊢ (∑ k ∈ range W, colEn H (fun y => h (k + 1, y)) (s (k + 1)) (s (k + 1 + 1)) + …) = (en W H (shiftX h) fun x => s (x + 1)) + colEn H (fun y => h (0, y)) (fun x => κ) fun x => κ
  rfl

@[simp] theorem colEn_false (H h l) : colEn H h l (fun _ => false) = 0 := by simp [colEn, siteEn, bit]

theorem en_last (W H h s) (e : s (W + 1) = fun _ => false) : en (W + 1) H h s = en W H h s := by
  simp [en, sum_range_succ, e]

theorem opt_eq' (κ W H h) :
    ∃ s, s 0 = (fun _ => κ) ∧ s (W + 1) = (fun _ => false) ∧ en (W + 1) H h s = opt κ W H h := by
  obtain ⟨s, e, f⟩ := opt_eq κ W H h
  --> s : ℕ → ℕ → Bool;  e : s 0 = fun x => κ;  f : en W H h s = opt κ W H h
  refine ⟨update s (W + 1) fun _ => false, by simpa, by simp, ?_⟩
  --> ⊢ en (W + 1) H h (update s (W + 1) fun x => false) = opt κ W H h
  rw [en_last _ _ _ _ (by simp), ← f]
  --> ⊢ en W H h (update s (W + 1) fun x => false) = en W H h s
  exact sum_congr rfl fun x hx => by grind

theorem opt_convex (W H h) : opt false (W + 1) H h + opt false (W + 1) H (shiftX h) ≤
    opt false (W + 2) H h + opt false W H (shiftX h) := by
  obtain ⟨a, a0, a1, ea⟩ := opt_eq' false (W + 1) H h
  --> a : ℕ → ℕ → Bool;  a0 : a 0 = fun x => false;  a1 : a (W + 1 + 1) = fun x => false
  --> ea : en (W + 1 + 1) H h a = opt false (W + 1) H h
  obtain ⟨b, b0, eb⟩ := opt_eq false (W + 1) H (shiftX h)
  --> b : ℕ → ℕ → Bool;  b0 : b 0 = fun x => false
  --> eb : en (W + 1) H (shiftX h) b = opt false (W + 1) H (shiftX h)
  set c := pre (fun _ => false) b
  have h1 := en_super (W + 2) H h a c
  --> h1 : en (W + 2) H h a + en (W + 2) H h c ≤ en (W + 2) H h (a ⊓ c) + en (W + 2) H h (a ⊔ c)
  have h2 := en_first (W + 1) H h c false rfl b0
  --> h2 : en (W + 1 + 1) H h c = (en (W + 1) H (shiftX h) fun x => c (x + 1)) + colEn H (fun y => h (0, y)) (fun x => false) fun x => false
  have h3 := le_opt false (W + 2) H h (a ⊔ c) (by ext; /-> ⊢ (a ⊔ c) 0 x✝ = false -/ simp [c, a0])
  --> h3 : en (W + 2) H h (a ⊔ c) ≤ opt false (W + 2) H h
  have h4 := en_last (W + 1) H h (a ⊓ c) (by ext; /-> ⊢ (a ⊓ c) (W + 1 + 1) x✝ = false -/ simp [a1])
  --> h4 : en (W + 1 + 1) H h (a ⊓ c) = en (W + 1) H h (a ⊓ c)
  have h5 := en_first W H h (a ⊓ c) false (by ext; simp [c]) (by ext; /-> ⊢ (a ⊓ c) 1 x✝ = false -/ simp [c, b0])
  --> h5 : en (W + 1) H h (a ⊓ c) = (en W H (shiftX h) fun x => (a ⊓ c) (x + 1)) + colEn H (fun y => h (0, y)) (fun x => false) fun x => false
  have h6 := le_opt false W H (shiftX h) (fun x => (a ⊓ c) (x + 1)) (by ext; /-> ⊢ (a ⊓ c) (0 + 1) x✝ = false -/ simp [c, b0])
  --> h6 : (en W H (shiftX h) fun x => (a ⊓ c) (x + 1)) ≤ opt false W H (shiftX h)
  change _ = en _ _ _ b + _ at h2
  --> h2 : en (W + 1 + 1) H h c = en (W + 1) H (shiftX h) b + colEn H (fun y => h (0, y)) (fun x => false) fun x => false
  linarith

theorem opt_concave (W H h) : opt true (W + 2) H h + opt true W H (shiftX h) ≤
    opt true (W + 1) H h + opt true (W + 1) H (shiftX h) := by
  obtain ⟨a, a0, ea⟩ := opt_eq true (W + 2) H h
  --> a : ℕ → ℕ → Bool;  a0 : a 0 = fun x => true;  ea : en (W + 2) H h a = opt true (W + 2) H h
  obtain ⟨b, b0, b1, eb⟩ := opt_eq' true W H (shiftX h)
  --> b : ℕ → ℕ → Bool;  b0 : b 0 = fun x => true;  b1 : b (W + 1) = fun x => false
  --> eb : en (W + 1) H (shiftX h) b = opt true W H (shiftX h)
  set c := pre (fun _ => true) b
  have h1 := en_super (W + 2) H h a c
  --> h1 : en (W + 2) H h a + en (W + 2) H h c ≤ en (W + 2) H h (a ⊓ c) + en (W + 2) H h (a ⊔ c)
  have h2 := en_first (W + 1) H h c true rfl b0
  --> h2 : en (W + 1 + 1) H h c = (en (W + 1) H (shiftX h) fun x => c (x + 1)) + colEn H (fun y => h (0, y)) (fun x => true) fun x => true
  have h3 := le_opt true (W + 1) H h (a ⊓ c) (by ext; /-> ⊢ (a ⊓ c) 0 x✝ = true -/ simp [c, a0])
  --> h3 : en (W + 1) H h (a ⊓ c) ≤ opt true (W + 1) H h
  have h4 := en_last (W + 1) H h (a ⊓ c) (by ext; simp [c, b1])
  --> h4 : en (W + 1 + 1) H h (a ⊓ c) = en (W + 1) H h (a ⊓ c)
  have h5 := en_first (W + 1) H h (a ⊔ c) true (by ext; simp [c]) (by ext; /-> ⊢ (a ⊔ c) 1 x✝ = true -/ simp [c, b0])
  --> h5 : en (W + 1 + 1) H h (a ⊔ c) = (en (W + 1) H (shiftX h) fun x => (a ⊔ c) (x + 1)) + colEn H (fun y => h (0, y)) (fun x => true) fun x => true
  have h6 := le_opt true (W + 1) H (shiftX h) (fun x => (a ⊔ c) (x + 1)) (by ext; /-> ⊢ (a ⊔ c) (0 + 1) x✝ = true -/ simp [c, b0])
  --> h6 : (en (W + 1) H (shiftX h) fun x => (a ⊔ c) (x + 1)) ≤ opt true (W + 1) H (shiftX h)
  change _ = en _ _ _ b + _ at h2
  --> h2 : en (W + 1 + 1) H h c = en (W + 1) H (shiftX h) b + colEn H (fun y => h (0, y)) (fun x => true) fun x => true
  linarith

theorem av_opt (κ W W' H) (hW : W ≤ W') : av (rect W' H) (fun h => opt κ W H h) = meanOpt κ W H :=
  av_comp injective_id (by simp; omega) (opt_congr κ W H)

theorem av_opt_shift (κ W W' H) (hW : W < W') : av (rect W' H) (fun h => opt κ W H (shiftX h)) = meanOpt κ W H :=
  av_comp (f := fun p : ℕ × ℕ => (p.1 + 1, p.2)) (fun _ _ => by grind) (by simp; omega) (opt_congr κ W H)

/-- `1` for the lower bound and `-1` for the upper one. -/
def side (κ : Bool) : ℝ := if κ then -1 else 1

theorem meanOpt_mono (κ H) : Monotone fun W => side κ * (meanOpt κ (W + 1) H - meanOpt κ W H) := by
  refine monotone_nat_of_le_succ fun W => ?_
  --> W : ℕ
  --> ⊢ side κ * (meanOpt κ (W + 1) H - meanOpt κ W H) ≤ side κ * (meanOpt κ (W + 1 + 1) H - meanOpt κ (W + 1) H)
  have h1 := av_mono (rect (W + 2) H) fun h => Int.cast_le.2 (opt_convex W H h)
  --> h1 : (av (rect (W + 2) H) fun h => ↑(opt false (W + 1) H h + opt false (W + 1) H (shiftX h))) ≤ av (rect (W + 2) H) fun h => ↑(opt false (W + 2) H h + opt false W H (shiftX h))
  have h2 := av_mono (rect (W + 2) H) fun h => Int.cast_le.2 (opt_concave W H h)
  --> h2 : (av (rect (W + 2) H) fun h => ↑(opt true (W + 2) H h + opt true W H (shiftX h))) ≤ av (rect (W + 2) H) fun h => ↑(opt true (W + 1) H h + opt true (W + 1) H (shiftX h))
  simp (disch := omega) only [Int.cast_add, av_add, av_opt, av_opt_shift] at h1 h2
  --> h1 : meanOpt false (W + 1) H + meanOpt false (W + 1) H ≤ meanOpt false (W + 2) H + meanOpt false W H
  --> h2 : meanOpt true (W + 2) H + meanOpt true W H ≤ meanOpt true (W + 1) H + meanOpt true (W + 1) H
  cases κ <;> simp only [side] <;> grind

theorem meanOpt_chord (κ H W D n) : side κ * (meanOpt κ (W + D) H - meanOpt κ W H) * n ≤
    side κ * (meanOpt κ (W + D + n) H - meanOpt κ (W + D) H) * D := by
  have e (W D) : meanOpt κ (W + D) H - meanOpt κ W H = ∑ i ∈ range D, (meanOpt κ (W + i + 1) H - meanOpt κ (W + i) H) :=
    (sum_range_sub (fun i => meanOpt κ (W + i) H) D).symm
  have := sum_le_sum (s := range D) fun i hi => sum_le_sum (s := range n) fun j _ =>
    meanOpt_mono κ H (show W + i ≤ W + D + j by grind)
  --> this : ∑ i ∈ range D, ∑ i_1 ∈ range n, (fun W => side κ * (meanOpt κ (W + 1) H - meanOpt κ W H)) (W + i) ≤ ∑ i ∈ range D, ∑ i ∈ range n, (fun W => side κ * (meanOpt κ (W + 1) H - meanOpt κ W H)) (W + D + i)
  simp only [sum_const, card_range, nsmul_eq_mul, ← mul_sum, ← e] at this
  --> this : ↑n * (side κ * (meanOpt κ (W + D) H - meanOpt κ W H)) ≤ ↑D * (side κ * (meanOpt κ (W + D + n) H - meanOpt κ (W + D) H))
  linarith

theorem opt_nonneg (κ W H h) : 0 ≤ opt κ W H h := by
  simpa [en] using le_opt κ W H h (pre (fun _ => κ) fun _ _ => false) rfl

section
open Problem

theorem sign_eq (b) : sign b = 2 * bit b - 1 := by cases b <;> norm_num [sign, bit]

theorem line_eq (κ : Bool) (L : ℕ) (s : ℕ → Bool) :
    |∑ x ∈ range L, (if x + 1 < L then sign (s x) * sign (s (x + 1)) else 0) -
      ∑ x ∈ range L, (1 + 4 * bit (s x) * (bit (pre κ s x) - 1) : ℝ)| ≤ 5 := by
  rcases L with _ | L
  --> ⊢ |(∑ x ∈ range 0, if x + 1 < 0 then sign (s x) * sign (s (x + 1)) else 0) - ∑ x ∈ range 0, …| ≤ 5
  · simp
  --> ⊢ |(∑ x ∈ range (L + 1), if x + 1 < L + 1 then sign (s x) * sign (s (x + 1)) else 0) - ∑ x ∈ range (L + 1), …| ≤ 5
  rw [sum_range_succ, if_neg (by simp), add_zero, sum_congr rfl fun x hx => if_pos (by simpa using hx)]
  --> ⊢ |∑ x ∈ range L, sign (s x) * sign (s (x + 1)) - …| ≤ 5
  have : ∑ x ∈ range L, sign (s x) * sign (s (x + 1)) - ∑ x ∈ range (L + 1), (1 + 4 * bit (s x) * (bit (pre κ s x) - 1) : ℝ) =
      2 * bit (s L) + 2 * bit (s 0) - 4 * bit (s 0) * bit κ - 1 := by
    induction L with
    --> ⊢ ∑ x ∈ range 0, sign (s x) * sign (s (x + 1)) - ∑ x ∈ range (0 + 1), … = 2 * ↑(bit (s 0)) + 2 * ↑(bit (s 0)) - 4 * ↑(bit (s 0)) * ↑(bit κ) - 1
    | zero => simp; /-> ⊢ -(4 * ↑(bit (s 0)) * (↑(bit κ) - 1)) + -1 = … -/ ring
    | succ L ih =>
      --> ih : ∑ x ∈ range L, sign (s x) * sign (s (x + 1)) - ∑ x ∈ range (L + 1), (1 + 4 * ↑(bit (s x)) * (↑(bit (pre κ s x)) - 1)) = 2 * ↑(bit (s L)) + 2 * ↑(bit (s 0)) - 4 * ↑(bit (s 0)) * ↑(bit κ) - 1
      --> ⊢ ∑ x ∈ range (L + 1), sign (s x) * sign (s (x + 1)) - ∑ x ∈ range (L + 1 + 1), … = 2 * ↑(bit (s (L + 1))) + 2 * ↑(bit (s 0)) - 4 * ↑(bit (s 0)) * ↑(bit κ) - 1
      rw [sum_range_succ, sum_range_succ _ (L + 1), sign_eq, sign_eq, pre_succ]
      --> ⊢ ∑ x ∈ range L, sign (s x) * sign (s (x + 1)) + (2 * ↑(bit (s L)) - 1) * (2 * ↑(bit (s (L + 1))) - 1) - (∑ x ∈ range (L + 1), … + (1 + 4 * ↑(bit (s (L + 1))) * (↑(bit (s L)) - 1))) = …
      linear_combination ih
  rw [this]
  --> ⊢ |2 * ↑(bit (s L)) + 2 * ↑(bit (s 0)) - 4 * ↑(bit (s 0)) * ↑(bit κ) - 1| ≤ 5
  cases s L <;> cases s 0 <;> cases κ <;> norm_num [bit]

theorem gain_range (L : ℕ) (h : ℕ × ℕ → Bool) (s : ℕ → ℕ → Bool) :
    gain (fun p : Site L => h (p.1, p.2)) (fun p => s p.1 p.2) = ∑ x ∈ range L, ∑ y ∈ range L,
      ((if x + 1 < L then sign (s x y) * sign (s (x + 1) y) else 0) +
      (if y + 1 < L then sign (s x y) * sign (s x (y + 1)) else 0) + 12 / 5 * (sign (h (x, y)) * sign (s x y))) := by
  simp only [gain, bonds, sum_filter, Fintype.sum_prod_type, sum_range, mul_sum, ← sum_add_distrib]
  --> ⊢ ∑ x, ∑ x_1, ((∑ x_2, ∑ x_3, if ↑x + 1 = ↑x_2 ∧ x_1 = x_3 ∨ x = x_2 ∧ ↑x_1 + 1 = ↑x_3 then sign (s ↑x ↑x_1) * sign (s ↑x_2 ↑x_3) else 0) + 12 / 5 * (sign (h (↑x, ↑x_1)) * sign (s ↑x ↑x_1))) = ∑ i, ∑ i_1, (((if ↑i + 1 < L then sign (s ↑i ↑i_1) * sign (s (↑i + 1) ↑i_1) else 0) + if ↑i_1 + 1 < L then sign (s ↑i ↑i_1) * sign (s (↑i) (↑i_1 + 1)) else 0) + 12 / 5 * (sign (h (↑i, ↑i_1)) * sign (s ↑i ↑i_1)))
  congr! 3 with x _ y
  --> x : Fin L;  a✝¹ : x ∈ univ;  y : Fin L;  a✝ : y ∈ univ
  --> ⊢ (∑ x_1, ∑ x_2, if ↑x + 1 = ↑x_1 ∧ y = x_2 ∨ x = x_1 ∧ ↑y + 1 = ↑x_2 then sign (s ↑x ↑y) * sign (s ↑x_1 ↑x_2) else 0) = (if ↑x + 1 < L then sign (s ↑x ↑y) * sign (s (↑x + 1) ↑y) else 0) + if ↑y + 1 < L then sign (s ↑x ↑y) * sign (s (↑x) (↑y + 1)) else 0
  trans ∑ a ∈ range L, ∑ b ∈ range L, ((if x + 1 = a then if y = b then sign (s x y) * sign (s a b) else 0 else 0) +
    if x = a then if y + 1 = b then sign (s x y) * sign (s a b) else 0 else 0)
  --> ⊢ … = ∑ a ∈ range L, ∑ b ∈ range L, ((if ↑x + 1 = a then if ↑y = b then sign (s ↑x ↑y) * sign (s a b) else 0 else 0) + if ↑x = a then if ↑y + 1 = b then sign (s ↑x ↑y) * sign (s a b) else 0 else 0)
  · simp only [sum_range]
    --> ⊢ … = ∑ i, ∑ i_1, ((if ↑x + 1 = ↑i then if ↑y = ↑i_1 then sign (s ↑x ↑y) * sign (s ↑i ↑i_1) else 0 else 0) + if ↑x = ↑i then if ↑y + 1 = ↑i_1 then sign (s ↑x ↑y) * sign (s ↑i ↑i_1) else 0 else 0)
    exact sum_congr rfl fun a _ => sum_congr rfl fun b _ => by grind
  --> ⊢ ∑ a ∈ range L, ∑ b ∈ range L, ((if ↑x + 1 = a then if ↑y = b then sign (s ↑x ↑y) * sign (s a b) else 0 else 0) + if ↑x = a then if ↑y + 1 = b then sign (s ↑x ↑y) * sign (s a b) else 0 else 0) = …
  · simp [sum_add_distrib]

noncomputable def base (L : ℕ) (h : ℕ × ℕ → Bool) : ℝ := ∑ p ∈ rect L L, (2 - 12 / 5 * sign (h p))

theorem gain_en (κ : Bool) (L : ℕ) (h : ℕ × ℕ → Bool) (s : ℕ → ℕ → Bool) :
    |gain (fun p : Site L => h (p.1, p.2)) (fun p => s p.1 p.2) -
      (base L h + 4 / 5 * en L L h (pre (fun _ => κ) s))| ≤ 10 * L := by
  have k (κ) (s : ℕ → ℕ → Bool) := (abs_sum_le_sum_abs _ (range L)).trans (sum_le_sum fun x _ => line_eq κ L (s x))
  --> k : ∀ (κ : Bool) (s : ℕ → ℕ → Bool), |∑ i ∈ range L, ((∑ x ∈ range L, if x + 1 < L then sign (s i x) * sign (s i (x + 1)) else 0) - ∑ x ∈ range L, (1 + 4 * ↑(bit (s i x)) * (↑(bit (pre κ (s i) x)) - 1)))| ≤ ∑ i ∈ range L, 5
  refine le_of_eq_of_le ?_ (((abs_add_le _ _).trans (add_le_add (k κ fun y x => s x y) (k false s))).trans_eq ?_)
  --> ⊢ … = |∑ i ∈ range L, ((∑ x ∈ range L, if x + 1 < L then sign (s x i) * sign (s (x + 1) i) else 0) - ∑ x ∈ range L, (1 + 4 * ↑(bit (s x i)) * (↑(bit (pre κ (fun x => s x i) x)) - 1))) + ∑ i ∈ range L, ((∑ x ∈ range L, if x + 1 < L then sign (s i x) * sign (s i (x + 1)) else 0) - ∑ x ∈ range L, (1 + 4 * ↑(bit (s i x)) * (↑(bit (pre false (s i) x)) - 1)))|
  · congr 1
    simp only [← sum_sub_distrib]
    --> ⊢ … = ∑ x ∈ range L, ∑ x_1 ∈ range L, ((if x_1 + 1 < L then sign (s x_1 x) * sign (s (x_1 + 1) x) else 0) - (1 + 4 * ↑(bit (s x_1 x)) * (↑(bit (pre κ (fun x_2 => s x_2 x) x_1)) - 1))) + ∑ x ∈ range L, ∑ x_1 ∈ range L, ((if x_1 + 1 < L then sign (s x x_1) * sign (s x (x_1 + 1)) else 0) - (1 + 4 * ↑(bit (s x x_1)) * (↑(bit (pre false (s x) x_1)) - 1)))
    rw [sum_comm]
    --> ⊢ … = ∑ y ∈ range L, ∑ x ∈ range L, ((if y + 1 < L then sign (s y x) * sign (s (y + 1) x) else 0) - (1 + 4 * ↑(bit (s y x)) * (↑(bit (pre κ (fun x_1 => s x_1 x) y)) - 1))) + …
    simp only [gain_range, base, rect, sum_product, en, colEn, Int.cast_sum, mul_sum, ← sum_add_distrib, ← sum_sub_distrib]
    refine sum_congr rfl fun x _ => sum_congr rfl fun y _ => ?_
    --> x : ℕ;  x✝¹ : x ∈ range L;  y : ℕ;  x✝ : y ∈ range L  ⊢ (long)
    have e1 : pre (fun _ => κ) s x y = pre κ (s · y) x := by cases x <;> rfl
    --> e1 : pre (fun x => κ) s x y = pre κ (fun x => s x y) x  ⊢ (long)
    have e2 (b) : (price b : ℝ) = 16 - 12 * bit b := by cases b <;> norm_num [price, bit]
    simp only [siteEn, sign_eq, e1, pre_succ]
    push_cast [e2]
    ring
  --> ⊢ ∑ i ∈ range L, 5 + ∑ i ∈ range L, 5 = 10 * ↑L
  · simp; /-> ⊢ ↑L * 5 + ↑L * 5 = 10 * ↑L -/ ring

theorem best_opt (κ : Bool) (L : ℕ) (h : ℕ × ℕ → Bool) :
    best (fun p : Site L => h (p.1, p.2)) ≤ base L h + 4 / 5 * opt κ L L h + 10 * L ∧
    base L h + 4 / 5 * opt κ L L h ≤ best (fun p : Site L => h (p.1, p.2)) + 10 * L := by
  constructor
  --> ⊢ (best fun p => h (↑p.1, ↑p.2)) ≤ base L h + 4 / 5 * ↑(opt κ L L h) + 10 * ↑L
  · refine sup'_le _ _ fun σ _ => ?_
    --> σ : Site L → Bool;  x✝ : σ ∈ univ
    --> ⊢ gain (fun p => h (↑p.1, ↑p.2)) σ ≤ base L h + 4 / 5 * ↑(opt κ L L h) + 10 * ↑L
    obtain ⟨s, rfl⟩ : ∃ s : ℕ → ℕ → Bool, (fun p : Site L => s p.1 p.2) = σ :=
      ⟨fun x y => if e : x < L ∧ y < L then σ (⟨x, e.1⟩, ⟨y, e.2⟩) else false, by simp⟩
    --> ⊢ (gain (fun p => h (↑p.1, ↑p.2)) fun p => s ↑p.1 ↑p.2) ≤ base L h + 4 / 5 * ↑(opt κ L L h) + 10 * ↑L
    have := (Int.cast_le (R := ℝ)).2 (le_opt κ L L h (pre (fun _ => κ) s) rfl)
    --> this : ↑(en L L h (pre (fun x => κ) s)) ≤ ↑(opt κ L L h)
    linarith [abs_le.1 (gain_en κ L h s)]
  --> ⊢ base L h + 4 / 5 * ↑(opt κ L L h) ≤ (best fun p => h (↑p.1, ↑p.2)) + 10 * ↑L
  · obtain ⟨s, e, f⟩ := opt_eq κ L L h
    --> s : ℕ → ℕ → Bool;  e : s 0 = fun x => κ;  f : en L L h s = opt κ L L h
    obtain ⟨t, rfl⟩ : ∃ t, pre (fun _ => κ) t = s := ⟨fun x => s (x + 1), funext fun x => by cases x <;> simp [e]⟩
    --> t : ℕ → ℕ → Bool;  e : pre (fun x => κ) t 0 = fun x => κ
    --> f : en L L h (pre (fun x => κ) t) = opt κ L L h
    have : gain _ _ ≤ best fun p : Site L => h (p.1, p.2) := le_sup' _ (mem_univ fun p => t p.1 p.2)
    --> this : (gain (fun p => h (↑p.1, ↑p.2)) fun p => t ↑p.1 ↑p.2) ≤ best fun p => h (↑p.1, ↑p.2)
    linarith [abs_le.1 (f ▸ gain_en κ L h t)]

theorem meanBest_opt (κ : Bool) (L : ℕ) : |meanBest L - (2 * L ^ 2 + 4 / 5 * meanOpt κ L L)| ≤ (10 * L : ℝ) := by
  have h1 := av_mono (rect L L) fun h => (best_opt κ L h).1
  --> h1 : (av (rect L L) fun h => best fun p => h (↑p.1, ↑p.2)) ≤ av (rect L L) fun h => base L h + 4 / 5 * ↑(opt κ L L h) + 10 * ↑L
  have h2 := av_mono (rect L L) fun h => (best_opt κ L h).2
  --> h2 : (av (rect L L) fun h => base L h + 4 / 5 * ↑(opt κ L L h)) ≤ av (rect L L) fun h => (best fun p => h (↑p.1, ↑p.2)) + 10 * ↑L
  have e1 : av (rect L L) (fun h => best fun p : Site L => h (p.1, p.2)) = meanBest L :=
    (av_comp (f := fun p : Site L => (p.1.1, p.2.1)) (fun _ _ => by grind) (by simp)
      fun h k e => congrArg best (funext fun p => e p (mem_univ p))).trans (av_univ _)
  have e2 : av (rect L L) (base L) = 2 * L ^ 2 := by
    unfold base
    --> ⊢ (av (rect L L) fun h => ∑ p ∈ rect L L, (2 - 12 / 5 * sign (h p))) = 2 * ↑L ^ 2
    rw [av_sum, sum_congr rfl fun p hp => av_one hp fun b => 2 - 12 / 5 * sign b]
    --> ⊢ ∑ p ∈ rect L L, (2 - 12 / 5 * sign false + (2 - 12 / 5 * sign true)) / 2 = 2 * ↑L ^ 2
    simp [sign, rect]
    --> ⊢ ↑L * ↑L * 2 = 2 * ↑L ^ 2
    ring
  simp only [av_add, av_const, av_mul, e1, e2] at h1 h2
  --> h1 : meanBest L ≤ (2 * ↑L ^ 2 + 4 / 5 * av (rect L L) fun h => ↑(opt κ L L h)) + 10 * ↑L
  --> h2 : (2 * ↑L ^ 2 + 4 / 5 * av (rect L L) fun h => ↑(opt κ L L h)) ≤ meanBest L + 10 * ↑L
  rw [abs_le, meanOpt]
  --> ⊢ -(10 * ↑L) ≤ meanBest L - (2 * ↑L ^ 2 + 4 / 5 * av (rect L L) fun h => ↑(opt κ L L h)) ∧ meanBest L - (2 * ↑L ^ 2 + 4 / 5 * av (rect L L) fun h => ↑(opt κ L L h)) ≤ 10 * ↑L
  constructor <;> linarith

theorem meanOpt_le (κ W H) : 0 ≤ meanOpt κ W H ∧ meanOpt κ W H ≤ W * (H * 6) :=
  ⟨(av_const _ _).ge.trans (av_mono _ fun h => mod_cast opt_nonneg κ W H h),
    (av_mono _ fun h => mod_cast opt_le fun s _ => en_le W H h s).trans (av_const _ _).le⟩

/-- The reduction to strips. -/
theorem value_bound (κ : Bool) (W D : ℕ) (hD : 0 < D) {e : ℝ} {f : ℕ → ℝ} (hf : Tendsto f atTop (𝓝 e))
    (le : ∀ H > 0, f H * H ≤ side κ * (meanOpt κ (W + D) H - meanOpt κ W H)) :
    side κ * 2 + 4 / 5 * (e / D) ≤ side κ * value := by
  have z := tendsto_inv_atTop_nhds_zero_nat (𝕜 := ℝ)
  --> z : Tendsto (fun n => (↑n)⁻¹) atTop (𝓝 0)
  have lim := ((((hf.div_const D).mul ((z.const_mul (W + D : ℝ)).const_sub 1)).const_mul (4 / 5)).const_add
    (side κ * 2)).sub (z.const_mul (10 + 6 * (W + D) : ℝ))
  --> lim : Tendsto (fun x => side κ * 2 + 4 / 5 * (f x / ↑D * (1 - (↑W + ↑D) * (↑x)⁻¹)) - (10 + 6 * (↑W + ↑D)) * (↑x)⁻¹) atTop (𝓝 (side κ * 2 + 4 / 5 * (e / ↑D * (1 - (↑W + ↑D) * 0)) - (10 + 6 * (↑W + ↑D)) * 0))
  simp only [mul_zero, sub_zero, mul_one] at lim
  --> lim : Tendsto … atTop (𝓝 (side κ * 2 + 4 / 5 * (e / ↑D)))
  obtain ⟨u, lim, le⟩ : ∃ u : ℕ → ℝ, Tendsto u atTop (𝓝 (side κ * 2 + 4 / 5 * (e / D))) ∧
      ∀ᶠ L in atTop, u L ≤ side κ * (meanBest L / L ^ 2) := by
    refine ⟨_, lim, (eventually_ge_atTop (W + D)).mono fun L hL => ?_⟩
    --> L : ℕ;  hL : W + D ≤ L
    --> ⊢ side κ * 2 + 4 / 5 * (f L / ↑D * (1 - (↑W + ↑D) * (↑L)⁻¹)) - (10 + 6 * (↑W + ↑D)) * (↑L)⁻¹ ≤ side κ * (meanBest L / ↑L ^ 2)
    have h1 := meanOpt_chord κ L W D (L - (W + D))
    --> h1 : side κ * (meanOpt κ (W + D) L - meanOpt κ W L) * ↑(L - (W + D)) ≤ side κ * (meanOpt κ (W + D + (L - (W + D))) L - meanOpt κ (W + D) L) * ↑D
    rw [Nat.add_sub_cancel' hL, Nat.cast_sub hL, Nat.cast_add] at h1
    --> h1 : … * (↑L - (↑W + ↑D)) ≤ side κ * (meanOpt κ L L - meanOpt κ (W + D) L) * ↑D
    have h2 : side κ * (2 * L ^ 2 + 4 / 5 * meanOpt κ L L) - 10 * L ≤ side κ * meanBest L := by
      have := abs_le.1 (meanBest_opt κ L)
      --> this : -(10 * ↑L) ≤ meanBest L - (2 * ↑L ^ 2 + 4 / 5 * meanOpt κ L L) ∧ meanBest L - (2 * ↑L ^ 2 + 4 / 5 * meanOpt κ L L) ≤ 10 * ↑L
      cases κ <;> norm_num [side] <;> linarith
    have h3 : -((W + D : ℝ) * (L * 6)) ≤ 4 / 5 * side κ * meanOpt κ (W + D) L := by
      have := meanOpt_le κ (W + D) L
      --> this : 0 ≤ meanOpt κ (W + D) L ∧ meanOpt κ (W + D) L ≤ ↑(W + D) * (↑L * 6)
      cases κ <;> norm_num [side] at this ⊢ <;> linarith
    have h4 := mul_le_mul_of_nonneg_right (le L (by omega)) (sub_nonneg.2 (mod_cast hL : (W + D : ℝ) ≤ L))
    --> h4 : f L * ↑L * (↑L - (↑W + ↑D)) ≤ side κ * (meanOpt κ (W + D) L - meanOpt κ W L) * (↑L - (↑W + ↑D))
    have : (0 : ℝ) < L := by norm_cast; /-> ⊢ 0 < L -/ omega
    have hD : (0 : ℝ) < D := by norm_cast
    field_simp
    --> ⊢ ↑L * (side κ * 2 * 5 * ↑D * ↑L + 4 * f L * (↑L - (↑W + ↑D)) - 5 * ↑D * (10 + (↑W + ↑D) * 6)) ≤ side κ * 5 * ↑D * meanBest L
    nlinarith
  have bd (L : ℕ) : |meanBest L / L ^ 2| ≤ 17 := by
    rw [abs_div, abs_of_nonneg (sq_nonneg (L : ℝ))]
    --> ⊢ |meanBest L| / ↑L ^ 2 ≤ 17
    refine div_le_of_le_mul₀ (by positivity) (by norm_num) (abs_le.2 ?_)
    --> ⊢ -(17 * ↑L ^ 2) ≤ meanBest L ∧ meanBest L ≤ 17 * ↑L ^ 2
    have : (L : ℝ) ≤ L * L := mod_cast L.le_mul_self
    constructor <;> linarith [abs_le.1 (meanBest_opt κ L), meanOpt_le κ L L]
  obtain ⟨b1, b2⟩ := isBoundedUnder_le_abs.1 (isBoundedUnder_of (f := atTop) ⟨17, bd⟩)
  --> b1 : IsBoundedUnder (fun x1 x2 => x1 ≤ x2) atTop fun x => meanBest x / ↑x ^ 2
  --> b2 : IsBoundedUnder (fun x1 x2 => x2 ≤ x1) atTop fun x => meanBest x / ↑x ^ 2
  cases κ <;> simp only [side, Bool.false_eq_true, if_false, if_true, one_mul, neg_mul, neg_le_neg_iff] at lim le ⊢
  --> le✝ : ∀ H > 0, f H * ↑H ≤ side false * (meanOpt false (W + D) H - meanOpt false W H)
  --> lim✝ : Tendsto (fun x => side false * 2 + … - (10 + 6 * (↑W + ↑D)) * (↑x)⁻¹) atTop (𝓝 (side false * 2 + 4 / 5 * (e / ↑D)))
  --> lim : Tendsto u atTop (𝓝 (2 + 4 / 5 * (e / ↑D)));  le : ∀ᶠ (L : ℕ) in atTop, u L ≤ meanBest L / ↑L ^ 2
  --> ⊢ 2 + 4 / 5 * (e / ↑D) ≤ value
  · exact lim.limsup_eq.ge.trans (limsup_le_limsup le lim.isCoboundedUnder_le b1)
  --> le✝ : ∀ H > 0, f H * ↑H ≤ side true * (meanOpt true (W + D) H - meanOpt true W H)
  --> lim✝ : Tendsto (fun x => side true * 2 + … - (10 + 6 * (↑W + ↑D)) * (↑x)⁻¹) atTop (𝓝 (side true * 2 + 4 / 5 * (e / ↑D)))
  --> lim : Tendsto u atTop (𝓝 (-2 + 4 / 5 * (e / ↑D)))
  --> le : ∀ᶠ (L : ℕ) in atTop, u L ≤ -(meanBest L / ↑L ^ 2)  ⊢ -2 + 4 / 5 * (e / ↑D) ≤ -value
  · exact le_neg.2 <| (limsup_le_limsup (le.mono fun _ => le_neg.1) b2.isCoboundedUnder_le lim.neg.isBoundedUnder_le).trans
      lim.neg.limsup_eq.le

end
end R

end

section -- R.Model


/-! Algebras of messages, and the tropical one. -/
namespace R

/-- An algebra with two projections, a trace, and a copairing `∑ j, e j ⊗ f j` that stands for a bond. -/
structure Model where
  (k M J : Type)
  [i1 : CommSemiring k] [i2 : Semiring M] [i3 : Algebra k M] [i4 : Fintype J]
  (U D : M →ₗ[k] M) (ε : M →ₗ[k] k) (T : ℤ → M) (e f : J → M)
  T0 : T 0 = 1
  TT (k l) : T k * T l = T (k + l)
  Tc (k x) : x * T k = T k * x
  U1 : U 1 = 1
  D1 : D 1 = 1
  UT (n) : ∃ (c : k) (l : ℤ), U (T n) = c • T l
  DT (n) : ∃ (c : k) (l : ℤ), D (T n) = c • T l
  UU (u x) : U (U u * U x) = U u * U x
  DD (x u) : D (D x * D u) = D x * D u
  UD (u x) : U (D u * U x) = U (D u * x)
  DU (x u) : D (D x * U u) = D (x * U u)
  εU (u x) : ε (u * U x) = ε (D u * x)
  cup (a b : Bool) (v w) :
    ∑ j, cond a U .id (v * e j) * cond b D .id (f j * w) = cond a U .id (v * T 5) * cond b D .id w
  cupL (v) : ∑ j, ε (v * e j) • f j = U (T 5 * D v)
  cupR (v) : ∑ j, ε (f j * v) • e j = U (T 5 * D v)

attribute [instance] Model.i1 Model.i2 Model.i3 Model.i4

/-- The max-plus semiring. -/
def MP := WithZero (Multiplicative ℤ)

namespace MP

instance : LinearOrderedCommMonoidWithZero MP := inferInstanceAs (LinearOrderedCommMonoidWithZero (WithZero _))
instance : Add MP := ⟨max⟩

theorem add_def (a b : MP) : a + b = max a b := rfl

instance : CommSemiring MP where
  __ := (inferInstance : CommMonoidWithZero MP)
  add_assoc := max_assoc
  add_comm := max_comm
  zero_add _ := max_eq_right zero_le
  add_zero _ := max_eq_left zero_le
  left_distrib := mul_max
  right_distrib := max_mul
  nsmul := nsmulRec

def exp (n : ℤ) : MP := WithZero.exp n

@[simp] theorem exp_zero : exp 0 = 1 := rfl
theorem exp_add (a b) : exp (a + b) = exp a * exp b := rfl
@[simp] theorem exp_le {a b} : exp a ≤ exp b ↔ a ≤ b := WithZero.exp_le_exp
@[simp] theorem exp_inj {a b} : exp a = exp b ↔ a = b := WithZero.exp_inj
theorem exp_max (a b) : exp (max a b) = exp a + exp b := Monotone.map_max fun _ _ => exp_le.2

theorem sum_le {ι : Type} {s : Finset ι} {f : ι → MP} {a : MP} : ∑ i ∈ s, f i ≤ a ↔ ∀ i ∈ s, f i ≤ a := by
  induction s using Finset.cons_induction <;> simp [*, add_def]

theorem le_sum {ι : Type} [Fintype ι] (f : ι → MP) (i) : f i ≤ ∑ i, f i := sum_le.1 le_rfl i (by simp)

end MP

def tropT (m : ℤ) (s : Bool) : MP := MP.exp (m * bit s)

@[simp] theorem tropT_false (m) : tropT m false = 1 := by simp [tropT, bit]
@[simp] theorem tropT_true (m) : tropT m true = MP.exp m := by simp [tropT, bit]

def tropE : (Bool → MP) →ₗ[MP] MP := LinearMap.proj (R := MP) (φ := fun _ => MP) false + .proj true
def tropP (b : Bool) : (Bool → MP) →ₗ[MP] Bool → MP := .pi fun s => if s = b then tropE else .proj s

@[simp] theorem tropE_apply (x) : tropE x = x false + x true := rfl
@[simp] theorem tropP_apply (b x s) : tropP b x s = if s = b then x false + x true else x s := by
  cases b <;> cases s <;> rfl

macro "maxplus" : tactic => `(tactic|
  (simp [mul_add, add_mul, mul_comm, mul_left_comm, mul_assoc] <;> simp only [MP.add_def] <;> order))

abbrev trop : Model where
  k := MP
  M := Bool → MP
  J := Bool
  U := tropP true
  D := tropP false
  ε := tropE
  T := tropT
  e s := Pi.single s 1
  f s := tropT (5 * bit s)
  T0 := by ext (_ | _) <;> simp
  TT _ _ := by ext (_ | _) <;> simp [MP.exp_add]
  Tc _ _ := mul_comm ..
  U1 := by ext (_ | _) <;> simp [MP.add_def]
  D1 := by ext (_ | _) <;> simp [MP.add_def]
  UT n := ⟨1, max 0 n, by ext (_ | _) <;> simp [MP.exp_max]⟩
  DT n := ⟨.exp (max 0 n), n - max 0 n, by ext (_ | _) <;> [simp [MP.exp_max]; simp [← MP.exp_add]]⟩
  UU _ _ := by ext (_ | _) <;> maxplus
  DD _ _ := by ext (_ | _) <;> maxplus
  UD _ _ := by ext (_ | _) <;> maxplus
  DU _ _ := by ext (_ | _) <;> maxplus
  εU _ _ := by maxplus
  cup a b _ _ := by unfold bit; /-> ⊢ ∑ j, (bif a then tropP true else LinearMap.id) (x✝¹ * Pi.single j 1) * (bif b then tropP false else LinearMap.id) (tropT (5 * if j = true then 1 else 0) * x✝) = (bif a then tropP true else LinearMap.id) (x✝¹ * tropT 5) * (bif b then tropP false else LinearMap.id) x✝ -/ cases a <;> cases b <;> ext (_ | _) <;> maxplus
  cupL v := by
    --> ⊢ ∑ j, tropE (v * Pi.single j 1) • tropT (5 * bit j) = (tropP true) (tropT 5 * (tropP false) v)
    have : v true ≤ v true * MP.exp 5 := le_mul_of_one_le_right' (MP.exp_le.2 (by decide))
    unfold bit
    --> ⊢ ∑ j, tropE (v * Pi.single j 1) • tropT (5 * if j = true then 1 else 0) = …
    ext (_ | _) <;> simp [mul_comm, MP.add_def] <;> order
  cupR v := by
    --> ⊢ ∑ j, tropE (tropT (5 * bit j) * v) • Pi.single j 1 = (tropP true) (tropT 5 * (tropP false) v)
    have : v true ≤ v true * MP.exp 5 := le_mul_of_one_le_right' (MP.exp_le.2 (by decide))
    unfold bit
    --> ⊢ ∑ j, tropE (tropT (5 * if j = true then 1 else 0) * v) • Pi.single j 1 = …
    ext (_ | _) <;> simp [mul_comm, MP.add_def] <;> order

/-- The hypothesis of the four functions theorem. -/
def AD (f g h k : Bool → MP) : Prop := ∀ s t, f s * g t ≤ h (s && t) * k (s || t)

theorem AD.mul {f g h k f' g' h' k'} (a : AD f g h k) (b : AD f' g' h' k') :
    AD (f * f') (g * g') (h * h') (k * k') := fun s t => by
  --> ⊢ (f * f') s * (g * g') t ≤ (h * h') (s && t) * (k * k') (s || t)
  simp only [Pi.mul_apply]
  --> ⊢ f s * f' s * (g t * g' t) ≤ h (s && t) * h' (s && t) * (k (s || t) * k' (s || t))
  rw [mul_mul_mul_comm, mul_mul_mul_comm (h _)]
  --> ⊢ f s * g t * (f' s * g' t) ≤ h (s && t) * k (s || t) * (h' (s && t) * k' (s || t))
  exact mul_le_mul' (a s t) (b s t)

theorem AD.sum {f g h k : Bool → Bool → MP} (a : ∀ i j, AD (f i) (g j) (h (i && j)) (k (i || j))) :
    AD (∑ i, f i) (∑ i, g i) (∑ i, h i) (∑ i, k i) := fun s t => by
  --> ⊢ (∑ i, f i) s * (∑ i, g i) t ≤ (∑ i, h i) (s && t) * (∑ i, k i) (s || t)
  simp only [Finset.sum_apply]
  --> ⊢ (∑ c, f c s) * ∑ c, g c t ≤ (∑ c, h c (s && t)) * ∑ c, k c (s || t)
  rw [Finset.sum_mul_sum]
  --> ⊢ ∑ i, ∑ j, f i s * g j t ≤ (∑ c, h c (s && t)) * ∑ c, k c (s || t)
  simp only [MP.sum_le]
  --> ⊢ ∀ i ∈ Finset.univ, ∀ i_1 ∈ Finset.univ, f i s * g i_1 t ≤ (∑ c, h c (s && t)) * ∑ c, k c (s || t)
  exact fun i _ j _ => (a i j s t).trans (mul_le_mul' (MP.le_sum (h · _) _) (MP.le_sum (k · _) _))

theorem AD.proj {f g h k} (a : AD f g h k) (b) : AD (tropP b f) (tropP b g) (tropP b h) (tropP b k) := by
  have e (f) : tropP b f = ∑ i, fun s => if s = b ∨ s = i then f i else 0 := by
    cases b <;> ext (_ | _) <;> maxplus
  simp only [e]
  --> ⊢ AD (∑ i, fun s => if s = b ∨ s = i then f i else 0) (∑ i, fun s => if s = b ∨ s = i then g i else 0) (∑ i, fun s => if s = b ∨ s = i then h i else 0) (∑ i, fun s => if s = b ∨ s = i then k i else 0)
  refine .sum fun i j s t => ?_
  --> i j s t : Bool
  --> ⊢ ((if s = b ∨ s = i then f i else 0) * if t = b ∨ t = j then g j else 0) ≤ (if (s && t) = b ∨ (s && t) = (i && j) then h (i && j) else 0) * if (s || t) = b ∨ (s || t) = (i || j) then k (i || j) else 0
  by_cases h1 : (s = b ∨ s = i) ∧ (t = b ∨ t = j)
  --> h1 : (s = b ∨ s = i) ∧ (t = b ∨ t = j)
  · rw [if_pos h1.1, if_pos h1.2, if_pos, if_pos]
    --> ⊢ f i * g j ≤ h (i && j) * k (i || j)
    · exact a i j
    --> ⊢ (s || t) = b ∨ (s || t) = (i || j)
    all_goals clear e; revert b i j s t; decide
  --> h1 : ¬((s = b ∨ s = i) ∧ (t = b ∨ t = j))
  · rcases not_and_or.1 h1 with h | h <;> simp [h]

theorem AD.T (m) : AD (tropT m) (tropT m) (tropT m) (tropT m) := by simp [AD]

end R

end

section -- R.Alg


/-! The algebra of the matrices `[[a + (1 + t) b, c], [(t² - 1) d, a]]` over the Laurent polynomials. -/
namespace R
noncomputable section

def Ord2 {L : Type} (_ : L) := Fin 4 → L

namespace Ord2
variable {L : Type} [CommRing L] [Algebra ℝ L] {t : L}

instance : AddCommGroup (Ord2 t) := inferInstanceAs (AddCommGroup (Fin 4 → L))
instance : Module ℝ (Ord2 t) := inferInstanceAs (Module ℝ (Fin 4 → L))

def co (i : Fin 4) : Ord2 t →ₗ[ℝ] L := LinearMap.proj (φ := fun _ => L) i
def mk (x : Fin 4 → L) : Ord2 t := x

@[simp] theorem co_mk (i) (x : Fin 4 → L) : co i (mk x : Ord2 t) = x i := rfl
theorem ext {x y : Ord2 t} (h : ∀ i, co i x = co i y) : x = y := funext h

instance : One (Ord2 t) := ⟨mk ![1, 0, 0, 0]⟩
instance : Mul (Ord2 t) := ⟨fun x y => mk ![co 0 x * co 0 y + (t * t - 1) * co 3 x * co 2 y,
  co 0 x * co 1 y + co 1 x * co 0 y + (1 + t) * co 1 x * co 1 y + (t - 1) * (co 2 x * co 3 y - co 3 x * co 2 y),
  (co 0 x + (1 + t) * co 1 x) * co 2 y + co 2 x * co 0 y, co 3 x * (co 0 y + (1 + t) * co 1 y) + co 0 x * co 3 y]⟩

theorem one_def : (1 : Ord2 t) = mk ![1, 0, 0, 0] := rfl
theorem mul_def (x y : Ord2 t) : x * y = mk ![co 0 x * co 0 y + (t * t - 1) * co 3 x * co 2 y,
  co 0 x * co 1 y + co 1 x * co 0 y + (1 + t) * co 1 x * co 1 y + (t - 1) * (co 2 x * co 3 y - co 3 x * co 2 y),
  (co 0 x + (1 + t) * co 1 x) * co 2 y + co 2 x * co 0 y, co 3 x * (co 0 y + (1 + t) * co 1 y) + co 0 x * co 3 y] := rfl

macro "ord2" : tactic => `(tactic|
  (intros; refine Ord2.ext fun i => ?_; fin_cases i <;> simp [Ord2.mul_def, Ord2.one_def, Algebra.smul_def] <;> ring))

instance : Ring (Ord2 t) where
  mul_assoc := by ord2
  one_mul := by ord2
  mul_one := by ord2
  zero_mul := by ord2
  mul_zero := by ord2
  left_distrib := by ord2
  right_distrib := by ord2

instance : Algebra ℝ (Ord2 t) := .ofModule (by ord2) (by ord2)

end Ord2

abbrev 𝔸 := Ord2 (LaurentPolynomial.T 1 : LaurentPolynomial ℝ)

namespace Al
open Ord2

/-- `T ^ k` times one of `1, u, ψ, ψ̄`. -/
def mon (k : ℤ) (g : Fin 4) : 𝔸 := mk (Pi.single g (.T k))

def basis : Module.Basis (Σ _ : Fin 4, ℤ) ℝ 𝔸 := Pi.basis fun _ => AddMonoidAlgebra.basis ℤ ℝ

theorem basis_apply (g k) : basis ⟨g, k⟩ = mon k g := Pi.basis_apply _ _

@[elab_as_elim] theorem ind {P : 𝔸 → Prop} (x) (mon : ∀ k g, P (mon k g))
    (lin : ∀ (c : ℝ) x y, P x → P y → P (c • x + y)) : P x := by
  have z : P 0 := by simpa using lin (-1) _ _ (mon 0 0) (mon 0 0)
  refine Submodule.span_induction ?_ z ?_ ?_ (basis.mem_span x)
  --> ⊢ ∀ x ∈ Set.range ⇑basis, P x
  · rintro _ ⟨⟨g, k⟩, rfl⟩
    --> g : Fin 4;  k : ℤ  ⊢ P (basis ⟨g, k⟩)
    exact basis_apply g k ▸ mon k g
  --> ⊢ ∀ (x y : 𝔸), x ∈ Submodule.span ℝ (Set.range ⇑basis) → y ∈ Submodule.span ℝ (Set.range ⇑basis) → P x → P y → P (x + y)
  · exact fun x y _ _ a b => by simpa using lin 1 _ _ a b
  --> ⊢ ∀ (a : ℝ), ∀ x ∈ Submodule.span ℝ (Set.range ⇑basis), P x → P (a • x)
  · exact fun c x _ a => by simpa using lin c _ _ a z

def lin {N : Type} [AddCommGroup N] [Module ℝ N] (f : ℤ → Fin 4 → N) : 𝔸 →ₗ[ℝ] N := basis.constr ℝ fun i => f i.2 i.1

theorem lin_mon {N : Type} [AddCommGroup N] [Module ℝ N] (f : ℤ → Fin 4 → N) (k g) : lin f (mon k g) = f k g := by
  rw [← basis_apply, lin, Module.Basis.constr_basis]

theorem mon_zero : mon 0 0 = 1 := by unfold mon; /-> ⊢ mk (Pi.single 0 (LaurentPolynomial.T 0)) = 1 -/ ord2

def table (n : ℤ) : Fin 4 → Fin 4 → 𝔸 := ![mon n,
  ![mon n 1, mon n 1 + mon (n + 1) 1, mon n 2 + mon (n + 1) 2, 0],
  ![mon n 2, 0, 0, mon (n + 1) 1 - mon n 1],
  ![mon n 3, mon n 3 + mon (n + 1) 3, mon (n + 1 + 1) 0 - mon n 0 - mon (n + 1) 1 + mon n 1, 0]]

theorem mon_mul (k l g h) : mon k g * mon l h = table (k + l) g h := by
  unfold table mon
  simp only [LaurentPolynomial.T_add]
  generalize (.T k : LaurentPolynomial ℝ) = a
  --> a : LaurentPolynomial ℝ  ⊢ (long)
  generalize (.T l : LaurentPolynomial ℝ) = b
  --> b : LaurentPolynomial ℝ  ⊢ (long)
  unfold 𝔸
  generalize (.T 1 : LaurentPolynomial ℝ) = t
  --> t : LaurentPolynomial ℝ  ⊢ (long)
  fin_cases g <;> fin_cases h <;> ord2

attribute [irreducible] mon

abbrev T (k : ℤ) : 𝔸 := mon k 0

@[simp] theorem T_mul (k l g) : T k * mon l g = mon (k + l) g := mon_mul ..
@[simp] theorem mul_T (k l g) : mon l g * T k = mon (l + k) g := by rw [mon_mul]; /-> ⊢ table (l + k) g 0 = mon (l + k) g -/ fin_cases g <;> rfl

theorem T_comm (k x) : x * T k = T k * x := by
  induction x using ind <;> simp [mul_add, add_mul, add_comm, *]

def ε : 𝔸 →ₗ[ℝ] ℝ := lin fun k => ![1, if 0 ≤ k then 2 else 0, 0, 0]
def U : 𝔸 →ₗ[ℝ] 𝔸 := lin fun k g => if 0 ≤ k then mon k g else ε (mon k g) • 1
def D : 𝔸 →ₗ[ℝ] 𝔸 := .id + ε.smulRight 1 - U

theorem ε_mon (k g) : ε (mon k g) = ![1, if 0 ≤ k then 2 else 0, 0, 0] g := lin_mon ..
theorem U_mon (k g) : U (mon k g) = if 0 ≤ k then mon k g else ε (mon k g) • 1 := lin_mon ..
theorem D_eq (x) : D x = x + ε x • 1 - U x := rfl
theorem D_mon (k g) : D (mon k g) = if 0 ≤ k then ε (mon k g) • 1 else mon k g := by
  rw [D_eq, U_mon]; /-> ⊢ (mon k g + ε (mon k g) • 1 - if 0 ≤ k then mon k g else ε (mon k g) • 1) = … -/ split <;> simp

@[simp] theorem ε_T (k) : ε (T k) = 1 := ε_mon ..
theorem U_T (k) : U (T k) = T (max k 0) := by
  rw [U_mon]; split
  --> h✝ : 0 ≤ k  ⊢ mon k 0 = T (max k 0)
  · simp [*]
  --> h✝ : ¬0 ≤ k  ⊢ ε (mon k 0) • 1 = T (max k 0)
  · simp [show k ≤ 0 by omega, mon_zero]

theorem D_T (k) : D (T k) = T (min k 0) := by
  rw [D_mon]; split
  --> h✝ : 0 ≤ k  ⊢ ε (mon k 0) • 1 = T (min k 0)
  · simp [*, mon_zero]
  --> h✝ : ¬0 ≤ k  ⊢ mon k 0 = T (min k 0)
  · simp [show k ≤ 0 by omega]

@[simp] theorem ε_one : ε 1 = 1 := mon_zero ▸ ε_T 0
@[simp] theorem U_one : U 1 = 1 := mon_zero ▸ U_T 0

theorem pos_mul {k l} (hk : 0 ≤ k) (hl : 0 ≤ l) (g h) :
    U (mon k g * mon l h) = mon k g * mon l h ∧ ε (mon k g * mon l h) = ε (mon k g) * ε (mon l h) := by
  have : 0 ≤ k + l ∧ 0 ≤ k + l + 1 ∧ 0 ≤ k + l + 1 + 1 := by omega
  fin_cases g <;> fin_cases h <;> simp [mon_mul, table, U_mon, ε_mon, this, two_mul, hk, hl]

theorem neg_mul' {k l} (hk : ¬ 0 ≤ k) (hl : ¬ 0 ≤ l) (g h) :
    U (mon k g * mon l h) = (ε (mon k g) * ε (mon l h)) • 1 ∧ ε (mon k g * mon l h) = ε (mon k g) * ε (mon l h) := by
  have : ¬ 0 ≤ k + l ∧ ¬ 0 ≤ k + l + 1 := by omega
  have e : U (mon (k + l + 1 + 1) 0) = 1 := by rw [U_T, max_eq_right (by omega), T, mon_zero]
  fin_cases g <;> fin_cases h <;> simp [↓e, mon_mul, table, U_mon, ε_mon, this, hk, hl]

@[simp] theorem ε_U (x) : ε (U x) = ε x := by
  induction x using ind <;> simp [*, U_mon, apply_ite ε]
@[simp] theorem U_U (x) : U (U x) = U x := by
  induction x using ind <;> simp +contextual [*, U_mon, apply_ite U]
@[simp] theorem ε_D (x) : ε (D x) = ε x := by simp [D_eq]
@[simp] theorem U_D (x) : U (D x) = ε x • 1 := by simp [D_eq]

theorem UU (x y) : U (U x * U y) = U x * U y ∧ ε (U x * U y) = ε x * ε y := by
  induction x using ind with
  --> c✝ : ℝ;  a✝¹ : U (U x✝ * U y) = U x✝ * U y ∧ ε (U x✝ * U y) = ε x✝ * ε y
  --> a✝ : U (U y✝ * U y) = U y✝ * U y ∧ ε (U y✝ * U y) = ε y✝ * ε y
  --> ⊢ U (U (c✝ • x✝ + y✝) * U y) = U (c✝ • x✝ + y✝) * U y ∧ ε (U (c✝ • x✝ + y✝) * U y) = ε (c✝ • x✝ + y✝) * ε y
  | lin => simp [add_mul, mul_assoc, *]
  --> k : ℤ;  g : Fin 4
  --> ⊢ U (U (mon k g) * U y) = U (mon k g) * U y ∧ ε (U (mon k g) * U y) = ε (mon k g) * ε y
  | mon k g => induction y using ind with
    --> c✝ : ℝ
    --> a✝¹ : U (U (mon k g) * U x✝) = U (mon k g) * U x✝ ∧ ε (U (mon k g) * U x✝) = ε (mon k g) * ε x✝
    --> a✝ : U (U (mon k g) * U y✝) = U (mon k g) * U y✝ ∧ ε (U (mon k g) * U y✝) = ε (mon k g) * ε y✝
    --> ⊢ U (U (mon k g) * U (c✝ • x✝ + y✝)) = U (mon k g) * U (c✝ • x✝ + y✝) ∧ ε (U (mon k g) * U (c✝ • x✝ + y✝)) = ε (mon k g) * ε (c✝ • x✝ + y✝)
    | lin => simp [mul_add, mul_left_comm, *]
    --> l : ℤ;  h : Fin 4
    --> ⊢ U (U (mon k g) * U (mon l h)) = U (mon k g) * U (mon l h) ∧ ε (U (mon k g) * U (mon l h)) = ε (mon k g) * ε (mon l h)
    | mon l h => by_cases a : 0 ≤ k <;> by_cases b : 0 ≤ l <;> simp [U_mon, pos_mul, a, b, mul_comm]

theorem DD (x y) : U (D x * D y) = (ε x * ε y) • 1 ∧ ε (D x * D y) = ε x * ε y := by
  induction x using ind with
  --> c✝ : ℝ;  a✝¹ : U (D x✝ * D y) = (ε x✝ * ε y) • 1 ∧ ε (D x✝ * D y) = ε x✝ * ε y
  --> a✝ : U (D y✝ * D y) = (ε y✝ * ε y) • 1 ∧ ε (D y✝ * D y) = ε y✝ * ε y
  --> ⊢ U (D (c✝ • x✝ + y✝) * D y) = (ε (c✝ • x✝ + y✝) * ε y) • 1 ∧ ε (D (c✝ • x✝ + y✝) * D y) = ε (c✝ • x✝ + y✝) * ε y
  | lin => simp [add_mul, mul_assoc, add_smul, smul_smul, *]
  --> k : ℤ;  g : Fin 4
  --> ⊢ U (D (mon k g) * D y) = (ε (mon k g) * ε y) • 1 ∧ ε (D (mon k g) * D y) = ε (mon k g) * ε y
  | mon k g => induction y using ind with
    --> c✝ : ℝ
    --> a✝¹ : U (D (mon k g) * D x✝) = (ε (mon k g) * ε x✝) • 1 ∧ ε (D (mon k g) * D x✝) = ε (mon k g) * ε x✝
    --> a✝ : U (D (mon k g) * D y✝) = (ε (mon k g) * ε y✝) • 1 ∧ ε (D (mon k g) * D y✝) = ε (mon k g) * ε y✝
    --> ⊢ U (D (mon k g) * D (c✝ • x✝ + y✝)) = (ε (mon k g) * ε (c✝ • x✝ + y✝)) • 1 ∧ ε (D (mon k g) * D (c✝ • x✝ + y✝)) = ε (mon k g) * ε (c✝ • x✝ + y✝)
    | lin => simp [mul_add, mul_left_comm, add_smul, smul_smul, *]
    | mon l h =>
      --> l : ℤ;  h : Fin 4
      --> ⊢ U (D (mon k g) * D (mon l h)) = (ε (mon k g) * ε (mon l h)) • 1 ∧ ε (D (mon k g) * D (mon l h)) = ε (mon k g) * ε (mon l h)
      by_cases a : 0 ≤ k <;> by_cases b : 0 ≤ l <;> simp [U_mon, D_mon, neg_mul', a, b, mul_comm, smul_smul]

theorem U_eq (x) : U x = x + ε x • 1 - D x := by simp [D_eq]

theorem UD (x y) : U (D x * U y) = U (D x * y) ∧ ε (D x * U y) = ε (D x * y) := by
  simp [U_eq y, mul_add, mul_sub, DD, smul_smul, mul_comm]

theorem DU (x y) : D (D x * U y) = D (x * U y) ∧ ε (D x * U y) = ε (x * U y) := by
  simp [D_eq, add_mul, sub_mul, UU]
  --> ⊢ x * U y + ε x • U y - U x * U y + ε (x * U y) • 1 - (U (x * U y) + ε x • U y - U x * U y) = x * U y + ε (x * U y) • 1 - U (x * U y)
  module

/-- Twice the copairing of a unit bond. -/
def cup1 (F : 𝔸 → 𝔸 → 𝔸) : 𝔸 := F (T 0) (T 0) + F (T 0) (T 1) + F (T 1) (T 0) - F (T 1) (T 1) +
  F (T 1) (mon 0 1) - F (T 0) (mon 0 1) + F (mon 0 1) (T 1) - F (mon 0 1) (T 0) +
  F (mon 0 3) (mon 0 2) - F (mon 0 2) (mon 0 3)

def low (i : Fin 4) : 𝔸 →ₗ[ℝ] ℝ := lin fun k g => if g = i ∧ ¬ 0 ≤ k ∧ (i = 0 ∨ 0 ≤ k + 1) then 1 else 0

theorem steps (v) :
    ε (v * T 1) = ε v + 2 * low 1 v ∧
    ε (v * mon 0 1) = 2 * (ε v - low 0 v + low 1 v) ∧ ε (mon 0 1 * v) = 2 * (ε v - low 0 v + low 1 v) ∧
    ε (v * mon 0 2) = -2 * low 3 v ∧ ε (mon 0 2 * v) = 2 * low 3 v ∧
    ε (v * mon 0 3) = 2 * low 2 v ∧ ε (mon 0 3 * v) = -2 * low 2 v ∧
    U (v * T 1) = U v * T 1 + low 0 v • (1 - T 1) + low 1 v • mon 0 1 + low 2 v • mon 0 2 + low 3 v • mon 0 3 ∧
    U (v * mon 0 1) = U v * mon 0 1 + (low 1 v - low 0 v) • mon 0 1 + low 3 v • mon 0 3 ∧
    U (mon 0 1 * v) = mon 0 1 * U v + (low 1 v - low 0 v) • mon 0 1 + low 2 v • mon 0 2 ∧
    U (v * mon 0 2) = U v * mon 0 2 + (low 1 v - low 0 v) • mon 0 2 + low 3 v • (T 1 - 1 - mon 0 1) ∧
    U (mon 0 2 * v) = mon 0 2 * U v - low 0 v • mon 0 2 + low 3 v • mon 0 1 ∧
    U (v * mon 0 3) = U v * mon 0 3 - low 0 v • mon 0 3 + low 2 v • mon 0 1 ∧
    U (mon 0 3 * v) = mon 0 3 * U v + (low 1 v - low 0 v) • mon 0 3 + low 2 v • (T 1 - 1 - mon 0 1) := by
  induction v using ind with
  | lin c x y a b =>
    --> c : ℝ;  x y : 𝔸  ⊢ (long)
    simp only [mul_add, add_mul, map_add, map_smul, smul_mul_assoc, mul_smul_comm, a, b, smul_eq_mul]
    and_intros <;> first | ring1 | module
  | mon k g =>
    --> k : ℤ;  g : Fin 4  ⊢ (long)
    obtain rfl | h | h : k = -1 ∨ (¬ k < 0 ∧ 0 ≤ k ∧ 0 ≤ k + 1 ∧ 0 ≤ k + 1 + 1) ∨ k < 0 ∧ ¬ 0 ≤ k ∧ ¬ 0 ≤ k + 1 := by
      omega
    · fin_cases g <;> simp [mon_mul, table, U_mon, ε_mon, low, lin_mon] <;> (try simp only [mon_zero, T]) <;>
        and_intros <;> module
    · fin_cases g <;> simp [mon_mul, table, U_mon, ε_mon, low, lin_mon, -not_le, h, two_mul]
    · have e (n) (h : n ≤ 0) : U (mon n 0) = 1 := by rw [U_T, max_eq_right h, T, mon_zero]
      fin_cases g <;> simp [↓e (k + 1) (by omega), ↓e (k + 1 + 1) (by omega), mon_mul, table, U_mon, ε_mon, low,
        lin_mon, -not_le, h]

theorem cup1_ε (v) : cup1 (fun e f => ε (v * e) • f) = (2 : ℝ) • U (D v * T 1) ∧
    cup1 (fun e f => ε (f * v) • e) = (2 : ℝ) • U (D v * T 1) := by
  simp only [cup1, ← T_comm 1 v, D_eq, add_mul, sub_mul, map_add, map_sub, steps v, mon_zero, mul_one, one_mul,
    smul_mul_assoc, map_smul, show U (U v * T 1) = U v * T 1 by simpa [U_T] using (UU v (T 1)).1,
    show U (T 1) = T 1 from U_T 1]
  constructor <;> module

theorem cup1_mul (a b : Bool) (v w) : cup1 (fun e f => cond a U .id (v * e) * cond b D .id (f * w)) =
    (2 : ℝ) • (cond a U .id (v * T 1) * cond b D .id w) := by
  have e : ε (T 1 * w) = ε w + 2 * low 1 w ∧ U (T 1 * w) =
      T 1 * U w + low 0 w • (1 - T 1) + low 1 w • mon 0 1 + low 2 w • mon 0 2 + low 3 w • mon 0 3 := by
    simp only [← T_comm 1 w, ← T_comm 1 (U w), steps w, and_self]
  have m (k l g h x) : mon k g * (mon l h * x) = table (k + l) g h * x := by rw [← mul_assoc, mon_mul]
  cases a <;> cases b <;> simp only [cup1, cond, LinearMap.id_apply, D_eq, steps, e, mon_zero, mul_one, one_mul] <;>
    simp [mul_add, add_mul, mul_sub, sub_mul, mul_assoc, m, mon_mul, table, mon_zero, T] <;> module

/-- Twice the copairing of a bond of strength `n`. -/
def cupN (n : ℕ) (F : 𝔸 → 𝔸 → 𝔸) : 𝔸 := (2 : ℝ) • F (T 0) (T n) +
  ∑ j ∈ Finset.range n, (cup1 (fun e f => F (T j * e) (f * T (n - (j + 1 : ℕ)))) - (2 : ℝ) • F (T j) (T (n - j)))

theorem cupN_mul (n) (a b : Bool) (v w) : cupN n (fun e f => cond a U .id (v * e) * cond b D .id (f * w)) =
    (2 : ℝ) • (cond a U .id (v * T n) * cond b D .id w) := by
  simp only [cupN, ← mul_assoc v, mul_assoc _ _ w, cup1_mul]
  --> ⊢ 2 • ((bif a then U else LinearMap.id) (v * T 0) * (bif b then D else LinearMap.id) (T ↑n * w)) + ∑ x ∈ Finset.range n, (2 • ((bif a then U else LinearMap.id) (v * T ↑x * T 1) * (bif b then D else LinearMap.id) (T (↑n - ↑(x + 1)) * w)) - 2 • ((bif a then U else LinearMap.id) (v * T ↑x) * (bif b then D else LinearMap.id) (T (↑n - ↑x) * w))) = …
  simp only [mul_assoc v, T_mul, ← Nat.cast_succ]
  --> ⊢ … + ∑ x ∈ Finset.range n, (2 • ((bif a then U else LinearMap.id) (v * mon (↑x.succ) 0) * …) - …) = …
  rw [Finset.sum_range_sub fun j => (2 : ℝ) • (cond a U .id (v * T j) * cond b D .id (T (n - j) * w))]
  --> ⊢ … + (2 • (… * (bif b then D else LinearMap.id) (T (↑n - ↑n) * w)) - 2 • ((bif a then U else LinearMap.id) (v * T ↑0) * (bif b then D else LinearMap.id) (T (↑n - ↑0) * w))) = 2 • ((bif a then U else LinearMap.id) (v * T ↑n) * (bif b then D else LinearMap.id) w)
  simp [mon_zero]

theorem clamp_eq (v) {k} (hk : 0 ≤ k) : U (D v * T k) = U (v * T k) + ε v • T k - U v * T k := by
  have := (UU v (T k)).1
  --> this : U (U v * U (T k)) = U v * U (T k)
  simp_all [D_eq, add_mul, sub_mul, U_T]

theorem cupN_ε (v) : cupN 5 (fun e f => ε (v * e) • f) = (2 : ℝ) • U (T 5 * D v) ∧
    cupN 5 (fun e f => ε (f * v) • e) = (2 : ℝ) • U (T 5 * D v) := by
  have a (i j) : cup1 (fun e f => ε (v * (T i * e)) • (f * T j)) = (2 : ℝ) • U (D (v * T i) * T 1) * T j := by
    rw [← (cup1_ε _).1]
    --> ⊢ (cup1 fun e f => ε (v * (T i * e)) • (f * T j)) = (cup1 fun e f => ε (v * T i * e) • f) * T j
    simp only [cup1, add_mul, sub_mul, smul_mul_assoc, mul_assoc]
  have b (i j) : cup1 (fun e f => ε (f * T i * v) • (T j * e)) = (2 : ℝ) • U (D (v * T i) * T 1) * T j := by
    rw [← (cup1_ε _).2, T_comm j, T_comm i]
    --> ⊢ (cup1 fun e f => ε (f * T i * v) • (T j * e)) = T j * cup1 fun e f => ε (f * (T i * v)) • e
    simp only [cup1, mul_add, mul_sub, mul_smul_comm, mul_assoc]
  simp only [cupN, a, b, ← T_comm 5 (D v)]
  --> ⊢ 2 • ε (v * T 0) • T ↑5 + ∑ x ∈ Finset.range 5, (2 • U (D (v * T ↑x) * T 1) * T (↑5 - ↑(x + 1)) - 2 • ε (v * T ↑x) • T (↑5 - ↑x)) = 2 • U (D v * T 5) ∧ 2 • ε (T ↑5 * v) • T 0 + ∑ x ∈ Finset.range 5, (2 • U (D (v * T (↑5 - ↑(x + 1))) * T 1) * T ↑x - 2 • ε (T (↑5 - ↑x) * v) • T ↑x) = 2 • U (D v * T 5)
  simp [Finset.sum_range_succ, clamp_eq, ← T_comm _ v, mul_assoc, add_mul, sub_mul, mon_zero, T]
  constructor <;> module

/-- The basis of the polynomial part. A leg has the first 21 of these. -/
def B (a : ℕ) : 𝔸 := mon (a / 4 : ℕ) (Fin.ofNat 4 a)

/-- Twice the copairing, in coordinates. -/
def cupT (c d : ℕ) : ℤ :=
  if c % 4 + d % 4 = 0 then (if c + d = 16 ∨ c + d = 20 ∧ c * d = 0 then 1 else if c + d = 24 then -1 else 0)
  else if c % 4 + d % 4 = 1 then (if c + d = 21 then 1 else if c + d = 17 then -1 else 0)
  else if c + d = 21 then (if c % 4 = 3 then 1 else -1) else 0

def dual (d : ℕ) : 𝔸 := ∑ c : Fin 21, (cupT c d / 2 : ℝ) • B c

theorem sum_dual (F : 𝔸 →ₗ[ℝ] 𝔸 →ₗ[ℝ] 𝔸) {x} (h : cupN 5 (F · ·) = (2 : ℝ) • x) :
    ∑ d : Fin 21, F (dual d) (B d) = x := by
  refine smul_right_injective _ (two_ne_zero' ℝ) (Eq.trans ?_ h)
  --> ⊢ (fun x => 2 • x) (∑ d, (F (dual ↑d)) (B ↑d)) = cupN 5 fun x1 x2 => (F x1) x2
  simp only [dual, ← fun d => Finset.sum_range (n := 21) fun c => (cupT c d / 2 : ℝ) • B c]
  --> ⊢ 2 • ∑ x, (F (∑ i ∈ Finset.range 21, (↑(cupT i ↑x) / 2) • B i)) (B ↑x) = cupN 5 fun x1 x2 => (F x1) x2
  rw [← Finset.sum_range fun d => F (∑ c ∈ Finset.range 21, (cupT c d / 2 : ℝ) • B c) (B d)]
  --> ⊢ 2 • ∑ i ∈ Finset.range 21, (F (∑ c ∈ Finset.range 21, (↑(cupT c i) / 2) • B c)) (B i) = cupN 5 fun x1 x2 => (F x1) x2
  simp [Finset.sum_range_succ, cupN, cup1, cupT, B, T]
  module

end Al

open Al in
abbrev alg : Model where
  k := ℝ
  M := 𝔸
  J := Fin 21
  U := U
  D := D
  ε := ε
  T := T
  e d := dual d
  f d := B d
  T0 := mon_zero
  TT _ _ := T_mul ..
  Tc := T_comm
  U1 := U_one
  D1 := by simp [D_eq]
  UT _ := ⟨1, _, by rw [one_smul, U_T]⟩
  DT _ := ⟨1, _, by rw [one_smul, D_T]⟩
  UU _ _ := (UU ..).1
  DD x y := by rw [D_eq (_ * _)]; /-> ⊢ D x * D y + ε (D x * D y) • 1 - U (D x * D y) = D x * D y -/ simp [DD]
  UD _ _ := (UD ..).1
  DU _ _ := (DU ..).1
  εU _ _ := (DU ..).2.symm.trans (UD ..).2
  cup a b v w := sum_dual ((LinearMap.mul ℝ 𝔸).compl₁₂ (cond a U .id ∘ₗ .mulLeft ℝ v) (cond b D .id ∘ₗ .mulRight ℝ w))
    (cupN_mul 5 a b v w)
  cupL v := sum_dual (.lsmul ℝ 𝔸 ∘ₗ ε ∘ₗ .mulLeft ℝ v) (cupN_ε v).1
  cupR v := sum_dual (.flip (.lsmul ℝ 𝔸 ∘ₗ ε ∘ₗ .mulRight ℝ v)) (cupN_ε v).2

end
end R

end

section -- R.Tree


/-! Every planar circuit followed by a tree gives the same message in both models. -/
namespace R
open Function
noncomputable section

inductive Proj | I | U | D | E
  deriving DecidableEq

def Model.P (m : Model) : Proj → m.M →ₗ[m.k] m.M
  | .I => .id
  | .U => m.U
  | .D => m.D
  | .E => m.ε.smulRight 1

@[simp↓] theorem trop_E (f s) : trop.P .E f s = f false + f true := mul_one _

theorem AD.P {f g h k} (a : AD f g h k) (o) : AD (trop.P o f) (trop.P o g) (trop.P o h) (trop.P o k) := by
  have e (f) : trop.P .E f = tropP true (tropP false f) := by
    ext (_ | _) <;> simp [Model.P, MP.add_def]
  cases o
  --> ⊢ AD ((trop.P Proj.I) f) ((trop.P Proj.I) g) ((trop.P Proj.I) h) ((trop.P Proj.I) k)
  exacts [a, a.proj _, a.proj _, by simpa only [e] using (a.proj _).proj _]

/-- What an observable depends on, in each model. -/
structure Ctx where
  ty : Model → Type
  rel : ty trop → ty trop → ty trop → ty trop → Prop

abbrev Ob (Γ : Ctx) := ∀ m, Γ.ty m → m.M

namespace Ob
variable {Γ Δ : Ctx}

def P (o : Proj) (y : Ob Γ) : Ob Γ := fun m ρ => m.P o (y m ρ)
def T (k : ℤ) : Ob Γ := fun m _ => m.T k

def AD4 (f g h k : Γ.ty trop → Bool → MP) : Prop := ∀ a b c d, Γ.rel a b c d → AD (f a) (g b) (h c) (k d)

def SM (y : Ob Γ) : Prop := AD4 (y trop) (y trop) (y trop) (y trop)

theorem SM.mul {x y : Ob Γ} (p : SM x) (q : SM y) : SM (x * y) := fun a b c d r => (p a b c d r).mul (q a b c d r)
theorem SM.P {x : Ob Γ} (p : SM x) (o) : SM (P o x) := fun a b c d r => (p a b c d r).P o

/-- Four observables that differ only by the operation at one place. -/
def Quad (y : Proj → Ob Γ) : Prop := (∀ ρ, y .I alg ρ + y .E alg ρ = y .U alg ρ + y .D alg ρ) ∧
  ∃ p q, AD4 p q (y .I trop) (y .I trop) ∧ ∀ ρ, y .U trop ρ = y .I trop ρ + p ρ ∧
    y .D trop ρ = y .I trop ρ + q ρ ∧ y .E trop ρ = y .I trop ρ + p ρ + q ρ

theorem SM.quad {x : Ob Γ} (p : SM x) : Quad (Ob.P · x) := by
  refine ⟨by simp [Ob.P, Model.P, Al.D_eq], fun ρ s => cond s (x trop ρ false) 0, fun ρ s => cond s 0 (x trop ρ true),
    fun a b c d r s t => ?_, fun ρ => ?_⟩
  --> a b c d : Γ.ty trop;  r : Γ.rel a b c d;  s t : Bool
  --> ⊢ (fun ρ s => bif s then x trop ρ false else 0) a s * (fun ρ s => bif s then 0 else x trop ρ true) b t ≤ (fun x_1 => Ob.P x_1 x) Proj.I trop c (s && t) * (fun x_1 => Ob.P x_1 x) Proj.I trop d (s || t)
  · cases s <;> cases t <;> simp
    --> ⊢ x trop a false * x trop b true ≤ Ob.P Proj.I x trop c false * Ob.P Proj.I x trop d true
    exact p a b c d r false true
  --> ρ : Γ.ty trop  ⊢ (long)
  · and_intros <;> ext (_ | _) <;> simp [Ob.P, Model.P, add_comm]

theorem Quad.P {y : Proj → Ob Γ} (h : Quad y) (o) : Quad fun k => P o (y k) := by
  obtain ⟨e, p, q, h, f⟩ := h
  --> e : ∀ (ρ : Γ.ty alg), y Proj.I alg ρ + y Proj.E alg ρ = y Proj.U alg ρ + y Proj.D alg ρ
  --> p q : Γ.ty trop → Bool → MP;  h : AD4 p q (y Proj.I trop) (y Proj.I trop)
  --> f : ∀ (ρ : Γ.ty trop), y Proj.U trop ρ = y Proj.I trop ρ + p ρ ∧ y Proj.D trop ρ = y Proj.I trop ρ + q ρ ∧ y Proj.E trop ρ = y Proj.I trop ρ + p ρ + q ρ
  exact ⟨by simp only [Ob.P, ← map_add, e, implies_true], _, _, fun a b c d r => (h a b c d r).P o, by simp [Ob.P, f]⟩

theorem Quad.mul {y : Proj → Ob Γ} {x} (h : Quad y) (s : SM x) : Quad fun k => y k * x := by
  obtain ⟨e, p, q, h, f⟩ := h
  --> e : ∀ (ρ : Γ.ty alg), y Proj.I alg ρ + y Proj.E alg ρ = y Proj.U alg ρ + y Proj.D alg ρ
  --> p q : Γ.ty trop → Bool → MP;  h : AD4 p q (y Proj.I trop) (y Proj.I trop)
  --> f : ∀ (ρ : Γ.ty trop), y Proj.U trop ρ = y Proj.I trop ρ + p ρ ∧ y Proj.D trop ρ = y Proj.I trop ρ + q ρ ∧ y Proj.E trop ρ = y Proj.I trop ρ + p ρ + q ρ
  exact ⟨by simp [← add_mul, e], _, _, fun a b c d r => (h a b c d r).mul (s a b c d r), by simp [add_mul, f]⟩

theorem Quad.mul' {y : Proj → Ob Γ} {x} (h : Quad y) (s : SM x) : Quad fun k => x * y k := by
  obtain ⟨e, p, q, h, f⟩ := h
  --> e : ∀ (ρ : Γ.ty alg), y Proj.I alg ρ + y Proj.E alg ρ = y Proj.U alg ρ + y Proj.D alg ρ
  --> p q : Γ.ty trop → Bool → MP;  h : AD4 p q (y Proj.I trop) (y Proj.I trop)
  --> f : ∀ (ρ : Γ.ty trop), y Proj.U trop ρ = y Proj.I trop ρ + p ρ ∧ y Proj.D trop ρ = y Proj.I trop ρ + q ρ ∧ y Proj.E trop ρ = y Proj.I trop ρ + p ρ + q ρ
  exact ⟨by simp [← mul_add, e], _, _, fun a b c d r => (s a b c d r).mul (h a b c d r), by simp [mul_add, f]⟩

/-- The closure under the four term rule. -/
inductive Sp (S : Ob Γ → Prop) : Ob Γ → Prop
  | base {y} : S y → Sp S y
  | quad {y} (h : Quad y) (k) : (∀ l, l ≠ k → Sp S (y l)) → Sp S (y k)

theorem Sp.bind {S : Ob Γ → Prop} {S' y} (h : Sp S y) (Φ : Ob Γ → Ob Δ)
    (a : ∀ y, Quad y → Quad fun k => Φ (y k)) (b : ∀ y, S y → Sp S' (Φ y)) : Sp S' (Φ y) := by
  induction h with
  --> h : S y✝  ⊢ Sp S' (Φ y✝)
  | base h => exact b _ h
  --> y✝ : Proj → Ob Γ;  h : Quad y✝;  k : Proj;  a✝ : ∀ (l : Proj), l ≠ k → Sp S (y✝ l)
  --> ih : ∀ (l : Proj), l ≠ k → Sp S' (Φ (y✝ l))  ⊢ Sp S' (Φ (y✝ k))
  | quad h k _ ih => exact .quad (a _ h) k ih

theorem Sp.all {S : Ob Γ → Prop} {y} (h : Quad y) (k) (a : ∀ l, l ≠ k → Sp S (y l)) (l) : Sp S (y l) :=
  if e : l = k then e ▸ .quad h k a else a l e

abbrev Γ0 : Ctx := ⟨fun m => ℕ → m.M, fun a b c d => ∀ v, AD (a v) (b v) (c v) (d v)⟩
abbrev Γ1 : Ctx := ⟨fun m => (ℕ → m.M) × m.J, fun a b c d => Γ0.rel a.1 b.1 c.1 d.1 ∧ c.2 = (a.2 && b.2) ∧ d.2 = (a.2 || b.2)⟩

def var (i : ℕ) : Ob Γ0 := fun _ ρ => ρ i

/-- A planar tree on the variables from `i` to before `j`. -/
inductive Tr : ℕ → ℕ → Ob Γ0 → Prop
  | var (i) : Tr i (i + 1) (var i)
  | T (i k) : Tr i i (T k)
  | mul {i j k x y} : Tr i j x → Tr j k y → Tr i k (x * y)
  | P {i j x} : Tr i j x → ∀ o, Tr i j (P o x)

theorem Tr.le {i j x} (h : Tr i j x) : i ≤ j := by induction h <;> omega

theorem Tr.sm {i j x} (h : Tr i j x) : SM x := by
  induction h with
  --> ⊢ (Ob.var i).SM
  | var i => exact fun _ _ _ _ r => r i
  --> k : ℤ  ⊢ (Ob.T k).SM
  | T i k => exact fun _ _ _ _ _ => .T k
  --> a✝¹ : Tr i✝ j✝ x✝;  a✝ : Tr j✝ k✝ y✝;  a : x✝.SM;  b : y✝.SM  ⊢ (x✝ * y✝).SM
  | mul _ _ a b => exact a.mul b
  --> a✝ : Tr i✝ j✝ x✝;  o : Proj;  a : x✝.SM  ⊢ (Ob.P o x✝).SM
  | P _ o a => exact a.P o

theorem Tr.one (i) : Tr i i 1 := (by ext m; exact m.T0 : (Ob.T 0 : Ob Γ0) = 1) ▸ .T i 0

theorem Tr.const {i j x} (h : Tr i j x) (e : i = j) : (∀ n, Tr n n x) ∧ ∀ m ρ, ∃ (c : m.k) (k : ℤ), x m ρ = c • m.T k := by
  induction h with
  --> e : i✝ = i✝ + 1
  --> ⊢ (∀ (n : ℕ), Tr n n (Ob.var i✝)) ∧ ∀ (m : Model) (ρ : Γ0.ty m), ∃ c k, Ob.var i✝ m ρ = c • m.T k
  | var => omega
  --> k : ℤ;  e : i✝ = i✝
  --> ⊢ (∀ (n : ℕ), Tr n n (Ob.T k)) ∧ ∀ (m : Model) (ρ : Γ0.ty m), ∃ c k_1, Ob.T k m ρ = c • m.T k_1
  | T _ k => exact ⟨(.T · k), fun _ _ => ⟨1, k, (one_smul ..).symm⟩⟩
  | mul a b c d =>
    --> a : Tr i✝ j✝ x✝;  b : Tr j✝ k✝ y✝
    --> c : i✝ = j✝ → (∀ (n : ℕ), Tr n n x✝) ∧ ∀ (m : Model) (ρ : Γ0.ty m), ∃ c k, x✝ m ρ = c • m.T k
    --> d : j✝ = k✝ → (∀ (n : ℕ), Tr n n y✝) ∧ ∀ (m : Model) (ρ : Γ0.ty m), ∃ c k, y✝ m ρ = c • m.T k
    --> e : i✝ = k✝
    --> ⊢ (∀ (n : ℕ), Tr n n (x✝ * y✝)) ∧ ∀ (m : Model) (ρ : Γ0.ty m), ∃ c k, (x✝ * y✝) m ρ = c • m.T k
    have := a.le; have := b.le
    --> this✝ : i✝ ≤ j✝;  this : j✝ ≤ k✝
    obtain ⟨a, c⟩ := c (by omega)
    --> a : ∀ (n : ℕ), Tr n n x✝;  c : ∀ (m : Model) (ρ : Γ0.ty m), ∃ c k, x✝ m ρ = c • m.T k
    obtain ⟨b, d⟩ := d (by omega)
    --> b : ∀ (n : ℕ), Tr n n y✝;  d : ∀ (m : Model) (ρ : Γ0.ty m), ∃ c k, y✝ m ρ = c • m.T k
    refine ⟨fun n => (a n).mul (b n), fun m ρ => ?_⟩
    --> m : Model;  ρ : Γ0.ty m
    obtain ⟨s, k, c⟩ := c m ρ
    --> s : m.k;  k : ℤ;  c : x✝ m ρ = s • m.T k
    obtain ⟨t, l, d⟩ := d m ρ
    --> t : m.k;  l : ℤ;  d : y✝ m ρ = t • m.T l
    exact ⟨t * s, k + l, by simp [c, d, m.TT, smul_smul]⟩
  | P _ o a =>
    --> a✝ : Tr i✝ j✝ x✝;  o : Proj
    --> a : i✝ = j✝ → (∀ (n : ℕ), Tr n n x✝) ∧ ∀ (m : Model) (ρ : Γ0.ty m), ∃ c k, x✝ m ρ = c • m.T k
    --> e : i✝ = j✝
    --> ⊢ (∀ (n : ℕ), Tr n n (Ob.P o x✝)) ∧ ∀ (m : Model) (ρ : Γ0.ty m), ∃ c k, Ob.P o x✝ m ρ = c • m.T k
    refine ⟨fun n => ((a e).1 n).P o, fun m ρ => ?_⟩
    --> m : Model;  ρ : Γ0.ty m
    obtain ⟨c, k, a⟩ := (a e).2 m ρ
    --> c : m.k;  k : ℤ;  a : x✝ m ρ = c • m.T k
    obtain ⟨d, l, b⟩ : ∃ (c : m.k) (l : ℤ), m.P o (m.T k) = c • m.T l := by
      cases o
      --> ⊢ ∃ c l, (m.P Proj.I) (m.T k) = c • m.T l
      exacts [⟨1, k, (one_smul ..).symm⟩, m.UT k, m.DT k, ⟨m.ε (m.T k), 0, by simp [m.T0, Model.P]⟩]
    exact ⟨c * d, l, by simp [Ob.P, a, b, smul_smul]⟩

theorem Tr.indep {i j x} (h : Tr i j x) {v} (hv : v < i ∨ j ≤ v) (m ρ z) : x m (update ρ v z) = x m ρ := by
  induction h with
  --> hv : v < i ∨ i + 1 ≤ v  ⊢ Ob.var i m (update ρ v z) = Ob.var i m ρ
  | var i => exact update_of_ne (by omega) ..
  --> k✝ : ℤ;  hv : v < i✝ ∨ i✝ ≤ v  ⊢ Ob.T k✝ m (update ρ v z) = Ob.T k✝ m ρ
  | T => rfl
  --> a : Tr i✝ j✝ x✝;  b : Tr j✝ k✝ y✝;  c : v < i✝ ∨ j✝ ≤ v → x✝ m (update ρ v z) = x✝ m ρ
  --> d : v < j✝ ∨ k✝ ≤ v → y✝ m (update ρ v z) = y✝ m ρ;  hv : v < i✝ ∨ k✝ ≤ v
  --> ⊢ (x✝ * y✝) m (update ρ v z) = (x✝ * y✝) m ρ
  | mul a b c d => exact congrArg₂ (· * ·) (c (by have := b.le; omega)) (d (by have := a.le; /-> this : i✝ ≤ j✝  ⊢ v < j✝ ∨ k✝ ≤ v -/ omega))
  --> a✝ : Tr i✝ j✝ x✝;  o : Proj;  a : v < i✝ ∨ j✝ ≤ v → x✝ m (update ρ v z) = x✝ m ρ
  --> hv : v < i✝ ∨ j✝ ≤ v  ⊢ Ob.P o x✝ m (update ρ v z) = Ob.P o x✝ m ρ
  | P _ o a => exact congrArg (m.P o) (a hv)

def lift (y : Ob Γ0) : Ob Γ1 := fun m ρ => y m ρ.1
def avg (y : Ob Γ1) : Ob Γ0 := fun m ρ => ∑ j, y m (ρ, j)
def e : Ob Γ1 := fun m ρ => m.e ρ.2
def f : Ob Γ1 := fun m ρ => m.f ρ.2

theorem Tr.sl {i j x} (h : Tr i j x) : SM (lift x) := fun _ _ _ _ r => h.sm _ _ _ _ r.1

theorem sm_e : SM e := by
  rintro ⟨_, a⟩ ⟨_, b⟩ ⟨_, _⟩ ⟨_, _⟩ ⟨-, ⟨⟩, ⟨⟩⟩
  --> fst✝³ : ℕ → trop.M;  a : trop.J;  fst✝² : ℕ → trop.M;  b : trop.J;  fst✝¹ fst✝ : ℕ → trop.M
  --> ⊢ AD (e trop (fst✝³, a)) (e trop (fst✝², b)) (e trop (fst✝¹, match (fst✝³, a).2 with | false => false | true => (fst✝², b).2)) (e trop (fst✝, match (fst✝³, a).2 with | true => true | false => (fst✝², b).2))
  cases a <;> cases b <;> simp [AD, e]

theorem sm_f : SM f := by
  rintro ⟨_, a⟩ ⟨_, b⟩ ⟨_, _⟩ ⟨_, _⟩ ⟨-, ⟨⟩, ⟨⟩⟩
  --> fst✝³ : ℕ → trop.M;  a : trop.J;  fst✝² : ℕ → trop.M;  b : trop.J;  fst✝¹ fst✝ : ℕ → trop.M
  --> ⊢ AD (f trop (fst✝³, a)) (f trop (fst✝², b)) (f trop (fst✝¹, match (fst✝³, a).2 with | false => false | true => (fst✝², b).2)) (f trop (fst✝, match (fst✝³, a).2 with | true => true | false => (fst✝², b).2))
  simp only [AD, f, tropT, ← MP.exp_add, MP.exp_le]
  --> ⊢ ∀ (s t : Bool), 5 * bit a * bit s + 5 * bit b * bit t ≤ 5 * bit (match a with | false => false | true => b) * bit (s && t) + 5 * bit (match a with | true => true | false => b) * bit (s || t)
  revert a b
  --> ⊢ ∀ (a b : trop.J) (s t : Bool), …
  decide

theorem Quad.avg {y} (h : Quad y) : Quad fun k => avg (y k) := by
  obtain ⟨e, p, q, h, f⟩ := h
  --> e : ∀ (ρ : Γ1.ty alg), y Proj.I alg ρ + y Proj.E alg ρ = y Proj.U alg ρ + y Proj.D alg ρ
  --> p q : Γ1.ty trop → Bool → MP;  h : AD4 p q (y Proj.I trop) (y Proj.I trop)
  --> f : ∀ (ρ : Γ1.ty trop), y Proj.U trop ρ = y Proj.I trop ρ + p ρ ∧ y Proj.D trop ρ = y Proj.I trop ρ + q ρ ∧ y Proj.E trop ρ = y Proj.I trop ρ + p ρ + q ρ
  refine ⟨?_, fun ρ => ∑ j, p (ρ, j), fun ρ => ∑ j, q (ρ, j), fun a b c d r => .sum fun i j => h _ _ _ _ ⟨r, rfl, rfl⟩, ?_⟩
  --> ⊢ ∀ (ρ : Γ0.ty alg), (fun k => (y k).avg) Proj.I alg ρ + (fun k => (y k).avg) Proj.E alg ρ = (fun k => (y k).avg) Proj.U alg ρ + (fun k => (y k).avg) Proj.D alg ρ
  all_goals simp only [Ob.avg, ← Finset.sum_add_distrib, e, f, implies_true, and_self]

/-- A site of price `β` takes the legs `g` and `g + 1`, and leaves these. -/
def _root_.R.Model.sub (m : Model) (g : ℕ) (β : ℤ) (ρ : ℕ → m.M) (j : m.J) : ℕ → m.M :=
  update (update ρ g (m.U (m.T 5 * m.D (m.T (-β) * ρ g * ρ (g + 1) * m.e j)))) (g + 1) (m.f j)

def sub (g : ℕ) (β : ℤ) (y : Ob Γ0) : Ob Γ1 := fun m ρ => y m (m.sub g β ρ.1 ρ.2)

theorem rel_sub (g β) {a b c d} (r : Γ1.rel a b c d) :
    Γ0.rel (trop.sub g β a.1 a.2) (trop.sub g β b.1 b.2) (trop.sub g β c.1 c.2) (trop.sub g β d.1 d.2) := fun v => by
  --> ⊢ AD (trop.sub g β a.1 a.2 v) (trop.sub g β b.1 b.2 v) (trop.sub g β c.1 c.2 v) (trop.sub g β d.1 d.2 v)
  simp only [Model.sub, update_apply]
  split_ifs
  --> h✝ : v = g + 1
  --> ⊢ AD (tropT (5 * bit a.2)) (tropT (5 * bit b.2)) (tropT (5 * bit c.2)) (tropT (5 * bit d.2))
  exacts [sm_f a b c d r,
    ((Tr.T g 5).sl.mul (((((Tr.T g (-β)).mul (.var _)).mul (.var _)).sl.mul sm_e).P .D)).P .U a b c d r, r.1 v]

theorem SM.sub {g β y} (h : SM y) : SM (sub g β y) := fun _ _ _ _ r => h _ _ _ _ (rel_sub g β r)

theorem Quad.sub {g β y} (h : Quad y) : Quad fun k => sub g β (y k) := by
  obtain ⟨e, p, q, h, f⟩ := h
  --> e : ∀ (ρ : Γ0.ty alg), y Proj.I alg ρ + y Proj.E alg ρ = y Proj.U alg ρ + y Proj.D alg ρ
  --> p q : Γ0.ty trop → Bool → MP;  h : AD4 p q (y Proj.I trop) (y Proj.I trop)
  --> f : ∀ (ρ : Γ0.ty trop), y Proj.U trop ρ = y Proj.I trop ρ + p ρ ∧ y Proj.D trop ρ = y Proj.I trop ρ + q ρ ∧ y Proj.E trop ρ = y Proj.I trop ρ + p ρ + q ρ
  exact ⟨fun _ => e _, _, _, fun _ _ _ _ r => h _ _ _ _ (rel_sub g β r), fun _ => f _⟩

theorem Tr.away {i j x} (h : Tr i j x) {g} (β) (hg : j ≤ g ∨ g + 2 ≤ i ∨ i = j) : sub g β x = lift x := by
  ext m ρ
  --> m : Model;  ρ : Γ1.ty m  ⊢ sub g β x m ρ = x.lift m ρ
  exact (h.indep (by omega) ..).trans (h.indep (by omega) ..)

theorem sub_mul' (g β x y) : sub g β (x * y) = sub g β x * sub g β y := rfl

/-- The normal forms to the left and to the right of the new face. -/
def NL (i j : ℕ) (y : Ob Γ1) : Prop := ∃ o k u v, Tr i k u ∧ Tr k j v ∧ o ≠ .D ∧ y = lift u * P o (lift v * e)
def NR (i j : ℕ) (y : Ob Γ1) : Prop := ∃ o k v u, Tr i k v ∧ Tr k j u ∧ o ≠ .U ∧ y = P o (f * lift v) * lift u

set_option hygiene false in
macro "obs" : term => `(⟨by decide, by
  ext m ρ; simp [Ob.P, Ob.T, lift, Model.P, mul_assoc, m.UU, m.DD, m.UD, m.DU, m.εU]⟩)

theorem NL.root {i j v} (h : Tr i j v) (o) : Sp (NL i j) (P o (lift v * e)) :=
  .all (h.sl.mul sm_e).quad .D (fun o ho => .base ⟨o, _, _, _, .one i, h, ho, (one_mul _).symm⟩) o

theorem NR.root {i j v} (h : Tr i j v) (o) : Sp (NR i j) (P o (f * lift v)) :=
  .all (sm_f.mul h.sl).quad .U (fun o ho => .base ⟨o, _, _, _, h, .one j, ho, (mul_one _).symm⟩) o

theorem NL.op {i j y} (h : Sp (NL i j) y) (o) : Sp (NL i j) (P o y) := by
  refine h.bind (P o) (fun _ h => h.P o) ?_
  --> ⊢ ∀ (y : Ob Γ1), NL i j y → Sp (NL i j) (P o y)
  rintro _ ⟨p, k, u, v, a, b, c, rfl⟩
  --> p : Proj;  k : ℕ;  u v : Ob Γ0;  a : Tr i k u;  b : Tr k j v;  c : p ≠ Proj.D
  --> ⊢ Sp (NL i j) (P o (u.lift * P p (v.lift * e)))
  have s := (b.sl.mul sm_e).P p
  --> s : (P p (v.lift * e)).SM
  cases p
  --> c : Proj.I ≠ Proj.D;  s : (P Proj.I (v.lift * e)).SM
  --> ⊢ Sp (NL i j) (P o (u.lift * P Proj.I (v.lift * e)))
  · convert NL.root (a.mul b) o using 2
    --> ⊢ u.lift * P Proj.I (v.lift * e) = (u * v).lift * e
    exact (mul_assoc _ (lift v) e).symm
  --> c : Proj.U ≠ Proj.D;  s : (P Proj.U (v.lift * e)).SM
  --> ⊢ Sp (NL i j) (P o (u.lift * P Proj.U (v.lift * e)))
  · refine .all (a.sl.mul s).quad .D (fun o ho => ?_) o
    --> ho : o ≠ Proj.D
    cases o
    --> ho : Proj.I ≠ Proj.D  ⊢ Sp (NL i j) (P Proj.I (u.lift * P Proj.U (v.lift * e)))
    · exact .base ⟨.U, _, _, _, a, b, obs⟩
    --> ho : Proj.U ≠ Proj.D  ⊢ Sp (NL i j) (P Proj.U (u.lift * P Proj.U (v.lift * e)))
    · refine .quad ((a.sl.quad.mul s).P .U) .I fun o ho => ?_
      --> ho : o ≠ Proj.I  ⊢ Sp (NL i j) (P Proj.U (P o u.lift * P Proj.U (v.lift * e)))
      cases o
      --> ho : Proj.I ≠ Proj.I  ⊢ Sp (NL i j) (P Proj.U (P Proj.I u.lift * P Proj.U (v.lift * e)))
      exacts [absurd rfl ho, .base ⟨.U, _, _, _, a.P .U, b, obs⟩, .base ⟨.U, _, _, _, .one i, (a.P .D).mul b, obs⟩,
        .base ⟨.U, _, _, _, .one i, (a.P .E).mul b, by decide, by
          --> ho : Proj.E ≠ Proj.I
          --> ⊢ P Proj.U (P Proj.E u.lift * P Proj.U (v.lift * e)) = lift 1 * P Proj.U ((P Proj.E u * v).lift * e)
          ext m ρ
          --> m : Model;  ρ : Γ1.ty m
          --> ⊢ P Proj.U (P Proj.E u.lift * P Proj.U (v.lift * e)) m ρ = (lift 1 * P Proj.U ((P Proj.E u * v).lift * e)) m ρ
          have := m.UU 1 (v m ρ.1 * m.e ρ.2)
          --> this : m.U (m.U 1 * m.U (v m ρ.1 * m.e ρ.2)) = m.U 1 * m.U (v m ρ.1 * m.e ρ.2)
          simp_all [Ob.P, lift, Model.P, m.U1, e]⟩]
    --> ho : Proj.D ≠ Proj.D  ⊢ Sp (NL i j) (P Proj.D (u.lift * P Proj.U (v.lift * e)))
    · exact absurd rfl ho
    --> ho : Proj.E ≠ Proj.D  ⊢ Sp (NL i j) (P Proj.E (u.lift * P Proj.U (v.lift * e)))
    · exact .base ⟨.E, _, _, _, .one i, (a.P .D).mul b, obs⟩
  --> c : Proj.D ≠ Proj.D;  s : (P Proj.D (v.lift * e)).SM
  --> ⊢ Sp (NL i j) (P o (u.lift * P Proj.D (v.lift * e)))
  · exact absurd rfl c
  --> c : Proj.E ≠ Proj.D;  s : (P Proj.E (v.lift * e)).SM
  --> ⊢ Sp (NL i j) (P o (u.lift * P Proj.E (v.lift * e)))
  · exact .base ⟨.E, _, _, _, a.P o, b, obs⟩

theorem NR.op {i j y} (h : Sp (NR i j) y) (o) : Sp (NR i j) (P o y) := by
  refine h.bind (P o) (fun _ h => h.P o) ?_
  --> ⊢ ∀ (y : Ob Γ1), NR i j y → Sp (NR i j) (P o y)
  rintro _ ⟨p, k, v, u, b, a, c, rfl⟩
  --> p : Proj;  k : ℕ;  v u : Ob Γ0;  b : Tr i k v;  a : Tr k j u;  c : p ≠ Proj.U
  --> ⊢ Sp (NR i j) (P o (P p (f * v.lift) * u.lift))
  have s := (sm_f.mul b.sl).P p
  --> s : (P p (f * v.lift)).SM
  cases p
  --> c : Proj.I ≠ Proj.U;  s : (P Proj.I (f * v.lift)).SM
  --> ⊢ Sp (NR i j) (P o (P Proj.I (f * v.lift) * u.lift))
  · convert NR.root (b.mul a) o using 2
    --> ⊢ P Proj.I (f * v.lift) * u.lift = f * (v * u).lift
    exact mul_assoc f (lift v) _
  --> c : Proj.U ≠ Proj.U;  s : (P Proj.U (f * v.lift)).SM
  --> ⊢ Sp (NR i j) (P o (P Proj.U (f * v.lift) * u.lift))
  · exact absurd rfl c
  --> c : Proj.D ≠ Proj.U;  s : (P Proj.D (f * v.lift)).SM
  --> ⊢ Sp (NR i j) (P o (P Proj.D (f * v.lift) * u.lift))
  · refine .all (s.mul a.sl).quad .U (fun o ho => ?_) o
    --> ho : o ≠ Proj.U
    cases o
    --> ho : Proj.I ≠ Proj.U  ⊢ Sp (NR i j) (P Proj.I (P Proj.D (f * v.lift) * u.lift))
    · exact .base ⟨.D, _, _, _, b, a, obs⟩
    --> ho : Proj.U ≠ Proj.U  ⊢ Sp (NR i j) (P Proj.U (P Proj.D (f * v.lift) * u.lift))
    · exact absurd rfl ho
    --> ho : Proj.D ≠ Proj.U  ⊢ Sp (NR i j) (P Proj.D (P Proj.D (f * v.lift) * u.lift))
    · refine .quad ((a.sl.quad.mul' s).P .D) .I fun o ho => ?_
      --> ho : o ≠ Proj.I  ⊢ Sp (NR i j) (P Proj.D (P Proj.D (f * v.lift) * P o u.lift))
      cases o
      --> ho : Proj.I ≠ Proj.I  ⊢ Sp (NR i j) (P Proj.D (P Proj.D (f * v.lift) * P Proj.I u.lift))
      exacts [absurd rfl ho, .base ⟨.D, _, _, _, b.mul (a.P .U), .one j, obs⟩, .base ⟨.D, _, _, _, b, a.P .D, obs⟩,
        .base ⟨.D, _, _, _, b.mul (a.P .E), .one j, by decide, by
          --> ho : Proj.E ≠ Proj.I
          --> ⊢ P Proj.D (P Proj.D (f * v.lift) * P Proj.E u.lift) = P Proj.D (f * (v * P Proj.E u).lift) * lift 1
          ext m ρ
          --> m : Model;  ρ : Γ1.ty m
          --> ⊢ P Proj.D (P Proj.D (f * v.lift) * P Proj.E u.lift) m ρ = (P Proj.D (f * (v * P Proj.E u).lift) * lift 1) m ρ
          have := m.DD (m.f ρ.2 * v m ρ.1) 1
          --> this : m.D (m.D (m.f ρ.2 * v m ρ.1) * m.D 1) = m.D (m.f ρ.2 * v m ρ.1) * m.D 1
          simp_all [Ob.P, lift, Model.P, m.D1, f]⟩]
    --> ho : Proj.E ≠ Proj.U  ⊢ Sp (NR i j) (P Proj.E (P Proj.D (f * v.lift) * u.lift))
    · exact .base ⟨.E, _, _, _, b.mul (a.P .U), .one j, by decide, by
        --> ⊢ P Proj.E (P Proj.D (f * v.lift) * u.lift) = P Proj.E (f * (v * P Proj.U u).lift) * lift 1
        ext m ρ; /-> m : Model;  ρ : Γ1.ty m  ⊢ P Proj.E (P Proj.D (f * v.lift) * u.lift) m ρ = (P Proj.E (f * (v * P Proj.U u).lift) * lift 1) m ρ -/ simp [Ob.P, lift, Model.P, ← mul_assoc, m.εU]⟩
  --> c : Proj.E ≠ Proj.U;  s : (P Proj.E (f * v.lift)).SM
  --> ⊢ Sp (NR i j) (P o (P Proj.E (f * v.lift) * u.lift))
  · exact .base ⟨.E, _, _, _, b, a.P o, obs⟩

theorem Tr.left {i j x} (h : Tr i j x) {g} (β) (hi : i ≤ g) (hj : j = g + 1) : Sp (NL i (g + 2)) (sub g β x) := by
  have mul {i j x y} (a : Tr i j x) (b : Sp (NL j (g + 2)) y) : Sp (NL i (g + 2)) (lift x * y) :=
    b.bind (lift x * ·) (fun _ h => h.mul' a.sl) fun _ ⟨o, _, u, _, b, c, d, e⟩ =>
      .base ⟨o, _, _, _, a.mul b, c, d, e ▸ (mul_assoc ..).symm⟩
  induction h with
  | var i =>
    --> hj : i + 1 = g + 1  ⊢ Sp (NL i (g + 2)) (sub g β (Ob.var i))
    obtain rfl : i = g := by omega
    --> ⊢ Sp (NL i (i + 2)) (sub i β (Ob.var i))
    convert NL.op (mul (.T i 5) (NL.root (((Tr.T i (-β)).mul (.var _)).mul (.var _)) .D)) .U
    --> ⊢ sub i β (Ob.var i) = Ob.P Proj.U ((Ob.T 5).lift * Ob.P Proj.D ((Ob.T (-β) * Ob.var i * Ob.var (i + 1)).lift * e))
    ext m ρ
    --> m : Model;  ρ : Γ1.ty m  ⊢ sub i β (Ob.var i) m ρ = Ob.P Proj.U … m ρ
    simp [Ob.P, Ob.T, Ob.var, lift, Model.P, sub, Model.sub, e]
  --> hi : i✝ ≤ g;  hj : i✝ = g + 1  ⊢ Sp (NL i✝ (g + 2)) (sub g β (Ob.T k✝))
  | T => omega
  --> a✝ : Tr i✝ j✝ x✝;  o : Proj;  a : i✝ ≤ g → j✝ = g + 1 → Sp (NL i✝ (g + 2)) (sub g β x✝);  hi : i✝ ≤ g
  --> hj : j✝ = g + 1  ⊢ Sp (NL i✝ (g + 2)) (sub g β (Ob.P o x✝))
  | P _ o a => exact NL.op (a hi hj) o
  | @mul i j k x y a b c d =>
    --> k : ℕ;  y : Ob Γ0;  a : Tr i j x;  b : Tr j k y
    --> c : i ≤ g → j = g + 1 → Sp (NL i (g + 2)) (sub g β x)
    --> d : j ≤ g → k = g + 1 → Sp (NL j (g + 2)) (sub g β y);  hj : k = g + 1
    --> ⊢ Sp (NL i (g + 2)) (sub g β (x * y))
    by_cases e : j ≤ g
    --> e : j ≤ g
    · exact sub_mul' .. ▸ a.away β (.inl e) ▸ mul a (d e hj)
    --> e : ¬j ≤ g
    obtain rfl : j = k := by have := b.le; /-> this : j ≤ k -/ omega
    convert mul ((b.const rfl).1 i) (c hi hj)
    --> ⊢ sub g β (x * y) = y.lift * sub g β x
    ext m ρ
    --> m : Model;  ρ : Γ1.ty m  ⊢ sub g β (x * y) m ρ = (y.lift * sub g β x) m ρ
    obtain ⟨s, n, e⟩ := (b.const rfl).2 m ρ.1
    --> s : m.k;  n : ℤ;  e : y m ρ.1 = s • m.T n
    simp [sub_mul', b.away β (.inr (.inr rfl)), lift, e, m.Tc n]

theorem Tr.right {i j x} (h : Tr i j x) {g} (β) (hi : i = g + 1) (hj : g + 2 ≤ j) : Sp (NR (g + 2) j) (sub g β x) := by
  have mul {i j x y} (a : Tr i j x) (b : Sp (NR (g + 2) i) y) : Sp (NR (g + 2) j) (y * lift x) :=
    b.bind (· * lift x) (fun _ h => h.mul a.sl) fun _ ⟨o, _, _, _, b, c, d, e⟩ =>
      .base ⟨o, _, _, _, b, c.mul a, d, e ▸ mul_assoc ..⟩
  induction h with
  | var i =>
    --> hj : g + 2 ≤ i + 1  ⊢ Sp (NR (g + 2) (i + 1)) (sub g β (Ob.var i))
    subst hi
    --> hj : g + 2 ≤ g + 1 + 1  ⊢ Sp (NR (g + 2) (g + 1 + 1)) (sub g β (Ob.var (g + 1)))
    convert NR.root (.one (g + 2)) .I
    --> ⊢ sub g β (Ob.var (g + 1)) = Ob.P Proj.I (f * lift 1)
    ext m ρ
    --> m : Model;  ρ : Γ1.ty m  ⊢ sub g β (Ob.var (g + 1)) m ρ = Ob.P Proj.I (f * lift 1) m ρ
    simp [Ob.P, Ob.var, lift, Model.P, sub, Model.sub, f]
  --> hi : i✝ = g + 1;  hj : g + 2 ≤ i✝  ⊢ Sp (NR (g + 2) i✝) (sub g β (Ob.T k✝))
  | T => omega
  --> a✝ : Tr i✝ j✝ x✝;  o : Proj;  a : i✝ = g + 1 → g + 2 ≤ j✝ → Sp (NR (g + 2) j✝) (sub g β x✝)
  --> hi : i✝ = g + 1;  hj : g + 2 ≤ j✝  ⊢ Sp (NR (g + 2) j✝) (sub g β (Ob.P o x✝))
  | P _ o a => exact NR.op (a hi hj) o
  | @mul i j k x y a b c d =>
    --> k : ℕ;  y : Ob Γ0;  a : Tr i j x;  b : Tr j k y
    --> c : i = g + 1 → g + 2 ≤ j → Sp (NR (g + 2) j) (sub g β x)
    --> d : j = g + 1 → g + 2 ≤ k → Sp (NR (g + 2) k) (sub g β y);  hj : g + 2 ≤ k
    --> ⊢ Sp (NR (g + 2) k) (sub g β (x * y))
    by_cases e : g + 2 ≤ j
    --> e : g + 2 ≤ j
    · exact sub_mul' .. ▸ b.away β (.inr (.inl e)) ▸ mul b (c hi e)
    --> e : ¬g + 2 ≤ j
    obtain rfl : i = j := by have := a.le; /-> this : i ≤ j -/ omega
    convert mul ((a.const rfl).1 k) (d hi hj)
    --> ⊢ sub g β (x * y) = sub g β y * x.lift
    ext m ρ
    --> m : Model;  ρ : Γ1.ty m  ⊢ sub g β (x * y) m ρ = (sub g β y * x.lift) m ρ
    obtain ⟨s, n, e⟩ := (a.const rfl).2 m ρ.1
    --> s : m.k;  n : ℤ;  e : x m ρ.1 = s • m.T n
    simp [sub_mul', a.away β (.inr (.inr rfl)), lift, e, m.Tc n]

theorem glue {i j k x y} (a : NL i j x) (r : NR j k y) : Tr i k (avg (x * y)) := by
  obtain ⟨o, i', u, v, a, b, ho, rfl⟩ := a
  --> o : Proj;  i' : ℕ;  u v : Ob Γ0;  a : Tr i i' u;  b : Tr i' j v;  ho : o ≠ Proj.D
  --> ⊢ Tr i k (u.lift * P o (v.lift * e) * y).avg
  obtain ⟨p, k', w, z, c, d, hp, rfl⟩ := r
  --> p : Proj;  k' : ℕ;  w z : Ob Γ0;  c : Tr j k' w;  d : Tr k' k z;  hp : p ≠ Proj.U
  --> ⊢ Tr i k (u.lift * P o (v.lift * e) * (P p (f * w.lift) * z.lift)).avg
  suffices Tr i' k' (avg (P o (lift v * e) * P p (f * lift w))) by
    --> this : Tr i' k' (P o (v.lift * e) * P p (f * w.lift)).avg
    convert (a.mul this).mul d
    --> ⊢ … = u * (P o (v.lift * e) * P p (f * w.lift)).avg * z
    ext m ρ
    --> m : Model;  ρ : Γ0.ty m  ⊢ … m ρ = (… * z) m ρ
    simp [avg, lift, Finset.mul_sum, Finset.sum_mul, mul_assoc]
  by_cases h : o = .E
  --> h : o = Proj.E
  · convert ((((Tr.T _ 5).mul (b.P .D)).P .U).mul c).P p
    --> ⊢ (P o (v.lift * e) * P p (f * w.lift)).avg = P p (P Proj.U (T 5 * P Proj.D v) * w)
    ext m ρ
    --> m : Model;  ρ : Γ0.ty m
    --> ⊢ (P o (v.lift * e) * P p (f * w.lift)).avg m ρ = P p (P Proj.U (T 5 * P Proj.D v) * w) m ρ
    simp [h, avg, P, T, lift, Model.P, e, f, ← m.cupL, Finset.sum_mul]
  --> h : ¬o = Proj.E
  by_cases h' : p = .E
  --> h' : p = Proj.E
  · convert (b.mul (((Tr.T _ 5).mul (c.P .D)).P .U)).P o
    --> ⊢ (P o (v.lift * e) * P p (f * w.lift)).avg = P o (v * P Proj.U (T 5 * P Proj.D w))
    ext m ρ
    --> m : Model;  ρ : Γ0.ty m
    --> ⊢ (P o (v.lift * e) * P p (f * w.lift)).avg m ρ = P o (v * P Proj.U (T 5 * P Proj.D w)) m ρ
    simp [h', avg, P, T, lift, Model.P, e, f, ← m.cupR, Finset.mul_sum]
  --> h' : ¬p = Proj.E
  convert ((b.mul (.T _ 5)).P o).mul (c.P p)
  --> ⊢ (P o (v.lift * e) * P p (f * w.lift)).avg = P o (v * T 5) * P p w
  ext m ρ
  --> m : Model;  ρ : Γ0.ty m
  --> ⊢ (P o (v.lift * e) * P p (f * w.lift)).avg m ρ = (P o (v * T 5) * P p w) m ρ
  have := m.cup (o = .U) (p = .D) (v m ρ) (w m ρ)
  --> this : ∑ j, (bif decide (o = Proj.U) then m.U else LinearMap.id) (v m ρ * m.e j) * (bif decide (p = Proj.D) then m.D else LinearMap.id) (m.f j * w m ρ) = (bif decide (o = Proj.U) then m.U else LinearMap.id) (v m ρ * m.T 5) * (bif decide (p = Proj.D) then m.D else LinearMap.id) (w m ρ)
  cases o <;> cases p <;> first | contradiction | exact this

theorem Tr.both {i j x} (h : Tr i j x) {g} (β) (hi : i ≤ g) (hj : g + 2 ≤ j) : Sp (Tr i j) (avg (sub g β x)) := by
  induction h with
  | var | T => omega
  | P _ o a =>
    --> a✝ : Tr i✝ j✝ x✝;  o : Proj;  a : i✝ ≤ g → g + 2 ≤ j✝ → Sp (Tr i✝ j✝) (sub g β x✝).avg;  hi : i✝ ≤ g
    --> hj : g + 2 ≤ j✝  ⊢ Sp (Tr i✝ j✝) (sub g β (Ob.P o x✝)).avg
    convert (a hi hj).bind (Ob.P o) (fun _ h => h.P o) fun _ h => .base (h.P o)
    --> ⊢ (sub g β (Ob.P o x✝)).avg = Ob.P o (sub g β x✝).avg
    ext m ρ
    --> m : Model;  ρ : Γ0.ty m  ⊢ (sub g β (Ob.P o x✝)).avg m ρ = Ob.P o (sub g β x✝).avg m ρ
    exact (map_sum ..).symm
  | @mul i j k x y a b c d =>
    --> k : ℕ;  y : Ob Γ0;  a : Tr i j x;  b : Tr j k y;  c : i ≤ g → g + 2 ≤ j → Sp (Tr i j) (sub g β x).avg
    --> d : j ≤ g → g + 2 ≤ k → Sp (Tr j k) (sub g β y).avg;  hj : g + 2 ≤ k
    --> ⊢ Sp (Tr i k) (sub g β (x * y)).avg
    rw [sub_mul']
    --> ⊢ Sp (Tr i k) (sub g β x * sub g β y).avg
    obtain h | h | h : j ≤ g ∨ g + 2 ≤ j ∨ j = g + 1 := by omega
    · convert (d h hj).bind (x * ·) (fun _ h => h.mul' a.sm) fun _ h => .base (a.mul h)
      --> ⊢ (sub g β x * sub g β y).avg = x * (sub g β y).avg
      ext m ρ
      --> m : Model;  ρ : Γ0.ty m  ⊢ (sub g β x * sub g β y).avg m ρ = (x * (sub g β y).avg) m ρ
      simp [a.away β (.inl h), avg, lift, Finset.mul_sum]
    · convert (c hi h).bind (· * y) (fun _ h => h.mul b.sm) fun _ h => .base (h.mul b)
      --> ⊢ (sub g β x * sub g β y).avg = (sub g β x).avg * y
      ext m ρ
      --> m : Model;  ρ : Γ0.ty m  ⊢ (sub g β x * sub g β y).avg m ρ = ((sub g β x).avg * y) m ρ
      simp [b.away β (.inr (.inl h)), avg, lift, Finset.sum_mul]
    have l := a.left β hi h
    --> l : Sp (NL i (g + 2)) (sub g β x)
    have r := b.right β h hj
    --> r : Sp (NR (g + 2) k) (sub g β y)
    refine l.bind (fun z => avg (z * sub g β y)) (fun _ h => (h.mul b.sm.sub).avg) fun z l =>
      r.bind (fun w => avg (z * w)) (fun _ h => (h.mul' ?_).avg) fun _ r => .base (glue l r)
    --> z : Ob Γ1;  l : NL i (g + 2) z;  x✝ : Proj → Ob Γ1;  h : Quad x✝  ⊢ z.SM
    obtain ⟨o, _, _, _, a, b, -, rfl⟩ := l
    --> l : Sp (NL i (g + 2)) (sub g β x);  o : Proj;  a : Tr i w✝² w✝¹;  b : Tr w✝² (g + 2) w✝
    --> ⊢ (w✝¹.lift * Ob.P o (w✝.lift * e)).SM
    exact a.sl.mul ((b.sl.mul sm_e).P o)

/-- Pulls an observable back through a list of sites. -/
def run : List (ℕ × ℤ) → Ob Γ0 → Ob Γ0
  | [], y => y
  | g :: l, y => avg (sub g.1 g.2 (run l y))

theorem Tr.run {n y} (h : Tr 0 n y) (l : List (ℕ × ℤ)) (hl : ∀ g ∈ l, g.1 + 2 ≤ n) : Sp (Tr 0 n) (run l y) := by
  induction l with
  --> hl : ∀ g ∈ [], g.1 + 2 ≤ n  ⊢ Sp (Tr 0 n) (Ob.run [] y)
  | nil => exact .base h
  | cons g l ih =>
    --> g : ℕ × ℤ;  ih : (∀ g ∈ l, g.1 + 2 ≤ n) → Sp (Tr 0 n) (Ob.run l y)
    --> hl : ∀ g_1 ∈ g :: l, g_1.1 + 2 ≤ n  ⊢ Sp (Tr 0 n) (Ob.run (g :: l) y)
    exact (ih (by grind)).bind (fun y => avg (sub g.1 g.2 y)) (fun _ h => h.sub.avg) fun _ h =>
      h.both _ (by simp) (by grind)

def Good (x : 𝔸) (t : Bool → MP) : Prop := ∃ c m, x = Al.T m ∧ t false = .exp c ∧ t true = .exp (c + m)

theorem Good.unique {x y t} (a : Good x t) (b : Good y t) : x = y := by
  obtain ⟨c, m, a⟩ := a
  --> c m : ℤ;  a : x = Al.T m ∧ t false = MP.exp c ∧ t true = MP.exp (c + m)
  obtain ⟨d, n, b⟩ := b
  --> d n : ℤ;  b : y = Al.T n ∧ t false = MP.exp d ∧ t true = MP.exp (d + n)
  grind [MP.exp_inj]

theorem Good.four {x : Proj → 𝔸} {t : Proj → Bool → MP} (e : x .I + x .E = x .U + x .D)
    (f : t .U = t .I ∧ t .E = t .D ∨ t .D = t .I ∧ t .E = t .U) (k) (h : ∀ l, l ≠ k → Good (x l) (t l)) :
    Good (x k) (t k) := by
  have key (a b c d) (n : b ≠ a ∧ c ≠ a ∧ d ≠ a) (k : k = a) (f : t b = t a ∧ t c = t d)
      (e : x a + x c = x b + x d) : Good (x a) (t a) := by
    subst k
    --> k : Proj;  h : ∀ (l : Proj), l ≠ k → Good (x l) (t l);  n : b ≠ k ∧ c ≠ k ∧ d ≠ k
    --> f : t b = t k ∧ t c = t d;  e : x k + x c = x b + x d  ⊢ Good (x k) (t k)
    rw [(h c n.2.1).unique (f.2 ▸ h d n.2.2), add_left_inj] at e
    --> e : x k = x b
    exact e ▸ f.1 ▸ h b n.1
  let u : Proj → Proj := Proj.rec .U .I .E .D
  let d : Proj → Proj := Proj.rec .D .E .I .U
  rcases f with f | f
  --> f : t Proj.U = t Proj.I ∧ t Proj.E = t Proj.D
  · refine key k (u k) (u (d k)) (d k) ?_ rfl ?_ ?_ <;> clear key h <;> cases k <;> simp [u, d, f] <;> grind
  --> f : t Proj.D = t Proj.I ∧ t Proj.E = t Proj.U
  · refine key k (d k) (u (d k)) (u k) ?_ rfl ?_ ?_ <;> clear key h <;> cases k <;> simp [u, d, f] <;> grind

theorem Sp.good {i j y} (h : Sp (Tr i j) y) (k : ℕ → ℤ) :
    Good (y alg fun v => Al.T (k v)) (y trop fun v => tropT (k v)) := by
  induction h with
  | base h =>
    --> h : Tr i j y✝  ⊢ Good (y✝ alg fun v => Al.T (k v)) (y✝ trop fun v => tropT (k v))
    induction h with
    --> ⊢ Good (var i alg fun v => Al.T (k v)) (var i trop fun v => tropT (k v))
    | var i => exact ⟨0, k i, by simp [var]⟩
    --> k : ℤ  ⊢ Good (T k alg fun v => Al.T (k✝ v)) (T k trop fun v => tropT (k✝ v))
    | T _ k => exact ⟨0, k, by simp [T]⟩
    | mul _ _ a b =>
      --> a✝¹ : Tr i✝ j✝ x✝;  a✝ : Tr j✝ k✝ y✝
      --> a : Good (x✝ alg fun v => Al.T (k v)) (x✝ trop fun v => tropT (k v))
      --> b : Good (y✝ alg fun v => Al.T (k v)) (y✝ trop fun v => tropT (k v))
      --> ⊢ Good ((x✝ * y✝) alg fun v => Al.T (k v)) ((x✝ * y✝) trop fun v => tropT (k v))
      obtain ⟨c, m, a⟩ := a
      --> c m : ℤ
      --> a : (x✝ alg fun v => Al.T (k v)) = Al.T m ∧ x✝ trop (fun v => tropT (k v)) false = MP.exp c ∧ x✝ trop (fun v => tropT (k v)) true = MP.exp (c + m)
      obtain ⟨d, n, b⟩ := b
      --> d n : ℤ
      --> b : (y✝ alg fun v => Al.T (k v)) = Al.T n ∧ y✝ trop (fun v => tropT (k v)) false = MP.exp d ∧ y✝ trop (fun v => tropT (k v)) true = MP.exp (d + n)
      exact ⟨c + d, m + n, by simp [a, b, MP.exp_add]; /-> ⊢ MP.exp c * MP.exp m * (MP.exp d * MP.exp n) = MP.exp c * MP.exp d * (MP.exp m * MP.exp n) -/ ring⟩
    | P _ o a =>
      --> a✝ : Tr i✝ j✝ x✝;  o : Proj;  a : Good (x✝ alg fun v => Al.T (k v)) (x✝ trop fun v => tropT (k v))
      --> ⊢ Good (P o x✝ alg fun v => Al.T (k v)) (P o x✝ trop fun v => tropT (k v))
      obtain ⟨c, m, a⟩ := a
      --> c m : ℤ
      --> a : (x✝ alg fun v => Al.T (k v)) = Al.T m ∧ x✝ trop (fun v => tropT (k v)) false = MP.exp c ∧ x✝ trop (fun v => tropT (k v)) true = MP.exp (c + m)
      cases o
      --> ⊢ Good (P Proj.I x✝ alg fun v => Al.T (k v)) (P Proj.I x✝ trop fun v => tropT (k v))
      · exact ⟨c, m, a⟩
      --> ⊢ Good (P Proj.U x✝ alg fun v => Al.T (k v)) (P Proj.U x✝ trop fun v => tropT (k v))
      · exact ⟨c, max m 0, by simp [P, Model.P, a, Al.U_T, ← MP.exp_max]; /-> ⊢ max c (c + m) = c + max m 0 -/ omega⟩
      --> ⊢ Good (P Proj.D x✝ alg fun v => Al.T (k v)) (P Proj.D x✝ trop fun v => tropT (k v))
      · exact ⟨max c (c + m), min m 0, by simp [P, Model.P, a, Al.D_T, ← MP.exp_max]; /-> ⊢ c + m = max c (c + m) + min m 0 -/ omega⟩
      --> ⊢ Good (P Proj.E x✝ alg fun v => Al.T (k v)) (P Proj.E x✝ trop fun v => tropT (k v))
      · exact ⟨max c (c + m), 0, by simp [P, Model.P, a, Al.T, Al.mon_zero, ← MP.exp_max]⟩
  | @quad y h o _ ih =>
    --> y : Proj → Ob Γ0;  h : Quad y;  o : Proj;  a✝ : ∀ (l : Proj), l ≠ o → Sp (Tr i j) (y l)
    --> ih : ∀ (l : Proj), l ≠ o → Good (y l alg fun v => Al.T (k v)) (y l trop fun v => tropT (k v))
    --> ⊢ Good (y o alg fun v => Al.T (k v)) (y o trop fun v => tropT (k v))
    obtain ⟨e, p, q, h, f⟩ := h
    --> e : ∀ (ρ : Γ0.ty alg), y Proj.I alg ρ + y Proj.E alg ρ = y Proj.U alg ρ + y Proj.D alg ρ
    --> p q : Γ0.ty trop → Bool → MP;  h : AD4 p q (y Proj.I trop) (y Proj.I trop)
    --> f : ∀ (ρ : Γ0.ty trop), y Proj.U trop ρ = y Proj.I trop ρ + p ρ ∧ y Proj.D trop ρ = y Proj.I trop ρ + q ρ ∧ y Proj.E trop ρ = y Proj.I trop ρ + p ρ + q ρ
    set ρ := fun v => tropT (k v)
    --> ⊢ Good (y o alg fun v => Al.T (k v)) (y o trop ρ)
    refine Good.four (x := (y · alg _)) (t := (y · trop ρ)) (e _) ?_ o ih
    --> ⊢ y Proj.U trop ρ = y Proj.I trop ρ ∧ y Proj.E trop ρ = y Proj.D trop ρ ∨ y Proj.D trop ρ = y Proj.I trop ρ ∧ y Proj.E trop ρ = y Proj.U trop ρ
    have : y .I trop ρ + p ρ = y .I trop ρ ∨ y .I trop ρ + q ρ = y .I trop ρ := by
      simp only [funext_iff, Pi.add_apply, MP.add_def, max_eq_left_iff]
      --> ⊢ (∀ (x : Bool), p ρ x ≤ y Proj.I trop ρ x) ∨ ∀ (x : Bool), q ρ x ≤ y Proj.I trop ρ x
      by_contra! c
      --> c : (∃ x, y Proj.I trop ρ x < p ρ x) ∧ ∃ x, y Proj.I trop ρ x < q ρ x  ⊢ False
      obtain ⟨⟨s, a⟩, t, b⟩ := c
      --> s : Bool;  a : y Proj.I trop ρ s < p ρ s;  t : Bool;  b : y Proj.I trop ρ t < q ρ t
      have := (mul_lt_mul'' a b zero_le zero_le).trans_le (h ρ ρ ρ ρ (fun _ => .T _) s t)
      --> this : y Proj.I trop ρ s * y Proj.I trop ρ t < y Proj.I trop ρ (s && t) * y Proj.I trop ρ (s || t)
      cases s <;> cases t <;> simp [mul_comm] at this
    rcases this with a | a
    --> a : y Proj.I trop ρ + p ρ = y Proj.I trop ρ
    · simp [f, a]
    --> a : y Proj.I trop ρ + q ρ = y Proj.I trop ρ
    · simp [f, a, add_right_comm _ (p ρ)]

end Ob
end
end R

end

section -- R.Gates


/-! The mean optimum of a circuit is a linear expression in the averaged site tensor. -/
namespace R
open Function Finset Ob
noncomputable section

def set2 {α : Type} (ρ : ℕ → α) (g : ℕ) (c d : α) : ℕ → α := update (update ρ g c) (g + 1) d

@[grind =] theorem set2_apply {α : Type} (ρ : ℕ → α) (g c d v) :
    set2 ρ g c d v = if v = g + 1 then d else if v = g then c else ρ v := by simp [set2, update_apply]

theorem comp_set2 {α β : Type} (f : α → β) (ρ g c d) : f ∘ set2 ρ g c d = set2 (f ∘ ρ) g (f c) (f d) := by
  simp [set2, comp_update]

def Ob.ML (v : ℕ) (y : Ob Γ0) : Prop := ∀ m ρ, ∃ L : m.M →ₗ[m.k] m.M, ∀ z, y m (update ρ v z) = L z

theorem Ob.Tr.ml {i j y v} (h : Tr i j y) (hi : i ≤ v) (hj : v < j) : ML v y := by
  intro m ρ
  --> m : Model;  ρ : ℕ → m.M  ⊢ ∃ L, ∀ (z : m.M), y m (update ρ v z) = L z
  induction h with
  --> hj : v < i + 1  ⊢ ∃ L, ∀ (z : m.M), Ob.var i m (update ρ v z) = L z
  | var i => exact ⟨.id, by simp [Ob.var, show v = i by omega]⟩
  --> k✝ : ℤ;  hi : i✝ ≤ v;  hj : v < i✝  ⊢ ∃ L, ∀ (z : m.M), Ob.T k✝ m (update ρ v z) = L z
  | T => omega
  | @mul _ j _ x y a b c d =>
    --> x : Ob Γ0;  a : Tr i✝ j x;  b : Tr j k✝ y
    --> c : i✝ ≤ v → v < j → ∃ L, ∀ (z : m.M), x m (update ρ v z) = L z
    --> d : j ≤ v → v < k✝ → ∃ L, ∀ (z : m.M), y m (update ρ v z) = L z;  hi : i✝ ≤ v;  hj : v < k✝
    --> ⊢ ∃ L, ∀ (z : m.M), (x * y) m (update ρ v z) = L z
    rcases lt_or_ge v j with h | h
    --> h : v < j
    · obtain ⟨L, e⟩ := c hi h
      --> L : m.M →ₗ[m.k] m.M;  e : ∀ (z : m.M), x m (update ρ v z) = L z
      exact ⟨.mulRight _ (y m ρ) ∘ₗ L, by simp [e, b.indep (.inl h)]⟩
    --> h : j ≤ v
    · obtain ⟨L, e⟩ := d h hj
      --> L : m.M →ₗ[m.k] m.M;  e : ∀ (z : m.M), y m (update ρ v z) = L z
      exact ⟨.mulLeft _ (x m ρ) ∘ₗ L, by simp [e, a.indep (.inr h)]⟩
  | P _ o a =>
    --> a✝ : Tr i✝ j✝ x✝;  o : Proj;  a : i✝ ≤ v → v < j✝ → ∃ L, ∀ (z : m.M), x✝ m (update ρ v z) = L z
    --> hi : i✝ ≤ v;  hj : v < j✝  ⊢ ∃ L, ∀ (z : m.M), Ob.P o x✝ m (update ρ v z) = L z
    obtain ⟨L, e⟩ := a hi hj
    --> L : m.M →ₗ[m.k] m.M;  e : ∀ (z : m.M), x✝ m (update ρ v z) = L z
    exact ⟨m.P o ∘ₗ L, by simp [Ob.P, e]⟩

theorem Ob.ML.set2 {g y} (h : ML g y) (m ρ d) : ∃ L : m.M →ₗ[m.k] m.M, ∀ z, y m (set2 ρ g z d) = L z := by
  simpa only [R.set2, update_comm g.succ_ne_self] using h m (update ρ (g + 1) d)

theorem Ob.ML.gate {v y} (h : ML v y) {g} (hg : ML g y) (β) : ML v (avg (sub g β y)) := by
  intro m ρ
  --> m : Model;  ρ : ℕ → m.M  ⊢ ∃ L, ∀ (z : m.M), (sub g β y).avg m (update ρ v z) = L z
  suffices ∀ j, ∃ L : m.M →ₗ[m.k] m.M, ∀ z, y m (m.sub g β (update ρ v z) j) = L z by
    --> this : ∀ (j : m.J), ∃ L, ∀ (z : m.M), y m (m.sub g β (update ρ v z) j) = L z
    choose L e using this
    --> L : m.J → m.M →ₗ[m.k] m.M;  e : ∀ (j : m.J) (z : m.M), y m (m.sub g β (update ρ v z) j) = (L j) z
    exact ⟨∑ j, L j, by simp [avg, sub, e]⟩
  intro j
  --> j : m.J
  obtain ⟨L, e⟩ := hg.set2 m ρ (m.f j)
  --> L : m.M →ₗ[m.k] m.M;  e : ∀ (z : m.M), y m (R.set2 ρ g z (m.f j)) = L z
  let K := L ∘ₗ m.U ∘ₗ .mulLeft _ (m.T 5) ∘ₗ m.D ∘ₗ .mulRight _ (m.e j)
  obtain rfl | rfl | n : v = g ∨ v = g + 1 ∨ v ≠ g ∧ v ≠ g + 1 := by omega
  --> ⊢ ∃ L, ∀ (z : m.M), y m (m.sub v β (update ρ v z) j) = L z
  · refine ⟨K ∘ₗ .mulRight _ (ρ (v + 1)) ∘ₗ .mulLeft _ (m.T (-β)), fun z => .trans (congrArg _ ?_) (e _)⟩
    --> z : m.M
    --> ⊢ m.sub v β (update ρ v z) j = R.set2 ρ v ((m.U ∘ₗ LinearMap.mulLeft m.k (m.T 5) ∘ₗ m.D ∘ₗ LinearMap.mulRight m.k (m.e j)) ((LinearMap.mulRight m.k (ρ (v + 1)) ∘ₗ LinearMap.mulLeft m.k (m.T (-β))) z)) (m.f j)
    simp [Model.sub, R.set2]
  --> ⊢ ∃ L, ∀ (z : m.M), y m (m.sub g β (update ρ (g + 1) z) j) = L z
  · refine ⟨K ∘ₗ .mulLeft _ (m.T (-β) * ρ g), fun z => .trans (congrArg _ ?_) (e _)⟩
    --> z : m.M
    --> ⊢ m.sub g β (update ρ (g + 1) z) j = R.set2 ρ g ((m.U ∘ₗ LinearMap.mulLeft m.k (m.T 5) ∘ₗ m.D ∘ₗ LinearMap.mulRight m.k (m.e j)) ((LinearMap.mulLeft m.k (m.T (-β) * ρ g)) z)) (m.f j)
    simp [Model.sub, R.set2, update_comm g.succ_ne_self, mul_assoc]
  · obtain ⟨L, e⟩ := h m (m.sub g β ρ j)
    --> e✝ : ∀ (z : m.M), y m (R.set2 ρ g z (m.f j)) = L✝ z
    --> e : ∀ (z : m.M), y m (update (m.sub g β ρ j) v z) = L z
    exact ⟨L, by simp [← e, Model.sub, update_comm n.1, update_comm n.2, n.1.symm, n.2.symm]⟩

/-- A position and a site. -/
abbrev Gate := ℕ × ℕ × ℕ

def runG (h : ℕ × ℕ → Bool) (l : List Gate) : Ob Γ0 → Ob Γ0 := run (l.map fun g => (g.1, price (h g.2)))

theorem runG_cons (h g l y m ρ) : runG h (g :: l) y m ρ = ∑ j, runG h l y m
    (set2 ρ g.1 (m.U (m.T 5 * m.D (m.T (-price (h g.2)) * ρ g.1 * ρ (g.1 + 1) * m.e j))) (m.f j)) := rfl

/-- The gates have distinct sites in `Λ`, and fit in `N` legs. -/
def Fits (N : ℕ) (Λ : Finset (ℕ × ℕ)) (l : List Gate) : Prop :=
  (∀ g ∈ l, g.1 + 2 ≤ N ∧ g.2 ∈ Λ) ∧ l.Pairwise (·.2 ≠ ·.2)

theorem Fits.cons {N Λ g l} (h : Fits N Λ (g :: l)) : g.1 + 2 ≤ N ∧ g.2 ∈ Λ ∧ (∀ k ∈ l, k.2 ≠ g.2) ∧ Fits N Λ l := by
  simp only [Fits, List.forall_mem_cons, List.pairwise_cons, ne_comm (a := g.2)] at *
  --> h : ((g.1 + 2 ≤ N ∧ g.2 ∈ Λ) ∧ ∀ x ∈ l, x.1 + 2 ≤ N ∧ x.2 ∈ Λ) ∧ (∀ a' ∈ l, a'.2 ≠ g.2) ∧ List.Pairwise (fun x1 x2 => x1.2 ≠ x2.2) l
  --> ⊢ g.1 + 2 ≤ N ∧ g.2 ∈ Λ ∧ (∀ k ∈ l, k.2 ≠ g.2) ∧ (∀ g ∈ l, g.1 + 2 ≤ N ∧ g.2 ∈ Λ) ∧ List.Pairwise (fun x1 x2 => x1.2 ≠ x2.2) l
  tauto

theorem Fits.snoc {N Λ g l} (h : Fits N Λ (l ++ [g])) : g.1 + 2 ≤ N ∧ g.2 ∈ Λ ∧ (∀ k ∈ l, k.2 ≠ g.2) ∧ Fits N Λ l := by
  simp only [Fits, List.forall_mem_append, List.forall_mem_singleton, List.pairwise_append] at *
  --> h : ((∀ x ∈ l, x.1 + 2 ≤ N ∧ x.2 ∈ Λ) ∧ g.1 + 2 ≤ N ∧ g.2 ∈ Λ) ∧ List.Pairwise (fun x1 x2 => x1.2 ≠ x2.2) l ∧ List.Pairwise (fun x1 x2 => x1.2 ≠ x2.2) [g] ∧ ∀ a ∈ l, a.2 ≠ g.2
  --> ⊢ g.1 + 2 ≤ N ∧ g.2 ∈ Λ ∧ (∀ k ∈ l, k.2 ≠ g.2) ∧ (∀ g ∈ l, g.1 + 2 ≤ N ∧ g.2 ∈ Λ) ∧ List.Pairwise (fun x1 x2 => x1.2 ≠ x2.2) l
  tauto

variable {N : ℕ} {Λ : Finset (ℕ × ℕ)} {l : List Gate} {y : Ob Γ0}

theorem Fits.ml (f : Fits N Λ l) (t : Tr 0 N y) (h) : ∀ v < N, ML v (runG h l y) := by
  induction l with
  --> f : Fits N Λ []  ⊢ ∀ v < N, ML v (runG h [] y)
  | nil => exact fun v => t.ml v.zero_le
  | cons g l ih =>
    --> g : Gate;  ih : Fits N Λ l → ∀ v < N, ML v (runG h l y);  f : Fits N Λ (g :: l)
    --> ⊢ ∀ v < N, ML v (runG h (g :: l) y)
    obtain ⟨a, -, -, f⟩ := f.cons
    --> a : g.1 + 2 ≤ N;  f : Fits N Λ l
    exact fun v hv => (ih f v hv).gate (ih f g.1 (by omega)) _

theorem runG_update {p} (hp : ∀ k ∈ l, k.2 ≠ p) (h b) : runG (update h p b) l = runG h l :=
  congrArg run (List.map_congr_left fun k hk => by simp [hp k hk])

def Mx (h : ℕ × ℕ → Bool) (F : (ℕ → Bool) → ℤ) : List Gate → (ℕ → Bool) → ℤ
  | [], σ => F σ
  | g :: l, σ => max (siteEn (h g.2) (σ g.1) (σ (g.1 + 1)) true + Mx h F l (set2 σ g.1 true true))
    (Mx h F l (set2 σ g.1 false false))

theorem Mx_update {p} (hp : ∀ k ∈ l, k.2 ≠ p) (h b F σ) : Mx (update h p b) F l σ = Mx h F l σ := by
  induction l generalizing σ <;> grind [Mx]

def pull (g : ℕ) (o : Bool) (σ : ℕ → Bool) : ℤ := (5 * bit (σ g) + 5 * bit (σ (g + 1))) * bit o

theorem Mx_snoc (h l g σ) :
    Mx h 0 (l ++ [g]) σ = max (Mx h (pull g.1 true) l σ - price (h g.2)) (Mx h 0 l σ) := by
  induction l generalizing σ with
  --> ⊢ Mx h 0 ([] ++ [g]) σ = max (Mx h (pull g.1 true) [] σ - ↑(price (h g.2))) (Mx h 0 [] σ)
  | nil => simp [Mx, siteEn, pull, bit]
  --> ih : ∀ (σ : ℕ → Bool), Mx h 0 (tail✝ ++ [g]) σ = max (Mx h (pull g.1 true) tail✝ σ - ↑(price (h g.2))) (Mx h 0 tail✝ σ)
  --> ⊢ Mx h 0 (head✝ :: tail✝ ++ [g]) σ = max (Mx h (pull g.1 true) (head✝ :: tail✝) σ - ↑(price (h g.2))) (Mx h 0 (head✝ :: tail✝) σ)
  | cons _ _ ih => simp only [List.cons_append, Mx, ih]; omega

def spin (s : Bool) : Bool → MP := tropT (5 * bit s)

theorem Fits.trop (f : Fits N Λ l) (t : Tr 0 N y) (h) {o F} (e : ∀ σ, y trop (spin ∘ σ) o = .exp (F σ)) (σ) :
    runG h l y trop (spin ∘ σ) o = .exp (Mx h F l σ) := by
  induction l generalizing σ with
  --> f : Fits N Λ []  ⊢ runG h [] y R.trop (spin ∘ σ) o = MP.exp (Mx h F [] σ)
  | nil => exact e σ
  | cons g l ih =>
    --> g : Gate;  ih : Fits N Λ l → ∀ (σ : ℕ → Bool), runG h l y R.trop (spin ∘ σ) o = MP.exp (Mx h F l σ)
    --> f : Fits N Λ (g :: l)  ⊢ runG h (g :: l) y R.trop (spin ∘ σ) o = MP.exp (Mx h F (g :: l) σ)
    obtain ⟨a, -, -, f⟩ := f.cons
    --> a : g.1 + 2 ≤ N;  f : Fits N Λ l
    have k (z j) : runG h l y R.trop (set2 (spin ∘ σ) g.1 (R.trop.U (R.trop.T 5 * R.trop.D (z * R.trop.e j))) (R.trop.f j)) o =
        z j * .exp (Mx h F l (set2 σ g.1 j j)) := by
      obtain ⟨L, e⟩ := (f.ml t h g.1 (by omega)).set2 R.trop (spin ∘ σ) (spin j)
      --> L : R.trop.M →ₗ[R.trop.k] R.trop.M
      --> e : ∀ (z : R.trop.M), runG h l y R.trop (set2 (spin ∘ σ) g.1 z (spin j)) = L z
      rw [← ih f, comp_set2, ← R.trop.cupL, show R.trop.f = spin from rfl, e, e]
      --> ⊢ L (∑ j_1, R.trop.ε (z * R.trop.e j * R.trop.e j_1) • spin j_1) o = z j * L (spin j) o
      cases j <;> simp
    rw [runG_cons, Finset.sum_apply, Fintype.sum_bool, k, k]
    --> ⊢ (R.trop.T (-↑(price (h g.2))) * (spin ∘ σ) g.1 * (spin ∘ σ) (g.1 + 1)) true * MP.exp (Mx h F l (set2 σ g.1 true true)) + (R.trop.T (-↑(price (h g.2))) * (spin ∘ σ) g.1 * (spin ∘ σ) (g.1 + 1)) false * MP.exp (Mx h F l (set2 σ g.1 false false)) = MP.exp (Mx h F (g :: l) σ)
    simp [Mx, spin, ← MP.exp_add, ← MP.exp_max, siteEn, show bit true = 1 from rfl]
    --> ⊢ max (-↑(price (h g.2)) + 5 * bit (σ g.1) + 5 * bit (σ (g.1 + 1)) + Mx h F l (set2 σ g.1 true true)) (Mx h F l (set2 σ g.1 false false)) = max (5 * bit (σ g.1) + 5 * bit (σ (g.1 + 1)) - ↑(price (h g.2)) + Mx h F l (set2 σ g.1 true true)) (Mx h F l (set2 σ g.1 false false))
    omega

def empty (m : Model) (x : m.M) : m.k := m.ε (m.T (-5) * x)

theorem exists_empty {i j} (h : i ≤ j) : ∃ y, Tr i j y ∧ ∀ m ρ, y m ρ = (∏ k ∈ Ico i j, empty m (ρ k)) • 1 := by
  induction j, h using Nat.le_induction with
  --> ⊢ ∃ y, Tr i i y ∧ ∀ (m : Model) (ρ : Γ0.ty m), y m ρ = (∏ k ∈ Ico i i, empty m (ρ k)) • 1
  | base => exact ⟨1, .one i, by simp⟩
  | succ j h ih =>
    --> ih : ∃ y, Tr i j y ∧ ∀ (m : Model) (ρ : Γ0.ty m), y m ρ = (∏ k ∈ Ico i j, empty m (ρ k)) • 1
    --> ⊢ ∃ y, Tr i (j + 1) y ∧ ∀ (m : Model) (ρ : Γ0.ty m), y m ρ = (∏ k ∈ Ico i (j + 1), empty m (ρ k)) • 1
    obtain ⟨y, t, e⟩ := ih
    --> y : Ob Γ0;  t : Tr i j y;  e : ∀ (m : Model) (ρ : Γ0.ty m), y m ρ = (∏ k ∈ Ico i j, empty m (ρ k)) • 1
    exact ⟨_, t.mul (((Tr.T j (-5)).mul (.var j)).P .E),
      by simp [e, prod_Ico_succ_top h, P, Model.P, T, Ob.var, empty, smul_smul, mul_comm]⟩

def probe (N g : ℕ) : Ob Γ0 := fun m ρ =>
  ((∏ k ∈ range g, empty m (ρ k)) * ∏ k ∈ Ico (g + 2) N, empty m (ρ k)) • (ρ g * ρ (g + 1))

theorem probe_tr {g} (h : g + 2 ≤ N) : Tr 0 N (probe N g) := by
  obtain ⟨_, a, e⟩ := exists_empty g.zero_le
  --> w✝ : Ob Γ0;  a : Tr 0 g w✝
  --> e : ∀ (m : Model) (ρ : Γ0.ty m), w✝ m ρ = (∏ k ∈ Ico 0 g, empty m (ρ k)) • 1
  obtain ⟨_, b, f⟩ := exists_empty h
  --> a : Tr 0 g w✝¹;  e : ∀ (m : Model) (ρ : Γ0.ty m), w✝¹ m ρ = (∏ k ∈ Ico 0 g, empty m (ρ k)) • 1
  --> b : Tr (g + 2) N w✝
  --> f : ∀ (m : Model) (ρ : Γ0.ty m), w✝ m ρ = (∏ k ∈ Ico (g + 2) N, empty m (ρ k)) • 1
  convert ((a.mul (.var _)).mul (.var _)).mul b
  --> ⊢ probe N g = w✝¹ * Ob.var g * Ob.var (g + 1) * w✝
  ext m ρ
  --> m : Model;  ρ : Γ0.ty m  ⊢ probe N g m ρ = (w✝¹ * Ob.var g * Ob.var (g + 1) * w✝) m ρ
  simp [probe, Ob.var, e, f, smul_smul, mul_comm]

theorem probe_trop (g o σ) : probe N g trop (spin ∘ σ) o = .exp (pull g o σ) := by
  have this (s) : empty trop (spin s) = 1 := by
    simp [empty, spin, ← MP.exp_add, MP.add_def]
    --> ⊢ MP.exp (-5 + 5 * bit s) ≤ 1
    exact MP.exp_le.2 (by cases s <;> decide)
  simp [probe, this, pull, add_mul, MP.exp_add]
  --> ⊢ spin (σ g) o * spin (σ (g + 1)) o = MP.exp (5 * bit (σ g) * bit o) * MP.exp (5 * bit (σ (g + 1)) * bit o)
  rfl

def siteT (β : ℤ) (a b c d : ℕ) : ℝ := Al.ε (Al.T (-β) * Al.B a * Al.B b * Al.dual d * Al.dual c)

/-- The averaged site tensor. -/
def meanT (a b c d : ℕ) : ℝ := (siteT 16 a b c d + siteT 4 a b c d) / 2

def ell : 𝔸 →ₗ[ℝ] ℝ := Al.lin fun k g => if g = 0 then (max (k - 16) 0 + max (k - 4) 0 : ℤ) / 2 else 0

variable {ι : Type} [Fintype ι] (n : ι ≃ Fin 21)

def elt (a : ι) : 𝔸 := Al.B (n a)

def gateA (g : ℕ) (F : (ℕ → ι) → ℝ) (a : ℕ → ι) : ℝ :=
  ∑ c, ∑ d, meanT (n (a g)) (n (a (g + 1))) (n c) (n d) * F (set2 a g c d)

def GA (F : (ℕ → ι) → ℝ) : List Gate → (ℕ → ι) → ℝ
  | [] => F
  | g :: l => gateA n g.1 (GA F l)

def costA (N : ℕ) : List Gate → (ℕ → ι) → ℝ
  | [], _ => 0
  | g :: l, a => ell (probe N g.1 alg (elt n ∘ a)) + gateA n g.1 (costA N l) a

theorem costA_snoc (g a) :
    costA n N (l ++ [g]) a = costA n N l a + GA n (fun a => ell (probe N g.1 alg (elt n ∘ a))) l a := by
  induction l generalizing a <;> simp [costA, GA, gateA, mul_add, sum_add_distrib, add_assoc, *]

theorem av_split {p} (hp : p ∈ Λ) (φ) : av Λ φ = av Λ fun h => 2⁻¹ * (φ (update h p false) + φ (update h p true)) := by
  rw [← insert_erase hp]
  --> ⊢ av (insert p (Λ.erase p)) φ = av (insert p (Λ.erase p)) …
  simp only [av_insert (notMem_erase p Λ), update_idem, av_mul, av_add]
  --> ⊢ ((av (Λ.erase p) fun h => φ (update h p false)) + av (Λ.erase p) fun h => φ (update h p true)) / 2 = (2⁻¹ * ((av (Λ.erase p) fun h => φ (update h p false)) + av (Λ.erase p) fun h => φ (update h p true)) + 2⁻¹ * ((av (Λ.erase p) fun h => φ (update h p false)) + av (Λ.erase p) fun h => φ (update h p true))) / 2
  ring

theorem Fits.alg (f : Fits N Λ l) (t : Tr 0 N y) (a) :
    av Λ (fun h => ell (runG h l y alg (elt n ∘ a))) = GA n (fun a => ell (y alg (elt n ∘ a))) l a := by
  induction l generalizing a with
  --> f : Fits N Λ []
  --> ⊢ (av Λ fun h => ell (runG h [] y R.alg (elt n ∘ a))) = GA n (fun a => ell (y R.alg (elt n ∘ a))) [] a
  | nil => simp [runG, run, GA]
  | cons g l ih =>
    --> g : Gate
    --> ih : Fits N Λ l → ∀ (a : ℕ → ι), (av Λ fun h => ell (runG h l y R.alg (elt n ∘ a))) = GA n (fun a => ell (y R.alg (elt n ∘ a))) l a
    --> f : Fits N Λ (g :: l)
    --> ⊢ (av Λ fun h => ell (runG h (g :: l) y R.alg (elt n ∘ a))) = GA n … (g :: l) a
    obtain ⟨hg, hp, nd, f⟩ := f.cons
    --> hg : g.1 + 2 ≤ N;  hp : g.2 ∈ Λ;  nd : ∀ k ∈ l, k.2 ≠ g.2;  f : Fits N Λ l
    have k (h) : ell (runG h (g :: l) y R.alg (elt n ∘ a)) = ∑ c, ∑ d,
        siteT (price (h g.2)) (n (a g.1)) (n (a (g.1 + 1))) (n c) (n d) * ell (runG h l y R.alg (elt n ∘ set2 a g.1 c d)) := by
      rw [runG_cons, map_sum, sum_comm, ← n.sum_comp]
      --> ⊢ ∑ i, ell (runG h l y R.alg (set2 (elt n ∘ a) g.1 (R.alg.U (R.alg.T 5 * R.alg.D (R.alg.T (-↑(price (h g.2))) * (elt n ∘ a) g.1 * (elt n ∘ a) (g.1 + 1) * R.alg.e (n i)))) (R.alg.f (n i)))) = ∑ y_1, ∑ x, siteT ↑(price (h g.2)) ↑(n (a g.1)) ↑(n (a (g.1 + 1))) ↑(n x) ↑(n y_1) * ell (runG h l y R.alg (elt n ∘ set2 a g.1 x y_1))
      refine sum_congr rfl fun d _ => ?_
      --> d : ι;  x✝ : d ∈ univ
      --> ⊢ ell (runG h l y R.alg (set2 (elt n ∘ a) g.1 (R.alg.U (R.alg.T 5 * R.alg.D (… * R.alg.e (n d)))) (R.alg.f (n d)))) = ∑ x, siteT ↑(price (h g.2)) ↑(n (a g.1)) ↑(n (a (g.1 + 1))) ↑(n x) ↑(n d) * ell (runG h l y R.alg (elt n ∘ set2 a g.1 x d))
      obtain ⟨L, e⟩ := (f.ml t h g.1 (by omega)).set2 R.alg (elt n ∘ a) (elt n d)
      --> L : R.alg.M →ₗ[R.alg.k] R.alg.M
      --> e : ∀ (z : R.alg.M), runG h l y R.alg (set2 (elt n ∘ a) g.1 z (elt n d)) = L z
      rw [← R.alg.cupL, show R.alg.f (n d) = elt n d from rfl, ← n.sum_comp]
      --> ⊢ ell (runG h l y R.alg (set2 (elt n ∘ a) g.1 (∑ i, R.alg.ε (… * R.alg.e (n d) * R.alg.e (n i)) • R.alg.f (n i)) (elt n d))) = …
      simp only [comp_set2, e, map_sum, map_smul, siteT, ← elt.eq_1, comp_apply, smul_eq_mul]
    rw [av_split hp]
    --> ⊢ (av Λ fun h => 2⁻¹ * (ell (runG (update h g.2 false) (g :: l) y R.alg (elt n ∘ a)) + ell (runG (update h g.2 true) (g :: l) y R.alg (elt n ∘ a)))) = …
    simp only [GA, gateA, ← ih f, ← av_mul, ← av_sum, k, runG_update nd, ← sum_add_distrib, mul_sum]
    congr! 4
    --> x✝² : ℕ × ℕ → Bool;  x✝¹ : ι;  a✝¹ : x✝¹ ∈ univ;  x✝ : ι;  a✝ : x✝ ∈ univ
    --> ⊢ 2⁻¹ * (siteT ↑(price (update x✝² g.2 false g.2)) ↑(n (a g.1)) ↑(n (a (g.1 + 1))) ↑(n x✝¹) ↑(n x✝) * ell (runG x✝² l y R.alg (elt n ∘ set2 a g.1 x✝¹ x✝)) + siteT ↑(price (update x✝² g.2 true g.2)) ↑(n (a g.1)) ↑(n (a (g.1 + 1))) ↑(n x✝¹) ↑(n x✝) * ell (runG x✝² l y R.alg (elt n ∘ set2 a g.1 x✝¹ x✝))) = meanT ↑(n (a g.1)) ↑(n (a (g.1 + 1))) ↑(n x✝¹) ↑(n x✝) * ell (runG x✝² l y R.alg (elt n ∘ set2 a g.1 x✝¹ x✝))
    simp [meanT, price]
    --> ⊢ 2⁻¹ * (siteT 16 ↑(n (a g.1)) ↑(n (a (g.1 + 1))) ↑(n x✝¹) ↑(n x✝) * … + siteT 4 ↑(n (a g.1)) ↑(n (a (g.1 + 1))) ↑(n x✝¹) ↑(n x✝) * …) = (siteT 16 ↑(n (a g.1)) ↑(n (a (g.1 + 1))) ↑(n x✝¹) ↑(n x✝) + siteT 4 ↑(n (a g.1)) ↑(n (a (g.1 + 1))) ↑(n x✝¹) ↑(n x✝)) / 2 * …
    ring

theorem Fits.cost (f : Fits N Λ l) {σ a} (e : ∀ v, elt n (a v) = Al.T (5 * bit (σ v))) :
    av Λ (fun h => Mx h 0 l σ) = costA n N l a := by
  induction l using List.reverseRecOn with
  --> f : Fits N Λ []  ⊢ (av Λ fun h => ↑(Mx h 0 [] σ)) = costA n N [] a
  | nil => simp [Mx, costA]
  | append_singleton l g ih =>
    --> g : Gate;  ih : Fits N Λ l → (av Λ fun h => ↑(Mx h 0 l σ)) = costA n N l a;  f : Fits N Λ (l ++ [g])
    --> ⊢ (av Λ fun h => ↑(Mx h 0 (l ++ [g]) σ)) = costA n N (l ++ [g]) a
    obtain ⟨hg, hp, nd, f⟩ := f.snoc
    --> hg : g.1 + 2 ≤ N;  hp : g.2 ∈ Λ;  nd : ∀ k ∈ l, k.2 ≠ g.2;  f : Fits N Λ l
    have t := probe_tr hg
    --> t : Tr 0 N (probe N g.1)
    rw [costA_snoc, ← ih f, ← f.alg n t, ← av_add, av_split hp]
    --> ⊢ (av Λ fun h => 2⁻¹ * (↑(Mx (update h g.2 false) 0 (l ++ [g]) σ) + ↑(Mx (update h g.2 true) 0 (l ++ [g]) σ))) = av Λ fun h => ↑(Mx h 0 l σ) + ell (runG h l (probe N g.1) R.alg (elt n ∘ a))
    congr! 2 with h
    --> h : ℕ × ℕ → Bool
    --> ⊢ 2⁻¹ * (↑(Mx (update h g.2 false) 0 (l ++ [g]) σ) + ↑(Mx (update h g.2 true) 0 (l ++ [g]) σ)) = ↑(Mx h 0 l σ) + ell (runG h l (probe N g.1) R.alg (elt n ∘ a))
    obtain ⟨c, m, a, b, d⟩ : Good (runG h l _ R.alg _) (runG h l _ R.trop (spin ∘ σ)) :=
      (t.run _ (by have := f.1; grind)).good fun v => 5 * bit (σ v)
    --> e : ∀ (v : ℕ), elt n (a✝ v) = Al.T (5 * bit (σ v))
    --> ih : Fits N Λ l → (av Λ fun h => ↑(Mx h 0 l σ)) = costA n N l a✝;  c m : ℤ
    --> a : (runG h l (probe N g.1) R.alg fun v => Al.T (5 * bit (σ v))) = Al.T m
    --> b : runG h l (probe N g.1) R.trop (spin ∘ σ) false = MP.exp c
    --> d : runG h l (probe N g.1) R.trop (spin ∘ σ) true = MP.exp (c + m)
    --> ⊢ … = ↑(Mx h 0 l σ) + ell (runG h l (probe N g.1) R.alg (elt n ∘ a✝))
    rw [f.trop t h (probe_trop _ _), MP.exp_inj] at b d
    --> b : Mx h (pull g.1 false) l σ = c;  d : Mx h (pull g.1 true) l σ = c + m
    rw [show pull g.1 false = 0 from funext fun _ => mul_zero _] at b
    --> b : Mx h 0 l σ = c
    simp only [Mx_snoc, Mx_update nd, comp_def, e, a, b, d, ell, Al.lin_mon, update_self, price, if_true]
    --> ⊢ 2⁻¹ * (↑(max (c + m - ↑(if false = true then 4 else 16)) c) + ↑(max (c + m - ↑4) c)) = ↑c + ↑(max (m - 16) 0 + max (m - 4) 0) / 2
    field_simp
    --> ⊢ … + ↑(max (c + m - ↑4) c) = 2 * ↑c + ↑(max (m - 16) 0 + max (m - 4) 0)
    norm_cast
    --> ⊢ max (c + m - ↑(if False then 4 else 16)) c + max (c + m - 4) c = 2 * c + (max (m - 16) 0 + max (m - 4) 0)
    simp
    --> ⊢ max (c + m - 16) c + max (c + m - 4) c = 2 * c + (max (m - 16) 0 + max (m - 4) 0)
    omega

/-- The energy of the spins `s`. -/
def Val (h s : ℕ × ℕ → Bool) : List Gate → (ℕ → Bool) → ℤ
  | [], _ => 0
  | g :: l, σ => siteEn (h g.2) (σ g.1) (σ (g.1 + 1)) (s g.2) + Val h s l (set2 σ g.1 (s g.2) (s g.2))

theorem siteEn_false (a b c) : siteEn a b c false = 0 := zero_mul _

theorem Val_le (h s l σ) : Val h s l σ ≤ Mx h 0 l σ := by
  induction l generalizing σ with
  --> ⊢ Val h s [] σ ≤ Mx h 0 [] σ
  | nil => rfl
  --> g : Gate;  ih : ∀ (σ : ℕ → Bool), Val h s l σ ≤ Mx h 0 l σ  ⊢ Val h s (g :: l) σ ≤ Mx h 0 (g :: l) σ
  | cons g l ih => rw [Val]; /-> ⊢ siteEn (h g.2) (σ g.1) (σ (g.1 + 1)) (s g.2) + Val h s l (set2 σ g.1 (s g.2) (s g.2)) ≤ Mx h 0 (g :: l) σ -/ cases s g.2 <;> simp [Mx, ih, siteEn_false]

theorem Val_update {p} (hp : ∀ k ∈ l, k.2 ≠ p) (h b s σ) : Val h (update s p b) l σ = Val h s l σ := by
  induction l generalizing σ <;> grind [Val]

theorem Fits.val (f : Fits N Λ l) (h σ) : ∃ s, Val h s l σ = Mx h 0 l σ := by
  induction l generalizing σ with
  --> f : Fits N Λ []  ⊢ ∃ s, Val h s [] σ = Mx h 0 [] σ
  | nil => exact ⟨h, rfl⟩
  | cons g l ih =>
    --> g : Gate;  ih : Fits N Λ l → ∀ (σ : ℕ → Bool), ∃ s, Val h s l σ = Mx h 0 l σ;  f : Fits N Λ (g :: l)
    --> ⊢ ∃ s, Val h s (g :: l) σ = Mx h 0 (g :: l) σ
    obtain ⟨-, -, nd, f⟩ := f.cons
    --> nd : ∀ k ∈ l, k.2 ≠ g.2;  f : Fits N Λ l
    obtain ⟨b, e⟩ : ∃ b, Mx h 0 (g :: l) σ = siteEn (h g.2) (σ g.1) (σ (g.1 + 1)) b + Mx h 0 l (set2 σ g.1 b b) := by
      simp [Mx, siteEn_false, le_total]
    obtain ⟨s, k⟩ := ih f (set2 σ g.1 b b)
    --> s : ℕ × ℕ → Bool;  k : Val h s l (set2 σ g.1 b b) = Mx h 0 l (set2 σ g.1 b b)
    exact ⟨update s g.2 b, by simp [Val, Val_update nd, e, k]⟩

/-- Row `y` from column `x` on. -/
def rowG (y : ℕ) (l : List Gate) : (k x n : ℕ) → List Gate
  | _, _, 0 => l
  | k, x, n + 1 => (k, x, y) :: rowG y l (k + 1) (x + 1) n

def rowsG (W : ℕ) : (y H : ℕ) → List Gate
  | _, 0 => []
  | y, H + 1 => rowG y (rowsG W (y + 1) H) H 0 W

theorem mem_rowG {y k x n g} (h : g ∈ rowG y l k x n) : g ∈ l ∨ g.1 < k + n ∧ x ≤ g.2.1 ∧ g.2.1 < x + n ∧ g.2.2 = y := by
  induction n generalizing k x <;> grind [rowG]

theorem mem_rowsG {W y H g} (h : g ∈ rowsG W y H) : g.1 + 2 ≤ W + H ∧ g.2.1 < W ∧ y ≤ g.2.2 ∧ g.2.2 < y + H := by
  induction H generalizing y <;> grind [rowsG, → mem_rowG]

theorem fits_rowsG (W H) : Fits (W + H) (rect W H) (rowsG W 0 H) := by
  refine ⟨by grind [→ mem_rowsG, mem_rect], ?_⟩
  --> ⊢ List.Pairwise (fun x1 x2 => x1.2 ≠ x2.2) (rowsG W 0 H)
  generalize 0 = y
  --> y : ℕ  ⊢ List.Pairwise (fun x1 x2 => x1.2 ≠ x2.2) (rowsG W y H)
  induction H generalizing y with
  --> ⊢ List.Pairwise (fun x1 x2 => x1.2 ≠ x2.2) (rowsG W y 0)
  | zero => exact .nil
  | succ H ih =>
    --> ih : ∀ (y : ℕ), List.Pairwise (fun x1 x2 => x1.2 ≠ x2.2) (rowsG W y H)
    --> ⊢ List.Pairwise (fun x1 x2 => x1.2 ≠ x2.2) (rowsG W y (H + 1))
    suffices ∀ n k x, (rowG y (rowsG W (y + 1) H) k x n).Pairwise (·.2 ≠ ·.2) from this ..
    intro n
    --> n : ℕ  ⊢ ∀ (k x : ℕ), List.Pairwise (fun x1 x2 => x1.2 ≠ x2.2) (rowG y (rowsG W (y + 1) H) k x n)
    induction n with
    --> ⊢ ∀ (k x : ℕ), List.Pairwise (fun x1 x2 => x1.2 ≠ x2.2) (rowG y (rowsG W (y + 1) H) k x 0)
    | zero => exact fun _ _ => ih _
    --> ih : ∀ (k x : ℕ), List.Pairwise (fun x1 x2 => x1.2 ≠ x2.2) (rowG y (rowsG W (y + 1) H) k x n)
    --> ⊢ ∀ (k x : ℕ), List.Pairwise (fun x1 x2 => x1.2 ≠ x2.2) (rowG y (rowsG W (y + 1) H) k x (n + 1))
    | succ n ih => exact fun _ _ => .cons (by grind [→ mem_rowG, → mem_rowsG]) (ih ..)

theorem Val_rowG (h s y c) (n k x) (σ : ℕ → Bool)
    (e : ∀ τ, (∀ v < k, τ v = σ v) → (∀ i < n, τ (k + i) = s (x + i, y)) → Val h s l τ = c) :
    Val h s (rowG y l k x n) σ = c + ∑ i ∈ range n,
      siteEn (h (x + i, y)) (pre (σ k) (fun i => s (x + i, y)) i) (σ (k + 1 + i)) (s (x + i, y)) := by
  induction n generalizing k x σ with
  --> e : ∀ (τ : ℕ → Bool), (∀ v < k, τ v = σ v) → (∀ i < 0, τ (k + i) = s (x + i, y)) → Val h s l τ = c
  --> ⊢ Val h s (rowG y l k x 0) σ = c + ∑ i ∈ range 0, …
  | zero => simpa [rowG] using e σ
  | succ n ih =>
    --> ih : ∀ (k x : ℕ) (σ : ℕ → Bool), (∀ (τ : ℕ → Bool), (∀ v < k, τ v = σ v) → (∀ i < n, τ (k + i) = s (x + i, y)) → Val h s l τ = c) → Val h s (rowG y l k x n) σ = c + ∑ i ∈ range n, siteEn (h (x + i, y)) (pre (σ k) (fun i => s (x + i, y)) i) (σ (k + 1 + i)) (s (x + i, y))
    --> e : ∀ (τ : ℕ → Bool), (∀ v < k, τ v = σ v) → (∀ i < n + 1, τ (k + i) = s (x + i, y)) → Val h s l τ = c
    --> ⊢ Val h s (rowG y l k x (n + 1)) σ = c + ∑ i ∈ range (n + 1), …
    rw [rowG, Val, ih, sum_range_succ', add_comm, add_assoc]
    · congr 2
      --> ⊢ ∑ i ∈ range n, siteEn (h (x + 1 + i, y)) (pre (set2 σ (k, x, y).1 (s (k, x, y).2) (s (k, x, y).2) (k + 1)) (fun i => s (x + 1 + i, y)) i) (set2 σ (k, x, y).1 (s (k, x, y).2) (s (k, x, y).2) (k + 1 + 1 + i)) (s (x + 1 + i, y)) = ∑ k_1 ∈ range n, siteEn (h (x + (k_1 + 1), y)) (pre (σ k) (fun i => s (x + i, y)) (k_1 + 1)) (σ (k + 1 + (k_1 + 1))) (s (x + (k_1 + 1), y))
      refine sum_congr rfl fun i _ => ?_
      --> i : ℕ;  x✝ : i ∈ range n
      --> ⊢ … = siteEn (h (x + (i + 1), y)) (pre (σ k) (fun i => s (x + i, y)) (i + 1)) (σ (k + 1 + (i + 1))) (s (x + (i + 1), y))
      congr 1 <;> cases i <;> grind [pre]
    --> ⊢ ∀ (τ : ℕ → Bool), (∀ v < k + 1, τ v = set2 σ (k, x, y).1 (s (k, x, y).2) (s (k, x, y).2) v) → (∀ i < n, τ (k + 1 + i) = s (x + 1 + i, y)) → Val h s l τ = c
    · refine fun τ a b => e τ (by grind) ?_
      --> τ : ℕ → Bool;  a : ∀ v < k + 1, τ v = set2 σ (k, x, y).1 (s (k, x, y).2) (s (k, x, y).2) v
      --> b : ∀ i < n, τ (k + 1 + i) = s (x + 1 + i, y)  ⊢ ∀ i < n + 1, τ (k + i) = s (x + i, y)
      rintro (_ | i) hi
      --> hi : 0 < n + 1  ⊢ τ (k + 0) = s (x + 0, y)
      · grind
      --> i : ℕ;  hi : i + 1 < n + 1  ⊢ τ (k + (i + 1)) = s (x + (i + 1), y)
      · grind [b i]

theorem Val_rowsG (h s κ W) (H y) (σ : ℕ → Bool) (a : ∀ v < H, σ v = κ)
    (b : ∀ x < W, σ (H + x) = pre false (fun y => s (x, y)) y) :
    Val h s (rowsG W y H) σ = ∑ y ∈ Ico y (y + H), ∑ x ∈ range W,
      siteEn (h (x, y)) (pre κ (fun x => s (x, y)) x) (pre false (fun y => s (x, y)) y) (s (x, y)) := by
  induction H generalizing y σ with
  --> a : ∀ v < 0, σ v = κ;  b : ∀ x < W, σ (0 + x) = pre false (fun y => s (x, y)) y
  --> ⊢ Val h s (rowsG W y 0) σ = ∑ y ∈ Ico y (y + 0), …
  | zero => simp [rowsG, Val]
  | succ H ih =>
    --> ih : ∀ (y : ℕ) (σ : ℕ → Bool), (∀ v < H, σ v = κ) → (∀ x < W, σ (H + x) = pre false (fun y => s (x, y)) y) → Val h s (rowsG W y H) σ = ∑ y ∈ Ico y (y + H), ∑ x ∈ range W, siteEn (h (x, y)) (pre κ (fun x => s (x, y)) x) (pre false (fun y => s (x, y)) y) (s (x, y))
    --> a : ∀ v < H + 1, σ v = κ;  b : ∀ x < W, σ (H + 1 + x) = pre false (fun y => s (x, y)) y
    --> ⊢ Val h s (rowsG W y (H + 1)) σ = ∑ y ∈ Ico y (y + (H + 1)), …
    rw [rowsG, Val_rowG (e := fun τ c d => ih _ τ (by grind) (by simpa using d)),
      sum_eq_sum_Ico_succ_bot (a := y) (by omega), add_comm, add_right_comm y]
    --> ⊢ ∑ i ∈ range W, siteEn (h (0 + i, y)) (pre (σ H) (fun i => s (0 + i, y)) i) (σ (H + 1 + i)) (s (0 + i, y)) + ∑ y ∈ Ico (y + 1) (y + H + 1), … = ∑ x ∈ range W, siteEn (h (x, y)) (pre κ (fun x => s (x, y)) x) (pre false (fun y => s (x, y)) y) (s (x, y)) + ∑ k ∈ Ico (y + 1) (y + (H + 1)), ∑ x ∈ range W, siteEn (h (x, k)) (pre κ (fun x => s (x, k)) x) (pre false (fun y => s (x, y)) k) (s (x, k))
    congr 1
    --> ⊢ ∑ i ∈ range W, siteEn (h (0 + i, y)) (pre (σ H) (fun i => s (0 + i, y)) i) (σ (H + 1 + i)) (s (0 + i, y)) = ∑ x ∈ range W, siteEn (h (x, y)) (pre κ (fun x => s (x, y)) x) (pre false (fun y => s (x, y)) y) (s (x, y))
    exact sum_congr rfl fun x hx => by simp [a, b x (mem_range.1 hx)]

theorem opt_eq_Mx (κ W H h) : opt κ W H h = Mx h 0 (rowsG W 0 H) fun v => v < H && κ := by
  have e (s : ℕ → ℕ → Bool) (e : s 0 = fun _ => κ) :
      en W H h s = Val h (fun p => s (p.1 + 1) p.2) (rowsG W 0 H) fun v => v < H && κ := by
    rw [Val_rowsG _ _ κ _ _ _ _ (by simp +contextual) (by simp), sum_comm]
    --> ⊢ en W H h s = ∑ y ∈ range W, ∑ x ∈ Ico 0 (0 + H), siteEn (h (y, x)) (pre κ (fun x_1 => s ((x_1, x).1 + 1) (x_1, x).2) y) (pre false (fun y_1 => s ((y, y_1).1 + 1) (y, y_1).2) x) (s ((y, x).1 + 1) (y, x).2)
    refine sum_congr rfl fun x _ => ?_
    --> x : ℕ;  x✝ : x ∈ range W
    --> ⊢ colEn H (fun y => h (x, y)) (s x) (s (x + 1)) = ∑ x_1 ∈ Ico 0 (0 + H), siteEn (h (x, x_1)) (pre κ (fun x => s ((x, x_1).1 + 1) (x, x_1).2) x) (pre false (fun y => s ((x, y).1 + 1) (x, y).2) x_1) (s ((x, x_1).1 + 1) (x, x_1).2)
    cases x <;> simp [colEn, e]
  refine (opt_le fun s k => e s k ▸ Val_le ..).antisymm ?_
  --> ⊢ (Mx h 0 (rowsG W 0 H) fun v => decide (v < H) && κ) ≤ opt κ W H h
  obtain ⟨s, k⟩ := (fits_rowsG W H).val h fun v => v < H && κ
  --> s : ℕ × ℕ → Bool
  --> k : (Val h s (rowsG W 0 H) fun v => decide (v < H) && κ) = Mx h 0 (rowsG W 0 H) fun v => decide (v < H) && κ
  exact ((e (pre _ fun x y => s (x, y)) rfl).trans k).ge.trans (le_opt _ _ _ _ _ rfl)

end
end R

end

section -- R.TN



/-! The mean optimum of a box is the energy of a tensor network. -/
namespace R
open Function Finset Matrix CategoryTheory MonoidalCategory
noncomputable section

/-- `X` is the averaged site and `l` the wall `κ`. -/
structure IsSite {V : Obj} (n : V.ι ≃ Fin 21) (X : V.ten V ⟶ V.ten V) (l : .unit ⟶ V) (κ : Bool) : Prop where
  m (a b c d) : X.m (a, b) (c, d) = meanT (n a) (n b) (n c) (n d)
  cost : Cost X fun p => ell (elt n p.1 * elt n p.2)
  w (a) : empty alg (elt n a) = V.w a
  v (a) : V.v a = if a = n.symm 0 then 1 else 0
  lm (a) : l.m () a = if a = n.symm (cond κ 20 0) then 1 else 0
  lc : l.c = 0

variable {V : Obj} {n : V.ι ≃ Fin 21} {X : V.ten V ⟶ V.ten V} {l : .unit ⟶ V} {κ : Bool}

def legs (a : ℕ → V.ι) (k : ℕ) : ∀ W, (V.pow W).ι
  | 0 => ()
  | W + 1 => (a k, legs a (k + 1) W)

theorem legs_congr {a b : ℕ → V.ι} {k j W} (h : ∀ i < W, a (k + i) = b (j + i)) : legs a k W = legs b j W := by
  induction W generalizing k j with
  --> h : ∀ i < 0, a (k + i) = b (j + i)  ⊢ legs a k 0 = legs b j 0
  | zero => rfl
  --> ih : ∀ {k j : ℕ}, (∀ i < W, a (k + i) = b (j + i)) → legs a k W = legs b j W
  --> h : ∀ i < W + 1, a (k + i) = b (j + i)  ⊢ legs a k (W + 1) = legs b j (W + 1)
  | succ W ih => exact Prod.ext (h 0 (by simp)) (ih fun i _ => by grind [h (i + 1)])

theorem w_legs (a : ℕ → V.ι) (k W) : (V.pow W).w (legs a k W) = ∏ i ∈ Ico k (k + W), V.w (a i) := by
  induction W generalizing k with
  --> ⊢ (V.pow 0).w (legs a k 0) = ∏ i ∈ Ico k (k + 0), V.w (a i)
  | zero => simp; /-> ⊢ (V.pow 0).w (legs a k 0) = 1 -/ rfl
  --> ih : ∀ (k : ℕ), (V.pow W).w (legs a k W) = ∏ i ∈ Ico k (k + W), V.w (a i)
  --> ⊢ (V.pow (W + 1)).w (legs a k (W + 1)) = ∏ i ∈ Ico k (k + (W + 1)), V.w (a i)
  | succ W ih => rw [prod_eq_prod_Ico_succ_bot (by omega), ← add_assoc, add_right_comm, ← ih]; /-> ⊢ (V.pow (W + 1)).w (legs a k (W + 1)) = V.w (a k) * (V.pow W).w (legs a (k + 1) W) -/ rfl

theorem sum_pow_succ {W} (f : (V.pow (W + 1)).ι → ℝ) : ∑ p, f p = ∑ a, ∑ p, f (a, p) := Fintype.sum_prod_type f

theorem IsSite.row (s : IsSite n X l κ) (N y rest W) : ∃ φ, Cost (rowT X V.cov W) φ ∧ ∀ k x a (ψ : (V.pow W).ι → ℝ), k + W < N →
    (∀ b, (∀ v, v < k ∨ k + W < v → b v = a v) → costA n N rest b = V.w (b (k + W)) * ψ (legs b k W)) →
    costA n N (rowG y rest k x W) a = (∏ i ∈ range k, V.w (a i)) * (∏ i ∈ Ico (k + 1 + W) N, V.w (a i)) *
      φ (a k, legs a (k + 1) W) + ∑ q, (rowT X V.cov W).m (a k, legs a (k + 1) W) q * ψ q := by
  induction W with
  | zero =>
    --> ⊢ ∃ φ, Cost (rowT X V.cov 0) φ ∧ ∀ (k x : ℕ) (a : ℕ → V.ι) (ψ : (V.pow 0).ι → ℝ), k + 0 < N → (∀ (b : ℕ → V.ι), (∀ (v : ℕ), v < k ∨ k + 0 < v → b v = a v) → costA n N rest b = V.w (b (k + 0)) * ψ (legs b k 0)) → costA n N (rowG y rest k x 0) a = ((∏ i ∈ range k, V.w (a i)) * ∏ i ∈ Ico (k + 1 + 0) N, V.w (a i)) * φ (a k, legs a (k + 1) 0) + ∑ q, (rowT X V.cov 0).m (a k, legs a (k + 1) 0) q * ψ q
    refine ⟨fun _ => 0, by simpa using! (Ren.right V).cost.comp .cov, fun k x a ψ _ e => ?_⟩
    --> k x : ℕ;  a : ℕ → V.ι;  ψ : (V.pow 0).ι → ℝ;  x✝ : k + 0 < N
    --> e : ∀ (b : ℕ → V.ι), (∀ (v : ℕ), v < k ∨ k + 0 < v → b v = a v) → costA n N rest b = V.w (b (k + 0)) * ψ (legs b k 0)
    --> ⊢ costA n N (rowG y rest k x 0) a = … * (fun x => 0) (a k, legs a (k + 1) 0) + …
    rw [Fintype.sum_eq_single (legs a k 0) fun _ h => absurd rfl h, rowT_zero, mul_zero, zero_add]
    --> ⊢ costA n N (rowG y rest k x 0) a = V.cov.m (a k, legs a (k + 1) 0).1 () * ψ (legs a k 0)
    exact e a (by simp)
  | succ W ih =>
    --> ih : ∃ φ, Cost (rowT X V.cov W) φ ∧ ∀ (k x : ℕ) (a : ℕ → V.ι) (ψ : (V.pow W).ι → ℝ), k + W < N → (∀ (b : ℕ → V.ι), (∀ (v : ℕ), v < k ∨ k + W < v → b v = a v) → costA n N rest b = V.w (b (k + W)) * ψ (legs b k W)) → costA n N (rowG y rest k x W) a = ((∏ i ∈ range k, V.w (a i)) * ∏ i ∈ Ico (k + 1 + W) N, V.w (a i)) * φ (a k, legs a (k + 1) W) + ∑ q, (rowT X V.cov W).m (a k, legs a (k + 1) W) q * ψ q
    --> ⊢ (long)
    obtain ⟨φ, c, ih⟩ := ih
    --> φ : (V ⊗ V.pow W).ι → ℝ;  c : Cost (rowT X V.cov W) φ
    --> ih : ∀ (k x : ℕ) (a : ℕ → V.ι) (ψ : (V.pow W).ι → ℝ), k + W < N → (∀ (b : ℕ → V.ι), (∀ (v : ℕ), v < k ∨ k + W < v → b v = a v) → costA n N rest b = V.w (b (k + W)) * ψ (legs b k W)) → costA n N (rowG y rest k x W) a = ((∏ i ∈ range k, V.w (a i)) * ∏ i ∈ Ico (k + 1 + W) N, V.w (a i)) * φ (a k, legs a (k + 1) W) + ∑ q, (rowT X V.cov W).m (a k, legs a (k + 1) W) q * ψ q
    --> ⊢ (long)
    refine ⟨_, s.cost.step c, fun k x a ψ hk e => ?_⟩
    --> k x : ℕ;  a : ℕ → V.ι;  ψ : (V.pow (W + 1)).ι → ℝ;  hk : k + (W + 1) < N
    --> e : ∀ (b : ℕ → V.ι), (∀ (v : ℕ), v < k ∨ k + (W + 1) < v → b v = a v) → costA n N rest b = V.w (b (k + (W + 1))) * ψ (legs b k (W + 1))
    --> ⊢ (long)
    have key (c d) := ih (k + 1) (x + 1) (set2 a k c d) (fun q => ψ (c, q)) (by omega) fun b hb => by
      --> c d : V.ι;  b : ℕ → V.ι;  hb : ∀ (v : ℕ), v < k + 1 ∨ k + 1 + W < v → b v = set2 a k c d v
      --> ⊢ costA n N rest b = V.w (b (k + 1 + W)) * ψ (c, legs b (k + 1) W)
      rw [e b (by grind), legs, hb k (by omega)]
      --> ⊢ V.w (b (k + (W + 1))) * ψ (set2 a k c d k, legs b (k + 1) W) = V.w (b (k + 1 + W)) * ψ (c, legs b (k + 1) W)
      simp [set2, add_right_comm k, ← add_assoc]
    --> key : ∀ (c d : V.ι), costA n N (rowG y rest (k + 1) (x + 1) W) (set2 a k c d) = ((∏ i ∈ range (k + 1), V.w (set2 a k c d i)) * ∏ i ∈ Ico (k + 1 + 1 + W) N, V.w (set2 a k c d i)) * φ (set2 a k c d (k + 1), legs (set2 a k c d) (k + 1 + 1) W) + ∑ q, (rowT X V.cov W).m (set2 a k c d (k + 1), legs (set2 a k c d) (k + 1 + 1) W) q * ψ (c, q)
    --> ⊢ (long)
    have e1 (c d) : ∏ i ∈ range (k + 1), V.w (set2 a k c d i) = (∏ i ∈ range k, V.w (a i)) * V.w c := by
      rw [prod_range_succ]
      --> ⊢ (∏ x ∈ range k, V.w (set2 a k c d x)) * V.w (set2 a k c d k) = (∏ i ∈ range k, V.w (a i)) * V.w c
      exact congrArg₂ _ (prod_congr rfl (by grind)) (by simp [set2])
    have e2 (c d) : ∏ i ∈ Ico (k + 1 + 1 + W) N, V.w (set2 a k c d i) = ∏ i ∈ Ico (k + 2 + W) N, V.w (a i) :=
      prod_congr rfl (by grind)
    have e3 (c d) : legs (set2 a k c d) (k + 1 + 1) W = legs a (k + 2) W := legs_congr (by grind)
    have e4 (c d) : set2 a k c d (k + 1) = d := update_self ..
    have e5 (c q) : (rowT X V.cov (W + 1)).m (a k, legs a (k + 1) (W + 1)) (c, q) =
      ∑ d, X.m (a k, a (k + 1)) (c, d) * (rowT X V.cov W).m (d, legs a (k + 2) W) q := step_m ..
    simp only [rowG, costA, gateA, key, e1, e2, e3, e4, probe, Function.comp_apply, s.w, map_smul, ← s.m, sum_pow_succ, e5,
      mul_add, sum_add_distrib, Fintype.sum_prod_type, ← add_assoc, add_right_comm (k + 1) W]
    rw [← prod_Ico_consecutive _ (le_self_add (b := W)) (by omega), ← w_legs]
    simp only [mul_sum, sum_mul, legs, smul_eq_mul]
    congr 2
    --> ⊢ (∏ x ∈ range k, V.w (a x)) * ((V.pow W).w (legs a (k + 2) W) * ∏ x ∈ Ico (k + 2 + W) N, V.w (a x)) * ell (elt n (a k) * elt n (a (k + 1))) = ((∏ x ∈ range k, V.w (a x)) * ∏ x ∈ Ico (k + 1 + 1 + W) N, V.w (a x)) * (ell (elt n (a k) * elt n (a (k + 1))) * (V.pow W).w (legs a (k + 1 + 1) W))
    · ring
    --> ⊢ ∑ x, ∑ x_1, X.m (a k, a (k + 1)) (x, x_1) * (((∏ x ∈ range k, V.w (a x)) * V.w x * ∏ x ∈ Ico (k + 2 + W) N, V.w (a x)) * φ (x_1, legs a (k + 2) W)) = ∑ x, ∑ i, ((∏ x ∈ range k, V.w (a x)) * ∏ x ∈ Ico (k + 1 + 1 + W) N, V.w (a x)) * (X.m (a k, a (k + 1)) (x, i) * (V.w x * φ (i, legs a (k + 1 + 1) W)))
    · exact sum_congr rfl fun _ _ => sum_congr rfl fun _ _ => by ring
    --> ⊢ (fun x => ∑ x_1, ∑ i, X.m (a k, a (k + 1)) (x, x_1) * ((rowT X V.cov W).m (x_1, legs a (k + 2) W) i * ψ (x, i))) = fun x => ∑ x_1, ∑ i, X.m (a k, a (k + 1)) (x, i) * (rowT X V.cov W).m (i, legs a (k + 2) W) x_1 * ψ (x, x_1)
    · ext c
      --> c : V.ι
      --> ⊢ ∑ x, ∑ i, X.m (a k, a (k + 1)) (c, x) * ((rowT X V.cov W).m (x, legs a (k + 2) W) i * ψ (c, i)) = ∑ x, ∑ i, X.m (a k, a (k + 1)) (c, i) * (rowT X V.cov W).m (i, legs a (k + 2) W) x * ψ (c, x)
      rw [sum_comm]
      --> ⊢ ∑ y, ∑ x, X.m (a k, a (k + 1)) (c, x) * ((rowT X V.cov W).m (x, legs a (k + 2) W) y * ψ (c, y)) = …
      simp only [mul_assoc]

theorem IsSite.rows (s : IsSite n X l κ) (N W H y) (hN : H + W ≤ N) :
    ∃ φ, Cost (iter (close l (rowT X V.cov W)) H) φ ∧ ∀ a : ℕ → V.ι, (∀ v < H, a v = n.symm (cond κ 20 0)) →
    costA n N (rowsG W y H) a = (∏ i ∈ Ico (H + W) N, V.w (a i)) * φ (legs a H W) := by
  induction H generalizing y with
  --> hN : 0 + W ≤ N
  --> ⊢ ∃ φ, Cost (iter (close l (rowT X V.cov W)) 0) φ ∧ ∀ (a : ℕ → V.ι), (∀ v < 0, a v = n.symm (bif κ then 20 else 0)) → costA n N (rowsG W y 0) a = (∏ i ∈ Ico (0 + W) N, V.w (a i)) * φ (legs a 0 W)
  | zero => exact ⟨0, .id _, by simp [rowsG, costA]⟩
  | succ H ih =>
    --> ih : ∀ (y : ℕ), H + W ≤ N → ∃ φ, Cost (iter (close l (rowT X V.cov W)) H) φ ∧ ∀ (a : ℕ → V.ι), (∀ v < H, a v = n.symm (bif κ then 20 else 0)) → costA n N (rowsG W y H) a = (∏ i ∈ Ico (H + W) N, V.w (a i)) * φ (legs a H W)
    --> hN : H + 1 + W ≤ N
    --> ⊢ ∃ φ, Cost (iter (close l (rowT X V.cov W)) (H + 1)) φ ∧ ∀ (a : ℕ → V.ι), (∀ v < H + 1, a v = n.symm (bif κ then 20 else 0)) → costA n N (rowsG W y (H + 1)) a = (∏ i ∈ Ico (H + 1 + W) N, V.w (a i)) * φ (legs a (H + 1) W)
    obtain ⟨ψ, c, ih⟩ := ih (y + 1) (by omega)
    --> ψ : (V.pow W).ι → ℝ;  c : Cost (iter (close l (rowT X V.cov W)) H) ψ
    --> ih : ∀ (a : ℕ → V.ι), … → costA n N (rowsG W (y + 1) H) a = (∏ i ∈ Ico (H + W) N, V.w (a i)) * ψ (legs a H W)
    obtain ⟨φ, d, e⟩ := s.row N y (rowsG W (y + 1) H) W
    --> φ : (V ⊗ V.pow W).ι → ℝ;  d : Cost (rowT X V.cov W) φ
    --> e : ∀ (k x : ℕ) (a : ℕ → V.ι) (ψ : (V.pow W).ι → ℝ), k + W < N → (∀ (b : ℕ → V.ι), (∀ (v : ℕ), v < k ∨ k + W < v → b v = a v) → costA n N (rowsG W (y + 1) H) b = V.w (b (k + W)) * ψ (legs b k W)) → costA n N (rowG y (rowsG W (y + 1) H) k x W) a = ((∏ i ∈ range k, V.w (a i)) * ∏ i ∈ Ico (k + 1 + W) N, V.w (a i)) * φ (a k, legs a (k + 1) W) + ∑ q, (rowT X V.cov W).m (a k, legs a (k + 1) W) q * ψ q
    refine ⟨_, (d.close s.lc).comp c, fun a ha => ?_⟩
    --> a : ℕ → V.ι;  ha : ∀ v < H + 1, a v = n.symm (bif κ then 20 else 0)
    --> ⊢ costA n N (rowsG W y (H + 1)) a = … * ((fun i => ∑ h, l.m () h * φ (h, i)) + (close l (rowT X V.cov W)).m *ᵥ ψ) (legs a (H + 1) W)
    rw [rowsG, e H 0 a (fun q => (∏ i ∈ Ico (H + 1 + W) N, V.w (a i)) * ψ q) (by omega), prod_eq_one]
    --> ⊢ (1 * ∏ i ∈ Ico (H + 1 + W) N, V.w (a i)) * φ (a H, legs a (H + 1) W) + ∑ q, (rowT X V.cov W).m (a H, legs a (H + 1) W) q * (… * ψ q) = (∏ i ∈ Ico (H + 1 + W) N, V.w (a i)) * …
    · simp [mulVec, dotProduct, close_m l (rowT X V.cov W), s.lm, ha, mul_add, mul_sum, mul_left_comm]
    --> ⊢ ∀ x ∈ range H, V.w (a x) = 1
    · intro i hi
      --> i : ℕ;  hi : i ∈ range H  ⊢ V.w (a i) = 1
      rw [ha i (by grind), ← s.w]
      --> ⊢ empty alg (elt n (n.symm (bif κ then 20 else 0))) = 1
      cases κ <;> simp [empty, elt, Al.B]
    --> ⊢ ∀ (b : ℕ → V.ι), (∀ (v : ℕ), v < H ∨ H + W < v → b v = a v) → costA n N (rowsG W (y + 1) H) b = V.w (b (H + W)) * (… * ψ (legs b H W))
    · intro b hb
      --> b : ℕ → V.ι;  hb : ∀ (v : ℕ), v < H ∨ H + W < v → b v = a v
      rw [ih b (by grind), prod_eq_prod_Ico_succ_bot (by omega), mul_assoc, add_right_comm]
      --> ⊢ V.w (b (H + W)) * ((∏ k ∈ Ico (H + 1 + W) N, V.w (b k)) * ψ (legs b H W)) = …
      congr 2
      --> ⊢ ∏ k ∈ Ico (H + 1 + W) N, V.w (b k) = ∏ i ∈ Ico (H + 1 + W) N, V.w (a i)
      exact prod_congr rfl (by grind)

theorem IsSite.meanOpt (s : IsSite n X l κ) (W H) : meanOpt κ W H = (iter (close l (rowT X V.cov W)) H).c := by
  obtain ⟨φ, c, e⟩ := s.rows (W + H) W H 0 (by omega)
  --> φ : (V.pow W).ι → ℝ;  c : Cost (iter (close l (rowT X V.cov W)) H) φ
  --> e : ∀ (a : ℕ → V.ι), (∀ v < H, a v = n.symm (bif κ then 20 else 0)) → costA n (W + H) (rowsG W 0 H) a = (∏ i ∈ Ico (H + W) (W + H), V.w (a i)) * φ (legs a H W)
  simp only [R.meanOpt, opt_eq_Mx]
  --> ⊢ (av (rect W H) fun h => ↑(Mx h 0 (rowsG W 0 H) fun v => decide (v < H) && κ)) = …
  rw [(fits_rowsG W H).cost n (a := fun v => n.symm (cond (v < H && κ) 20 0)), e _ (by simp +contextual), c.c,
    add_comm, Ico_self, prod_empty, one_mul, legs_congr (b := fun _ => n.symm 0) (j := 0) (by simp)]
  --> ⊢ φ (legs (fun x => n.symm 0) 0 W) = (V.pow W).v ⬝ᵥ φ
  · clear e c
    generalize 0 = k
    --> k : ℕ  ⊢ φ (legs (fun x => n.symm 0) k W) = (V.pow W).v ⬝ᵥ φ
    induction W generalizing k with
    --> φ : (V.pow 0).ι → ℝ  ⊢ φ (legs (fun x => n.symm 0) k 0) = (V.pow 0).v ⬝ᵥ φ
    | zero => exact ((Fintype.sum_unique (ι := Unit) (1 * φ ·)).trans (one_mul _)).symm
    | succ W ih =>
      --> ih : ∀ (φ : (V.pow W).ι → ℝ) (k : ℕ), φ (legs (fun x => n.symm 0) k W) = (V.pow W).v ⬝ᵥ φ
      --> φ : (V.pow (W + 1)).ι → ℝ  ⊢ φ (legs (fun x => n.symm 0) k (W + 1)) = (V.pow (W + 1)).v ⬝ᵥ φ
      have e (a p) : (V.pow (W + 1)).v (a, p) = V.v a * (V.pow W).v p := rfl
      simpa [dotProduct, sum_pow_succ, e, s.v, legs] using ih (fun p => φ (n.symm 0, p)) (k + 1)
  --> ⊢ ∀ (v : ℕ), elt n (n.symm (bif decide (v < H) && κ then 20 else 0)) = Al.T (5 * bit (decide (v < H) && κ))
  · intro v
    --> v : ℕ
    cases (v < H && κ) <;> simp [elt, Al.B, bit]

end
end R

end

section -- R.Site



/-! The site tensor, from the multiplication table. -/
namespace R
open Matrix Kronecker Finset Al
noncomputable section

theorem table_eq (k) (a b : Fin 4) : ∑ n ∈ range 9, (product a b n - 1 : ℝ) • mon (k + (n / 4 : ℕ)) (.ofNat 4 n) = Al.table k a b := by
  revert a b
  --> ⊢ ∀ (a b : Fin 4), …
  simp only [sum_range_succ, Fin.forall_fin_succ, IsEmpty.forall_iff, Fin.val_succ, Fin.val_zero, Al.table, cons_val_zero, cons_val_succ]
  simp only [product, Nat.min_def, Nat.reduceAdd, Nat.reduceMul, Nat.reduceSub, Nat.reduceDiv, Nat.reduceMod, Nat.reducePow, Nat.reduceLT, Nat.reduceLeDiff,
    Nat.reduceEqDiff, or_self, ↓reduceIte, Nat.cast_one, sub_self, zero_smul, add_zero]
  norm_num [add_assoc, sub_eq_add_neg, add_comm, add_left_comm]
  --> ⊢ (mon k ↑1 = mon k 1 ∧ mon k 3 = mon k (Fin.succ 2)) ∧ (mon k ↑1 = mon k 1 ∧ mon k ↑1 + mon (k + 1) 5 = mon k 1 + mon (k + 1) 1 ∧ mon (k + 1) 6 = mon (k + 1) 2) ∧ -mon k ↑1 + mon (k + 1) 5 = -mon k 1 + mon (k + 1) 1 ∧ mon (k + 1) 7 = mon (k + 1) 3 ∧ mon k ↑1 + (-mon k 0 + (-mon (k + 1) 5 + mon (k + 2) 8)) = -mon k 0 + (mon k 1 + (-mon (k + 1) 1 + mon (k + 2) 0))
  and_intros <;> first | rfl | exact add_left_comm ..
theorem B_mul (a b N) (h : 4 * (a / 4 + b / 4) + 9 ≤ N) : ∑ n ∈ range N, (product a b n - 1 : ℝ) • B n = B a * B b := by
  obtain ⟨j, rfl⟩ := h.dest
  --> j : ℕ;  h : 4 * (a / 4 + b / 4) + 9 ≤ 4 * (a / 4 + b / 4) + 9 + j
  --> ⊢ ∑ n ∈ range (4 * (a / 4 + b / 4) + 9 + j), (↑(product a b n) - 1) • B n = B a * B b
  have e (n) : product a b (4 * (a / 4 + b / 4) + n) = product (Fin.ofNat 4 a) (Fin.ofNat 4 b) n := by
    simp only [product, Nat.add_sub_cancel_left, Nat.mul_add_div four_pos, Fin.val_ofNat, Nat.mod_mod, Nat.mod_div_self, add_zero, mul_zero, Nat.sub_zero,
      add_lt_iff_neg_left, add_lt_add_iff_left]
  have z (a b : Fin 4) (n) : product a b (9 + n) = 1 := ite_eq_left_iff.2 fun _ => by rw [min_eq_right (by omega)]; clear * -; /-> a b : Fin 4  ⊢ (if ↑a % 4 = 0 then 6084391821476256680 else if ↑a % 4 = 1 then 6078835302789878395 else if ↑a % 4 = 2 then 6128246601231180169 else 6078854766136613233) / 3 ^ (10 * (↑b % 4) + 9) % 3 = 1 -/ decide +revert +kernel
  rw [add_assoc, sum_range_add, sum_eq_zero fun n m => by rw [product, if_pos (by grind)]; simp, sum_range_add, B, B, mon_mul, ← table_eq]
  --> ⊢ 0 + (∑ x ∈ range 9, (↑(product a b (4 * (a / 4 + b / 4) + x)) - 1) • B (4 * (a / 4 + b / 4) + x) + ∑ x ∈ range j, (↑(product a b (4 * (a / 4 + b / 4) + (9 + x))) - 1) • B (4 * (a / 4 + b / 4) + (9 + x))) = ∑ n ∈ range 9, (↑(product (↑(Fin.ofNat 4 a)) (↑(Fin.ofNat 4 b)) n) - 1) • mon (↑(a / 4) + ↑(b / 4) + ↑(n / 4)) (Fin.ofNat 4 n)
  simp only [e, z, Nat.cast_one, sub_self, zero_smul, sum_const_zero, zero_add, add_zero]
  --> ⊢ ∑ x ∈ range 9, (↑(product (↑(Fin.ofNat 4 a)) (↑(Fin.ofNat 4 b)) x) - 1) • B (4 * (a / 4 + b / 4) + x) = …
  exact sum_congr rfl fun n _ => congrArg _ (congrArg₂ mon (by omega) (Fin.ext (Nat.mul_add_mod ..)))

theorem counit_eq (k n : ℕ) : counit k n = ε (T (-k) * B n) := by
  obtain p | p | p | p : n % 4 = 0 ∨ n % 4 = 1 ∨ n % 4 = 2 ∨ n % 4 = 3 := by omega
  all_goals simp [B, Fin.ofNat, counit, p, ε_mon, -Int.natCast_ediv]

theorem copairing_eq (c d) : (copairing c d - 1 : ℝ) = cupT c d := by
  unfold copairing cupT
  split_ifs <;> norm_num

variable [Cfg]

theorem datum_eq (m) : datum 0 m = product (m / 49 / 21) (m / 49 % 21) (m % 49) ∧ datum 1 m = product (m / 105 / 49) (m / 105 % 49) (m % 105) ∧
    datum 2 m = copairing (m / 21) (m % 21) ∧ datum 3 m = counit 16 m + counit 4 m ∧ datum 4 m = counit 5 m := by
  have a (a b n) : product a b n < 3 := by unfold product; split; /-> h✝ : n / 4 < a / 4 + b / 4 ∨ a / 4 + b / 4 + 2 < n / 4  ⊢ 1 < 3 -/ exacts [by simp, Nat.mod_lt _ (by simp)]
  have b (a b) : copairing a b < 3 := by unfold copairing; /-> ⊢ (if a % 4 + b % 4 = 0 then if a + b = 16 ∨ a + b = 20 ∧ a * b = 0 then 2 else if a + b = 24 then 0 else 1 else if a % 4 + b % 4 = 1 then if a + b = 21 then 2 else if a + b = 17 then 0 else 1 else if a + b = 21 then if a % 4 = 3 then 2 else 0 else 1) < 3 -/ split_ifs <;> simp
  have c (a b) : counit a b < 3 := by unfold counit; /-> ⊢ (if b % 4 = 0 then 1 else if b % 4 = 1 ∧ a ≤ b / 4 then 2 else 0) < 3 -/ split_ifs <;> simp
  have k {x y} (h : x < y) (k : y ≤ 2 ^ 63 := by simp) := Nat.mod_eq_of_lt (h.trans_le k)
  --> k : ∀ {x y : ℕ}, x < y → autoParam (y ≤ 2 ^ 63) datum_eq._auto_1_1 → x % 2 ^ 63 = x
  exact ⟨k (a ..), k (a ..), k (b ..), k (add_lt_add (c ..) (c ..)), k (c ..)⟩

variable {ι : Type} [Idx ι] [Fintype ι]

variable (ι) in
abbrev times : Mat (ι × ι) (Fin 49) := table 0 1
abbrev form : Mat (Fin 49) (Fin 49) := colMix (swapCols (table 1 1)) (datums 3 0 : Fin 105 → ℝ)

theorem digit_div {k} (m) (n : Fin k) : (m * k + n : ℕ) / k = m := letI : Cnt k := .lit k; idx_div m n

theorem form_eq : form = of fun a b : Fin 49 => ε ((T (-16) + T (-4)) * (B a * B b)) := by
  ext a b
  --> a b : Fin 49  ⊢ form a b = of (fun a b => ε ((T (-16) + T (-4)) * (B ↑a * B ↑b))) a b
  rw [of_apply, ← B_mul a b 105 (by omega)]
  --> ⊢ form a b = ε ((T (-16) + T (-4)) * ∑ n ∈ range 105, (↑(product (↑a) (↑b) n) - 1) • B n)
  simp [colMix, colAt, swapCols, table, unflat, datums, datum_eq, Matrix.sum_apply, sum_range, mul_sum, digit_div, Nat.mod_eq_of_lt,
    show ∀ a b c, a * 5145 + (b * 105 + c) = (a * 49 + b) * 105 + c by omega]
  --> ⊢ ∑ c, (↑(counit 16 ↑c) + ↑(counit 4 ↑c)) * (↑(product ↑a ↑b ↑c) - 1) = ∑ x, (↑(product ↑a ↑b ↑x) - 1) * ε ((T (-16) + T (-4)) * B ↑x)
  simp [counit_eq, add_mul, mul_comm (_ - _)]

theorem times_eq (h : size ι = 21) (f : 𝔸 →ₗ[ℝ] ℝ) {x} (e : ∀ n : Fin 49, x n = f (B n)) (p) : (times ι *ᵥ x) p = f (B (idx p.1) * B (idx p.2)) := by
  rw [← B_mul _ _ 49 (by have := idx_lt p.1; have := idx_lt p.2; /-> this✝ : idx p.1 < size ι;  this : idx p.2 < size ι  ⊢ 4 * (idx p.1 / 4 + idx p.2 / 4) + 9 ≤ 49 -/ omega)]
  --> ⊢ (times ι *ᵥ x) p = f (∑ n ∈ range 49, (↑(product (idx p.1) (idx p.2) n) - 1) • B n)
  obtain ⟨a, b⟩ := p
  --> a b : ι
  --> ⊢ (times ι *ᵥ x) (a, b) = f (∑ n ∈ range 49, (↑(product (idx (a, b).1) (idx (a, b).2) n) - 1) • B n)
  simp [mulVec, dotProduct, table, unflat, datums, datum_eq, sum_range, digit_div, ← h, Nat.mod_eq_of_lt, e]

theorem site_eq (h : size ι = 21) (a b c d) : (times ι * (form * (swapCols (times ι)ᵀ * (table 2 1 : Mat ι ι) ⊗ₖ (table 2 1 : Mat ι ι)))) (a, b) (c, d) =
    8 * meanT (idx a) (idx b) (idx c) (idx d) := by
  have e (m p) : (form * swapCols (times ι)ᵀ) m p = _ := (dotProduct_comm ..).trans
    (times_eq h (ε ∘ₗ .mulLeft ℝ (T (-16) + T (-4)) ∘ₗ .mulLeft ℝ (B m)) (congrFun₂ form_eq m) p.swap)
  --> e : ∀ (m : Fin 49) (p : ι × ι), (form * swapCols (times ι)ᵀ) m p = (ε ∘ₗ LinearMap.mulLeft ℝ (T (-16) + T (-4)) ∘ₗ LinearMap.mulLeft ℝ (B ↑m)) (B (idx p.swap.1) * B (idx p.swap.2))
  refine (times_eq h ((4 : ℝ) • ε ∘ₗ .mulLeft ℝ (T (-16) + T (-4)) ∘ₗ .mulRight ℝ (dual (idx d) * dual (idx c))) (fun n => ?_) _).trans ?_
  --> n : Fin 49
  --> ⊢ … n (c, d) = (4 • ε ∘ₗ LinearMap.mulLeft ℝ (T (-16) + T (-4)) ∘ₗ LinearMap.mulRight ℝ (dual (idx d) * dual (idx c))) (B ↑n)
  · rw [← Matrix.mul_assoc, mul_apply]
    --> ⊢ ∑ j, (form * swapCols (times ι)ᵀ) n j * kroneckerMap (fun x1 x2 => x1 * x2) (table 2 1) (table 2 1) j (c, d) = …
    simp only [dual, ← (Idx.e.trans (finCongr h)).sum_comp, Fintype.sum_prod_type, e]
    simp only [mul_sum, sum_mul, map_sum, LinearMap.smul_apply, LinearMap.comp_apply, LinearMap.mulRight_apply, smul_sum]
    congr! 2
    --> a✝¹ : x✝¹ ∈ univ;  a✝ : x✝ ∈ univ  ⊢ (long)
    simp [table, unflat, datums, datum_eq, ← h, copairing_eq, ← idx.eq_1]
    --> ⊢ ε ((T (-16) + T (-4)) * (B ↑n * (B (idx x✝) * B (idx x✝¹)))) * (↑(cupT (idx x✝¹) (idx c)) * ↑(cupT (idx x✝) (idx d))) = 4 * (↑(cupT (idx x✝¹) (idx c)) / 2 * (↑(cupT (idx x✝) (idx d)) / 2 * ε ((T (-16) + T (-4)) * (B ↑n * (B (idx x✝) * B (idx x✝¹))))))
    ring
  --> ⊢ (4 • ε ∘ₗ LinearMap.mulLeft ℝ (T (-16) + T (-4)) ∘ₗ LinearMap.mulRight ℝ (dual (idx d) * dual (idx c))) (B (idx (a, b).1) * B (idx (a, b).2)) = …
  · simp [meanT, siteT, add_mul, mul_assoc]
    --> ⊢ 4 * (ε (T (-16) * (B (idx a) * (B (idx b) * (dual (idx d) * dual (idx c))))) + ε (T (-4) * (B (idx a) * (B (idx b) * (dual (idx d) * dual (idx c)))))) = 8 * ((ε (T (-16) * (B (idx a) * (B (idx b) * (dual (idx d) * dual (idx c))))) + ε (T (-4) * (B (idx a) * (B (idx b) * (dual (idx d) * dual (idx c)))))) / 2)
    ring

theorem cost_eq (n : Fin 49) : datums 5 0 n = ((2 : ℝ) • ell) (B n) := by
  have : datum 5 n = if n.1 % 4 = 0 then n.1 / 4 - 16 + (n / 4 - 4) else 0 := Nat.mod_eq_of_lt (by grind)
  rw [datums, idx_fin, this]
  --> ⊢ ↑(if ↑n % 4 = 0 then ↑n / 4 - 16 + (↑n / 4 - 4) else 0) - ↑0 = (2 • ell) (B ↑n)
  by_cases h : n.1 % 4 = 0 <;> simp [ell, B, lin_mon, mul_div_cancel₀, Fin.ofNat, h, -Int.natCast_ediv]
  --> h : ↑n % 4 = 0  ⊢ ↑(↑n / 4 - 16) + ↑(↑n / 4 - 4) = max (↑(↑n / 4) - 16) 0 + max (↑(↑n / 4) - 4) 0
  norm_cast
  --> ⊢ ↑(↑n / 4 - 16 + (↑n / 4 - 4)) = max (Int.subNatNat (↑n / 4) 16) 0 + max (Int.subNatNat (↑n / 4) 4) 0
  simp only [Int.subNatNat_eq_coe]
  --> ⊢ ↑(↑n / 4 - 16 + (↑n / 4 - 4)) = max (↑(↑n / 4) - ↑16) 0 + max (↑(↑n / 4) - ↑4) 0
  omega

def site (V : Obj) [Idx V.ι] [Stored V] (x : Raw) :
    Given {N : Link V (V.ten V) (V.ten V) // ∀ κ, num x⟪wall⟫ = cond κ 20 0 → ∀ W H, meanOpt κ W H = (iter (N.net.row W) H).c} := given by
  --> ⊢ { N // ∀ (κ : Bool), (num x⟪wall⟫ = bif κ then 20 else 0) → ∀ (W H : ℕ), meanOpt κ W H = (iter (N.net.row W) H).c }
  let X : Morph (V.ten V) (V.ten V) := (morph x).get
  let w : Walls V := (walls x).get
  letI := X.col
  have h : size V.ι = 21 := fact
  refine ⟨⟨⟨⟨{ w.l with c := 0 }, V.cov⟩, w.left, .via V.w (by rw [bra_eq]; rfl)⟩, X⟩, fun κ k => ?_⟩
  --> κ : Bool;  k : num x⟪wall⟫ = bif κ then 20 else 0
  --> ⊢ ∀ (W H : ℕ), meanOpt κ W H = (iter ({ l := let __src := w.l; { m := __src.m, c := 0, hd := ⋯, hq := ⋯, hv := ⋯, hw := ⋯ }, r := V.cov, left := w.left, right := Vect.via V.w ⋯, A := X }.net.row W) H).c
  let n := Idx.e.trans (finCongr h)
  have e {v : V.ι → ℝ} {k : Fin 21} (h : v = var (Pi.single k 1)) (a) : v a = if a = n.symm k then 1 else 0 := by
    rw [h, var, Pi.single_apply]
    --> ⊢ (if idx a = ↑k then 1 else 0) = if a = n.symm k then 1 else 0
    exact if_congr (n.eq_symm_apply.trans Fin.ext_iff).symm rfl rfl
  let cup : Mat V.ι V.ι := table 2 1
  obtain ⟨m, c, w', v, l⟩ : times V.ι * (form * (swapCols (times V.ι)ᵀ * cup ⊗ₖ cup)) = ((8 : ℕ) : ℝ) • X.f.m ∧ times V.ι *ᵥ datums 5 0 = X.φ + X.φ ∧
    V.w = datums 4 0 ∧ V.v = var (Pi.single 0 1) ∧ w.l.ket = var (Pi.single (num x⟪wall⟫) 1) := fact
  refine IsSite.meanOpt (n := n) ⟨fun a b c d => ?_, Eq.subst (funext fun p => ?_) X.cost, fun a => ?_, e v, e ?_, rfl⟩
  --> a b c d : V.ι  ⊢ ….A.m (a, b) (c, d) = meanT ↑(n a) ↑(n b) ↑(n c) ↑(n d)
  · exact mul_left_cancel₀ (by simp) ((congrFun₂ m ..).symm.trans (site_eq h a b c d))
  --> p : (V.ten V).ι  ⊢ X.φ p = ell (elt n p.1 * elt n p.2)
  · exact mul_left_cancel₀ two_ne_zero ((two_mul _).trans ((congrFun c p).symm.trans (times_eq h _ cost_eq p)))
  --> a : V.ι  ⊢ empty alg (elt n a) = V.w a
  · exact (counit_eq 5 (idx a)).symm.trans (by simp [w', datums, datum_eq])
  --> ⊢ ….l.m () = var (Pi.single (↑(bif κ then 20 else 0)) 1)
  · cases κ <;> exact (ket_eq w.l).symm.trans (k ▸ l :)

end
end R

end

section -- R.Decay


/-! The certificate that the rows contract. -/
namespace R
open Matrix Kronecker Finset Lay
noncomputable section
set_option synthInstance.maxSize 10000
variable {ι κ μ β : Type} [Fintype ι] [Fintype κ] [Fintype μ] [Fintype β] [DecidableEq ι] [DecidableEq κ] [DecidableEq μ] [DecidableEq β]

theorem Mpo.Decays.fst {M : Mpo β ι ι} {q n K} {h k η : Mat ι ι} (d : M.Decays q (fromRows h k) (η * (fromRows h k)ᵀ) (n + 1) K) :
    M.Decays q h (η * hᵀ) (n + 1) K := by
  simpa [transpose_fromRows, fromCols_mul_fromRows] using d.mono (a := fromCols 1 0) (b := fromRows 1 0) (by simp [Op.iff])
    (by simp [Op.iff, vecMul_fromRows, dotProduct, sum_nonneg, mul_self_nonneg])

variable [Cfg] [Idx ι] [Idx κ] [Idx μ] [Idx β]

structure Twist (q : ι → ℤ) where
  z : ℝ
  pos : 0 < z
  est : Est z⁻¹
  den : Den [] (twist q z)

attribute [instance] Twist.est Twist.den

def twisted (x : Raw) (q : ι → ℤ) [Den [] (charge q)] : Given (Twist fun p : ι × ι => q p.1 + q p.2) := given by
  --> ⊢ Twist fun p => q p.1 + q p.2
  let a : ℝ := pnum x⟪num⟫
  let b : ℝ := pnum x⟪den⟫
  let Q := charge q
  let T : Mat ι ι := mat x
  have a0 : 0 < a := by positivity
  have b0 : 0 < b := by positivity
  refine ⟨a / b, by positivity, ⟨Est.raw (b / a), by simp [Est.eq]⟩, .via (T ⊗ₖ T :) ?_⟩
  --> ⊢ kroneckerMap (fun x1 x2 => x1 * x2) T T = twist (fun p => q p.1 + q p.2) (a / b)
  suffices T = twist q (a / b) by simp [this, twist, diagonal_kronecker_diagonal, zpow_add₀, a0.ne', b0.ne']
  obtain ⟨c, e⟩ : Q * Q * Q = Q ∧ a • b • (T + Q * Q - 1 + (T + Q * Q - 1)) = a • a • (Q * Q + Q) + b • b • (Q * Q - Q) := fact
  clear_value a b T
  ext i j
  --> i j : ι  ⊢ T i j = twist q (a / b) i j
  replace e := congrFun₂ e i j
  --> e : (a • b • (T + Q * Q - 1 + (T + Q * Q - 1))) i j = (a • a • (Q * Q + Q) + b • b • (Q * Q - Q)) i j
  obtain rfl | n := eq_or_ne i j
  --> e : (a • b • (T + Q * Q - 1 + (T + Q * Q - 1))) i i = (a • a • (Q * Q + Q) + b • b • (Q * Q - Q)) i i
  --> ⊢ T i i = twist q (a / b) i i
  · replace c : q i * q i * q i = q i := by rify; /-> ⊢ ↑(q i) * ↑(q i) * ↑(q i) = ↑(q i) -/ simpa [Q, charge] using congrFun₂ c i i
    rw [mul_left_eq_self₀, mul_self_eq_one_iff] at c
    --> c : (q i = 1 ∨ q i = -1) ∨ q i = 0
    obtain (c | c) | c := c <;> simp [Q, charge, twist, c, a0.ne', b0.ne', field] at e ⊢ <;> linarith
  --> n : i ≠ j
  · simpa [Q, charge, twist, n, a0.ne', b0.ne'] using e

namespace Lay

class Stored (f : Lay ι κ) where
  L : Den [] f.L := by infer_instance
  R : Den [] f.R := by infer_instance
  B : Den [] f.B := by infer_instance

abbrev named (x : Raw) : Lay ι κ := ⟨mat x⟪L⟫, mat x⟪R⟫, mat x⟪B⟫⟩

attribute [instance_reducible, instance] Stored.L Stored.R Stored.B

instance {x} : (named x : Lay ι κ).Stored := {}
instance {f : Lay ι κ} [a : Den [] f.Lᵀ] [b : Den [] f.Rᵀ] [c : Den [] f.Bᵀ] : f.T.Stored := ⟨a, b, c⟩
instance {g : Mat ι κ} [a : Den [] g] : (unif g).Stored := ⟨a, a, .via (g ⊗ₖ g :)⟩
instance {f : Lay ι κ} {g : Lay κ μ} [f.Stored] [g.Stored] : (f.mul g).Stored := ⟨.via (f.L * g.L), .via (f.R * g.R), .via (f.B * g.B)⟩

def linked (x : Raw) (l r : β → ℝ) [Vect [] l] [Vect [] r] : Given ((named x : Lay ι κ) = .link l r (rowAt (mat x⟪fst⟫)) (colAt (mat x⟪snd⟫))) := given
  Lay.ext (fact : _ = colMix _ _) (fact : _ = rowMix _ _) (fact : _ = along _ _)

end Lay

structure Slab (M : Mpo β ι ι) where
  (U D : Lay ι ι)
  [u : U.Stored] [d : D.Stored]
  cut : M.Cut U D

attribute [instance] Slab.u Slab.d

def slab (x : Raw) (M : Mpo β ι ι) [M.Stored] : Given (Slab M) := given
  let Z := Dim x
  ⟨_, _, (gram x⟪gram⟫ (mat x⟪U⟫⟪G⟫ : Mat Z Z) 1 (mat x⟪D⟫⟪G⟫)).get.cut (u := (linked x⟪U⟫ M.l M.r).get) (v := (linked x⟪D⟫ M.l M.r).get)
    (fun h k => fact [hot h, hot k]) fun h k => fact [hot h, hot k]⟩

variable {q : ι → ℤ} (n : ℕ) [Cnt n]

def tested (x : Raw) (t : Twist q) (D U : Lay ι ι) [D.Stored] [U.Stored] : Given (Some fun c => ∃ ν, Tested q D U ν ∧ ν n = c) := given
  let G := ((U.mul (unif (twist q t.z))).mul D).mul (unif (twist q t.z))
  let l := (eig x⟪L⟫ G.L).get; let r := (eig x⟪R⟫ G.R).get; let b := (eig x⟪B⟫ G.B).get
  ⟨layerNorm √(max l.val r.val) √b.val n * t.z⁻¹, _, .mk t.pos rfl (l.out.mono le_sup_left) (r.out.mono le_sup_right) b.out, rfl⟩

def decays (x : Raw) (q : ι → ℤ) (M : Mpo β (ι × ι) (ι × ι)) (h η : Mat (ι × ι) (ι × ι)) [M.Stored] [Den [] (charge q)]
    [Den [] h] [Den [] hᵀ] [Den [] η] [Den [] ηᵀ] : Given (Some (M.Decays (fun p => q p.1 + q p.2) h (η * hᵀ) (n + 1))) := given by
  --> ⊢ Some (M.Decays (fun p => q p.1 + q p.2) h (η * hᵀ) (n + 1))
  let H : Mat (ι × ι) (ι × ι) := mat x⟪H⟫
  let I := unif H; let O := unif (η * H * ηᵀ)
  let f := (slab x⟪f⟫ M).get; let m := (slab x⟪m⟫ (M.mul M)).get
  let t := (twisted x⟪io⟫⟪twist⟫ q).get
  let io := (eig x⟪io⟫ (η * H * ηᵀ * twist (fun p : ι × ι => q p.1 + q p.2) t.z * H * twist (fun p : ι × ι => q p.1 + q p.2) t.z)).get
  let i1 := (tested n x⟪i1⟫ (twisted x⟪i1⟫⟪twist⟫ q).get I f.U).get
  let i2 := (tested n x⟪i2⟫ (twisted x⟪i2⟫⟪twist⟫ q).get I m.U).get
  let o1 := (tested n x⟪o1⟫ (twisted x⟪o1⟫⟪twist⟫ q).get O f.D).get
  let o2 := (tested n x⟪o2⟫ (twisted x⟪o2⟫⟪twist⟫ q).get O m.D).get
  let m1 := (tested n x⟪m1⟫ (twisted x⟪m1⟫⟪twist⟫ q).get f.D m.U).get
  let m2 := (tested n x⟪m2⟫ (twisted x⟪m2⟫⟪twist⟫ q).get m.D m.U).get
  refine ⟨layerNorm √io.val √((√io.val * √io.val) ^ 2) n * t.z⁻¹ + i1.val * o1.val + (i2.val + i1.val * m1.val) * geom m2.val * o2.val, ?_⟩
  --> ⊢ M.Decays (fun p => q p.1 + q p.2) h (η * hᵀ) (n + 1) (layerNorm (√io.val) (√((√io.val * √io.val) ^ 2)) n * t.z⁻¹ + i1.val * o1.val + (i2.val + i1.val * m1.val) * geom m2.val * o2.val)
  have lt : m2.val < 1 := fact
  obtain ⟨N, e⟩ := (root x⟪H⟫ (H - hᵀ * h)).get
  --> N : Mat (ι × ι)(ι × ι);  e : H - hᵀ * h = N * Nᵀ
  replace e : (fromRows h Nᵀ)ᵀ * fromRows h Nᵀ = H := by simp [transpose_fromRows, fromCols_mul_fromRows, ← e]
  apply Mpo.Decays.fst (k := Nᵀ)
  --> ⊢ M.Decays (fun p => q p.1 + q p.2) (h.fromRows Nᵀ) (η * (h.fromRows Nᵀ)ᵀ) (n + 1) …
  generalize fromRows h Nᵀ = k at e
  --> k : Mat (ι × ι ⊕ ι × ι)(ι × ι);  e : kᵀ * k = H
  --> ⊢ M.Decays (fun p => q p.1 + q p.2) k (η * kᵀ) (n + 1) …
  have e' : η * kᵀ * (η * kᵀ)ᵀ = η * H * ηᵀ := by simp [← e, Matrix.mul_assoc]
  obtain ⟨⟨_, i1, a⟩, ⟨_, i2, b⟩, ⟨_, o1, c⟩, ⟨_, o2, d⟩, ⟨_, m1, p⟩, _, m2, r⟩ : _ ∧ _ ∧ _ ∧ _ ∧ _ ∧ _ := ⟨i1.out, i2.out, o1.out, o2.out, m1.out, m2.out⟩
  --> lt : m2✝.val < 1;  w✝⁵ : ℕ → ℝ;  i1 : Tested (fun p => q p.1 + q p.2) I f.U w✝⁵;  a : w✝⁵ n = i1✝.val
  --> w✝⁴ : ℕ → ℝ;  i2 : Tested (fun p => q p.1 + q p.2) I m.U w✝⁴;  b : w✝⁴ n = i2✝.val;  w✝³ : ℕ → ℝ
  --> o1 : Tested (fun p => q p.1 + q p.2) O f.D w✝³;  c : w✝³ n = o1✝.val;  w✝² : ℕ → ℝ
  --> o2 : Tested (fun p => q p.1 + q p.2) O m.D w✝²;  d : w✝² n = o2✝.val;  w✝¹ : ℕ → ℝ
  --> m1 : Tested (fun p => q p.1 + q p.2) f.D m.U w✝¹;  p : w✝¹ n = m1✝.val;  w✝ : ℕ → ℝ
  --> m2 : Tested (fun p => q p.1 + q p.2) m.D m.U w✝;  r : w✝ n = m2✝.val
  --> ⊢ M.Decays (fun p => q p.1 + q p.2) k (η * kᵀ) (n + 1) (… + i1✝.val * o1✝.val + (i2✝.val + i1✝.val * m1✝.val) * geom m2✝.val * o2✝.val)
  have := @Mpo.Cut.decays _ _ _ _ _ _ _ M (fun p => q p.1 + q p.2) k (η * kᵀ)
  have io := fun e => Tested.unif (h := k) (o := η * kᵀ) (q := fun p => q p.1 + q p.2) t.pos (Eq.subst (motive := (Eig · _)) e io.out)
  --> io : (… * twist (fun p => q p.1 + q p.2) t.z = (η * kᵀ * (η * kᵀ)ᵀ * diagonal fun x => t.z ^ (q x.1 + q x.2)) * (kᵀ * k) * diagonal fun x => t.z ^ (q x.1 + q x.2)) → Tested (fun p => q p.1 + q p.2) (unif (kᵀ * k)) (unif (η * kᵀ * (η * kᵀ)ᵀ)) fun n => layerNorm (√io✝.val) (√((√io✝.val * √io✝.val) ^ 2)) n * t.z⁻¹
  --> ⊢ M.Decays (fun p => q p.1 + q p.2) k (η * kᵀ) (n + 1) (layerNorm (√io✝.val) (√((√io✝.val * √io✝.val) ^ 2)) n * t.z⁻¹ + i1✝.val * o1✝.val + …)
  rw [e, e'] at this io
  --> io : (… = (η * H * ηᵀ * …) * H * …) → Tested (fun p => q p.1 + q p.2) (unif H) (unif (η * H * ηᵀ)) …
  rw [← a, ← b, ← c, ← d, ← p, ← r]
  --> ⊢ M.Decays (fun p => q p.1 + q p.2) k (η * kᵀ) (n + 1) (… + w✝⁵ n * w✝³ n + (w✝⁴ n + w✝⁵ n * w✝¹ n) * geom (w✝ n) * w✝² n)
  exact this f.cut m.cut (io rfl) i1 i2 o1.symm o2.symm m1 m2 (r.trans_lt lt)

end
end R

end

section -- R.Lateral


/-! The energy of a chain that contracts the odd states, from an approximate fixed point. -/
namespace R
open Matrix Finset CategoryTheory
noncomputable section

variable {ι : Type} [Fintype ι] [DecidableEq ι]

/-- `β` is a sum of vectors `x Tⁿ`, with `x` exact, whose sizes `ρⁿ |x N|` sum to at most `τ`. -/
def Small (T S N : Mat ι ι) (ρ : ℝ) (β : ι → ℝ) (τ : ℝ) : Prop :=
  ∀ f c, 0 ≤ c → (∀ n x, Exact S x → |x ᵥ* T ^ n ⬝ᵥ f| ≤ ρ ^ n * nm (x ᵥ* N) * c) → |β ⬝ᵥ f| ≤ τ * c

namespace Small
variable {T S N : Mat ι ι} {ρ σ τ : ℝ} {β : ι → ℝ}

theorem self (e : Exact S β) (l : nm (β ᵥ* N) ≤ τ) : Small T S N ρ β τ := fun _ _ _ k => by grw [← l]; /-> ⊢ |β ⬝ᵥ x✝²| ≤ nm (β ᵥ* N) * x✝¹ -/ simpa using k 0 β e

theorem stack {Z : ℕ → ι → ℝ} {s} {p q : ℝ} (z : Z (s + 1) = 0) (comm : S * T = T * S) (hβ : Exact S β) (hZ : ∀ j, Exact S (Z j))
    (p0 : 0 < p) (q0 : 0 < q) (ρ0 : 0 ≤ ρ) (lt : (p / q * ρ) ^ 2 < 1)
    (a : nm (Z 0 ᵥ* N) ≤ σ) (b : √(∑ j ∈ range (s + 1), nm ((p • Z (j + 1) ᵥ* T - q • Z j + if j = s then β else 0) ᵥ* N) ^ 2) ≤ τ) :
    Small T S N ρ (β ᵥ* T ^ s) ((q / p) ^ s * (q * σ + √(geom ((p / q * ρ) ^ 2)) * τ)) := fun f c c0 k => by
  --> ⊢ |β ᵥ* T ^ s ⬝ᵥ f| ≤ (q / p) ^ s * (q * σ + √(geom ((p / q * ρ) ^ 2)) * τ) * c
  let R j := p • Z (j + 1) ᵥ* T - q • Z j + if j = s then β else 0
  have hR (j) : Exact S (R j) := by
    choose α e using hZ
    --> α : ℕ → ι → ℝ;  e : ∀ (j : ℕ), Z j = α j ᵥ* S
    obtain ⟨γ, rfl⟩ := hβ
    --> γ : ι → ℝ
    --> b : √(∑ j ∈ range (s + 1), nm ((p • Z (j + 1) ᵥ* T - q • Z j + if j = s then γ ᵥ* S else 0) ᵥ* N) ^ 2) ≤ τ
    exact ⟨p • α (j + 1) ᵥ* T - q • α j + if j = s then γ else 0, by simp [R, e, add_vecMul, sub_vecMul, smul_vecMul, comm, apply_ite (· ᵥ* S)]⟩
  let g j := q * (p / q) ^ j * Z j ᵥ* T ^ j ⬝ᵥ f
  have e (j) : (p / q) ^ j * R j ᵥ* T ^ j ⬝ᵥ f = g (j + 1) - g j + if j = s then (p / q) ^ j * β ᵥ* T ^ j ⬝ᵥ f else 0 := by
    by_cases h : j = s <;> simp [R, g, h, add_vecMul, sub_vecMul, smul_vecMul, pow_succ'] <;> field_simp
  have e : β ᵥ* T ^ s ⬝ᵥ f = (q / p) ^ s * (q * Z 0 ᵥ* T ^ 0 ⬝ᵥ f + ∑ j ∈ range (s + 1), (p / q) ^ j * R j ᵥ* T ^ j ⬝ᵥ f) := by
    simp only [e, sum_add_distrib, sum_range_sub]
    --> ⊢ β ᵥ* T ^ s ⬝ᵥ f = (q / p) ^ s * (q * Z 0 ᵥ* T ^ 0 ⬝ᵥ f + (g (s + 1) - g 0 + ∑ x ∈ range (s + 1), if x = s then (p / q) ^ x * β ᵥ* T ^ x ⬝ᵥ f else 0))
    simp [g, z, div_pow, field]
  grw [← b, ← a, ← sum_le_geom (sq_nonneg _) lt (s + 1)]
  --> ⊢ |β ᵥ* T ^ s ⬝ᵥ f| ≤ (q / p) ^ s * (q * nm (Z 0 ᵥ* N) + √(∑ i ∈ range (s + 1), ((p / q * ρ) ^ 2) ^ i) * √(∑ j ∈ range (s + 1), nm ((p • Z (j + 1) ᵥ* T - q • Z j + if j = s then β else 0) ᵥ* N) ^ 2)) * c
  simp only [pow_right_comm _ 2]
  --> ⊢ |β ᵥ* T ^ s ⬝ᵥ f| ≤ (q / p) ^ s * (q * nm (Z 0 ᵥ* N) + √(∑ x ∈ range (s + 1), ((p / q * ρ) ^ x) ^ 2) * …) * c
  grw [← Real.sum_mul_le_sqrt_mul_sqrt, e, abs_mul, abs_add_le, abs_sum_le_sum_abs]
  --> ⊢ |(q / p) ^ s| * (|q * Z 0 ᵥ* T ^ 0 ⬝ᵥ f| + ∑ i ∈ range (s + 1), |(p / q) ^ i * R i ᵥ* T ^ i ⬝ᵥ f|) ≤ (q / p) ^ s * (q * nm (Z 0 ᵥ* N) + ∑ i ∈ range (s + 1), (p / q * ρ) ^ i * nm ((p • Z (i + 1) ᵥ* T - q • Z i + if i = s then β else 0) ᵥ* N)) * c
  simp (disch := positivity) only [abs_mul, abs_of_pos]
  --> ⊢ (q / p) ^ s * (q * |Z 0 ᵥ* T ^ 0 ⬝ᵥ f| + ∑ x ∈ range (s + 1), (p / q) ^ x * |R x ᵥ* T ^ x ⬝ᵥ f|) ≤ …
  grw [k _ _ (hZ _), k _ _ (hR _)]
  --> ⊢ (q / p) ^ s * (q * (ρ ^ 0 * nm (Z 0 ᵥ* N) * c) + ∑ x ∈ range (s + 1), (p / q) ^ x * (ρ ^ x * nm (R x ᵥ* N) * c)) ≤ …
  simp [R, mul_pow, add_mul, sum_mul, mul_assoc]
end Small

variable {X : Obj} {C : X ⟶ X} {N M : Mat X.ι X.ι} {ρ σ τ σ' τ' : ℝ}

structure Contr (C : X ⟶ X) (N M : Mat X.ι X.ι) (ρ : ℝ) : Prop where
  inv : N * M = 1
  F : X.F * N = N * X.F
  op : ∃ Z, Op Z ρ ∧ (1 - X.F) * (C.m * N) = (1 - X.F) * (N * Z)
  lt : ρ < 1

theorem Contr.pos (c : Contr C N M ρ) : 0 ≤ ρ := c.op.choose_spec.1.pos

theorem Contr.le (c : Contr C N M ρ) (n x y) :
    |x ᵥ* C.m ^ n ⬝ᵥ (2⁻¹ : ℝ) • (1 - X.F) *ᵥ y| ≤ ρ ^ n * nm (x ᵥ* N) * nm (y ᵥ* Mᵀ) := by
  obtain ⟨Z, o, e⟩ := c.op
  --> Z : Mat X.ι X.ι;  o : Op Z ρ;  e : (1 - X.F) * (C.m * N) = (1 - X.F) * (N * Z)
  have p : Op (1 - X.F) 2 := ⟨by simp, fun x => by
    --> ⊢ nm (x ᵥ* (1 - X.F)) ≤ nm x * 2
    have : nm (-(x ᵥ* X.F)) = nm x := by simp [nm, ← dot_gram, show X.Fᵀ = X.F from diagonal_transpose _]
    grw [vecMul_sub, vecMul_one, sub_eq_add_neg, nm_add, this, mul_two]⟩
  obtain ⟨Y, p, k⟩ : ∃ Y, Op Y (2 * ρ ^ n) ∧ C.m ^ n * (1 - X.F) * N = N * Y := by
    induction n with
    --> ⊢ ∃ Y, Op Y (2 * ρ ^ 0) ∧ C.m ^ 0 * (1 - X.F) * N = N * Y
    | zero => exact ⟨1 - X.F, by simpa, by simp [mul_sub, sub_mul, c.F]⟩
    | succ n ih =>
      --> ih : ∃ Y, Op Y (2 * ρ ^ n) ∧ C.m ^ n * (1 - X.F) * N = N * Y
      --> ⊢ ∃ Y, Op Y (2 * ρ ^ (n + 1)) ∧ C.m ^ (n + 1) * (1 - X.F) * N = N * Y
      obtain ⟨Y, p, k⟩ := ih
      --> Y : Mat X.ι X.ι;  p : Op Y (2 * ρ ^ n);  k : C.m ^ n * (1 - X.F) * N = N * Y
      refine ⟨_, (p.mul o).mono (mul_assoc ..).le, ?_⟩
      --> ⊢ C.m ^ (n + 1) * (1 - X.F) * N = N * (Y * Z)
      rw [← mul_assoc, ← k]
      --> ⊢ C.m ^ (n + 1) * (1 - X.F) * N = C.m ^ n * (1 - X.F) * N * Z
      simp only [mul_assoc, ← e, pow_succ]
      --> ⊢ C.m ^ n * (C.m * ((1 - X.F) * N)) = C.m ^ n * ((1 - X.F) * (C.m * N))
      simp [sub_mul, ← mul_assoc, mul_sub, C.hF]
  have k : C.m ^ n * (1 - X.F) = N * Y * Mᵀᵀ := by simp [← k, mul_assoc, c.inv]
  rw [dotProduct_smul, dotProduct_mulVec, vecMul_vecMul, k, dot_gram, ← vecMul_vecMul, smul_eq_mul, abs_mul]
  --> ⊢ |2⁻¹| * |x ᵥ* N ᵥ* Y ⬝ᵥ y ᵥ* Mᵀ| ≤ ρ ^ n * nm (x ᵥ* N) * nm (y ᵥ* Mᵀ)
  grw [abs_dot, p.le, abs_of_pos (by simp)]
  --> ⊢ 2⁻¹ * (nm (x ᵥ* N) * (2 * ρ ^ n) * nm (y ᵥ* Mᵀ)) ≤ ρ ^ n * nm (x ᵥ* N) * nm (y ᵥ* Mᵀ)
  linarith

theorem Hom.pow_S (C : X ⟶ X) (n : ℕ) : C.m ^ n * X.S = X.S * C.m ^ n := iter_m C n ▸ (iter C n).hS.symm

/-- The pairing of exact vectors, through the potential of the second. -/
theorem Contr.even (c : Contr C N M ρ) (a : Split X) (n μ) {x} (e : Exact X.S x) :
    |x ᵥ* C.m ^ n ⬝ᵥ (2⁻¹ : ℝ) • (1 + X.F) *ᵥ μ| ≤ ρ ^ n * nm (x ᵥ* (a.k true * N)) * nm (μ ᵥ* X.Sᵀ ᵥ* ((a.k false)ᵀ * Mᵀ)) := by
  obtain ⟨α, rfl⟩ := e
  --> α : X.ι → ℝ
  --> ⊢ |α ᵥ* X.S ᵥ* C.m ^ n ⬝ᵥ 2⁻¹ • (1 + X.F) *ᵥ μ| ≤ ρ ^ n * nm (α ᵥ* X.S ᵥ* (a.k true * N)) * …
  have h : X.S * a.k true * C.m ^ n * (1 - X.F) * (a.k false * X.S) = -(X.S * C.m ^ n * (1 + X.F)) := by
    have d : C.m ^ n * (1 - X.F) * X.d false = X.d false * (C.m ^ n * (1 + X.F)) := by
      rw [← mul_assoc, ← iter_m, Hom.hd]; /-> ⊢ (iter C n).m * (1 - X.F) * X.d false = (iter C n).m * X.d false * (1 + X.F) -/ simp [mul_assoc, sub_eq_add_neg, add_mul, mul_add, X.dF]
    have s : X.S * (C.m ^ n * (1 + X.F)) = C.m ^ n * (1 + X.F) * X.S := by
      rw [← mul_assoc, ← C.pow_S]; simp [mul_assoc, add_mul, mul_add, Obj.S, X.dF]; /-> ⊢ -(C.m ^ n * (X.d true * (X.F * X.d false))) = C.m ^ n * (X.F * (X.d true * X.d false)) -/ simp [← mul_assoc (X.d _), X.dF, mul_assoc X.F]
    rw [mul_assoc (X.S * _), mul_assoc _ _ (1 + _)]
    --> ⊢ X.S * a.k true * (C.m ^ n * (1 - X.F)) * (a.k false * X.S) = -(X.S * (C.m ^ n * (1 + X.F)))
    generalize C.m ^ n * (1 - X.F) = G, C.m ^ n * (1 + X.F) = H at *
    --> G H : Mat X.ι X.ι;  d : G * X.d false = X.d false * H;  s : X.S * H = H * X.S
    --> ⊢ X.S * a.k true * G * (a.k false * X.S) = -(X.S * H)
    calc _ = -(X.S * a.K * (X.d true * (G * X.d false)) * a.K * X.S) := by simp [Split.k, mul_sub, sub_mul, mul_assoc]; /-> ⊢ X.S * (X.d true * (a.K * (G * (X.d false * (a.K * X.S))))) = 0 -/ simp [← mul_assoc]
      _ = _ := by rw [d, ← mul_assoc (X.d _), ← mul_assoc _ _ H, ← Obj.S, a.SKS, s, mul_assoc H, mul_assoc H, a.SKS]
  simp only [← vecMul_vecMul]
  --> ⊢ … ≤ ρ ^ n * nm (α ᵥ* X.S ᵥ* a.k true ᵥ* N) * nm (μ ᵥ* X.Sᵀ ᵥ* (a.k false)ᵀ ᵥ* Mᵀ)
  refine (c.le ..).trans_eq' ?_
  --> ⊢ |α ᵥ* X.S ᵥ* a.k true ᵥ* C.m ^ n ⬝ᵥ 2⁻¹ • (1 - X.F) *ᵥ μ ᵥ* X.Sᵀ ᵥ* (a.k false)ᵀ| = …
  simp [vecMul_transpose, dotProduct_mulVec, -vecMul_vecMul]
  --> ⊢ |α ᵥ* X.S ᵥ* a.k true ᵥ* C.m ^ n ᵥ* ((1 - X.F) * (a.k false * X.S)) ⬝ᵥ μ| = |α ᵥ* X.S ᵥ* C.m ^ n ᵥ* (1 + X.F) ⬝ᵥ μ|
  simp [← mul_assoc] at h ⊢
  --> h : X.S * a.k true * C.m ^ n * (1 - X.F) * a.k false * X.S = -(X.S * C.m ^ n * (1 + X.F))
  --> ⊢ |α ᵥ* (X.S * a.k true * C.m ^ n * (1 - X.F) * a.k false * X.S) ⬝ᵥ μ| = |α ᵥ* (X.S * C.m ^ n * (1 + X.F)) ⬝ᵥ μ|
  simp [h, vecMul_neg]

variable {a : Split X} {x x' : .unit ⟶ X} {y y' : X ⟶ .unit} {s t : ℕ}

theorem Contr.small (c : Contr C N M ρ) {α μ} (q : α ᵥ* X.S ᵥ* X.F = α ᵥ* X.S) (l : Small C.m X.S (a.k true * N) ρ (α ᵥ* X.S) σ)
    (r : Small C.mᵀ X.Sᵀ ((a.k false)ᵀ * Mᵀ) ρ (μ ᵥ* X.Sᵀ) τ) (n) : |μ ᵥ* X.Sᵀ ⬝ᵥ α ᵥ* C.m ^ n| ≤ τ * (σ * ρ ^ n) := by
  have := c.pos
  --> this : 0 ≤ ρ
  have : 0 ≤ σ := by simpa using l 0 1 zero_le_one (by intros; simp; /-> a✝ : Exact X.S x✝  ⊢ 0 ≤ ρ ^ n✝ * nm (x✝ ᵥ* (a.k true * N)) -/ positivity)
  refine r _ _ (by positivity) fun j y ⟨ν, e⟩ => le_trans (le_of_eq ?_) ((l (C.m ^ (n + j) *ᵥ (2⁻¹ : ℝ) • (1 + X.F) *ᵥ ν)
    (ρ ^ (n + j) * nm (y ᵥ* ((a.k false)ᵀ * Mᵀ))) (by positivity) fun i x h => ?_).trans_eq (by ring))
  --> j : ℕ;  y : X.ι → ℝ;  x✝ : Exact X.Sᵀ y;  ν : X.ι → ℝ;  e : y = ν ᵥ* X.Sᵀ
  --> ⊢ |y ᵥ* C.mᵀ ^ j ⬝ᵥ α ᵥ* C.m ^ n| = |α ᵥ* X.S ⬝ᵥ C.m ^ (n + j) *ᵥ 2⁻¹ • (1 + X.F) *ᵥ ν|
  · rw [dotProduct_mulVec, dotProduct_smul, dotProduct_mulVec, vecMul_add, vecMul_vecMul _ _ X.F, ← iter_m C (n + j), ← Hom.hF, ← vecMul_vecMul, q, iter_m,
      e, dotProduct_comm, dot_vecMul, dot_vecMul]
    --> ⊢ |α ᵥ* C.m ^ n ᵥ* (C.mᵀ ^ j)ᵀ ᵥ* X.Sᵀᵀ ⬝ᵥ ν| = |2⁻¹ • ((α ᵥ* X.S ᵥ* C.m ^ (n + j) ᵥ* 1 + α ᵥ* X.S ᵥ* C.m ^ (n + j)) ⬝ᵥ ν)|
    simp [↓add_dotProduct, ← two_mul, ← pow_add, C.pow_S]
  --> j : ℕ;  y : X.ι → ℝ;  x✝ : Exact X.Sᵀ y;  ν : X.ι → ℝ;  e : y = ν ᵥ* X.Sᵀ;  i : ℕ;  x : X.ι → ℝ
  --> h : Exact X.S x
  --> ⊢ |x ᵥ* C.m ^ i ⬝ᵥ C.m ^ (n + j) *ᵥ 2⁻¹ • (1 + X.F) *ᵥ ν| ≤ ρ ^ i * nm (x ᵥ* (a.k true * N)) * (ρ ^ (n + j) * nm (y ᵥ* ((a.k false)ᵀ * Mᵀ)))
  · rw [dotProduct_mulVec, vecMul_vecMul, ← pow_add, e]
    --> ⊢ |x ᵥ* C.m ^ (i + (n + j)) ⬝ᵥ 2⁻¹ • (1 + X.F) *ᵥ ν| ≤ ρ ^ i * nm (x ᵥ* (a.k true * N)) * (ρ ^ (n + j) * nm (ν ᵥ* X.Sᵀ ᵥ* ((a.k false)ᵀ * Mᵀ)))
    exact (c.even a _ _ h).trans_eq (by ring)

/-- After `s` and `t` steps, the residuals of `x` and `y` are small. -/
def Split.Near (a : Split X) (C : X ⟶ X) (N M : Mat X.ι X.ι) (ρ : ℝ) (x y : X.ι → ℝ) (s t : ℕ) (σ τ : ℝ) : Prop :=
  Small C.m X.S (a.k true * N) ρ ((x ᵥ* C.m - x) ᵥ* C.m ^ s) σ ∧ Small C.mᵀ X.Sᵀ ((a.k false)ᵀ * Mᵀ) ρ ((y ᵥ* C.mᵀ - y) ᵥ* C.mᵀ ^ t) τ

theorem Contr.near (c : Contr C N M ρ) {e} (r : Rate C e) (h : a.Near C N M ρ x.ket y.bra s t σ τ) (n) :
    |e - inc C x y (s + t + n)| ≤ |σ * τ| * geom ρ * ρ ^ n := by
  obtain ⟨⟨α, e⟩, μ, k⟩ := And.intro (ket_sub x (x ≫ C)) (bra_sub y (C ≫ y))
  --> r : Rate C e✝;  α : X.ι → ℝ;  e : Hom.ket (x ≫ C) - Hom.ket x = α ᵥ* X.S;  μ : X.ι → ℝ
  --> k : Hom.bra (C ≫ y) - Hom.bra y = X.S *ᵥ μ  ⊢ |e✝ - inc C x y (s + t + n)| ≤ |σ * τ| * geom ρ * ρ ^ n
  have p := a.pot x (x ≫ C)
  --> p : Pot X ((Hom.ket (x ≫ C) - Hom.ket x) ᵥ* a.k true) (Hom.ket (x ≫ C) - Hom.ket x)
  refine r.bound p ((mulVec_mulVec ..).trans k.symm) fun m => ?_
  --> m : ℕ
  --> ⊢ ∑ i ∈ range m, |(Hom.ket (x ≫ C) - Hom.ket x) ᵥ* a.k true ᵥ* C.m ^ (i + (s + t + n)) ⬝ᵥ X.d false *ᵥ μ| ≤ |σ * τ| * geom ρ * ρ ^ n
  have := c.pos
  --> this : 0 ≤ ρ
  grw [← sum_le_geom c.pos c.lt m, ← le_abs_self (σ * τ), mul_sum, sum_mul]
  --> ⊢ … ≤ ∑ i ∈ range m, σ * τ * ρ ^ i * ρ ^ n
  gcongr with i
  --> i : ℕ;  a✝ : i ∈ range m  ⊢ … ≤ σ * τ * ρ ^ i * ρ ^ n
  have u : α ᵥ* C.m ^ s ᵥ* X.S = ((x ≫ C).ket - x.ket) ᵥ* (iter C s).m := by simp only [e, vecMul_vecMul, iter_m, C.pow_S]
  have v : (C.m ^ t *ᵥ μ) ᵥ* X.Sᵀ = ((C ≫ y).bra - y.bra) ᵥ* C.mᵀ ^ t := by simp only [k, ← transpose_pow, vecMul_transpose, mulVec_mulVec, C.pow_S]
  refine le_trans (le_of_eq ?_) ((c.small (α := α ᵥ* C.m ^ s) (μ := C.m ^ t *ᵥ μ) ?_ (by rw [u]; /-> ⊢ Small C.m X.S (Split.k ?m.391 true * N) ρ ((Hom.ket (x ≫ C) - Hom.ket x) ᵥ* (iter C s).m) ?m.389 -/ simpa [iter_m] using h.1)
    (by rw [v, bra_comp, ← vecMul_transpose]; exact h.2) (i + n)).trans_eq (by ring))
  --> ⊢ … = |(C.m ^ t *ᵥ μ) ᵥ* X.Sᵀ ⬝ᵥ α ᵥ* C.m ^ s ᵥ* C.m ^ (i + n)|
  · rw [dotProduct_mulVec, vecMul_vecMul, ← iter_m, ← Hom.hd, ← vecMul_vecMul, p.d, e, iter_m, vecMul_transpose, dotProduct_comm (_ *ᵥ _)]
    --> ⊢ |α ᵥ* X.S ᵥ* C.m ^ (i + (s + t + n)) ⬝ᵥ μ| = |α ᵥ* C.m ^ s ᵥ* C.m ^ (i + n) ⬝ᵥ X.S *ᵥ C.m ^ t *ᵥ μ|
    simp [dotProduct_mulVec, ← C.pow_S, ← mul_assoc, ← pow_add]
    --> ⊢ |α ᵥ* (C.m ^ (i + (s + t + n)) * X.S) ⬝ᵥ μ| = |α ᵥ* (C.m ^ (s + (i + n) + t) * X.S) ⬝ᵥ μ|
    ring_nf
  --> ⊢ α ᵥ* C.m ^ s ᵥ* X.S ᵥ* X.F = α ᵥ* C.m ^ s ᵥ* X.S
  · rw [u]
    --> ⊢ (Hom.ket (x ≫ C) - Hom.ket x) ᵥ* (iter C s).m ᵥ* X.F = (Hom.ket (x ≫ C) - Hom.ket x) ᵥ* (iter C s).m
    exact ((((x ≫ C).ket_q.sub x.ket_q).mul (iter C s).hq rfl).twist (-1)).trans (by simp)

theorem Contr.total (c : Contr C N M ρ) (h : a.Near C N M ρ x.ket y.bra s t σ τ) (k : a.Near C N M ρ x'.ket y'.bra 0 0 σ' τ') (n) :
    |total C x y (s + t + n) - total C x y (s + t) - n * inc C x' y' 0| ≤ (n * |σ' * τ'| + |σ * τ| * geom ρ) * geom ρ := by
  obtain ⟨e, r⟩ := a.rate (C := C) fun β γ q => ⟨nm (γ ᵥ* Mᵀ) * (nm (β ᵥ* N) * geom ρ), fun n => by
    --> β γ : X.ι → ℝ;  q : Ch X.q 1 β
    --> ⊢ ∑ i ∈ range n, |β ᵥ* C.m ^ i ⬝ᵥ γ| ≤ nm (γ ᵥ* Mᵀ) * (nm (β ᵥ* N) * geom ρ)
    grw [← sum_le_geom c.pos c.lt n, mul_sum, mul_sum]
    --> ⊢ ∑ i ∈ range n, |β ᵥ* C.m ^ i ⬝ᵥ γ| ≤ ∑ i ∈ range n, nm (γ ᵥ* Mᵀ) * (nm (β ᵥ* N) * ρ ^ i)
    refine sum_le_sum fun i _ => le_trans ?_ ((c.le i β γ).trans_eq (by ring))
    --> i : ℕ;  x✝ : i ∈ range n  ⊢ |β ᵥ* C.m ^ i ⬝ᵥ γ| ≤ |β ᵥ* C.m ^ i ⬝ᵥ 2⁻¹ • (1 - X.F) *ᵥ γ|
    have e : _ ᵥ* X.F = _ := (q.mul (iter C i).hq rfl).twist (-1)
    --> e : β ᵥ* (iter C i).m ᵥ* X.F = (-1) ^ (1 + 0) • β ᵥ* (iter C i).m
    rw [dotProduct_smul, dotProduct_mulVec, vecMul_sub, ← iter_m, e]
    --> ⊢ |β ᵥ* (iter C i).m ⬝ᵥ γ| ≤ |2⁻¹ • ((β ᵥ* (iter C i).m ᵥ* 1 - (-1) ^ (1 + 0) • β ᵥ* (iter C i).m) ⬝ᵥ γ)|
    simp [↓add_dotProduct, ↓sub_dotProduct, ← two_mul]⟩
  --> e : ℝ;  r : Rate C e
  nth_grw 1 [← sum_le_geom c.pos c.lt n]
  --> ⊢ … ≤ (↑n * |σ' * τ'| + |σ * τ| * ∑ i ∈ range n, ρ ^ i) * geom ρ
  induction n with
  --> ⊢ |R.total C x y (s + t + 0) - R.total C x y (s + t) - ↑0 * inc C x' y' 0| ≤ (↑0 * |σ' * τ'| + |σ * τ| * ∑ i ∈ range 0, ρ ^ i) * geom ρ
  | zero => simp
  | succ n ih =>
    --> ih : |R.total C x y (s + t + n) - R.total C x y (s + t) - ↑n * inc C x' y' 0| ≤ (↑n * |σ' * τ'| + |σ * τ| * ∑ i ∈ range n, ρ ^ i) * geom ρ
    --> ⊢ |R.total C x y (s + t + (n + 1)) - R.total C x y (s + t) - ↑(n + 1) * inc C x' y' 0| ≤ (↑(n + 1) * |σ' * τ'| + |σ * τ| * ∑ i ∈ range (n + 1), ρ ^ i) * geom ρ
    have h := c.near r h n
    --> h : |e - inc C x y (s + t + n)| ≤ |σ * τ| * geom ρ * ρ ^ n
    have k := c.near r k 0
    --> k : |e - inc C x' y' (0 + 0 + 0)| ≤ |σ' * τ'| * geom ρ * ρ ^ 0
    rw [inc] at h
    --> h : |e - (R.total C x y (s + t + n + 1) - R.total C x y (s + t + n))| ≤ |σ * τ| * geom ρ * ρ ^ n
    simp only [abs_le, sum_range_succ, ← add_assoc, Nat.cast_succ, add_zero] at h k ih ⊢
    --> h : -(|σ * τ| * geom ρ * ρ ^ n) ≤ … ∧ e - (R.total C x y (s + t + n + 1) - R.total C x y (s + t + n)) ≤ |σ * τ| * geom ρ * ρ ^ n
    --> k : -(|σ' * τ'| * geom ρ * ρ ^ 0) ≤ e - inc C x' y' 0 ∧ e - inc C x' y' 0 ≤ |σ' * τ'| * geom ρ * ρ ^ 0
    --> ih : -(… * geom ρ) ≤ R.total C x y (s + t + n) - R.total C x y (s + t) - ↑n * inc C x' y' 0 ∧ R.total C x y (s + t + n) - R.total C x y (s + t) - ↑n * inc C x' y' 0 ≤ (↑n * |σ' * τ'| + |σ * τ| * ∑ i ∈ range n, ρ ^ i) * geom ρ
    --> ⊢ -(((↑n + 1) * |σ' * τ'| + |σ * τ| * (∑ i ∈ range n, ρ ^ i + ρ ^ n)) * geom ρ) ≤ R.total C x y (s + t + n + 1) - R.total C x y (s + t) - (↑n + 1) * inc C x' y' 0 ∧ R.total C x y (s + t + n + 1) - R.total C x y (s + t) - (↑n + 1) * inc C x' y' 0 ≤ ((↑n + 1) * |σ' * τ'| + |σ * τ| * (∑ i ∈ range n, ρ ^ i + ρ ^ n)) * geom ρ
    constructor <;> linarith

end
end R

end

section -- R.Ladder



/-! The lateral transfer matrix in two steps, and the certificate that it contracts. -/
namespace R
open Matrix Kronecker Finset CategoryTheory
noncomputable section
set_option synthInstance.maxSize 10000
variable {α β γ ι : Type} [Fintype α] [Fintype β] [Fintype γ] [Fintype ι] [DecidableEq α] [DecidableEq β] [DecidableEq γ] [DecidableEq ι]
  {U U' V H : Obj}

section
attribute [local simp] Fintype.sum_prod_type Matrix.one_apply along_apply rowAt colAt swapRows swapCols cofan
variable (K : Ket U V) (B : Bra U' V) (N : Net H V)

theorem Ket.app_m (c) : colAt (K.app N).A.m c = along (N.mpo.slice · c) (colAt K.A.m) := by
  unfold app; unmon
  --> ⊢ colAt (Hom.ten (𝟙 H) K.A ≫ (Ren.assoc H V U).symm.hom ≫ Hom.ten N.A (𝟙 U) ≫ (Ren.assoc V H U).hom).m c = …
  ext
  --> i✝ j✝ : H.ι × U.ι  ⊢ colAt … c i✝ j✝ = along (fun x => N.mpo.slice x c) (colAt K.A.m) i✝ j✝
  simp only [colAt, of_apply, comp_m]
  --> ⊢ ((Hom.ten (𝟙 H) K.A).m * ((Ren.assoc H V U).symm.hom.m * ((Hom.ten N.A (𝟙 U)).m * (Ren.assoc V H U).hom.m))) i✝ (c, j✝) = …
  rw [Matrix.mul_apply]
  --> ⊢ ∑ j, (Hom.ten (𝟙 H) K.A).m i✝ j * … j (c, j✝) = …
  simp [Mpo.slice, Net.mpo, mul_comm]

theorem Ket.lat_m : (K.lat B).m = along (rowAt (swapRows B.A.m)) (colAt K.A.m) := by
  unfold lat; unmon
  --> ⊢ (Hom.ten (𝟙 U') K.A ≫ (Ren.assoc U' V U).symm.hom ≫ Hom.ten B.A (𝟙 U)).m = …
  ext
  --> i✝ j✝ : (U'.ten U).ι  ⊢ … i✝ j✝ = along (rowAt (swapRows B.A.m)) (colAt K.A.m) i✝ j✝
  rw [comp_m, Matrix.mul_apply]
  --> ⊢ ∑ j, (Hom.ten (𝟙 U') K.A).m i✝ j * ((Ren.assoc U' V U).symm.hom ≫ Hom.ten B.A (𝟙 U)).m j j✝ = …
  simp [mul_comm]

variable {K B N}

theorem Cost.pass {A : U ⟶ V.ten U} {X : H.ten V ⟶ U'} {φ ψ} (a : Cost A φ) (b : Cost X ψ) :
    Cost (Hom.ten (𝟙 H) A ≫ (Ren.assoc H V U).symm.hom ≫ X.ten (𝟙 U)) (vk H.w φ + unflat ψ ⊗ₖ (1 : Mat U.ι U.ι) *ᵥ cofan (colAt A.m) *ᵥ U.w) := by
  refine Eq.subst ?_ (((Cost.id H).ten a).comp ((Ren.cost _).comp (b.ten (.id U))))
  --> ⊢ vk 0 U.w + vk ((𝟙 H).m *ᵥ H.w) φ + (Hom.ten (𝟙 H) A).m *ᵥ (0 + (Ren.assoc H V U).symm.hom.m *ᵥ (vk ψ U.w + vk (X.m *ᵥ U'.w) 0)) = vk H.w φ + …
  ext
  --> x✝ : (H.ten U).ι  ⊢ (vk 0 U.w + vk ((𝟙 H).m *ᵥ H.w) φ + …) x✝ = (vk H.w φ + …) x✝
  simp [vk]
  --> ⊢ (kroneckerMap (fun x1 x2 => x1 * x2) 1 A.m *ᵥ fun i => ψ (i.1, i.2.1) * U.w i.2.2) x✝ = ((… * of fun p => of (fun i j => A.m i (p.1, j)) p.2) *ᵥ U.w) x✝
  simp [mulVec, dotProduct, Matrix.mul_apply, unflat, sum_mul]
  --> ⊢ ∑ x, ∑ x_1, A.m x✝.2 (x, x_1) * (ψ (x✝.1, x) * U.w x_1) = ∑ x, ∑ i, ψ (x✝.1, i) * A.m x✝.2 (i, x) * U.w x
  simpa only [mul_left_comm, mul_assoc] using sum_comm

theorem flat_along (F : γ → Mat α α) (G : γ → Mat β β) (z) : flat z ᵥ* along F G = flat ((cofan F)ᵀ * cofan (z * G ·)) := by
  ext
  --> x✝ : α × β  ⊢ (flat z ᵥ* along F G) x✝ = flat ((cofan F)ᵀ * cofan fun x => z * G x) x✝
  simp [flat, vecMul, dotProduct, Matrix.mul_apply, mul_sum]
  --> ⊢ ∑ x, ∑ x_1, ∑ x_2, z x x_1 * (F x_2 x x✝.1 * G x_2 x_1 x✝.2) = ∑ x, ∑ x_1, ∑ x_2, F x x_1 x✝.1 * (z x_1 x_2 * G x x_2 x✝.2)
  simpa only [mul_left_comm] using sum_comm_cycle

theorem up_mul {δ} (A : Mat (α × β) (α × γ)) (B : Mat (α × γ) (α × δ)) : up ι (A * B) = up ι A * up ι B := by simp [up, ← mul_kronecker_mul]
theorem up_add (A B : Mat (α × β) (α × γ)) : up ι (A + B) = up ι A + up ι B := by simp [up, add_kronecker]; /-> ⊢ (kroneckerMap (fun x1 x2 => x1 * x2) A 1 + kroneckerMap (fun x1 x2 => x1 * x2) B 1).submatrix ⇑(Equiv.prodAssoc α β ι).symm ⇑(Equiv.prodAssoc α γ ι).symm = (kroneckerMap (fun x1 x2 => x1 * x2) A 1).submatrix ⇑(Equiv.prodAssoc α β ι).symm ⇑(Equiv.prodAssoc α γ ι).symm + (kroneckerMap (fun x1 x2 => x1 * x2) B 1).submatrix ⇑(Equiv.prodAssoc α β ι).symm ⇑(Equiv.prodAssoc α γ ι).symm -/ rfl
theorem up_kron (A : Mat α α) (B : Mat β γ) : up ι (A ⊗ₖ B) = A ⊗ₖ (B ⊗ₖ 1) := kronecker_assoc ..

theorem up_comm (A : Mat (α × β) (α × γ)) (B : Mat ι ι) :
    (1 : Mat α α) ⊗ₖ ((1 : Mat β β) ⊗ₖ B) * up ι A = up ι A * (1 : Mat α α) ⊗ₖ ((1 : Mat γ γ) ⊗ₖ B) := by
  ext; /-> i✝ : α × β × ι;  j✝ : α × γ × ι  ⊢ (… * up ι A) i✝ j✝ = (up ι A * …) i✝ j✝ -/ simp [up, Matrix.mul_apply, mul_comm]

theorem up_along {δ} [Fintype δ] (F : δ → Mat α α) (G : δ → Mat β γ) : up ι (along F G) = along F (G · ⊗ₖ 1) := by ext; /-> i✝ : α × β × ι;  j✝ : α × γ × ι  ⊢ up ι (along F G) i✝ j✝ = along F (fun x => kroneckerMap (fun x1 x2 => x1 * x2) (G x) 1) i✝ j✝ -/ simp [up]

end

/-- A matrix on a leg that depends on the parity `F` of the upper bond. -/
abbrev graded (F : Mat α α) (a b : Mat β β) : Mat (α × β) (α × β) := 1 ⊗ₖ a + F ⊗ₖ b

/-- The same on odd vectors, if `G` is the parity of the leg and the lower bond. -/
abbrev lowered (G W : Mat (β × ι) (β × ι)) (a b : Mat β β) : Mat (β × ι) (β × ι) := W * a ⊗ₖ (1 : Mat ι ι) - G * W * b ⊗ₖ (1 : Mat ι ι)

theorem lowered_eq {F : Mat α α} {G : Mat (β × ι) (β × ι)} {G' W : Mat (γ × ι) (γ × ι)} {X : Mat (β × ι) (γ × ι)}
    (f : F * F = 1) (g : G * G = 1) (e : G * X = X * G') (a b : Mat γ γ) :
    (1 - F ⊗ₖ G) * ((1 : Mat α α) ⊗ₖ (X * W) * up ι (graded F a b)) = (1 - F ⊗ₖ G) * (1 : Mat α α) ⊗ₖ (X * lowered G' W a b) := by
  simp only [up_add, up_kron, lowered, sub_eq_add_neg, Matrix.mul_add, Matrix.add_mul, Matrix.neg_mul, Matrix.mul_neg, kronecker_add, kron_neg,
    ← mul_kronecker_mul, Matrix.one_mul, mul_one, ← Matrix.mul_assoc, f, g, ← e]
  abel

variable [Cfg] [Idx U.ι] [Idx U'.ι] [Idx V.ι] [Idx H.ι] [Stored U] [Stored U'] [Stored H]

/-- The tensor of `K` goes through a leg `Dim x`, in two ways. -/
structure Factors (x : Raw) (K : Ket (H.ten U) V) where
  (merge : Mat (H.ι × U.ι) (Dim x × U.ι)) (split : Mat (Dim x × U.ι) (H.ι × U.ι)) (out : Mat (Dim x) (V.ι × H.ι)) (inp : Mat (V.ι × H.ι) (Dim x))
  [d1 : Den [] merge] [d2 : Den [] split] [d3 : Den [] out] [d4 : Den [] inp]
  lo (c) : colAt K.A.m c = merge * colAt out c ⊗ₖ (1 : Mat U.ι U.ι)
  hi (c) : colAt K.A.m c = rowAt inp c ⊗ₖ (1 : Mat U.ι U.ι) * split
  φ : H.ι × U.ι → ℝ
  cost : Cost K.A φ
  [d5 : Den [] (colM φ)]
  (l : Vect [] K.l.ket) (r : Vect [] K.r.bra)

open Factors in attribute [instance] d1 d2 d3 d4 d5

def factors (x y : Raw) (K : Link U U (V.ten U)) (N : Link H (H.ten V) (V.ten H)) : Given (Factors x (K.ket.app N.net)) := given by
  --> ⊢ Factors x (K.ket.app N.net)
  let M := Dim x
  let P : Mat (V.ι × H.ι) M := mat x⟪P⟫
  let X : Mat (V.ι × M) H.ι := mat x⟪X⟫
  let out : Mat M (V.ι × H.ι) := mat x⟪out⟫
  let inp : Mat (V.ι × H.ι) M := mat x⟪inp⟫
  let w := N.toWalls.ten K.toWalls
  letI := N.A.col
  letI : Den [] (rowM N.A.φ) := .via (colM N.A.φ)ᵀ
  letI : Den [] (cofan (colAt K.A.f.m)) := .via (mat y⟪cofan⟫) fact
  have e (b c) : N.net.mpo.slice b c = rowAt P b * colAt out c ∧ N.net.mpo.slice b c = rowAt inp c * rowAt X b := fact [hot b, hot c]
  have k : mat x⟪merge⟫ = along (rowAt P) (colAt K.A.f.m) ∧ mat x⟪split⟫ = along (rowAt X) (colAt K.A.f.m) := fact
  refine ⟨mat x⟪merge⟫, mat x⟪split⟫, out, inp, fun c => ?_, fun c => ?_, vk H.w K.A.φ + unflat N.A.φ ⊗ₖ (1 : Mat U.ι U.ι) *ᵥ cofan (colAt K.A.f.m) *ᵥ U.w,
    ?_, w.left, w.right⟩
  --> c : V.ι
  --> ⊢ colAt (K.ket.app N.net).A.m c = mat x⟪merge⟫ * kroneckerMap (fun x1 x2 => x1 * x2) (colAt out c) 1
  · simp only [K.ket.app_m N.net, (e ..).1, k, along, Matrix.sum_mul, ← mul_kronecker_mul, mul_one]
  --> c : V.ι
  --> ⊢ colAt (K.ket.app N.net).A.m c = kroneckerMap (fun x1 x2 => x1 * x2) (rowAt inp c) 1 * mat x⟪split⟫
  · simp only [K.ket.app_m N.net, (e ..).2, k, along, Matrix.mul_sum, ← mul_kronecker_mul, one_mul]
  --> ⊢ Cost (K.ket.app N.net).A (vk H.w K.A.φ + kroneckerMap (fun x1 x2 => x1 * x2) (unflat N.A.φ) 1 *ᵥ cofan (colAt K.A.f.m) *ᵥ U.w)
  · simpa only [Category.assoc, mulVec_zero, add_zero] using! (K.A.cost.pass N.A.cost).comp (Ren.assoc V H U).cost

variable {x : Raw} {K : Ket (H.ten U) V} (f : Factors x K) (B : Link U' (U'.ten V) U')

def Factors.contr : Given (Some (Contr (K.lat B.bra) (mat x⟪E⟫ ⊗ₖ mat x⟪N⟫) (mat x⟪E⟫⟪inv⟫ ⊗ₖ mat x⟪N⟫⟪inv⟫))) := given by
  --> ⊢ Some (Contr (K.lat B.bra) (kroneckerMap (fun x1 x2 => x1 * x2) (mat x⟪E⟫) (mat x⟪N⟫)) (kroneckerMap (fun x1 x2 => x1 * x2) (mat x⟪E⟫⟪inv⟫) (mat x⟪N⟫⟪inv⟫)))
  let M := Dim x
  let E : Mat U'.ι U'.ι := mat x⟪E⟫; let E' : Mat U'.ι U'.ι := mat x⟪E⟫⟪inv⟫
  let N : Mat (H.ι × U.ι) (H.ι × U.ι) := mat x⟪N⟫; let N' : Mat (H.ι × U.ι) (H.ι × U.ι) := mat x⟪N⟫⟪inv⟫
  let W : Mat (M × U.ι) (M × U.ι) := mat x⟪W⟫; let G : Mat (M × U.ι) (M × U.ι) := mat x⟪G⟫
  let F : Mat U.ι U.ι := mat x⟪F⟫
  let Y : Mat (U'.ι × M) (U'.ι × H.ι) := mat x⟪Y⟫
  let m0 : Mat M M := mat x⟪m0⟫; let m1 : Mat M M := mat x⟪m1⟫
  let n0 : Mat H.ι H.ι := mat x⟪n0⟫; let n1 : Mat H.ι H.ι := mat x⟪n1⟫
  let a := (opNorm x⟪lower⟫ (N' * (f.merge * W))).get
  let b := (opNorm x⟪upper⟫ (E' ⊗ₖ (1 : Mat M M) * graded U'.F m0 m1 * Y * graded U'.F n0 n1 * E ⊗ₖ (1 : Mat H.ι H.ι) :)).get
  refine ⟨a.val * b.val, ?_⟩
  --> ⊢ Contr (K.lat B.bra) … … (a.val * b.val)
  obtain ⟨e, n, ef, nf, g, y, m, k⟩ : E * E' = 1 ∧ N * N' = 1 ∧ U'.F * E = E * U'.F ∧ (H.ten U).F * N = N * (H.ten U).F ∧ (H.ten U).F * f.merge = f.merge * G ∧
    Y = along (rowAt (swapRows B.A.f.m)) (colAt f.out) ∧ lowered G W m0 m1 = (1 : Mat M M) ⊗ₖ F ∧ lowered (H.ten U).F 1 n0 n1 * (1 : Mat H.ι H.ι) ⊗ₖ F = N := fact
  refine ⟨?_, ?_, ⟨_, a.out.left.mul (B := up U.ι _) (b.out.right.submatrix ..), ?_⟩, fact⟩
  --> ⊢ kroneckerMap (fun x1 x2 => x1 * x2) (mat x⟪E⟫) (mat x⟪N⟫) * kroneckerMap (fun x1 x2 => x1 * x2) (mat x⟪E⟫⟪inv⟫) (mat x⟪N⟫⟪inv⟫) = 1
  · rw [← mul_kronecker_mul, e, n, one_kronecker_one]
  --> ⊢ (U'.ten (H.ten U)).F * kroneckerMap (fun x1 x2 => x1 * x2) (mat x⟪E⟫) (mat x⟪N⟫) = kroneckerMap (fun x1 x2 => x1 * x2) (mat x⟪E⟫) (mat x⟪N⟫) * (U'.ten (H.ten U)).F
  · rw [Obj.ten_F, ← mul_kronecker_mul, ef, nf, mul_kronecker_mul]
  --> ⊢ (1 - (U'.ten (H.ten U)).F) * ((K.lat B.bra).m * kroneckerMap (fun x1 x2 => x1 * x2) (mat x⟪E⟫) (mat x⟪N⟫)) = (1 - (U'.ten (H.ten U)).F) * (kroneckerMap (fun x1 x2 => x1 * x2) (mat x⟪E⟫) (mat x⟪N⟫) * (kroneckerMap (fun x1 x2 => x1 * x2) 1 (N' * (f.merge * W)) * up U.ι (kroneckerMap (fun x1 x2 => x1 * x2) E' 1 * graded U'.F m0 m1 * Y * graded U'.F n0 n1 * kroneckerMap (fun x1 x2 => x1 * x2) E 1)))
  have c : (1 : Mat U'.ι U'.ι) ⊗ₖ f.merge * up U.ι Y = (K.lat B.bra).m := by
    rw [y, up_along, Ket.lat_m]
    --> ⊢ (… * along (rowAt (swapRows B.A.f.m)) fun x_1 => kroneckerMap (fun x1 x2 => x1 * x2) (colAt f.out x_1) 1) = along (rowAt (swapRows B.bra.A.m)) (colAt K.A.m)
    simp only [along, Matrix.mul_sum, ← mul_kronecker_mul, one_mul, f.lo]
  have o := (Commute.one_left _).sub_left (K.lat B.bra).hF
  --> o : Commute (1 - (U'.ten (H.ten U)).F) (K.lat B.bra).m
  have p := lowered_eq (W := W) U'.FF (H.ten U).FF g m0 m1
  --> p : (1 - kroneckerMap (fun x1 x2 => x1 * x2) U'.F (H.ten U).F) * (kroneckerMap (fun x1 x2 => x1 * x2) 1 (f.merge * W) * up U.ι (graded U'.F m0 m1)) = (1 - kroneckerMap (fun x1 x2 => x1 * x2) U'.F (H.ten U).F) * kroneckerMap (fun x1 x2 => x1 * x2) 1 (f.merge * lowered G W m0 m1)
  have q := lowered_eq (W := 1) U'.FF (H.ten U).FF (Commute.one_right _) n0 n1
  --> q : (1 - kroneckerMap (fun x1 x2 => x1 * x2) U'.F (H.ten U).F) * (kroneckerMap (fun x1 x2 => x1 * x2) 1 (1 * 1) * up U.ι (graded U'.F n0 n1)) = (1 - kroneckerMap (fun x1 x2 => x1 * x2) U'.F (H.ten U).F) * kroneckerMap (fun x1 x2 => x1 * x2) 1 (1 * lowered (H.ten U).F 1 n0 n1)
  simp only [mul_one, one_kronecker_one, one_mul, m, ← U'.ten_F (H.ten U)] at p q
  --> p : (1 - (U'.ten (H.ten U)).F) * … = (1 - (U'.ten (H.ten U)).F) * kroneckerMap (fun x1 x2 => x1 * x2) 1 (f.merge * kroneckerMap (fun x1 x2 => x1 * x2) 1 F)
  --> q : (1 - (U'.ten (H.ten U)).F) * up U.ι (graded U'.F n0 n1) = (1 - (U'.ten (H.ten U)).F) * kroneckerMap (fun x1 x2 => x1 * x2) 1 (lowered (H.ten U).F 1 n0 n1)
  generalize 1 - (U'.ten (H.ten U)).F = O at o p q ⊢
  --> O : Mat (U'.ten (H.ten U)).ι(U'.ten (H.ten U)).ι;  o : Commute O (K.lat B.bra).m
  --> p : O * (kroneckerMap (fun x1 x2 => x1 * x2) 1 (f.merge * W) * up U.ι (graded U'.F m0 m1)) = O * kroneckerMap (fun x1 x2 => x1 * x2) 1 (f.merge * kroneckerMap (fun x1 x2 => x1 * x2) 1 F)
  --> q : O * up U.ι (graded U'.F n0 n1) = O * kroneckerMap (fun x1 x2 => x1 * x2) 1 (lowered (H.ten U).F 1 n0 n1)
  --> ⊢ O * ((K.lat B.bra).m * kroneckerMap (fun x1 x2 => x1 * x2) (mat x⟪E⟫) (mat x⟪N⟫)) = O * (kroneckerMap (fun x1 x2 => x1 * x2) (mat x⟪E⟫) (mat x⟪N⟫) * (kroneckerMap (fun x1 x2 => x1 * x2) 1 (N' * (f.merge * W)) * up U.ι (kroneckerMap (fun x1 x2 => x1 * x2) E' 1 * graded U'.F m0 m1 * Y * graded U'.F n0 n1 * kroneckerMap (fun x1 x2 => x1 * x2) E 1)))
  calc _ = (K.lat B.bra).m * (O * up U.ι (graded U'.F n0 n1)) * E ⊗ₖ ((1 : Mat H.ι H.ι) ⊗ₖ F) := by
        simp only [q, mul_assoc, ← mul_kronecker_mul, k, one_mul, o.left_comm]; /-> ⊢ (K.lat B.bra).m * (O * …) = (K.lat B.bra).m * (O * kroneckerMap (fun x1 x2 => x1 * x2) E N) -/ rfl
    _ = O * ((1 : Mat U'.ι U'.ι) ⊗ₖ (f.merge * W) * up U.ι (graded U'.F m0 m1)) * up U.ι (Y * graded U'.F n0 n1 * E ⊗ₖ (1 : Mat H.ι H.ι)) := by
      rw [p, ← one_mul (1 : Mat U'.ι U'.ι), mul_kronecker_mul, o.symm.left_comm, ← c]
      --> ⊢ O * (kroneckerMap (fun x1 x2 => x1 * x2) 1 f.merge * up U.ι Y * up U.ι (graded U'.F n0 n1)) * … = O * (kroneckerMap (fun x1 x2 => x1 * x2) 1 f.merge * kroneckerMap (fun x1 x2 => x1 * x2) 1 (kroneckerMap (fun x1 x2 => x1 * x2) 1 F)) * …
      simp only [Matrix.mul_assoc, up_comm]
      --> ⊢ O * (… * (up U.ι Y * (up U.ι (graded U'.F n0 n1) * …))) = O * (… * (up U.ι (Y * (graded U'.F n0 n1 * …)) * kroneckerMap (fun x1 x2 => x1 * x2) 1 (kroneckerMap (fun x1 x2 => x1 * x2) 1 F)))
      simp only [up_mul, up_kron, Matrix.mul_assoc, ← mul_kronecker_mul, mul_one, one_mul]
    _ = _ := by
      rw [show (1 : Mat U'.ι U'.ι) ⊗ₖ (f.merge * W) = E ⊗ₖ N * (1 : Mat U'.ι U'.ι) ⊗ₖ (N' * (f.merge * W)) * up U.ι (E' ⊗ₖ (1 : Mat M M)) by
        simp only [up_kron, ← mul_kronecker_mul, one_kronecker_one, Matrix.mul_one, ← Matrix.mul_assoc, e, n, Matrix.one_mul]]
      simp only [up_mul, Matrix.mul_assoc]; rfl

end
end R

end

section -- R.Channel


/-! The energy of a ladder, from advice about its fixed points and transients. -/
namespace R
open Matrix Kronecker Finset CategoryTheory
noncomputable section
set_option synthInstance.maxSize 10000
variable {α β γ : Type} [Fintype α] [Fintype β] [Fintype γ] [DecidableEq α] [DecidableEq β] [DecidableEq γ]

theorem flat_kron (z : Mat α β) (A : Mat α α) (B : Mat β β) : flat z ᵥ* (A ⊗ₖ B) = flat (Aᵀ * z * B) := (flat_mul Aᵀ z B).symm

abbrev twice (a c : Mat α α) (b d : Mat β β) (z : Mat α β) : Mat α β := a * z * b + c * z * d

theorem flat_twice (z : Mat α β) (a b c d) : flat z ᵥ* (a ⊗ₖ b + c ⊗ₖ d) = flat (twice aᵀ cᵀ b d z) := by rw [vecMul_add, flat_kron, flat_kron, flat_add]

theorem twice_flat (z : Mat α β) (a b c d) : (a ⊗ₖ b + c ⊗ₖ d) *ᵥ flat z = flat (twice a c bᵀ dᵀ z) :=
  (vecMul_transpose ..).symm.trans (flat_twice z aᵀ bᵀ cᵀ dᵀ)

theorem vk_flat (x : α → ℝ) (y : β → ℝ) : vk x y = flat (colM x * rowM y) := by ext; /-> x✝ : α × β  ⊢ vk x y x✝ = flat (colM x * rowM y) x✝ -/ simp [vk, flat, Matrix.mul_apply, colM, rowM]

theorem flat_vk (z : Mat α β) (x y) : flat z ⬝ᵥ vk x y = x ᵥ* z ⬝ᵥ y := by
  simp [flat, vk, dotProduct, vecMul, Fintype.sum_prod_type_right, sum_mul, mul_assoc, mul_left_comm]

theorem flat_unflat (z : Mat α β) (x : α × γ → ℝ) (F : γ → Mat β β) (y) :
    flat z ⬝ᵥ unflat x ⊗ₖ (1 : Mat β β) *ᵥ cofan F *ᵥ y = x ᵥ* swapRows (cofan (z * F ·)) ⬝ᵥ y := by
  rw [dotProduct_mulVec, dotProduct_mulVec]
  --> ⊢ flat z ᵥ* … ᵥ* cofan F ⬝ᵥ y = …
  congr 1
  --> ⊢ flat z ᵥ* kroneckerMap (fun x1 x2 => x1 * x2) (unflat x) 1 ᵥ* cofan F = x ᵥ* swapRows (cofan fun x => z * F x)
  ext
  --> x✝ : β  ⊢ (… ᵥ* cofan F) x✝ = (x ᵥ* swapRows (cofan fun x => z * F x)) x✝
  simp [flat, unflat, vecMul, dotProduct, swapRows, cofan, Fintype.sum_prod_type, Matrix.one_apply, Matrix.mul_apply, mul_sum, sum_mul]
  --> ⊢ ∑ x_1, ∑ x_2, ∑ x_3, z x_3 x_2 * x (x_3, x_1) * F x_1 x_2 x✝ = ∑ x_1, ∑ x_2, ∑ x_3, x (x_1, x_2) * (z x_1 x_3 * F x_2 x_3 x✝)
  simpa only [mul_left_comm, mul_assoc] using sum_comm_cycle

theorem along_transpose (F : γ → Mat α α) (G : γ → Mat β β) : (along F G)ᵀ = along (fun c => (F c)ᵀ) fun c => (G c)ᵀ := transpose_sum ..

@[simp] theorem Obj.FT (X : Obj) : X.Fᵀ = X.F := diagonal_transpose _

variable [Cfg] [Idx α] [Idx β] [Idx γ]

def traced (x : Raw) (E : Mat α α) [Den [] E] : Given (Some (|E.trace - (vect x⟪v⟫ : α → ℝ) ⬝ᵥ covect x⟪w⟫| ≤ ·)) := given by
  --> ⊢ Some fun x_1 => |E.trace - vect x⟪v⟫ ⬝ᵥ covect x⟪w⟫| ≤ x_1
  letI m : Raw → Mat α α := mat
  let G := m x⟪L1⟫ * E * m x⟪R1⟫ + m x⟪L2⟫ * E * m x⟪R2⟫ + (m x⟪P1⟫ * m x⟪Y1⟫ - m x⟪Y1⟫ * m x⟪P1⟫) + (m x⟪P2⟫ * m x⟪Y2⟫ - m x⟪Y2⟫ * m x⟪P2⟫) -
    colM (covect x⟪w⟫ : α → ℝ) * rowM (vect x⟪v⟫ : α → ℝ)
  let a := (frob x⟪weights⟫ (m x⟪g⟫⟪inv⟫)).get
  let b := (frob x (m x⟪g⟫ * G)).get
  refine ⟨a.val * b.val, le_trans (le_of_eq (congrArg _ ?_)) ((abs_trace ..).trans (mul_le_mul a.out b.out (by positivity) (Est.pos _)))⟩
  --> ⊢ E.trace - vect x⟪v⟫ ⬝ᵥ covect x⟪w⟫ = (m x⟪g⟫⟪inv⟫ * (m x⟪g⟫ * G)).trace
  obtain ⟨e, k⟩ : m x⟪g⟫⟪inv⟫ * m x⟪g⟫ = 1 ∧ m x⟪R1⟫ * m x⟪L1⟫ + m x⟪R2⟫ * m x⟪L2⟫ = 1 := fact
  simp only [← mul_assoc, e, one_mul, G, trace_add, trace_sub, trace_mul_cycle _ E, trace_mul_comm (m x⟪P1⟫), trace_mul_comm (m x⟪P2⟫), sub_self, add_zero]
  --> ⊢ E.trace - vect x⟪v⟫ ⬝ᵥ covect x⟪w⟫ = (m x⟪R1⟫ * m x⟪L1⟫ * E).trace + (m x⟪R2⟫ * m x⟪L2⟫ * E).trace - (colM (covect x⟪w⟫) * rowM (vect x⟪v⟫)).trace
  rw [← trace_add, ← add_mul, k]
  --> ⊢ E.trace - vect x⟪v⟫ ⬝ᵥ covect x⟪w⟫ = (1 * E).trace - (colM (covect x⟪w⟫) * rowM (vect x⟪v⟫)).trace
  simp [trace, Matrix.mul_apply, dotProduct, rowM, colM, mul_comm]

/-- How `T`, `k` and `N` act on vectors, seen as matrices. -/
structure Hand (γ) [Fintype γ] [Idx γ] (T k N : Mat (α × β) (α × β)) (v : α × β → ℝ) where
  {P : Mat α (γ × α)} {Q : Mat (γ × β) β} {a c n : Mat α α} {b d m : Mat β β} {z : Mat α β}
  hT (z) : flat z ᵥ* T = flat (P * cofan (z * rowAt Q ·))
  hk (z) : flat z ᵥ* k = flat (twice a c b d z)
  hN (z) : flat z ᵥ* N = flat (n * z * m)
  hv : v = flat z
  [d1 : Den [] P] [d2 : Den [] Q] [d3 : Den [] a] [d4 : Den [] b] [d5 : Den [] c] [d6 : Den [] d] [d7 : Den [] n] [d8 : Den [] m] [d9 : Den [] z]

namespace Hand
attribute [instance] d1 d2 d3 d4 d5 d6 d7 d8 d9
variable {T X k N : Mat (α × β) (α × β)} {v : α × β → ℝ} (h : Hand γ T k N v) (x : Raw) (z : Mat α β) [Den [] z] (ρ : ℝ)

abbrev resid : Mat α β := h.P * (mat x⟪step⟫ : Mat (γ × α) β) - z
abbrev pot := h.n * twice h.a h.c h.b h.d z * h.m

omit [Idx α] [Idx β] [Den [] z] in
theorem pot_eq [Idx α] [Idx β] (h : Hand γ T k N v) : flat z ᵥ* (k * N) = flat (h.pot z) := by rw [← vecMul_vecMul, h.hk, h.hN]

def resid_eq : Given (flat z ᵥ* T - flat z = flat (h.resid x z)) := given by rw [h.hT, ← (fact : mat x⟪step⟫ = cofan (z * rowAt h.Q ·)), flat_sub]

def fixed : Given (Some (nm ((flat z ᵥ* T - flat z) ᵥ* (k * N)) ≤ ·)) := given
  let e := (frob x⟪test⟫ (h.pot (h.resid x z))).get
  ⟨e.val, by rw [(h.resid_eq x z).get, h.pot_eq]; /-> ⊢ nm (flat (h.pot (h.resid x z))) ≤ e.val -/ exact e.out⟩

def transient [Est ρ] (s : ℕ) [Cnt s] (comm : X * T = T * X) (hv : Exact X (v ᵥ* T - v)) (hZ : ∀ j : Fin (s + 1), Exact X (flat (rowAt (mat x⟪Z⟫) j))) :
    Given (Some (Small T X (k * N) ρ ((v ᵥ* T - v) ᵥ* T ^ s))) := given by
  --> ⊢ Some (Small T X (k * N) ρ ((v ᵥ* T - v) ᵥ* T ^ s))
  let J := Fin (s + 1)
  let Z : Mat (J × α) β := mat x⟪Z⟫
  let W : Mat (γ × J × α) β := mat x⟪Z⟫⟪step⟫
  let p : ℝ := pnum x⟪p⟫; let q : ℝ := pnum x⟪q⟫
  let S (n) := rowMix (1 : Mat (J × α) (J × α)) (var (Pi.single n 1))
  letI (j : J) : Den [hot j] (rowM (var (Pi.single j 1) : J → ℝ)) := .via (rowM (var (hot j)))
  letI (j : J) : Den [hot j] (rowM (var (Pi.single (j + 1) 1) : J → ℝ)) :=
    .via (rowM ((shift 0 1 : Mat J J).row j)) (by ext; /-> j : J;  i✝ : Unit;  j✝ : J  ⊢ rowM ((shift 0 1).row j) i✝ j✝ = rowM (var (Pi.single (↑j + 1) 1)) i✝ j✝ -/ simp [rowM, var, shift, Pi.single_apply, eq_comm, J])
  let R (j : J) := h.pot (p • (h.P * ((1 : Mat γ γ) ⊗ₖ S (j + 1) * W)) - q • (S j * Z) +
    S j * colMix (1 : Mat (J × α) (J × α)) (var (Pi.single s 1)) * h.resid x h.z)
  let a := (frob x⟪last⟫ (h.pot (S 0 * Z))).get
  let b := (frobOf x⟪test⟫ (cofan R) (fact : _ = cofan fun j => scaled x⟪test⟫ (R j))).get
  have e (n i) : S n i = fun k => if k.1.1 = n ∧ i = k.2 then 1 else 0 := by
    ext; simp [S, rowMix, rowAt, Matrix.sum_apply, Matrix.one_apply, Prod.ext_iff, ite_and, var, J]; /-> x✝ : J × α  ⊢ (if i = x✝.2 then Pi.single n 1 ↑x✝.1 else 0) = if ↑x✝.1 = n then if i = x✝.2 then 1 else 0 else 0 -/ split_ifs <;> simp [*]
  refine ⟨_, .stack (Z := fun n => flat (S n * Z)) (p := p) (q := q) ?_ comm hv (fun j => ?_) (by positivity) (by positivity) (Est.pos _) fact
    ((congrArg nm (h.pot_eq _)).trans_le a.out) (b.out.trans' (Real.sqrt_le_sqrt ?_))⟩
  --> ⊢ flat (S (s + 1) * Z) = 0
  · ext; /-> x✝ : α × β  ⊢ flat (S (s + 1) * Z) x✝ = 0 x✝ -/ simp [flat, Matrix.mul_apply, e, (Fin.is_lt _).ne]
  --> j : ℕ  ⊢ Exact X (flat (S j * Z))
  · by_cases l : j < s + 1
    --> l : j < s + 1
    · convert hZ ⟨j, l⟩
      --> ⊢ S j * Z = rowAt (mat x⟪Z⟫) ⟨j, l⟩
      ext
      --> i✝ : α;  j✝ : β  ⊢ (S j * Z) i✝ j✝ = rowAt (mat x⟪Z⟫) ⟨j, l⟩ i✝ j✝
      simp [Matrix.mul_apply, e, Fintype.sum_prod_type, ite_and, ← Fin.eq_mk_iff_val_eq (hk := l), rowAt, Z, J]
    --> l : ¬j < s + 1
    · exact ⟨0, by ext; /-> x✝ : α × β  ⊢ flat (S j * Z) x✝ = (0 ᵥ* X) x✝ -/ simp [flat, Matrix.mul_apply, e, ((Fin.is_lt _).trans_le (not_lt.1 l)).ne]⟩
  --> ⊢ ∑ j ∈ range (s + 1), nm ((p • flat (S (j + 1) * Z) ᵥ* T - q • flat (S j * Z) + if j = s then v ᵥ* T - v else 0) ᵥ* (k * N)) ^ 2 ≤ flat (cofan R) ⬝ᵥ flat (cofan R)
  rw [sum_range, dotProduct, ← (Equiv.prodAssoc ..).symm.sum_comp, Fintype.sum_prod_type]
  --> ⊢ ∑ i, nm ((p • flat (S (↑i + 1) * Z) ᵥ* T - q • flat (S ↑i * Z) + if ↑i = s then v ᵥ* T - v else 0) ᵥ* (k * N)) ^ 2 ≤ ∑ x, ∑ y, flat (cofan R) ((Equiv.prodAssoc J α β).symm (x, y)) * flat (cofan R) ((Equiv.prodAssoc J α β).symm (x, y))
  refine sum_le_sum fun j _ => le_of_eq (.trans (congrArg (nm · ^ 2) ?_) (nm_sq (flat (R j))))
  --> j : Fin (s + 1);  x✝ : j ∈ univ
  --> ⊢ (p • flat (S (↑j + 1) * Z) ᵥ* T - q • flat (S ↑j * Z) + if ↑j = s then v ᵥ* T - v else 0) ᵥ* (k * N) = flat (R j)
  rw [← h.pot_eq, h.hT, congr($h.hv ᵥ* T - $h.hv), (h.resid_eq x h.z).get, flat_add (_ - _), flat_sub]
  --> ⊢ (p • flat (h.P * cofan fun x => S (↑j + 1) * Z * rowAt h.Q x) - q • flat (S ↑j * Z) + if ↑j = s then flat (h.P * mat x⟪step⟫) - flat h.z else 0) ᵥ* (k * N) = (flat (p • (h.P * (kroneckerMap (fun x1 x2 => x1 * x2) 1 (S (↑j + 1)) * W)) - q • (S ↑j * Z)) + flat (S ↑j * colMix 1 (var (Pi.single s 1)) * h.resid x h.z)) ᵥ* (k * N)
  congr 2
  --> ⊢ p • flat (h.P * cofan fun x => S (↑j + 1) * Z * rowAt h.Q x) - q • flat (S ↑j * Z) = flat (p • (h.P * (kroneckerMap (fun x1 x2 => x1 * x2) 1 (S (↑j + 1)) * W)) - q • (S ↑j * Z))
  · refine congrArg (fun A : Mat _ β => p • flat (h.P * A) - _) ?_
    --> ⊢ (cofan fun x => S (↑j + 1) * Z * rowAt h.Q x) = kroneckerMap (fun x1 x2 => x1 * x2) 1 (S (↑j + 1)) * W
    rw [(fact : W = cofan (Z * rowAt h.Q ·))]
    --> ⊢ … = … * cofan fun x => Z * rowAt h.Q x
    ext
    --> i✝ : γ × α;  j✝ : β
    --> ⊢ cofan (fun x => S (↑j + 1) * Z * rowAt h.Q x) i✝ j✝ = (… * cofan fun x => Z * rowAt h.Q x) i✝ j✝
    simp [Matrix.mul_assoc, cofan, Matrix.mul_apply, Fintype.sum_prod_type, Matrix.one_apply]
  --> ⊢ (if ↑j = s then flat (h.P * mat x⟪step⟫) - flat h.z else 0) = …
  · rw [show S j * colMix 1 _ = if j = s then 1 else 0 by
      ext
      --> i✝ j✝ : α  ⊢ (S ↑j * colMix 1 (var (Pi.single s 1))) i✝ j✝ = (if ↑j = s then 1 else 0) i✝ j✝
      simp [Matrix.mul_apply, colMix, colAt, Matrix.sum_apply, Matrix.one_apply, Fintype.sum_prod_type, ite_and, Fin.val_inj, var, J, e]
      --> ⊢ (if i✝ = j✝ then Pi.single s 1 ↑j else 0) = (if ↑j = s then 1 else 0) i✝ j✝
      split_ifs <;> simp [Matrix.one_apply, *]]
    --> ⊢ (if ↑j = s then flat (h.P * mat x⟪step⟫) - flat h.z else 0) = flat ((if ↑j = s then 1 else 0) * h.resid x h.z)
    split <;> simp <;> rfl

end Hand

variable {U U' V H : Obj} [Idx U.ι] [Idx U'.ι] [Idx V.ι] [Idx H.ι] [Stored U] [Stored U'] [Stored H]

def Parts.exact (a : Parts U') (b : Parts U) (f) (z : Mat U'.ι U.ι) [Den [f] z] : Given (Exact (U'.ten U).S (flat z)) := given
  have e : (∀ s, twice (U'.d s)ᵀ U'.Fᵀ 1 (U.d s) z = 0) ∧ a.a.Pᵀ * z * b.a.P = 0 := fact [f]
  (a.a.ten b.a).exact (fun s => (flat_twice ..).trans (congrArg flat (e.1 s))) ((flat_kron ..).trans (congrArg flat e.2))

def Parts.coexact (a : Parts U') (b : Parts U) (f) (z : Mat U'.ι U.ι) [Den [f] z] : Given (Exact (U'.ten U).Sᵀ (flat z)) := given
  have e : (∀ s, twice (U'.d s) U'.F 1ᵀ (U.d s)ᵀ z = 0) ∧ a.a.P * z * b.a.Pᵀ = 0 := fact [f]
  (a.a.ten b.a).coexact (fun s => (twice_flat ..).trans (congrArg flat (e.1 s))) ((vecMul_transpose ..).symm.trans <| (flat_kron z a.a.Pᵀ b.a.Pᵀ).trans (congrArg flat e.2))

def advice (a : Parts U') (b : Parts U) (x : Raw) : Given (∃ (l : .unit ⟶ U'.ten U) (r : U'.ten U ⟶ .unit),
    l.ket = flat (mat x⟪left⟫) ∧ r.bra = flat (mat x⟪right⟫) ∧ r.bra = (U'.ten U).w + (U'.ten U).S *ᵥ flat (mat x⟪right⟫⟪pot⟫)) := given by
  --> ⊢ ∃ l r, Hom.ket l = flat (mat x⟪left⟫) ∧ Hom.bra r = flat (mat x⟪right⟫) ∧ Hom.bra r = (U'.ten U).w + (U'.ten U).S *ᵥ flat (mat x⟪right⟫⟪pot⟫)
  have c {z : Mat U'.ι U.ι} (h : charge U'.q * z + z * charge U.q = 0) : Ch (U'.ten U).q 0 (flat z) := fun p n => by
    --> z : Mat U'.ι U.ι;  h : charge U'.q * z + z * charge U.q = 0;  p : (U'.ten U).ι;  n : flat z p ≠ 0
    --> ⊢ (U'.ten U).q p = 0
    rify
    --> ⊢ ↑(U'.q p.1) + ↑(U.q p.2) = 0
    exact mul_right_cancel₀ n (by simpa [charge, flat, add_mul, mul_comm (z ..)] using congrFun₂ h p.1 p.2)
  obtain ⟨α, l⟩ := (a.exact b 0 (mat x⟪left⟫ - colM U'.v * rowM U.v)).get
  --> α : (U'.ten U).ι → ℝ;  l : flat (mat x⟪left⟫ - colM U'.v * rowM U.v) = α ᵥ* (U'.ten U).S
  rw [flat_sub, ← vk_flat, sub_eq_iff_eq_add'] at l
  --> l : flat (mat x⟪left⟫) = vk U'.v U.v + α ᵥ* (U'.ten U).S
  have r : flat (mat x⟪right⟫) = (U'.ten U).w + (U'.ten U).S *ᵥ flat (mat x⟪right⟫⟪pot⟫) := by
    simp only [Obj.S, ← mulVec_mulVec, twice_flat, vk_flat]
    --> ⊢ flat (mat x⟪right⟫) = flat (colM U'.w * rowM U.w) + flat (twice (U'.d true) U'.F 1ᵀ (U.d true)ᵀ (twice (U'.d false) U'.F 1ᵀ (U.d false)ᵀ (mat x⟪right⟫⟪pot⟫)))
    exact congrArg flat (fact : _ = colM U'.w * rowM U.w + twice _ _ _ _ _)
  exact ⟨Obj.state _ _ (l ▸ c fact), Obj.costate _ _ (r ▸ c fact), (ket_eq _).trans l.symm, (bra_eq _).trans r.symm, bra_eq _⟩

def drift (x : Raw) (K : Ket U V) (B : Link U' (U'.ten V) U') (w : Vect [] K.l.ket) (w' : Vect [] K.r.bra) (Q Q' : Mat (V.ι × U.ι) U.ι) (φ)
    (E E' : Mat U'.ι U'.ι) (N N' : Mat U.ι U.ι) (d1 : Den [] Q) (d2 : Den [] Q') (d3 : Den [] (colM φ)) (d4 : Den [] N) (d5 : Den [] N'ᵀ) [Den [] Eᵀ] [Den [] E']
    (q : colAt K.A.m = rowAt Q) (q' : (fun c => (colAt K.A.m c)ᵀ) = rowAt Q') (cost : Cost K.A φ) (c : Some (Contr (K.lat B.bra) (E ⊗ₖ N) (E' ⊗ₖ N')))
    (n d : ℕ) [Cnt n] [Cnt d] : Given (Some (|(K.st (n + d) ≫ B.bra.st _).c - (K.st n ≫ B.bra.st _).c - d * scalar' x⟪mid⟫| ≤ ·)) := given by
  --> ⊢ Some fun x_1 => |(K.st (n + d) ≫ B.bra.st (n + d)).c - (K.st n ≫ B.bra.st n).c - ↑d * scalar' x⟪mid⟫| ≤ x_1
  let a := (parts U' x⟪upper⟫).get; let b := (parts U x⟪lower⟫).get
  let l : Hand V.ι (K.lat B.bra).m ((a.a.ten b.a).k true) (E ⊗ₖ N) (B.toEnds.ten K.toEnds).l.ket :=
    .mk (P := (swapRows B.A.f.m)ᵀ) (Q := Q) (z := colM B.l.ket * rowM K.l.ket) (by rw [K.lat_m, q]; /-> ⊢ ∀ (z : Mat U'.ι U.ι), flat z ᵥ* along (rowAt (swapRows B.bra.A.m)) (rowAt Q) = flat ((swapRows B.A.f.m)ᵀ * cofan fun x => z * rowAt Q x) -/ exact flat_along _ _)
      (by rw [Split.ten_k]; exact (flat_twice · U'.F (b.a.k true) (a.a.k true) b.a.P)) (flat_kron · E N) ((Ends.ten_ket ..).trans (vk_flat ..))
  have p (c) : rowAt (swapRows B.A.f.m) c = colAt (mat x⟪fan⟫) c := fact [hot c]
  let r : Hand V.ι (K.lat B.bra).mᵀ ((a.a.ten b.a).k false)ᵀ (E' ⊗ₖ N')ᵀ (B.toEnds.ten K.toEnds).r.bra :=
    .mk (P := mat x⟪fan⟫) (Q := Q') (z := colM B.r.bra * rowM K.r.bra) (by rw [K.lat_m, ← q', funext p, along_transpose]; /-> ⊢ ∀ (z : Mat U'.ι U.ι), (flat z ᵥ* along (fun c => (colAt (mat x⟪fan⟫) c)ᵀ) fun c => (colAt K.A.m c)ᵀ) = flat (mat x⟪fan⟫ * cofan fun x => z * (fun c => (colAt K.A.m c)ᵀ) x) -/ exact flat_along _ _)
      (by rw [Split.ten_k]; exact (flat_twice · U'.Fᵀ (b.a.k false)ᵀ (a.a.k false)ᵀ b.a.Pᵀ)) (flat_kron · E'ᵀ N'ᵀ) ((Ends.ten_bra ..).trans (vk_flat ..))
  let X : Mat U'.ι U.ι := mat x⟪left⟫
  let s := num x⟪left⟫⟪steps⟫; let t := num x⟪right⟫⟪steps⟫
  let C := K.lat B.bra
  have hl (u : Obj.unit ⟶ _) : Exact (U'.ten U).S (u.ket ᵥ* C.m - u.ket) := ket_comp u C ▸ ket_sub ..
  have hr (v : _ ⟶ Obj.unit) : Exact (U'.ten U).Sᵀ (v.bra ᵥ* C.mᵀ - v.bra) := by simpa only [Exact, vecMul_transpose, bra_comp] using bra_sub v (C ≫ v)
  let σ := (l.transient x⟪left⟫⟪wall⟫ c.val s C.hS (hl _) fun j => (a.exact b (hot j) _).get).get
  let τ := (r.transient x⟪right⟫⟪wall⟫ c.val t (by rw [← transpose_mul, ← C.hS, transpose_mul]) (hr _) fun j => (a.coexact b (hot j) _).get).get
  let σ' := (l.fixed x⟪left⟫ X).get; let τ' := (r.fixed x⟪right⟫ (mat x⟪right⟫)).get
  let ε := (traced x⟪trace⟫ (l.resid x⟪left⟫ X * (mat x⟪right⟫⟪pot⟫ : Mat U'.ι U.ι)ᵀ)).get
  refine ⟨(d * (σ'.val * τ'.val) + σ.val * τ.val * geom c.val) * geom c.val + d * ε.val, ?_⟩
  --> ⊢ … ≤ (↑d * (σ'.val * τ'.val) + σ.val * τ.val * geom c.val) * geom c.val + ↑d * ε.val
  obtain ⟨u, v, hu, hv, μ⟩ := (advice a b x).get
  --> u : Obj.unit ⟶ U'.ten U;  v : U'.ten U ⟶ Obj.unit;  hu : Hom.ket u = flat (mat x⟪left⟫)
  --> hv : Hom.bra v = flat (mat x⟪right⟫)
  --> μ : Hom.bra v = (U'.ten U).w + (U'.ten U).S *ᵥ flat (mat x⟪right⟫⟪pot⟫)
  have h := c.out.total (x' := u) (y' := v) (σ' := σ'.val) (τ' := τ'.val) ⟨σ.out, τ.out⟩
    ⟨by simpa using Small.self (hl u) (by rw [hu]; exact σ'.out), by simpa using Small.self (hr v) (by rw [hv]; exact τ'.out)⟩ d
  --> h : |total (K.lat B.bra) (B.ten K.toEnds).l (B.ten K.toEnds).r (s + t + d) - total (K.lat B.bra) (B.ten K.toEnds).l (B.ten K.toEnds).r (s + t) - ↑d * inc (K.lat B.bra) u v 0| ≤ (↑d * |σ'.val * τ'.val| + |σ.val * τ.val| * geom c.val) * geom c.val
  letI := B.A.col
  letI : Den [] (rowM B.A.φ) := .via (colM B.A.φ)ᵀ
  obtain ⟨e, m⟩ : s + t = n ∧ scalar' x⟪mid⟫ = U'.w ᵥ* X ⬝ᵥ φ + B.A.φ ᵥ* swapRows (mat x⟪left⟫⟪step⟫) ⬝ᵥ U.w +
    (vect x⟪trace⟫⟪v⟫ : U'.ι → ℝ) ⬝ᵥ covect x⟪trace⟫⟪w⟫ := fact
  have i := Cost.inc (C := K.lat B.bra) (x := u) (cost.pass B.A.cost) μ
  --> i : inc (K.lat B.bra) u v 0 = Hom.ket u ⬝ᵥ (vk U'.w φ + kroneckerMap (fun x1 x2 => x1 * x2) (unflat B.A.φ) 1 *ᵥ cofan (colAt K.A.m) *ᵥ U.w) + (Hom.ket u ᵥ* (K.lat B.bra).m - Hom.ket u) ⬝ᵥ flat (mat x⟪right⟫⟪pot⟫)
  rw [hu, (l.resid_eq x⟪left⟫ X).get, flat_dot, dotProduct_add, flat_vk, flat_unflat, q, ← (fact : mat x⟪left⟫⟪step⟫ = cofan (X * rowAt Q ·))] at i
  --> i : inc (K.lat B.bra) u v 0 = U'.w ᵥ* mat x⟪left⟫ ⬝ᵥ φ + B.A.φ ᵥ* swapRows (mat x⟪left⟫⟪step⟫) ⬝ᵥ U.w + (l.resid x⟪left⟫ X * (mat x⟪right⟫⟪pot⟫)ᵀ).trace
  rw [i, e, abs_of_nonneg (Est.pos (σ.val * τ.val)), abs_of_nonneg (Est.pos (σ'.val * τ'.val))] at h
  --> h : |total (K.lat B.bra) (B.ten K.toEnds).l (B.ten K.toEnds).r (n + d) - total (K.lat B.bra) (B.ten K.toEnds).l (B.ten K.toEnds).r n - ↑d * (U'.w ᵥ* mat x⟪left⟫ ⬝ᵥ φ + B.A.φ ᵥ* swapRows (mat x⟪left⟫⟪step⟫) ⬝ᵥ U.w + (l.resid x⟪left⟫ X * (mat x⟪right⟫⟪pot⟫)ᵀ).trace)| ≤ (↑d * (σ'.val * τ'.val) + σ.val * τ.val * geom c.val) * geom c.val
  grw [← h, ← ε.out, K.st_st, K.st_st, m, ← Nat.abs_cast d, ← abs_mul, ← abs_add_le, Nat.abs_cast]
  exact le_of_eq (congrArg _ (by ring))

def Factors.energy {x} {K : Ket (H.ten U) V} (f : Factors x K) (B : Link U' (U'.ten V) U') (n d : ℕ) [Cnt n] [Cnt d] :
    Given (Some (|(K.st (n + d) ≫ B.bra.st _).c - (K.st n ≫ B.bra.st _).c - d * scalar' x⟪mid⟫| ≤ ·)) := given by
  --> ⊢ Some fun x_1 => |(K.st (n + d) ≫ B.bra.st (n + d)).c - (K.st n ≫ B.bra.st n).c - ↑d * scalar' x⟪mid⟫| ≤ x_1
  refine (drift x K B f.l f.r (cofan (rowAt f.inp · ⊗ₖ (1 : Mat U.ι U.ι) * f.split)) (cofan (rowAt f.outᵀ · ⊗ₖ (1 : Mat U.ι U.ι) * f.mergeᵀ)) f.φ _ _ _ _
    (.cast (f.inp ⊗ₖ (1 : Mat U.ι U.ι) * f.split :) (Equiv.prodAssoc ..).symm id) (.cast (f.outᵀ ⊗ₖ (1 : Mat U.ι U.ι) * f.mergeᵀ :) (Equiv.prodAssoc ..).symm id)
    f.d5 inferInstance inferInstance (funext f.hi) (funext fun c => ?_) f.cost (f.contr B).get n d).get
  --> c : V.ι
  --> ⊢ (colAt K.A.m c)ᵀ = rowAt (cofan fun x_1 => kroneckerMap (fun x1 x2 => x1 * x2) (rowAt f.outᵀ x_1) 1 * f.mergeᵀ) c
  rw [f.lo, transpose_mul, ← kroneckerMap_transpose, transpose_one]; /-> ⊢ kroneckerMap (fun x1 x2 => x1 * x2) (colAt f.out c)ᵀ 1 * f.mergeᵀ = … -/ rfl

end
end R

end

section -- R.Words


/-! The squared norm of the residual is a sum over words. -/
namespace R
open Matrix Kronecker Finset
noncomputable section
variable {P ι κ α : Type} [Fintype P] [Fintype ι] [Fintype κ] {Q : (ι → ℝ) → ℝ}

theorem IsQ.smul (q : IsQ Q) (t : ℝ) (x) : Q (t • x) = t ^ 2 * Q x := by
  obtain ⟨a, h⟩ := q.2 0 0
  --> a : ℝ;  h : ∀ (t : ℝ), Q (0 + t • 0) = Q 0 + 2 * a * t + Q 0 * t ^ 2
  obtain ⟨b, k⟩ := q.2 0 x
  --> b : ℝ;  k : ∀ (t : ℝ), Q (0 + t • x) = Q 0 + 2 * b * t + Q x * t ^ 2
  simp only [smul_zero, zero_add] at h k
  --> h : ∀ (t : ℝ), Q 0 = Q 0 + 2 * a * t + Q 0 * t ^ 2
  --> k : ∀ (t : ℝ), Q (t • x) = Q 0 + 2 * b * t + Q x * t ^ 2
  linear_combination (norm := (rw [one_smul]; ring)) k t - t * k 1 - (1 - t) / 2 * (h 1 + h (-1))

theorem IsQ.polar (q : IsQ Q) (x) : ∃ f : (ι → ℝ) →ₗ[ℝ] ℝ, ∀ v (t : ℝ), Q (v + t • x) = Q v + f v * t + Q x * t ^ 2 := by
  have k (x v) (t : ℝ) : Q (x + t • v) = Q x + (Q (x + v) - Q x - Q v) * t + Q v * t ^ 2 := by
    obtain ⟨b, k⟩ := q.2 x v
    --> b : ℝ;  k : ∀ (t : ℝ), Q (x + t • v) = Q x + 2 * b * t + Q v * t ^ 2
    linear_combination (norm := (rw [one_smul]; ring)) k t - t * k 1
  have p (a b c d) (e : a - b = c := by abel) (f : a + b = d := by abel) : Q c + Q d = 2 * Q a + 2 * Q b := by
    rw [← e, ← f, sub_eq_add_neg, ← neg_one_smul ℝ b, k]; /-> ⊢ Q a + (Q (a + b) - Q a - Q b) * -1 + Q b * (-1) ^ 2 + Q (a + b) = 2 * Q a + 2 * Q b -/ ring
  refine ⟨⟨⟨fun v => Q (x + v) - Q x - Q v, fun a b => ?_⟩, fun t v => ?_⟩, fun v t => ?_⟩
  --> a b : ι → ℝ  ⊢ Q (x + (a + b)) - Q x - Q (a + b) = Q (x + a) - Q x - Q a + (Q (x + b) - Q x - Q b)
  · linarith [p (x + a) b (x + a - b) (x + (a + b)), p (x - b) a (x - (a + b)) (x + a - b), p x (a + b) _ _ rfl rfl, p x b _ _ rfl rfl]
  --> t : ℝ;  v : ι → ℝ
  --> ⊢ { toFun := fun v => Q (x + v) - Q x - Q v, map_add' := ⋯ }.toFun (t • v) = (RingHom.id ℝ) t • { toFun := fun v => Q (x + v) - Q x - Q v, map_add' := ⋯ }.toFun v
  · dsimp; rw [k, q.smul]; /-> ⊢ Q x + (Q (x + v) - Q x - Q v) * t + Q v * t ^ 2 - Q x - t ^ 2 * Q v = t * (Q (x + v) - Q x - Q v) -/ ring
  --> v : ι → ℝ;  t : ℝ
  --> ⊢ Q (v + t • x) = Q v + { toFun := fun v => Q (x + v) - Q x - Q v, map_add' := ⋯, map_smul' := ⋯ } v * t + Q x * t ^ 2
  · rw [k, add_comm v]; dsimp; /-> ⊢ Q v + (Q (x + v) - Q v - Q x) * t + Q x * t ^ 2 = Q v + (Q (x + v) - Q x - Q v) * t + Q x * t ^ 2 -/ ring

theorem IsQ.dot (v : ι → ℝ) : IsQ fun x => (x ⬝ᵥ v) ^ 2 := ⟨fun _ => sq_nonneg _, fun x y => ⟨x ⬝ᵥ v * y ⬝ᵥ v, fun t => by simp; /-> ⊢ (x ⬝ᵥ v + t * y ⬝ᵥ v) ^ 2 = (x ⬝ᵥ v) ^ 2 + 2 * (x ⬝ᵥ v * y ⬝ᵥ v) * t + (y ⬝ᵥ v) ^ 2 * t ^ 2 -/ ring⟩⟩

/-- One exact row and the random rows orthogonal to it lose nothing. -/
theorem IsQ.deflate (q : IsQ Q) (A : Mat κ ι) (C) : ∑ i, Q (A i) ≤ Q (((3 - C ⬝ᵥ C) / 2) • C ᵥ* A) + ∑ i, Q (A i + -C i • C ᵥ* A) := by
  obtain ⟨f, e⟩ := q.polar (C ᵥ* A)
  --> f : (ι → ℝ) →ₗ[ℝ] ℝ
  --> e : ∀ (v : ι → ℝ) (t : ℝ), Q (v + t • C ᵥ* A) = Q v + f v * t + Q (C ᵥ* A) * t ^ 2
  have k : ∑ i, f (A i) * C i = f (C ᵥ* A) := by simp [vecMul_eq_sum, mul_comm]
  have := e (C ᵥ* A) 1
  --> this : Q (C ᵥ* A + 1 • C ᵥ* A) = Q (C ᵥ* A) + f (C ᵥ* A) * 1 + Q (C ᵥ* A) * 1 ^ 2
  rw [one_smul, ← two_smul ℝ, q.smul] at this
  --> this : 2 ^ 2 * Q (C ᵥ* A) = Q (C ᵥ* A) + f (C ᵥ* A) * 1 + Q (C ᵥ* A) * 1 ^ 2
  simp only [e, q.smul, sum_add_distrib, ← mul_sum, mul_neg, sum_neg_distrib, k, neg_sq, sq (C _), ← dotProduct.eq_1 C]
  --> ⊢ ∑ i, Q (A i) ≤ ((3 - C ⬝ᵥ C) / 2) ^ 2 * Q (C ᵥ* A) + (∑ i, Q (A i) + -f (C ᵥ* A) + Q (C ᵥ* A) * C ⬝ᵥ C)
  linarith [mul_nonneg (q.1 (C ᵥ* A)) (sq_nonneg (1 - C ⬝ᵥ C))]

variable {A : P → Mat ι ι} {B : P → Mat κ κ}

theorem wsum_map {D : Mat κ ι} (h : ∀ p, B p * D = D * A p) (Q n v) : wsum B n (fun y => Q (y ᵥ* D)) v = wsum A n Q (v ᵥ* D) := by
  induction n generalizing v <;> simp [wsum, *]

theorem wsum_add (a b v) : wsum A a (wsum A b Q) v = wsum A (b + a) Q v := by induction a generalizing v <;> simp [wsum, *]
theorem wsum_mul (c : ℝ) (n v) : wsum A n (c * Q ·) v = c * wsum A n Q v := by induction n generalizing v <;> simp [wsum, mul_sum, *]
theorem wsum_plus (Q' : _ → ℝ) (n v) : wsum A n (fun y => Q y + Q' y) v = wsum A n Q v + wsum A n Q' v := by
  induction n generalizing v <;> simp [wsum, sum_add_distrib, *]

variable (A) in
/-- The sum of the squares of `x A M A … M A y`, with `n` factors `M`. -/
def words (M : Mat ι ι) (n : ℕ) (x y : ι → ℝ) : ℝ := wsum (A · * M) n (fun x => ∑ p, (x ᵥ* A p ⬝ᵥ y) ^ 2) x

theorem words_add (M a b x y) : wsum (fun p => (A p)ᵀ * Mᵀ) b (words A M a x) y = words A M (a + b) x y := by
  have e (n x y) : words A M (n + 1) x y = ∑ p, words A M n x (y ᵥ* ((A p)ᵀ * Mᵀ)) := by
    induction n generalizing x with
    --> ⊢ words A M (0 + 1) x y = ∑ p, words A M 0 x (y ᵥ* ((A p)ᵀ * Mᵀ))
    | zero => exact sum_comm.trans (by simp [words, wsum, dot_vecMul, Matrix.mul_assoc])
    --> ih : ∀ (x : ι → ℝ), words A M (n + 1) x y = ∑ p, words A M n x (y ᵥ* ((A p)ᵀ * Mᵀ))
    --> ⊢ words A M (n + 1 + 1) x y = ∑ p, words A M (n + 1) x (y ᵥ* ((A p)ᵀ * Mᵀ))
    | succ n ih => exact (sum_congr rfl fun _ _ => ih _).trans sum_comm
  induction b generalizing y <;> simp [wsum, ← add_assoc, *]

namespace Mpo

theorem words_eq (M : Mpo κ (Unit × Unit) P) {L : Mat κ ι} {R : Mat ι κ} (e : ∀ p, M.slice default p = L * A p * R) (t n) :
    ∑ w, M.row Tower.unit.two t (n + 1) () w ^ 2 = words A (R * L) n (M.l ᵥ* L) (R *ᵥ M.r) := by
  let F (n x) := ∑ w, (x ⬝ᵥ (M.tail Tower.unit.two t n · () w)) ^ 2
  have k (n x) : F (n + 1) x = ∑ p, F n (x ᵥ* L ᵥ* A p ᵥ* R) := by
    simp only [F, ← (t.e n).symm.sum_comp, Fintype.sum_prod_type, vecMul_vecMul, ← e, ← dotProduct_mulVec, M.tail_apply Tower.unit.two, Equiv.apply_symm_apply]
    --> ⊢ ∑ x_1, ∑ x_2, (x ⬝ᵥ fun x => ∑ x_3, M.O x x_3 ((Tower.unit.e2 (2 * n)) ()).1 x_1 * M.tail Tower.unit.two t n x_3 ((Tower.unit.e2 (2 * n)) ()).2 x_2) ^ 2 = ∑ x_1, ∑ x_2, (x ⬝ᵥ M.slice default x_1 *ᵥ fun x => M.tail Tower.unit.two t n x () x_2) ^ 2
    rfl
  suffices ∀ x, F (n + 1) x = words A (R * L) n (x ᵥ* L) (R *ᵥ M.r) by simp only [row, Matrix.sum_apply, ← this]; /-> this : ∀ (x : κ → ℝ), F (n + 1) x = words A (R * L) n (x ᵥ* L) (R *ᵥ M.r)  ⊢ ∑ x, (∑ c, (M.l c • M.tail Tower.unit.two t (n + 1) c) () x) ^ 2 = F (n + 1) M.l -/ rfl
  induction n with
  --> ⊢ ∀ (x : κ → ℝ), F (0 + 1) x = words A (R * L) 0 (x ᵥ* L) (R *ᵥ M.r)
  | zero => simp only [k]; /-> ⊢ ∀ (x : κ → ℝ), ∑ p, F 0 (x ᵥ* L ᵥ* A p ᵥ* R) = words A (R * L) 0 (x ᵥ* L) (R *ᵥ M.r) -/ simp [F, words, wsum, tail, Tower.nil, dotProduct_mulVec]
  --> ih : ∀ (x : κ → ℝ), F (n + 1) x = words A (R * L) n (x ᵥ* L) (R *ᵥ M.r)
  --> ⊢ ∀ (x : κ → ℝ), F (n + 1 + 1) x = words A (R * L) (n + 1) (x ᵥ* L) (R *ᵥ M.r)
  | succ n ih => simp [k (n + 1), ih, words, wsum, Matrix.mul_assoc]

theorem two_slice (M : Mpo κ α P) (g : Mat (P × P) ι) (a p) : (M.two.map (· * g)).slice a p = ∑ c, g c p • (M.slice a.1 c.1 * M.slice a.2 c.2) := by
  ext; /-> i✝ j✝ : κ  ⊢ (M.two.map fun x => x * g).slice a p i✝ j✝ = (∑ c, g c p • (M.slice a.1 c.1 * M.slice a.2 c.2)) i✝ j✝ -/ simp [slice, Matrix.mul_apply, Matrix.sum_apply, mul_comm]

theorem sub_slice {β} (M : Mpo κ α P) (N : Mpo ι α P) (g : Mat (P × P) β) (a p) :
    ((M.sub N).two.map (· * g)).slice a p = fromBlocks ((M.two.map (· * g)).slice a p) 0 0 ((N.two.map (· * g)).slice a p) := by
  ext (_ | _) (_ | _) <;> simp [slice]

end Mpo

variable [Cfg] {U V H : Obj} [Idx U.ι] [Idx V.ι] [Idx H.ι] [Idx ι]

theorem Factors.slice {x} {K : Ket (H.ten U) V} (f : Factors x K) (g : Mat (V.ι × V.ι) P) (a p) : (K.mpo.two.map (· * g)).slice a p =
    f.merge * (f.out * unflat (gᵀ.row p) ⊗ₖ (1 : Mat H.ι H.ι) * f.inp) ⊗ₖ (1 : Mat U.ι U.ι) * f.split := by
  have e : f.out * unflat (gᵀ.row p) ⊗ₖ (1 : Mat H.ι H.ι) * f.inp = ∑ c, g c p • (colAt f.out c.1 * rowAt f.inp c.2) := by
    rw [Fintype.sum_prod_type_right]
    --> ⊢ … = ∑ y, ∑ x_1, g (x_1, y) p • (colAt f.out (x_1, y).1 * rowAt f.inp (x_1, y).2)
    ext
    --> i✝ j✝ : Dim x  ⊢ (… * f.inp) i✝ j✝ = (∑ y, …) i✝ j✝
    simp [mul_apply, Matrix.sum_apply, Fintype.sum_prod_type, one_apply, colAt, rowAt, unflat, mul_sum, sum_mul]
    --> ⊢ ∑ x_1, ∑ x_2, ∑ x_3, f.out i✝ (x_3, x_2) * g (x_3, x_1) p * f.inp (x_1, x_2) j✝ = ∑ x_1, ∑ x_2, ∑ i, g (x_2, x_1) p * (f.out i✝ (x_2, i) * f.inp (x_1, i) j✝)
    exact sum_congr rfl fun _ _ => sum_comm.trans (by simp only [mul_assoc, mul_left_comm])
  have k (F : V.ι × V.ι → Mat (Dim x) (Dim x)) : (∑ c, F c) ⊗ₖ (1 : Mat U.ι U.ι) = ∑ c, F c ⊗ₖ 1 := by ext; /-> i✝ j✝ : Dim x × U.ι  ⊢ kroneckerMap (fun x1 x2 => x1 * x2) (∑ c, F c) 1 i✝ j✝ = (∑ c, …) i✝ j✝ -/ simp [Matrix.sum_apply, sum_mul]
  rw [K.mpo.two_slice, e, k, Matrix.mul_sum, Matrix.sum_mul]
  --> ⊢ ∑ c, g c p • (K.mpo.slice a.1 c.1 * K.mpo.slice a.2 c.2) = ∑ a, f.merge * kroneckerMap (fun x1 x2 => x1 * x2) (g a p • (colAt f.out a.1 * rowAt f.inp a.2)) 1 * f.split
  refine sum_congr rfl fun c _ => congr(_ • ($(f.lo c.1) * $(f.hi c.2))).trans ?_
  --> c : V.ι × V.ι;  x✝ : c ∈ univ
  --> ⊢ g c p • (f.merge * kroneckerMap (fun x1 x2 => x1 * x2) (colAt f.out c.1) 1 * (kroneckerMap (fun x1 x2 => x1 * x2) (rowAt f.inp c.2) 1 * f.split)) = f.merge * kroneckerMap (fun x1 x2 => x1 * x2) (g c p • (colAt f.out c.1 * rowAt f.inp c.2)) 1 * f.split
  rw [← Matrix.mul_assoc, f.merge.mul_assoc]
  --> ⊢ g c p • (f.merge * (… * …) * f.split) = …
  simp [← mul_kronecker_mul, smul_kronecker]

theorem Raw.Grid.le {v} (G : Raw.Grid v) (e : v 0 = size ι) (t : Tower ι) (w) :
    v 12 / t.sum (datums (v 4) 0) (v 2) w ≤ ∑ j ∈ range 2, v (10 + j) * t.prod (datums (v (6 + j)) 0 · / 4096) _ w ^ 2 := by
  obtain ⟨pos, s, p, G⟩ := G
  --> pos : 0 < v 1;  s : datum (v 5) 0 = 0;  p : ∀ j < 2, datum (v (8 + j)) 0 ≤ 2 ^ 32
  --> G : ∀ a < v 1, (datum (v 5) a = 0 ∨ 2 ^ 32 * v 12 ≤ datum (v 5) a * ∑ j ∈ range 2, v (10 + j) * datum (v (8 + j)) (v 2 * v 1 + a)) ∧ ∀ p < v 0, ∃ b < v 1, datum (v 5) b ≤ datum (v 4) p + datum (v 5) a ∧ (0 < datum (v 5) b ∨ p + datum (v 4) p + datum (v 5) a = 0) ∧ ∀ j < 2, ∀ n < v 2, 2 ^ 24 * datum (v (8 + j)) ((n + 1) * v 1 + b) ≤ datum (v (6 + j)) p ^ 2 * datum (v (8 + j)) (n * v 1 + a)
  have (n) (h : n ≤ v 2) (w) : ∃ a < v 1, datum (v 5) a ≤ t.sum (datums (v 4) 0) n w ∧ (datum (v 5) a = 0 → t.sum (datums (v 4) 0) n w = 0) ∧
      ∀ j < 2, datum (v (8 + j)) (n * v 1 + a) ≤ 2 ^ 32 * t.prod (datums (v (6 + j)) 0 · / 4096) n w ^ 2 := by
    induction n with
    --> h : 0 ≤ v 2;  w : t.T 0
    --> ⊢ ∃ a < v 1, ↑(datum (v 5) a) ≤ t.sum (datums (v 4) 0) 0 w ∧ (datum (v 5) a = 0 → t.sum (datums (v 4) 0) 0 w = 0) ∧ ∀ j < 2, ↑(datum (v (8 + j)) (0 * v 1 + a)) ≤ 2 ^ 32 * t.prod … 0 w ^ 2
    | zero => exact ⟨0, pos, by simp [Tower.sum, s], fun _ => rfl, by simp only [Tower.prod, zero_mul, add_zero, one_pow, mul_one]; /-> ⊢ ∀ j < 2, ↑(datum (v (8 + j)) 0) ≤ 2 ^ 32 -/ exact mod_cast p⟩
    | succ n ih =>
      --> ih : n ≤ v 2 → ∀ (w : t.T n), ∃ a < v 1, ↑(datum (v 5) a) ≤ t.sum (datums (v 4) 0) n w ∧ (datum (v 5) a = 0 → t.sum (datums (v 4) 0) n w = 0) ∧ ∀ j < 2, ↑(datum (v (8 + j)) (n * v 1 + a)) ≤ 2 ^ 32 * t.prod (fun x => datums (v (6 + j)) 0 x / 4096) n w ^ 2
      --> h : n + 1 ≤ v 2;  w : t.T (n + 1)
      --> ⊢ ∃ a < v 1, ↑(datum (v 5) a) ≤ t.sum (datums (v 4) 0) (n + 1) w ∧ (datum (v 5) a = 0 → t.sum (datums (v 4) 0) (n + 1) w = 0) ∧ ∀ j < 2, ↑(datum (v (8 + j)) ((n + 1) * v 1 + a)) ≤ 2 ^ 32 * t.prod … (n + 1) w ^ 2
      obtain ⟨a, lt, s, z, p⟩ := ih (by omega) (t.e n w).2
      --> a : ℕ;  lt : a < v 1;  s : ↑(datum (v 5) a) ≤ t.sum (datums (v 4) 0) n ((t.e n) w).2
      --> z : datum (v 5) a = 0 → t.sum (datums (v 4) 0) n ((t.e n) w).2 = 0
      --> p : ∀ j < 2, ↑(datum (v (8 + j)) (n * v 1 + a)) ≤ 2 ^ 32 * t.prod (fun x => datums (v (6 + j)) 0 x / 4096) n ((t.e n) w).2 ^ 2
      obtain ⟨b, lt, s', z', p'⟩ := (G a lt).2 _ (e ▸ idx_lt (t.e n w).1)
      --> b : ℕ;  lt : b < v 1;  s' : datum (v 5) b ≤ datum (v 4) (idx ((t.e n) w).1) + datum (v 5) a
      --> z' : 0 < datum (v 5) b ∨ idx ((t.e n) w).1 + datum (v 4) (idx ((t.e n) w).1) + datum (v 5) a = 0
      --> p' : ∀ j < 2, ∀ n_1 < v 2, 2 ^ 24 * datum (v (8 + j)) ((n_1 + 1) * v 1 + b) ≤ datum (v (6 + j)) (idx ((t.e n) w).1) ^ 2 * datum (v (8 + j)) (n_1 * v 1 + a)
      refine ⟨b, lt, ?_, fun k => ?_, fun j k => ?_⟩
      --> ⊢ ↑(datum (v 5) b) ≤ t.sum (datums (v 4) 0) (n + 1) w
      · grw [Tower.sum, ← s, s']; /-> ⊢ ↑(datum (v 4) (idx ((t.e n) w).1) + datum (v 5) a) ≤ datums (v 4) 0 ((t.e n) w).1 + ↑(datum (v 5) a) -/ simp [datums]
      --> k : datum (v 5) b = 0  ⊢ t.sum (datums (v 4) 0) (n + 1) w = 0
      · simp [k] at z'; /-> z' : (idx ((t.e n) w).1 = 0 ∧ datum (v 4) (idx ((t.e n) w).1) = 0) ∧ datum (v 5) a = 0 -/ simp [Tower.sum, z z'.2, datums, z'.1.2]
      --> j : ℕ;  k : j < 2  ⊢ ↑(datum (v (8 + j)) ((n + 1) * v 1 + b)) ≤ …
      · replace p' := p' j k n h
        --> p' : 2 ^ 24 * datum (v (8 + j)) ((n + 1) * v 1 + b) ≤ … * datum (v (8 + j)) (n * v 1 + a)
        rify at p'
        --> p' : 2 ^ 24 * ↑(datum (v (8 + j)) ((n + 1) * v 1 + b)) ≤ ↑(datum (v (6 + j)) (idx ((t.e n) w).1)) ^ 2 * ↑(datum (v (8 + j)) (n * v 1 + a))
        grw [p j k] at p'
        --> p' : … ≤ … * (2 ^ 32 * t.prod (fun x => datums (v (6 + j)) 0 x / 4096) n ((t.e n) w).2 ^ 2)
        rw [Tower.prod, datums, Nat.cast_zero]
        --> ⊢ … ≤ 2 ^ 32 * ((↑(datum (v (6 + j)) (idx ((t.e n) w).1)) - 0) / 4096 * t.prod … n ((t.e n) w).2) ^ 2
        linarith only [p']
  obtain ⟨a, lt, s, z, p⟩ := this _ le_rfl w
  --> a : ℕ;  lt : a < v 1;  s : ↑(datum (v 5) a) ≤ t.sum (datums (v 4) 0) (v 2) w
  --> z : datum (v 5) a = 0 → t.sum (datums (v 4) 0) (v 2) w = 0
  --> p : ∀ j < 2, ↑(datum (v (8 + j)) (v 2 * v 1 + a)) ≤ 2 ^ 32 * t.prod (fun x => datums (v (6 + j)) 0 x / 4096) (v 2) w ^ 2
  obtain k | k := (G a lt).1
  --> k : datum (v 5) a = 0
  · rw [z k, div_zero]; /-> ⊢ 0 ≤ ∑ j ∈ range 2, ↑(v (10 + j)) * t.prod (fun x => datums (v (6 + j)) 0 x / 4096) (v 2) w ^ 2 -/ positivity
  --> k : 2 ^ 32 * v 12 ≤ datum (v 5) a * ∑ j ∈ range 2, v (10 + j) * datum (v (8 + j)) (v 2 * v 1 + a)
  refine div_le_of_le_mul₀ (s.trans' (by simp)) (by positivity) ?_
  --> ⊢ ↑(v 12) ≤ (∑ j ∈ range 2, …) * t.sum (datums (v 4) 0) (v 2) w
  rify [sum_range_succ, sum_range_zero] at k ⊢
  --> k : 2 ^ 32 * ↑(v 12) ≤ ↑(datum (v 5) a) * (0 + ↑(v (10 + 0)) * ↑(datum (v (8 + 0)) (v 2 * v 1 + a)) + ↑(v (10 + 1)) * ↑(datum (v (8 + 1)) (v 2 * v 1 + a)))
  --> ⊢ ↑(v 12) ≤ (0 + ↑(v (10 + 0)) * t.prod (fun x => datums (v (6 + 0)) 0 x / 4096) (v 2) w ^ 2 + ↑(v (10 + 1)) * t.prod (fun x => datums (v (6 + 1)) 0 x / 4096) (v 2) w ^ 2) * t.sum (datums (v 4) 0) (v 2) w
  grw [p 0 (by simp), p 1 (by simp), s] at k
  --> k : 2 ^ 32 * ↑(v 12) ≤ t.sum (datums (v 4) 0) (v 2) w * (0 + ↑(v (10 + 0)) * (2 ^ 32 * t.prod (fun x => datums (v (6 + 0)) 0 x / 4096) (v 2) w ^ 2) + ↑(v (10 + 1)) * (2 ^ 32 * t.prod (fun x => datums (v (6 + 1)) 0 x / 4096) (v 2) w ^ 2))
  linarith only [k]

theorem Raw.Grid.zero {v} (G : Raw.Grid v) {p} (h : p < v 0) (e : datum (v 4) p = 0) : p = 0 := by
  obtain ⟨b, -, x, y, -⟩ := (G.2.2.2 0 G.1).2 p h
  --> b : ℕ;  x : datum (v 5) b ≤ datum (v 4) p + datum (v 5) 0
  --> y : 0 < datum (v 5) b ∨ p + datum (v 4) p + datum (v 5) 0 = 0
  have := G.2.1
  --> this : datum (v 5) 0 = 0
  omega

end
end R

end

section -- R.Sketch



/-! The sketch of the residual. -/
namespace R
open Matrix Kronecker Finset
noncomputable section
set_option synthInstance.maxSize 10000
variable [Cfg] {P K ι κ α β γ : Type} [Idx P] [Idx K] [Idx ι] [Idx κ] [Idx α] [Idx β] [Idx γ]
  [Fintype P] [Fintype K] [Fintype ι] [Fintype κ] [Fintype α] [Fintype β] [Fintype γ]
  [DecidableEq P] [DecidableEq K] [DecidableEq ι] [DecidableEq κ] [DecidableEq α] [DecidableEq β] [DecidableEq γ] {x : Raw} {π y : ℕ → ℝ}

def Raw.list (l : List Raw) : Raw := l.foldr (.node 1) (.lit 0)
def gather (x : Raw) : Raw := .node 1 (Cnt.raw (num x⟪pick⟫)) (Cnt.raw (num x⟪blocks⟫))
abbrev Gathered (x : Raw) := Fin (32 * num x⟪blocks⟫)

theorem Raw.Gathers.eq (h : (gather x).Gathers (size ι) y π) : (var π : Gathered x → ℝ) = (var y : ι → ℝ) ᵥ* picks x⟪pick⟫ :=
  funext fun m => (h m m.2).trans (.trans (by simp [cut]; rfl) (sum_idx fun i => y i * if i = Cfg.pick (num x⟪pick⟫) m then 1 else 0))

theorem rowOf_idx (r : K) : rowOf (size ι) (idx r) y ∘ idx = (unflat (var y) : Mat K ι).row r := by ext; /-> x✝ : ι  ⊢ (rowOf (size ι) (idx r) y ∘ idx) x✝ = (unflat (var y)).row r x✝ -/ simp [rowOf, cut, unflat, var]

theorem gate_nil : (gate x (var π : Fin 0 → ℝ) : Mat ι κ) = mat x := by
  unfold mat gate; congr! 4; ext; /-> x✝² : ι;  x✝¹ : κ;  x✝ : ℕ  ⊢ code (var π) x✝ = code 0 x✝ -/ simp [code]

theorem Den.mean {A : Mat ((Unit ⊕ κ) ⊕ α) ι} (a : Den [π] A) {Q} (q : IsQ Q) {B : Mat κ ι} {C}
    (h : ((67108864 : ℕ) : ℝ) • (shift 0 0 : Mat (Unit ⊕ κ) ((Unit ⊕ κ) ⊕ α)) * A =
      fromRows (scal ((3 : ℕ) - C ⬝ᵥ C) * rowM C) (((64 : ℕ) : ℝ) • (1 - colM C * rowM C)) * B) : ∑ i, Q (B i) ≤ a.raw.mean π fun y => Q (y ∘ idx) := by
  have e (i) : a.raw.row π (idx i) ∘ idx = A i := funext (a.row i)
  simp only [fromRows_mul, smul_mul, Matrix.sub_mul, Matrix.one_mul, Matrix.mul_assoc, show rowM C * B = rowM (C ᵥ* B) from rfl] at h
  --> h : ↑67108864 • (shift 0 0 * A) = (scal (↑3 - C ⬝ᵥ C) * rowM (C ᵥ* B)).fromRows (↑64 • (B - colM C * rowM (C ᵥ* B)))
  simp [← Matrix.ext_iff, mul_apply, shift, Den.idx_ne, -idx_inl, idx_inl (κ := α), scal, rowM, colM] at h
  --> h : (∀ (a : Unit) (j : ι), 67108864 * A (Sum.inl (Sum.inl a)) j = (3 - C ⬝ᵥ C) * (C ᵥ* B) j) ∧ ∀ (b : κ) (j : ι), 67108864 * A (Sum.inl (Sum.inr b)) j = 64 * (B b j - C b * (C ᵥ* B) j)
  simp only [Raw.mean, a.rows, sum_idx, Pi.smul_comp, e, show a.raw.row π 0 ∘ idx = _ from e (.inl (.inl ())), Fintype.sum_sum_type]
  --> ⊢ ∑ i, Q (B i) ≤ Q (2 ^ 25 • A (Sum.inl (Sum.inl ()))) + 2 ^ 40 * (∑ a₁, Q (A (Sum.inl (Sum.inl a₁))) + ∑ a₂, Q (A (Sum.inl (Sum.inr a₂))) + ∑ a₂, Q (A (Sum.inr a₂)))
  grw [q.deflate B C, ← sum_nonneg (s := (univ : Finset α)) fun _ _ => q.1 _, ← sum_nonneg (s := (univ : Finset Unit)) fun _ _ => q.1 _]
  --> ⊢ Q (((3 - C ⬝ᵥ C) / 2) • C ᵥ* B) + ∑ i, Q (B i + -C i • C ᵥ* B) ≤ … + 2 ^ 40 * (0 + ∑ a₂, Q (A (Sum.inl (Sum.inr a₂))) + 0)
  simp only [zero_add, add_zero, mul_sum, pow_mul (2 : ℝ) 20 2, ← q.smul]
  --> ⊢ … ≤ … + ∑ x, Q (2 ^ 20 • A (Sum.inl (Sum.inr x)))
  refine le_of_eq (congrArg₂ _ (congrArg Q (funext fun j => ?_)) (sum_congr rfl fun i _ => congrArg Q (funext fun j => ?_))) <;> dsimp
  --> j : ι  ⊢ (3 - C ⬝ᵥ C) / 2 * (C ᵥ* B) j = 2 ^ 25 * A (Sum.inl (Sum.inl ())) j
  · linarith only [h.1 () j]
  --> i : κ;  x✝ : i ∈ univ;  j : ι  ⊢ B i j + -C i * (C ᵥ* B) j = 2 ^ 20 * A (Sum.inl (Sum.inr i)) j
  · linarith only [h.2 i j]

abbrev letter (x : Raw) (p : P) : Mat α α := gate x ((mat x⟪pars⟫ : Mat P (Dim x⟪size⟫)).row p)

def flipLetter (x y : Raw) : Given (∀ p : P, (letter x p : Mat α α) = (letter y p)ᵀ) := given
  fun p => ext fun i j => (fact [hot i, hot j, hot p] : entry (letter x p) i j = entry (letter y p) j i)

theorem words_left (A : P → Mat ι ι) (M a b x y) : wsum (A · * M) a (words A M b · y) x = words A M (b + a) x y := wsum_add ..

variable (α β γ) in
abbrev letters (x : Raw) (p : P) : Mat (α × γ ⊕ β × γ) (α × γ ⊕ β × γ) := fromBlocks (letter x⟪fst⟫ p ⊗ₖ 1) 0 0 (letter x⟪snd⟫ p ⊗ₖ 1)

variable (ι κ) in
abbrev decoder (x : Raw) : Mat ι κ := mat x⟪decode⟫

variable (ι) in
abbrev wallOf (x : Raw) : ι → ℝ := ((((33554432 : ℕ) : ℝ) • shift 0 0 : Mat Unit (Unit ⊕ Dim x⟪rest⟫)) * (mat x⟪wall⟫ : Mat (Unit ⊕ Dim x⟪rest⟫) ι)).row ()

instance {E} : Hot E () := .via fun _ => 1

variable (P K ι α β γ)

def sweep (x : Raw) : Given {s : Raw // s.Side (size K) (size ι) idx
    (fun p : P => decoder ι _ x * letters α β γ x p * (mat x⟪encode⟫ : Mat (α × γ ⊕ β × γ) ι) * (mat x⟪M⟫ : Mat ι ι)) (wallOf ι x)} := given by
  --> ⊢ { s // s.Side (size K) (size ι) idx (fun p => decoder ι (α × γ ⊕ β × γ) x * letters α β γ x p * mat x⟪encode⟫ * mat x⟪M⟫) (wallOf ι x) }
  let I := (Unit ⊕ K × P) ⊕ Dim x⟪pad⟫
  let J := Dim x⟪mix⟫⟪size⟫
  let Γ (π : Gathered x ⊕ Dim x⟪free⟫ → ℝ) : Mat I J := gate x⟪head⟫ π
  let X (π : Gathered x → ℝ) : Mat J ι := gate x⟪mix⟫ π
  letI w (π) : Den [π] (gate x⟪wall⟫ (var π : Fin 0 → ℝ) : Mat (Unit ⊕ Dim x⟪rest⟫) ι) := inferInstance
  letI s (π) : Den [π] (Γ (var π) * X (var π) * (gate x⟪M⟫ (var π : Fin 0 → ℝ) : Mat ι ι)) := inferInstance
  refine ⟨.list [(w 0).raw, (s 0).raw, gather x], fun π Q q => ?_, fun π y Q q g => ?_⟩
  --> Q : (ι → ℝ) → ℝ;  q : IsQ Q
  --> ⊢ Q (wallOf ι x) ≤ ((Raw.list [Den.raw [0] (gate x⟪wall⟫ (var 0)), Den.raw [0] (Γ (var 0) * X (var 0) * gate x⟪M⟫ (var 0)), gather x]).arg 0).mean π fun y => Q (y ∘ idx)
  · refine le_add_of_le_of_nonneg (le_of_eq (congrArg Q (funext fun j => .trans ?_ (congrArg (2 ^ 25 * ·) ((w π).row (.inl ()) j).symm))))
      (mul_nonneg (by simp) (sum_nonneg fun _ _ => q.1 _))
    --> j : ι  ⊢ wallOf ι x j = 2 ^ 25 * gate x⟪wall⟫ (var π) (Sum.inl ()) j
    norm_num [mul_apply, shift, gate_nil, add_comm 1]
  --> Q : (ι → ℝ) → ℝ;  q : IsQ Q
  --> g : ((Raw.list [Den.raw [0] (gate x⟪wall⟫ (var 0)), Den.raw [0] (Γ (var 0) * X (var 0) * gate x⟪M⟫ (var 0)), gather x]).arg 2).Gathers (size K * size ι) y π
  --> ⊢ ∑ r ∈ range (size K), ∑ p, Q (rowOf (size ι) r y ∘ idx ᵥ* (… * mat x⟪M⟫)) ≤ ((Raw.list [Den.raw [0] (gate x⟪wall⟫ (var 0)), Den.raw [0] (Γ (var 0) * X (var 0) * gate x⟪M⟫ (var 0)), gather x]).arg 1).mean π fun y => Q (y ∘ idx)
  let c m := π (size (Gathered x) + m)
  let C : K × P → ℝ := (var c : Dim x⟪free⟫ → ℝ) ᵥ* mat x⟪C⟫
  let m : Mat (K × P) J := mat x⟪embed⟫
  letI : Den [π, c] (colM C) := .via _ (congrArg colM (mulVec_transpose ..))
  have e : ((67108864 : ℕ) : ℝ) • (shift 0 0 : Mat (Unit ⊕ K × P) I) * Γ (Sum.elim (var π) (var c)) =
    fromRows (scal ((3 : ℕ) - C ⬝ᵥ C) * rowM C) (((64 : ℕ) : ℝ) • (1 - colM C * rowM C)) * m := fact [π, c]
  rw [show Sum.elim (var π) (var c) = var π by ext (_ | _) <;> rfl] at e
  --> e : ↑67108864 • shift 0 0 * Γ (var π) = (scal (↑3 - C ⬝ᵥ C) * rowM C).fromRows (↑64 • (1 - colM C * rowM C)) * m
  refine le_of_eq_of_le ?_ ((s π).mean q (C := C) (B := m * X (var π) * (mat x⟪M⟫ : Mat ι ι)) (by simp only [← Matrix.mul_assoc, ← e, gate_nil]))
  --> ⊢ … = ∑ i, Q ((m * X (var π) * mat x⟪M⟫) i)
  rw [sum_idx, Fintype.sum_prod_type]
  --> ⊢ ∑ i, ∑ p, Q (rowOf (size ι) (idx i) y ∘ idx ᵥ* …) = ∑ x_1, ∑ y, Q ((m * X (var π) * mat x⟪M⟫) (x_1, y))
  congr! 3 with r - p
  --> r : K;  p : P;  a✝ : p ∈ univ
  --> ⊢ rowOf (size ι) (idx r) y ∘ idx ᵥ* … = (m * X (var π) * mat x⟪M⟫) (r, p)
  rw [rowOf_idx, ← vecMul_vecMul, g.eq (ι := K × ι)]
  --> ⊢ (unflat (var y)).row r ᵥ* (… * mat x⟪encode⟫) ᵥ* mat x⟪M⟫ = (m * X (var y ᵥ* picks x⟪pick⟫) * mat x⟪M⟫) (r, p)
  exact congrArg (· ᵥ* _) (fact [y, hot r, hot p] : _ = (m * X _).row (r, p))

def meet (x l : Raw) (a b : Mat ι (α × γ ⊕ β × γ)) (σ : ℝ) [Den [] a] [Den [] bᵀ] [Den [] (scal σ)] :
    Given {e : Raw // ∀ π y z, (gather x).Gathers (size K * size ι) y π → ∑ r ∈ range (size K),
      σ ^ 2 * ∑ p : P, ((cut (size ι) z ∘ idx) ᵥ* a ᵥ* letters α β γ l p ⬝ᵥ (rowOf (size ι) r y ∘ idx) ᵥ* b) ^ 2 ≤
        squares e.cols (∑ i ∈ range (size ι), z i • e.row π i)} := given by
  --> ⊢ { e // ∀ (π y z : ℕ → ℝ), (gather x).Gathers (size K * size ι) y π → ∑ r ∈ range (size K), σ ^ 2 * ∑ p, (cut (size ι) z ∘ idx ᵥ* a ᵥ* letters α β γ l p ⬝ᵥ rowOf (size ι) r y ∘ idx ᵥ* b) ^ 2 ≤ squares e.cols (∑ i ∈ range (size ι), z i • e.row π i) }
  let X (π : Gathered x → ℝ) : Mat ι (K × P ⊕ Dim x⟪pad⟫) := gate x π
  letI s (π) : Den [π] (X (var π)) := inferInstance
  refine ⟨(s 0).raw, fun π y z g => ?_⟩
  --> z : ℕ → ℝ;  g : (gather x).Gathers (size K * size ι) y π
  --> ⊢ … ≤ squares (Den.raw [0] (X (var 0))).cols (∑ i ∈ range (size ι), z i • (Den.raw [0] (X (var 0))).row π i)
  rw [show (s 0).raw = (s π).raw from rfl, squares, (s π).cols]
  --> ⊢ … ≤ ∑ i ∈ range (size (K × P ⊕ Dim x⟪pad⟫)), (∑ i ∈ range (size ι), z i • (Den.raw [π] (X (var π))).row π i) i ^ 2
  simp only [sum_idx, Finset.sum_apply, Pi.smul_apply, (s π).row, Fintype.sum_sum_type, Fintype.sum_prod_type, mul_sum, ← mul_pow]
  --> ⊢ ∑ i, ∑ x, (σ * cut (size ι) z ∘ idx ᵥ* a ᵥ* letters α β γ l x ⬝ᵥ rowOf (size ι) (idx i) y ∘ idx ᵥ* b) ^ 2 ≤ ∑ x_1, ∑ y, (∑ x_2, z (idx x_2) • X (var π) x_2 (Sum.inl (x_1, y))) ^ 2 + ∑ a₂, (∑ x_1, z (idx x_1) • X (var π) x_1 (Sum.inr a₂)) ^ 2
  refine le_add_of_le_of_nonneg (le_of_eq ?_) (by positivity)
  --> ⊢ ∑ i, ∑ x, (σ * cut (size ι) z ∘ idx ᵥ* a ᵥ* letters α β γ l x ⬝ᵥ rowOf (size ι) (idx i) y ∘ idx ᵥ* b) ^ 2 = ∑ x_1, ∑ y, (∑ x_2, z (idx x_2) • X (var π) x_2 (Sum.inl (x_1, y))) ^ 2
  congr! 3 with r - p
  --> r : K;  p : P;  a✝ : p ∈ univ
  --> ⊢ σ * cut (size ι) z ∘ idx ᵥ* a ᵥ* letters α β γ l p ⬝ᵥ rowOf (size ι) (idx r) y ∘ idx ᵥ* b = ∑ x_1, z (idx x_1) • X (var π) x_1 (Sum.inl (r, p))
  have e : σ * vk (Pi.single r 1) (var z ᵥ* a ᵥ* letters α β γ l p ᵥ* bᵀ) ⬝ᵥ var y =
    var z ᵥ* X ((var y : K × ι → ℝ) ᵥ* picks x⟪pick⟫) ᵥ* shift 0 0 ⬝ᵥ Pi.single (r, p) 1 := fact [z, y, hot r, hot p]
  rw [rowOf_idx, g.eq (ι := K × ι), dot_vecMul, show cut _ z ∘ idx = (var z : ι → ℝ) from funext fun i => cut_lt (idx_lt i)]
  --> ⊢ σ * var z ᵥ* a ᵥ* letters α β γ l p ᵥ* bᵀ ⬝ᵥ (unflat (var y)).row r = ∑ x_1, z (idx x_1) • X (var y ᵥ* picks x⟪pick⟫) x_1 (Sum.inl (r, p))
  generalize _ ᵥ* bᵀ = u at e ⊢
  --> u : ι → ℝ
  --> e : σ * vk (Pi.single r 1) u ⬝ᵥ var y = var z ᵥ* X (var y ᵥ* picks x⟪pick⟫) ᵥ* shift 0 0 ⬝ᵥ Pi.single (r, p) 1
  --> ⊢ σ * u ⬝ᵥ (unflat (var y)).row r = ∑ x_1, z (idx x_1) • X (var y ᵥ* picks x⟪pick⟫) x_1 (Sum.inl (r, p))
  convert e
  --> ⊢ u ⬝ᵥ (unflat (var y)).row r = vk (Pi.single r 1) u ⬝ᵥ var y
  · simp [dotProduct, vk, Fintype.sum_prod_type, Pi.single_apply, unflat]
  --> ⊢ … = var z ᵥ* X (var y ᵥ* picks x⟪pick⟫) ᵥ* shift 0 0 ⬝ᵥ Pi.single (r, p) 1
  · rw [dotProduct_single_one, vecMul, dotProduct]
    --> ⊢ … = ∑ i, (var z ᵥ* X (var y ᵥ* picks x⟪pick⟫)) i * shift 0 0 i (r, p)
    simp [shift, Den.idx_ne, -idx_pair, -size_pair]; /-> ⊢ ∑ x_1, z (idx x_1) * … = … (Sum.inl (r, p)) -/ rfl

variable (n d c c' : ℕ) [Cnt n] [Cnt d] [Cnt c] [Cnt c']

def sketchOf (x : Raw) (M : Mat (α × γ ⊕ β × γ) (α × γ ⊕ β × γ)) (v w) [Den [] M] [Den [] (rowM v)] [Den [] (colM w)] :
    Given (Some (c * words (letters (P := P) α β γ x⟪l⟫) M n v w + c' * words (letters (P := P) α β γ x⟪l⟫) M (n + d) v w ≤ ·)) := given by
  --> ⊢ Some fun x_1 => ↑c * words (letters α β γ x⟪l⟫) M n v w + ↑c' * words (letters α β γ x⟪l⟫) M (n + d) v w ≤ x_1
  let ι := Dim x⟪lanes⟫; let K := Dim x⟪rows⟫; let κ := α × γ ⊕ β × γ
  let σ : ℝ := pnum x⟪scale⟫ * pnum x⟪scale2⟫
  let l := (sweep P K ι α β γ x⟪l⟫).get; let r := (sweep P K ι α β γ x⟪r⟫).get
  let m := (meet P K ι α β γ x⟪pair⟫ x⟪l⟫ (decoder ι κ x⟪l⟫) (decoder ι κ x⟪r⟫) σ).get
  let a := num x⟪l⟫⟪steps⟫; let b := num x⟪r⟫⟪steps⟫
  let s : Raw := .list [Cnt.raw (size K), Cnt.raw (size ι), l.1, r.1, m.1, gather x⟪pair⟫, Cnt.raw b, Cnt.raw a, Cnt.raw d, Cnt.raw c, Cnt.raw c']
  refine ⟨result 43 s * ((1 : ℕ) / pnum x⟪scale⟫ / pnum x⟪scale2⟫) ^ 2, ?_⟩
  --> ⊢ … ≤ result 43 s * (↑1 / ↑(pnum x⟪scale⟫) / ↑(pnum x⟪scale2⟫)) ^ 2
  let T (x : Raw) := (mat x⟪encode⟫ : Mat κ ι) * (mat x⟪M⟫ : Mat ι ι) * decoder ι κ x
  obtain ⟨e, l1, l2⟩ : a + b = n ∧ T x⟪l⟫ = M ∧ wallOf ι x⟪l⟫ ᵥ* decoder ι κ x⟪l⟫ = v := fact
  have r1 := (Den.flipped (T x⟪r⟫) M).get
  --> r1 : T x⟪r⟫ = Mᵀ
  have r2 : wallOf ι x⟪r⟫ ᵥ* decoder ι κ x⟪r⟫ = w := congrFun (Den.flipped (rowM (wallOf ι x⟪r⟫ ᵥ* decoder ι κ x⟪r⟫)) (colM w)).get ()
  have r3 (p : P) : letters α β γ x⟪r⟫ p = (letters α β γ x⟪l⟫ p)ᵀ := by
    rw [letters, (flipLetter x⟪r⟫⟪fst⟫ x⟪l⟫⟪fst⟫).get, (flipLetter x⟪r⟫⟪snd⟫ x⟪l⟫⟪snd⟫).get]
    --> ⊢ fromBlocks (kroneckerMap (fun x1 x2 => x1 * x2) (letter x⟪l⟫⟪fst⟫ p)ᵀ 1) 0 0 (kroneckerMap (fun x1 x2 => x1 * x2) (letter x⟪l⟫⟪snd⟫ p)ᵀ 1) = (letters α β γ x⟪l⟫ p)ᵀ
    simp [fromBlocks_transpose, ← kroneckerMap_transpose]
  have k (x) := wsum_map (B := fun p : P => decoder ι κ x * letters α β γ x p * (mat x⟪encode⟫ : Mat κ ι) * (mat x⟪M⟫ : Mat ι ι)) (D := decoder ι κ x)
    (A := (letters α β γ x · * T x)) (by simp only [T, Matrix.mul_assoc, implies_true])
  --> k : ∀ (x_1 : Raw) (Q : (α × γ ⊕ β × γ → ℝ) → ℝ) (n : ℕ) (v : ι → ℝ), wsum (fun p => decoder ι κ x_1 * letters α β γ x_1 p * mat x_1⟪encode⟫ * mat x_1⟪M⟫) n (fun y => Q (y ᵥ* decoder ι κ x_1)) v = wsum (fun x => letters α β γ x_1 x * T x_1) n Q (v ᵥ* decoder ι κ x_1)
  let Q (n z y) := σ ^ 2 * words (letters (P := P) α β γ x⟪l⟫) M n (z ᵥ* decoder ι κ x⟪l⟫) (y ᵥ* decoder ι κ x⟪r⟫)
  have q {f : P → _ → ℝ} {g : P → _} (e : ∀ p z, f p z = z ⬝ᵥ g p) : IsQ fun z : ι → ℝ => σ ^ 2 * ∑ p, f p z ^ 2 := by
    simpa only [e] using IsQ.mul (.sum fun _ => .dot _) (sq_nonneg σ)
  have t : s.Sketch _ := test 43 s
  --> t : s.Sketch (result 43 s)
  replace t := t P ι idx _ _ _ _ (Q 0) l.2 r.2 (fun y => ⟨q fun _ _ => (dot_vecMul ..).trans (dotProduct_comm ..),
    q fun _ _ => ((dotProduct_mulVec ..).trans (dotProduct_mulVec ..)).symm⟩) m.2
  have L (m n z y) := (k x⟪l⟫ (σ ^ 2 * words (letters (P := P) α β γ x⟪l⟫) M m · y) n z).trans (wsum_mul ..)
  --> L : ∀ (m n : ℕ) (z : ι → ℝ) (y : α × γ ⊕ β × γ → ℝ), wsum (fun p => decoder ι κ x⟪l⟫ * letters α β γ x⟪l⟫ p * mat x⟪l⟫⟪encode⟫ * mat x⟪l⟫⟪M⟫) n (fun y_1 => σ ^ 2 * words (letters α β γ x⟪l⟫) M m (y_1 ᵥ* decoder ι κ x⟪l⟫) y) z = σ ^ 2 * wsum (fun x_1 => letters α β γ x⟪l⟫ x_1 * T x⟪l⟫) n (fun x_1 => words (letters α β γ x⟪l⟫) M m x_1 y) (z ᵥ* decoder ι κ x⟪l⟫)
  have R (n z y) := (k x⟪r⟫ (σ ^ 2 * words (letters (P := P) α β γ x⟪l⟫) M n z ·) b y).trans (wsum_mul ..)
  --> R : ∀ (n : ℕ) (z : α × γ ⊕ β × γ → ℝ) (y : ι → ℝ), wsum (fun p => decoder ι κ x⟪r⟫ * letters α β γ x⟪r⟫ p * mat x⟪r⟫⟪encode⟫ * mat x⟪r⟫⟪M⟫) b (fun y => σ ^ 2 * words (letters α β γ x⟪l⟫) M n z (y ᵥ* decoder ι κ x⟪r⟫)) y = σ ^ 2 * wsum (fun x_1 => letters α β γ x⟪r⟫ x_1 * T x⟪r⟫) b (words (letters α β γ x⟪l⟫) M n z) (y ᵥ* decoder ι κ x⟪r⟫)
  generalize result 43 s = X at t ⊢
  --> X : ℝ
  --> ⊢ ↑c * words (letters α β γ x⟪l⟫) M n v w + ↑c' * words (letters α β γ x⟪l⟫) M (n + d) v w ≤ X * (↑1 / ↑(pnum x⟪scale⟫) / ↑(pnum x⟪scale2⟫)) ^ 2
  simp only [s, Raw.list, List.foldr, Raw.arg, Raw.fst, Raw.snd, Cnt.eq, wsum_plus, wsum_mul (c : ℝ), wsum_mul (c' : ℝ), Q, L, l1, words_left, zero_add, R] at t
  --> t : ↑c * (σ ^ 2 * wsum (fun x_1 => letters α β γ x⟪r⟫ x_1 * T x⟪r⟫) b (words (letters α β γ x⟪l⟫) M a (wallOf ι x⟪l⟫ ᵥ* decoder ι κ x⟪l⟫)) (wallOf ι x⟪r⟫ ᵥ* decoder ι κ x⟪r⟫)) + ↑c' * (σ ^ 2 * wsum (fun x_1 => letters α β γ x⟪r⟫ x_1 * T x⟪r⟫) b (words (letters α β γ x⟪l⟫) M (d + a) (wallOf ι x⟪l⟫ ᵥ* decoder ι κ x⟪l⟫)) (wallOf ι x⟪r⟫ ᵥ* decoder ι κ x⟪r⟫)) ≤ X
  simp only [r1, r2, r3, l2, words_add, add_rotate d, e] at t
  --> t : ↑c * (σ ^ 2 * words (letters α β γ x⟪l⟫) M n v w) + ↑c' * (σ ^ 2 * words (letters α β γ x⟪l⟫) M (n + d) v w) ≤ X
  grw [← t]
  --> ⊢ … ≤ (↑c * (σ ^ 2 * words (letters α β γ x⟪l⟫) M n v w) + ↑c' * (σ ^ 2 * words (letters α β γ x⟪l⟫) M (n + d) v w)) * …
  simp only [σ]
  --> ⊢ … ≤ (↑c * ((↑(pnum x⟪scale⟫) * ↑(pnum x⟪scale2⟫)) ^ 2 * words (letters α β γ x⟪l⟫) M n v w) + ↑c' * ((↑(pnum x⟪scale⟫) * ↑(pnum x⟪scale2⟫)) ^ 2 * …)) * …
  field_simp
  --> ⊢ … ≤ (↑c * words (letters α β γ x⟪l⟫) M n v w + ↑c' * …) * ↑1 ^ 2
  simp

variable {U V H H' : Obj} [Idx U.ι] [Idx V.ι] [Idx H.ι] [Idx H'.ι] {y y' : Raw} {K : Ket (H.ten U) V} {K' : Ket (H'.ten U) V}

abbrev Ket.error (K : Ket (H.ten U) V) (K' : Ket (H'.ten U) V) (g : Mat (V.ι × V.ι) (V.ι × V.ι)) (τ n : ℕ) : ℝ :=
  ∑ w, ((K.resid K' g).row Tower.unit.two V.tower.two (n + 1) () w * V.tower.two.prod (datums τ 0 · / 4096) _ w) ^ 2

def sketched (x : Raw) (f : Factors y K) (f' : Factors y' K') (g : Mat (V.ι × V.ι) (V.ι × V.ι)) [Den [] g] :
    Given (Some (c * K.error K' g (num x⟪tau⟫) n + c' * K.error K' g (num x⟪tau⟫) (n + d) ≤ ·)) := given by
  --> ⊢ Some fun x_1 => ↑c * K.error K' g (num x⟪tau⟫) n + ↑c' * K.error K' g (num x⟪tau⟫) (n + d) ≤ x_1
  let P := V.ι × V.ι
  let G : Mat P P := mat x⟪g⟫
  let L := fromBlocks f.merge 0 0 f'.merge; let R := fromBlocks f.split 0 0 f'.split
  letI := f.l; letI := f.r; letI := f'.l; letI := f'.r
  let s := (sketchOf P _ _ _ n d c c' x (R * L) (Sum.elim K.l.ket (-K'.l.ket) ᵥ* L) (R *ᵥ Sum.elim K.r.bra K'.r.bra)).get
  refine ⟨s.val, le_of_eq_of_le ?_ s.out⟩
  --> ⊢ … = ↑c * words (letters (Dim y) (Dim y') U.ι x⟪l⟫) (R * L) n ((Hom.ket K.l ⊕ᵥ -Hom.ket K'.l) ᵥ* L) (R *ᵥ (Hom.bra K.r ⊕ᵥ Hom.bra K'.r)) + ↑c' * words (letters (Dim y) (Dim y') U.ι x⟪l⟫) (R * L) (n + d) ((Hom.ket K.l ⊕ᵥ -Hom.ket K'.l) ᵥ* L) (R *ᵥ (Hom.bra K.r ⊕ᵥ Hom.bra K'.r))
  have e (p : P) : letter x⟪l⟫⟪fst⟫ p = f.out * unflat (Gᵀ.row p) ⊗ₖ (1 : Mat H.ι H.ι) * f.inp ∧
    letter x⟪l⟫⟪snd⟫ p = f'.out * unflat (Gᵀ.row p) ⊗ₖ (1 : Mat H'.ι H'.ι) * f'.inp := fact [hot p]
  have k := (K.resid K' G).words_eq (A := letters _ _ _ x⟪l⟫) (L := L) (R := R) fun p => by
    --> p : V.ι × V.ι  ⊢ (K.resid K' G).slice default p = L * letters (Dim y) (Dim y') U.ι x⟪l⟫ p * R
    simp only [Ket.resid, Mpo.sub_slice, f.slice, f'.slice, L, R, fromBlocks_multiply, e, Matrix.mul_zero, Matrix.zero_mul, add_zero, zero_add]
  --> k : ∀ (t : Tower (V.ι × V.ι)) (n : ℕ), ∑ w, (K.resid K' G).row Tower.unit.two t (n + 1) () w ^ 2 = words (letters (Dim y) (Dim y') U.ι x⟪l⟫) (R * L) n ((K.resid K' G).l ᵥ* L) (R *ᵥ (K.resid K' G).r)
  have t : ((4096 : ℕ) : ℝ) • G = g * diagonal (datums (num x⟪tau⟫) 0) := fact
  replace t : G = g * diagonal (datums (num x⟪tau⟫) 0 · / 4096) := by ext i j; /-> i j : P  ⊢ G i j = (g * diagonal fun x_1 => datums (num x⟪tau⟫) 0 x_1 / 4096) i j -/ simpa [field, mul_comm] using congrFun₂ t i j
  have r (n w) : (K.resid K' G).row Tower.unit.two V.tower.two n () w =
      (K.resid K' g).row Tower.unit.two V.tower.two n () w * V.tower.two.prod (datums (num x⟪tau⟫) 0 · / 4096) _ w := by
    rw [← mul_diagonal (V.tower.two.prod _ n), ← Tower.kp_diag, Mpo.row_kp, t]
    --> ⊢ (K.resid K' (g * diagonal fun x_1 => datums (num x⟪tau⟫) 0 x_1 / 4096)).row Tower.unit.two V.tower.two n () w = ((K.resid K' g).map fun x_1 => x_1 * diagonal fun x_2 => datums (num x⟪tau⟫) 0 x_2 / 4096).row Tower.unit.two V.tower.two n () w
    simp only [Ket.resid, Mpo.map, Matrix.mul_assoc]
  --> r : ∀ (n : ℕ) (w : V.tower.two.T n), (K.resid K' G).row Tower.unit.two V.tower.two n () w = (K.resid K' g).row Tower.unit.two V.tower.two n () w * V.tower.two.prod (fun x_1 => datums (num x⟪tau⟫) 0 x_1 / 4096) n w
  simp only [Ket.error, ← r, ket_eq, bra_eq]
  --> ⊢ ↑c * ∑ x, (K.resid K' G).row Tower.unit.two V.tower.two (n + 1) () x ^ 2 + ↑c' * ∑ x, (K.resid K' G).row Tower.unit.two V.tower.two (n + d + 1) () x ^ 2 = ↑c * words (letters (Dim y) (Dim y') U.ι x⟪l⟫) (R * L) n ((K.l.m () ⊕ᵥ -K'.l.m ()) ᵥ* L) (R *ᵥ (K.r.mᵀ () ⊕ᵥ K'.r.mᵀ ())) + ↑c' * words (letters (Dim y) (Dim y') U.ι x⟪l⟫) (R * L) (n + d) ((K.l.m () ⊕ᵥ -K'.l.m ()) ᵥ* L) (R *ᵥ (K.r.mᵀ () ⊕ᵥ K'.r.mᵀ ()))
  exact congr(c * $(k V.tower.two n) + c' * $(k V.tower.two (n + d)))

end
end R

end

section -- R.Final





/-! All the claims together imply the bound. -/
namespace R
open Matrix Kronecker Finset CategoryTheory
noncomputable section
set_option synthInstance.maxSize 10000
variable [Cfg] {U U' V : Obj} [Idx U.ι] [Idx U'.ι] [Idx V.ι] [Stored V]

variable (V) in
def frame (x : Raw) (z : ∀ i : V.ι, datum (num x⟪gap⟫) (idx i) = 0 → idx i = 0) :
    Given (V.Frame (mat x) (mat x⟪inv⟫) (datums (num x⟪gap⟫) 0 · / pnum x⟪unit⟫)) := given by
  --> ⊢ V.Frame (mat x) (mat x⟪inv⟫) fun x_1 => datums (num x⟪gap⟫) 0 x_1 / ↑(pnum x⟪unit⟫)
  let g : Mat V.ι V.ι := mat x; let h : Mat V.ι V.ι := mat x⟪inv⟫
  let d : Mat V.ι V.ι := mat x⟪d⟫; let b : Mat V.ι V.ι := mat x⟪b⟫
  let D : Mat V.ι V.ι := mat x⟪D⟫
  obtain ⟨p, q, r, s⟩ : h * V.d false * g = d ∧ h * V.d true * g = b ∧ d *ᵥ var (Pi.single 0 1) = 0 ∧
    diagonal (datums (num x⟪gap⟫) 0) = (pnum x⟪unit⟫ : ℝ) • D := fact
  refine ⟨fact, (neutral ..).get, ?_⟩
  --> ⊢ Gap (mat x⟪inv⟫ * V.d false * mat x) (mat x⟪inv⟫ * V.d true * mat x) …
  rw [p, q]
  --> ⊢ Gap d b fun x_1 => datums (num x⟪gap⟫) 0 x_1 / ↑(pnum x⟪unit⟫)
  refine ⟨fun i => div_nonneg (by simp [datums]) (by positivity), fun i j e => ?_, ?_⟩
  --> i j : V.ι;  e : datums (num x⟪gap⟫) 0 j / ↑(pnum x⟪unit⟫) = 0  ⊢ d i j = 0
  · rw [← z j (by simpa [datums, Nat.cast_add_one_ne_zero] using e), ← hot, var_hot, mulVec_single_one] at r
    --> r : d.col j = 0
    exact congrFun r i
  --> ⊢ Gram (dᵀ * d + d * dᵀ - diagonal …) (dᵀ * b + b * dᵀ) (bᵀ * b + b * bᵀ)
  · rw [show diagonal _ = D by simp only [div_eq_inv_mul]; /-> ⊢ (diagonal fun x_1 => (↑(pnum x⟪unit⟫))⁻¹ * datums (num x⟪gap⟫) 0 x_1) = D -/ exact (diagonal_smul ..).trans ((inv_smul_eq_iff₀ (by positivity)).2 s)]
    --> ⊢ Gram (dᵀ * d + d * dᵀ - D) (dᵀ * b + b * dᵀ) (bᵀ * b + b * bᵀ)
    exact (gram x⟪gram⟫ ..).get

def weights (ι) [Idx ι] [Fintype ι] (x : Raw) (D τ τ' n : ℕ) [Cnt D] [Cnt τ] [Cnt τ'] [Cnt n] : Given ((∀ i : ι, datum D (idx i) = 0 → idx i = 0) ∧
    ∀ (t : Tower ι) w, pnum x⟪unit⟫ / t.sum (datums D 0) n w ≤
      num x⟪main⟫ * t.prod (datums τ 0 · / 4096) n w ^ 2 + num x⟪weak⟫ * t.prod (datums τ' 0 · / 4096) n w ^ 2) := given by
  --> ⊢ (∀ (i : ι), datum D (idx i) = 0 → idx i = 0) ∧ ∀ (t : Tower ι) (w : t.T n), ↑(pnum x⟪unit⟫) / t.sum (datums D 0) n w ≤ ↑(num x⟪main⟫) * t.prod (fun x => datums τ 0 x / 4096) n w ^ 2 + ↑(num x⟪weak⟫) * t.prod (fun x => datums τ' 0 x / 4096) n w ^ 2
  let m (x) := Cnt.raw (num x)
  let r : Raw := .list [Cnt.raw (size ι), m x⟪states⟫, Cnt.raw n, m x⟪moves⟫, Cnt.raw D, m x⟪sums⟫, Cnt.raw τ, Cnt.raw τ',
    m x⟪main⟫⟪prods⟫, m x⟪weak⟫⟪prods⟫, m x⟪main⟫, m x⟪weak⟫, Cnt.raw (pnum x⟪unit⟫)]
  have G : Raw.Grid fun i => (r.arg i).nat := Holds.out (r := .node 45 r (.lit 0))
  refine ⟨fun i e => G.zero ((idx_lt i).trans_eq Cnt.eq.symm) (congr(datum $Cnt.eq _).trans e), ?_⟩
  --> ⊢ ∀ (t : Tower ι) (w : t.T n), ↑(pnum x⟪unit⟫) / t.sum (datums D 0) n w ≤ ↑(num x⟪main⟫) * t.prod (fun x => datums τ 0 x / 4096) n w ^ 2 + ↑(num x⟪weak⟫) * t.prod (fun x => datums τ' 0 x / 4096) n w ^ 2
  have := G.le (ι := ι) Cnt.eq
  --> this : ∀ (t : Tower ι) (w : t.T (r.arg 2).nat), ↑(r.arg 12).nat / t.sum (datums (r.arg 4).nat 0) (r.arg 2).nat w ≤ ∑ j ∈ range 2, ↑(r.arg (10 + j)).nat * t.prod (fun x => datums (r.arg (6 + j)).nat 0 x / 4096) (r.arg 2).nat w ^ 2
  simp only [sum_range_succ, sum_range_zero, zero_add] at this
  --> this : ∀ (t : Tower ι) (w : t.T (r.arg 2).nat), … ≤ ↑(r.arg (10 + 0)).nat * t.prod (fun x => datums (r.arg (6 + 0)).nat 0 x / 4096) (r.arg 2).nat w ^ 2 + ↑(r.arg (10 + 1)).nat * t.prod (fun x => datums (r.arg (6 + 1)).nat 0 x / 4096) (r.arg 2).nat w ^ 2
  dsimp only [Raw.list, List.foldr, Raw.arg, Raw.fst, Raw.snd, m, r] at this
  --> this : ∀ (t : Tower ι) (w : t.T (Cnt.raw n).nat), ↑(Cnt.raw (pnum x⟪unit⟫)).nat / t.sum (datums (Cnt.raw D).nat 0) (Cnt.raw n).nat w ≤ ↑(Cnt.raw (num x⟪main⟫)).nat * t.prod (fun x => datums (Cnt.raw τ).nat 0 x / 4096) (Cnt.raw n).nat w ^ 2 + ↑(Cnt.raw (num x⟪weak⟫)).nat * t.prod (fun x => datums (Cnt.raw τ').nat 0 x / 4096) (Cnt.raw n).nat w ^ 2
  rw [Cnt.eq (n := n)] at this
  --> this : ∀ (t : Tower ι) (w : t.T n), ↑(Cnt.raw (pnum x⟪unit⟫)).nat / t.sum (datums (Cnt.raw D).nat 0) n w ≤ ↑(Cnt.raw (num x⟪main⟫)).nat * t.prod … n w ^ 2 + ↑(Cnt.raw (num x⟪weak⟫)).nat * t.prod … n w ^ 2
  simpa only [Cnt.eq] using this

def width (x y : Raw) (K : Link U U (V.ten U)) (B : Link U' (U'.ten V) U') (N : Link V (V.ten V) (V.ten V)) (n : ℕ) [Cnt n] :
    Given (Some fun c => ∃ e, Rate (N.net.row (2 * (n + 1))) e ∧
      |e - (((K.ket.app N.net).st (2 * (n + 1)) ≫ B.bra.st _).c - ((K.ket.app (Link.id V).net).st (2 * (n + 1)) ≫ B.bra.st _).c)| ≤
        c * (num y⟪main⟫ * (K.ket.app N.net).error (K.ket.app (Link.id V).net) (mat x⟪g⟫) (num x⟪main⟫⟪tau⟫) n +
          num y⟪weak⟫ * (K.ket.app N.net).error (K.ket.app (Link.id V).net) (mat x⟪g⟫) (num x⟪weak⟫⟪tau⟫) n)) := given by
  --> ⊢ Some fun c => ∃ e, Rate (N.net.row (2 * (n + 1))) e ∧ |e - (((K.ket.app N.net).st (2 * (n + 1)) ≫ B.bra.st (2 * (n + 1))).c - ((K.ket.app (Link.id V).net).st (2 * (n + 1)) ≫ B.bra.st (2 * (n + 1))).c)| ≤ c * (↑(num y⟪main⟫) * (K.ket.app N.net).error (K.ket.app (Link.id V).net) (mat x⟪g⟫) (num x⟪main⟫⟪tau⟫) n + ↑(num y⟪weak⟫) * (K.ket.app N.net).error (K.ket.app (Link.id V).net) (mat x⟪g⟫) (num x⟪weak⟫⟪tau⟫) n)
  let η : Mat V.ι V.ι := mat x⟪eta⟫
  let d := (decays n x⟪stack⟫ V.q N.net.mpo.two (mat x⟪g⟫⟪inv⟫) (η ⊗ₖ η :)).get
  refine ⟨d.val * (pnum x⟪g⟫⟪unit⟫ / pnum y⟪unit⟫), ?_⟩
  --> ⊢ ∃ e, Rate (N.net.row (2 * (n + 1))) e ∧ … ≤ d.val * (↑(pnum x⟪g⟫⟪unit⟫) / ↑(pnum y⟪unit⟫)) * …
  obtain ⟨z, le⟩ := (weights (V.ι × V.ι) y (num x⟪g⟫⟪gap⟫) (num x⟪main⟫⟪tau⟫) (num x⟪weak⟫⟪tau⟫) (n + 1)).get
  --> z : ∀ (i : V.ι × V.ι), datum (num x⟪g⟫⟪gap⟫) (idx i) = 0 → idx i = 0
  --> le : ∀ (t : Tower (V.ι × V.ι)) (w : t.T (n + 1)), ↑(pnum y⟪unit⟫) / t.sum (datums (num x⟪g⟫⟪gap⟫) 0) (n + 1) w ≤ ↑(num y⟪main⟫) * t.prod (fun x_1 => datums (num x⟪main⟫⟪tau⟫) 0 x_1 / 4096) (n + 1) w ^ 2 + ↑(num y⟪weak⟫) * t.prod (fun x_1 => datums (num x⟪weak⟫⟪tau⟫) 0 x_1 / 4096) (n + 1) w ^ 2
  refine ((mirror x⟪eta⟫ K B N).get.rate ⟨(parts V x⟪even⟫).get.a, fact⟩ (frame (V.ten V) x⟪g⟫ z).get d.out).imp fun e => .imp_right (le_trans · ?_)
  --> e : ℝ
  --> x✝ : |e - (((K.ket.app N.net).st (2 * (n + 1)) ≫ B.bra.st (2 * (n + 1))).c - ((K.ket.app (Link.id V).net).st (2 * (n + 1)) ≫ B.bra.st (2 * (n + 1))).c)| ≤ d.val * ∑ w, ((K.ket.app N.net).resid (K.ket.app (Net.id V)) (mat x⟪g⟫)).row Tower.unit.two V.tower.two (n + 1) () w ^ 2 / V.tower.two.sum (fun x_1 => datums (num x⟪g⟫⟪gap⟫) 0 x_1 / ↑(pnum x⟪g⟫⟪unit⟫)) (n + 1) w
  --> ⊢ d.val * ∑ w, ((K.ket.app N.net).resid (K.ket.app (Net.id V)) (mat x⟪g⟫)).row Tower.unit.two V.tower.two (n + 1) () w ^ 2 / V.tower.two.sum (fun x_1 => datums (num x⟪g⟫⟪gap⟫) 0 x_1 / ↑(pnum x⟪g⟫⟪unit⟫)) (n + 1) w ≤ …
  simp only [mul_assoc, mul_sum, ← sum_add_distrib]
  refine sum_le_sum fun w _ => mul_le_mul_of_nonneg_left ?_ (Est.pos _)
  --> w : (V.pow (2 * (n + 1))).ι;  x✝ : w ∈ univ  ⊢ (long)
  have k (D) (c : ℝ) (n w) : V.tower.two.sum (D · / c) n w = V.tower.two.sum D n w / c := by
    clear * -
    induction n <;> simp only [Tower.sum, add_div, zero_div, *]
  have l {r s u v a b c d : ℝ} (h : v / s ≤ a * c ^ 2 + b * d ^ 2) (_ : 0 < u) (_ : 0 < v) : r ^ 2 / (s / u) ≤ u / v * (a * (r * c) ^ 2 + b * (r * d) ^ 2) := by
    refine le_trans (le_of_eq ?_) ((mul_le_mul_of_nonneg_left h (by positivity : 0 ≤ u / v * r ^ 2)).trans_eq ?_) <;> field_simp
  rw [k]
  exact l (le ..) (by positivity) (by positivity)

omit [Cfg] [Idx V.ι] [Stored V] in
theorem assemble {C : ∀ n, V.pow n ⟶ V.pow n} {p p' : ℕ → ℝ} {w w' x y x' y' m m' e e' s s' c δ : ℝ} {W W' d r κ}
    (N : ∀ W H, meanOpt κ W H = (iter (C W) H).c) (hW : W' = W + 2 * (d + 1))
    (h : ∃ a, Rate (C W) a ∧ |a - (p W - p' W)| ≤ w * (x + y)) (k : ∃ a, Rate (C W') a ∧ |a - (p W' - p' W')| ≤ w' * (x' + y'))
    (i : |p (W + 2 * (d + 1)) - p W - (2 * (d + 1) : ℕ) * m| ≤ e) (j : |p' (W + 2 * (d + 1)) - p' W - (2 * (d + 1) : ℕ) * m'| ≤ e')
    (u : x + x' ≤ s) (v : y + y' ≤ s') (pos : 0 ≤ x + y ∧ 0 ≤ x' + y' ∧ 0 ≤ w) (mid : |(2 + 4 / 5 * (m - m') - c) * 10 ^ 24| ≤ δ)
    (lt : (δ + (max w w' * (s + s') + e + e') * (2 * 10 ^ 12 / 5 : ℕ) * (10 ^ 12 : ℕ) / (d + 1 : ℕ)) / (r + 1 : ℕ) < 1) :
    side κ * c - (r + 1 : ℕ) / 10 ^ 24 ≤ side κ * value := by
  subst hW
  --> k : ∃ a, Rate (C (W + 2 * (d + 1))) a ∧ |a - (p (W + 2 * (d + 1)) - p' (W + 2 * (d + 1)))| ≤ w' * (x' + y')
  obtain ⟨⟨a, ra, h⟩, ⟨b, rb, k⟩, _, _, _⟩ := And.intro h (And.intro k pos)
  --> a : ℝ;  ra : Rate (C W) a;  h : |a - (p W - p' W)| ≤ w * (x + y);  b : ℝ
  --> rb : Rate (C (W + 2 * (d + 1))) b
  --> k : |b - (p (W + 2 * (d + 1)) - p' (W + 2 * (d + 1)))| ≤ w' * (x' + y');  left✝¹ : 0 ≤ x + y
  --> left✝ : 0 ≤ x' + y';  right✝ : 0 ≤ w
  replace h : |b - a - (2 * (d + 1) : ℕ) * (m - m')| ≤ max w w' * (s + s') + e + e' := by
    grw [le_max_left w w'] at h
    --> h : |a - (p W - p' W)| ≤ max w w' * (x + y)
    grw [le_max_right w w'] at k
    --> k : |b - (p (W + 2 * (d + 1)) - p' (W + 2 * (d + 1)))| ≤ max w w' * (x' + y')
    grw [← u, ← v]
    --> ⊢ |b - a - ↑(2 * (d + 1)) * (m - m')| ≤ max w w' * (x + x' + (y + y')) + e + e'
    rw [abs_le] at *
    --> i : -e ≤ p (W + 2 * (d + 1)) - p W - ↑(2 * (d + 1)) * m ∧ p (W + 2 * (d + 1)) - p W - ↑(2 * (d + 1)) * m ≤ e
    --> j : -e' ≤ … ∧ p' (W + 2 * (d + 1)) - p' W - ↑(2 * (d + 1)) * m' ≤ e'
    --> mid : -δ ≤ (2 + 4 / 5 * (m - m') - c) * 10 ^ 24 ∧ (2 + 4 / 5 * (m - m') - c) * 10 ^ 24 ≤ δ
    --> h : -(max w w' * (x + y)) ≤ a - (p W - p' W) ∧ a - (p W - p' W) ≤ max w w' * (x + y)
    --> k : -(max w w' * (x' + y')) ≤ … ∧ b - (p (W + 2 * (d + 1)) - p' (W + 2 * (d + 1))) ≤ max w w' * (x' + y')
    --> ⊢ -(max w w' * (x + x' + (y + y')) + e + e') ≤ b - a - ↑(2 * (d + 1)) * (m - m') ∧ b - a - ↑(2 * (d + 1)) * (m - m') ≤ …
    constructor <;> linarith
  replace v := value_bound κ W (2 * (d + 1)) (by positivity) ((rb.tendsto.sub ra.tendsto).const_mul (side κ)) fun H _ => by
    --> H : ℕ;  x✝ : H > 0
    --> ⊢ side κ * ((↑H)⁻¹ * (iter (C (W + 2 * (d + 1))) H).c - (↑H)⁻¹ * (iter (C W) H).c) * ↑H ≤ side κ * (meanOpt κ (W + 2 * (d + 1)) H - meanOpt κ W H)
    rw [N, N]
    --> ⊢ … ≤ side κ * ((iter (C (W + 2 * (d + 1))) H).c - (iter (C W) H).c)
    exact le_of_eq (by field_simp)
  --> v : side κ * 2 + 4 / 5 * (side κ * (b - a) / ↑(2 * (d + 1))) ≤ side κ * value
  obtain ⟨x, e⟩ : ∃ x : ℝ, (2 * (d + 1) : ℕ) * x = b - a := ⟨_, mul_div_cancel₀ _ (by positivity)⟩
  rw [← e, ← mul_sub, abs_mul, Nat.abs_cast, Nat.cast_mul] at h
  --> h : ↑2 * ↑(d + 1) * |x - (m - m')| ≤ max w w' * (s + s') + e✝ + e'
  grw [div_lt_one (by positivity), ← h, ← mid, abs_mul] at lt
  --> lt : |2 + 4 / 5 * (m - m') - c| * |10 ^ 24| + ↑2 * ↑(d + 1) * |x - (m - m')| * ↑(2 * 10 ^ 12 / 5) * ↑(10 ^ 12) / ↑(d + 1) < ↑(r + 1)
  grw [← v, ← e, mul_div_assoc, mul_div_cancel_left₀ _ (by positivity)]
  --> ⊢ side κ * c - ↑(r + 1) / 10 ^ 24 ≤ side κ * 2 + 4 / 5 * (side κ * x)
  rw [show ∀ a x b c : ℝ, a * (d + 1 : ℕ) * x * b * c / (d + 1 : ℕ) = a * x * b * c by intros; field_simp] at lt
  --> lt : |2 + 4 / 5 * (m - m') - c| * |10 ^ 24| + ↑2 * |x - (m - m')| * ↑(2 * 10 ^ 12 / 5) * ↑(10 ^ 12) < ↑(r + 1)
  generalize h : 2 + 4 / 5 * (m - m') - c = y at lt
  --> h✝¹ : ∃ a, Rate (C W) a ∧ |a - (p W - p' W)| ≤ w * (x✝ + y✝);  pos : 0 ≤ x✝ + y✝ ∧ 0 ≤ x' + y' ∧ 0 ≤ w
  --> left✝¹ : 0 ≤ x✝ + y✝;  h : 2 + 4 / 5 * (m - m') - c = y
  --> lt : |y| * |10 ^ 24| + ↑2 * |x - (m - m')| * ↑(2 * 10 ^ 12 / 5) * ↑(10 ^ 12) < ↑(r + 1)
  clear * - h lt
  cases κ <;> norm_num [side] at lt ⊢ <;> linarith [le_abs_self (x - (m - m')), neg_abs_le (x - (m - m')), le_abs_self y, neg_abs_le y]

omit [Idx U.ι] [Stored V] in
theorem error_pos {H H' : Obj} {K : Ket (H.ten U) V} {K' : Ket (H'.ten U) V} {g} {a b τ τ' n : ℕ} : 0 ≤ a * K.error K' g τ n + b * K.error K' g τ' n := by positivity

theorem fro_scal (x) : fro (scal x) = |x| := by simp [fro, nm, dotProduct, flat, scal, Real.sqrt_mul_self_eq_abs]

def decimal (x : Raw) : ℝ := (num x⟪high⟫ * 10 ^ 12 + num x⟪low⟫) / 10 ^ 24

def final (x : Raw) : Given (∀ κ, num x⟪site⟫⟪wall⟫ = cond κ 20 0 → side κ * decimal x - pnum x⟪radius⟫ / 10 ^ 24 ≤ side κ * value) := given by
  --> ⊢ ∀ (κ : Bool), (num x⟪site⟫⟪wall⟫ = bif κ then 20 else 0) → side κ * decimal x - ↑(pnum x⟪radius⟫) / 10 ^ 24 ≤ side κ * value
  intro κ wall
  --> κ : Bool;  wall : num x⟪site⟫⟪wall⟫ = bif κ then 20 else 0
  let V := (space x⟪V⟫).get.X; let U := (space x⟪U⟫).get.X; let U' := (space x⟪top⟫).get.X
  let N := (site V x⟪site⟫).get; let K := (link U (V.ten U) U x⟪A⟫).get; let B := (link (U'.ten V) U' U' x⟪B⟫).get
  let n := num x⟪width⟫; let d := pnum x⟪extra⟫
  let w := (width x x⟪narrow⟫ K B N.1 n).get; let w' := (width x x⟪wide⟫ K B N.1 (n + d)).get
  let f := (factors x⟪one⟫ x⟪A⟫ K N.1).get; let f' := (factors x⟪zero⟫ x⟪A⟫ K (.id V)).get
  let e := (f.energy B (2 * (n + 1)) (2 * d)).get; let e' := (f'.energy B (2 * (n + 1)) (2 * d)).get
  let s := (sketched n d (num x⟪narrow⟫⟪main⟫) (num x⟪wide⟫⟪main⟫) x⟪main⟫ f f' (mat x⟪g⟫)).get
  let s' := (sketched n d (num x⟪narrow⟫⟪weak⟫) (num x⟪wide⟫⟪weak⟫) x⟪weak⟫ f f' (mat x⟪g⟫)).get
  let T : ℕ := 1000000000000
  let c := ((10 : ℕ) + (4 : ℕ) * (scalar' x⟪one⟫⟪mid⟫ - scalar' x⟪zero⟫⟪mid⟫)) * (T / 5 : ℕ) * T - (num x⟪high⟫ * T + num x⟪low⟫)
  let m := (frob x⟪centre⟫ (scal c)).get
  have lt : (m.val + (max w.val w'.val * (s.val + s'.val) + e.val + e'.val) * (2 * T / 5 : ℕ) * T / d) / pnum x⟪radius⟫ < 1 := fact
  refine assemble (p := fun n => ((K.ket.app N.1.net).st n ≫ B.bra.st n).c) (p' := fun n => ((K.ket.app (Link.id V).net).st n ≫ B.bra.st n).c)
    (N.2 κ wall) (add_right_comm n d 1 ▸ mul_add ..) w.out w'.out e.out e'.out s.out s'.out ⟨error_pos, error_pos, Est.pos _⟩ (m.out.trans_eq' ?_) lt
  --> ⊢ fro (scal c) = |(2 + 4 / 5 * (scalar' x⟪one⟫⟪mid⟫ - scalar' x⟪zero⟫⟪mid⟫) - decimal x) * 10 ^ 24|
  exact (fro_scal c).trans (congrArg _ (by simp only [c, T, decimal]; push_cast; /-> ⊢ (10 + 4 * …) * 200000000000 * 1000000000000 - (↑(num x⟪high⟫) * 1000000000000 + ↑(num x⟪low⟫)) = (2 + 4 / 5 * (scalar' x⟪one⟫⟪mid⟫ - scalar' x⟪zero⟫⟪mid⟫) - (↑(num x⟪high⟫) * 10 ^ 12 + ↑(num x⟪low⟫)) / 10 ^ 24) * 10 ^ 24 -/ ring))

end
end R

end

section -- R.Pin



/-! The program's table has the claims that the proof needs. -/
namespace R
open Finset Numerics

def digit (L n : ℕ) : ℕ := L / (2 ^ 63) ^ (n % 200) % 2 ^ 63

theorem digit_sum {b} (n i) (f : ℕ → ℕ) (h : ∀ i, f i < b) (l : i < n) : (∑ j ∈ range n, f j * b ^ j) / b ^ i % b = f i := by
  induction n generalizing i f with
  | zero => omega
  | succ n ih =>
    simp only [sum_range_succ', pow_succ, ← mul_assoc, ← sum_mul, pow_zero, mul_one]
    obtain _ | i := i
    · simp [Nat.mod_eq_of_lt, h]
    · rw [pow_succ', ← Nat.div_div_eq_div_mul, mul_comm, Nat.mul_add_div (h 0).pos, Nat.div_eq_of_lt (h 0)]
      exact ih i _ (fun _ => h _) (by omega)

variable {k L : ℕ} (h : packed k = L)
include h

theorem pin_code {n} (e : n / 200 = k) : Numerics.code n = digit L n := by
  have s : ∑ i ∈ range 200, Numerics.code (200 * k + i) * (2 ^ 63) ^ i = L := by
    simpa only [← Nat.cast_inj (R := ℝ), packed, Nat.cast_sum, Nat.cast_mul, Nat.cast_pow, Nat.reducePow, Nat.cast_ofNat] using h
  rw [digit, ← s, digit_sum, ← e, Nat.div_add_mod] <;> intros <;> exact Nat.mod_lt _ (by simp)

theorem pin_lit (n v) (e : decide (n / 200 = k ∧ digit L n = 64 * v ∧ n ≠ 0)) : raw n = .lit v := by
  obtain ⟨a, b, c⟩ := of_decide_eq_true e
  --> a : n / 200 = k;  b : digit L n = 64 * v;  c : n ≠ 0
  rw [raw, nat]
  --> ⊢ (if h : opOf n = 0 then Raw.lit (if n = 0 then 0 else if opOf n = 0 then Numerics.code n / 64 else Numerics.arith (opOf n) (nat (n - 1 - toFst n)) (nat (n - 1 - toSnd n))) else Raw.node (opOf n) (raw (fst n)) (raw (snd n))) = Raw.lit v
  simp [opOf, pin_code h a, b, c]

theorem pin_node (n op i j a b) (e : decide (n / 200 = k ∧ digit L n % 64 = op ∧ n - 1 - digit L n / 64 % 65536 = i ∧
    n - 1 - digit L n / 64 / 65536 = j ∧ n ≠ 0 ∧ op ≠ 0)) (p : raw i = a) (q : raw j = b) : raw n = .node op a b := by
  obtain ⟨c, e⟩ := of_decide_eq_true e
  --> c : n / 200 = k
  --> e : digit L n % 64 = op ∧ n - 1 - digit L n / 64 % 65536 = i ∧ n - 1 - digit L n / 64 / 65536 = j ∧ n ≠ 0 ∧ op ≠ 0
  rw [raw]
  --> ⊢ (if h : opOf n = 0 then Raw.lit (nat n) else Raw.node (opOf n) (raw (fst n)) (raw (snd n))) = Raw.node op a b
  simp [opOf, fst, snd, toFst, toSnd, pin_code h c, e, p, q]

omit h
open Lean Meta Elab in
/-- From the equations `h` about `packed`, proves that the last tree in the table is `t`. -/
elab "pinned% " h:term:max t:term:max : term => do
  let l ← subtrees (← Term.elabTermAndSynthesize t none)
  let mut h ← Term.elabTermAndSynthesize h none
  let mut m : Std.HashMap Expr (Expr × Expr) := ∅
  for k in [:(l.size + 199) / 200] do
    let part := l.extract (200 * k) (200 * k + 200)
    let known := #[mkRawNatLit k, mkRawNatLit (part.foldr (·.2 + 2 ^ 63 * ·) 0), .proj ``And 0 h]
    h := .proj ``And 1 h
    for (e, _) in part do
      let n := mkRawNatLit m.size
      m := m.insert e (n, match e.getAppArgs with
        | #[op, a, b] => mkAppN (.const ``pin_node []) (known ++ #[n, op, m[a]!.1, m[b]!.1, a, b, reflBoolTrue, m[a]!.2, m[b]!.2])
        | _ => if m.isEmpty then .const ``raw_zero [] else mkAppN (.const ``pin_lit []) (known ++ #[n, e.appArg!, reflBoolTrue]))
  return m[l.back!.1]!.2

theorem pin_root (F : Facts) : ∃ n < nodeCount, raw n = (final (.lit 0)).spec :=
  (fun n a (p : raw n = a) l (q : a = _) => ⟨n, l, p.trans q⟩) _ _ (pinned% F.2.1 (final (.lit 0)).spec) (by decide) (by kernel_rfl)

theorem bounded (F : Facts) (κ) {a b c d high low radius} (h : lookup a = cond κ 20 0 ∧ lookup b = high ∧ lookup c = low ∧ lookup d = radius)
    (e : (.lit 0)⟪site⟫⟪wall⟫.nat = a ∧ (.lit 0)⟪high⟫.nat = b ∧ (.lit 0)⟪low⟫.nat = c ∧ (.lit 0)⟪radius⟫.nat = d) :
    side κ * ((high * 10 ^ 12 + low) / 10 ^ 24) - (radius + 1 : ℕ) / 10 ^ 24 ≤ side κ * value := by
  obtain ⟨n, l, p⟩ := pin_root F
  --> n : ℕ;  l : n < nodeCount;  p : raw n = (final (Raw.lit 0)).spec
  have : Holds (final (.lit 0)).spec := ⟨p ▸ (claims_hold (F.2.2.2.2.1.trans_eq' (by norm_num)) F.2.2.1 F.2.2.2.1 l).1⟩
  obtain ⟨⟨w, rfl, rfl, rfl⟩, rfl, rfl, rfl, rfl⟩ := And.intro h e
  --> w : lookup (Raw.lit 0)⟪site⟫⟪wall⟫.nat = bif κ then 20 else 0
  --> e : (Raw.lit 0)⟪site⟫⟪wall⟫.nat = (Raw.lit 0)⟪site⟫⟪wall⟫.nat ∧ (Raw.lit 0)⟪high⟫.nat = (Raw.lit 0)⟪high⟫.nat ∧ (Raw.lit 0)⟪low⟫.nat = (Raw.lit 0)⟪low⟫.nat ∧ (Raw.lit 0)⟪radius⟫.nat = (Raw.lit 0)⟪radius⟫.nat
  --> h : (lookup (Raw.lit 0)⟪site⟫⟪wall⟫.nat = bif κ then 20 else 0) ∧ lookup (Raw.lit 0)⟪high⟫.nat = lookup (Raw.lit 0)⟪high⟫.nat ∧ lookup (Raw.lit 0)⟪low⟫.nat = lookup (Raw.lit 0)⟪low⟫.nat ∧ lookup (Raw.lit 0)⟪radius⟫.nat = lookup (Raw.lit 0)⟪radius⟫.nat
  --> ⊢ side κ * ((↑(lookup (Raw.lit 0)⟪high⟫.nat) * 10 ^ 12 + ↑(lookup (Raw.lit 0)⟪low⟫.nat)) / 10 ^ 24) - ↑(lookup (Raw.lit 0)⟪radius⟫.nat + 1) / 10 ^ 24 ≤ side κ * value
  exact (final (.lit 0)).get κ w

end R

end

theorem main : Facts → Lower (2.612633563808659777056105) := fun F => by
  --> ⊢ Lower 2.612633563808659777056105
  have h := R.bounded F false F.1 (by decide +kernel)
  --> h : R.side false * ((↑2612633578296 * 10 ^ 12 + ↑98566812382) / 10 ^ 24) - ↑(14487438789756276 + 1) / 10 ^ 24 ≤ R.side false * value
  norm_num [R.side, Lower] at h ⊢
  --> h : 522526712761731955411221 / 200000000000000000000000 ≤ value
  --> ⊢ 522526712761731955411221 / 200000000000000000000000 ≤ value
  exact h
```

## Numerical facts for the upper bound

The proof assumes some finite numerical facts, as the proposition `Facts`, with their definitions in the namespace `Numerics`. They were checked in ball arithmetic by a generated program, which isn't shown.

Some assertions are random. `Passes d` says that those hold for a draw `d` of independent uniform numbers, whose law is `Chance.law`. Of them, `Facts` says only that they hold with probability above 10⁻⁹.

## Proof for the upper bound

What is the same as in the lower bound's proof, or nearly so, is left out.

```lean
-- Left out here: 1284 repetitive declarations (vk, vk_zero, zero_vk, …, bounded).

theorem main : Facts → Upper (2.612633593451100897714597) := fun F => by
  --> ⊢ Upper 2.612633593451100897714597
  have h := R.bounded F true F.1 (by decide +kernel)
  --> h : R.side true * ((↑2612633578296 * 10 ^ 12 + ↑98566812382) / 10 ^ 24) - ↑(15155002330902214 + 1) / 10 ^ 24 ≤ R.side true * value
  norm_num [R.side, Upper] at h ⊢
  --> h : value ≤ 2612633593451100897714597 / 1000000000000000000000000
  --> ⊢ value ≤ 2612633593451100897714597 / 1000000000000000000000000
  exact h
```
